# CH₄Li⁻: point density: bounds proved in Lean

## Problem

I want rigorous lower and upper bounds on the electron density at a point in the ground state of the cluster CH₄Li⁻. That is the density of the electrons of both spins at the lithium nucleus at (-1.575, -1.575, -1.575), in bohr⁻³. The Hamiltonian is the nonrelativistic Coulomb one, with fixed point nuclei, whose positions the Lean file below gives in bohr. If the lowest level is degenerate, I want the least value over its real wave functions.

## Result

The exact value is between 5.41211 and 21.93361. The bounds differ by 75% of the upper one.

## The claim in Lean 4

```lean
import Mathlib

open MeasureTheory

abbrev Space := EuclideanSpace ℝ (Fin 3)

/-- `N` quantum particles: their masses, their potential energy, and a condition on their wave function. -/
structure Particles (N : ℕ) where
  mass : Fin N → ℝ
  potential : (Fin N → Space) → ℝ
  Allowed : ((Fin N → Space) → ℝ) → Prop

def Particles.IsState {N : ℕ} (S : Particles N) (ψ : (Fin N → Space) → ℝ) : Prop :=
  ContDiff ℝ (⊤ : ℕ∞) ψ ∧ HasCompactSupport ψ ∧ S.Allowed ψ ∧ ∫ x, ψ x ^ 2 = 1

noncomputable def kinetic {N : ℕ} (mass : Fin N → ℝ) (ψ : (Fin N → Space) → ℝ)
    (x : Fin N → Space) : ℝ :=
  ∑ i, ∑ k, fderiv ℝ ψ x (Pi.single i (EuclideanSpace.single k 1)) ^ 2 / (2 * mass i)

noncomputable def Particles.energy {N : ℕ} (S : Particles N) (ψ : (Fin N → Space) → ℝ) : ℝ :=
  ∫ x, (kinetic S.mass ψ x + S.potential x * ψ x ^ 2)

noncomputable def Particles.groundEnergy {N : ℕ} (S : Particles N) : ℝ :=
  sInf (S.energy '' {ψ | S.IsState ψ})

/-- The Pauli principle for electrons, of which the first `up` have spin up and the rest spin down. -/
def Pauli {N : ℕ} (up : ℕ) (ψ : (Fin N → Space) → ℝ) : Prop :=
  ∀ i j : Fin N, i ≠ j → (i.val < up ↔ j.val < up) → ∀ x, ψ (x ∘ Equiv.swap i j) = -ψ x

/-- The Coulomb energy of electrons at `x`, among nuclei given as (charge, position). -/
noncomputable def coulomb {N : ℕ} (nuclei : List (ℝ × Space)) (x : Fin N → Space) : ℝ :=
  ∑ i, ((∑ j ∈ Finset.Iio i, 1 / ‖x i - x j‖) - (nuclei.map fun n => n.1 / ‖x i - n.2‖).sum)

/-- The Coulomb repulsion of the nuclei, with each pair counted once. -/
noncomputable def nuclearRepulsion : List (ℝ × Space) → ℝ
  | [] => 0
  | n :: rest => (rest.map fun m => n.1 * m.1 / ‖n.2 - m.2‖).sum + nuclearRepulsion rest

/-- `N` electrons, `up` of them with spin up, among fixed nuclei. -/
noncomputable def molecule (N up : ℕ) (nuclei : List (ℝ × Space)) : Particles N where
  mass _ := 1
  potential x := coulomb nuclei x + nuclearRepulsion nuclei
  Allowed := Pauli up

/-- The same particles, with a further condition on their wave function. -/
def Particles.restrict {N : ℕ} (S : Particles N) (P : ((Fin N → Space) → ℝ) → Prop) : Particles N :=
  { S with Allowed := fun ψ => S.Allowed ψ ∧ P ψ }

/-- The same particles, with `V` added to their potential energy. -/
def Particles.perturb {N : ℕ} (S : Particles N) (V : (Fin N → Space) → ℝ) : Particles N :=
  { S with potential := fun x => S.potential x + V x }

/-- The energy levels, by the min-max principle. They are counted from 0, with multiplicity. -/
noncomputable def Particles.level {N : ℕ} (S : Particles N) (k : ℕ) : ℝ :=
  sInf {E | ∃ ψ : Fin (k + 1) → (Fin N → Space) → ℝ, ∀ c : Fin (k + 1) → ℝ, ∑ a, c a ^ 2 = 1 →
    S.IsState (∑ a, c a • ψ a) ∧ S.energy (∑ a, c a • ψ a) ≤ E}

noncomputable def mean {N : ℕ} (f ψ : (Fin N → Space) → ℝ) : ℝ :=
  ∫ x, f x * ψ x ^ 2

/-- The value of `A` in the ground state, or its least value if there are several: the lower limit of
`A ψ` as the energy of `ψ` tends to the lowest. -/
noncomputable def Particles.groundValue {N : ℕ} (S : Particles N) (A : ((Fin N → Space) → ℝ) → ℝ) : ℝ :=
  sSup {a | ∃ ε > 0, ∀ ψ, S.IsState ψ → S.energy ψ ≤ S.groundEnergy + ε → a ≤ A ψ}

/-- The ground state's mean of a singular function, given as the limit of `f a` as `a` falls to 0. -/
noncomputable def Particles.singularMean {N : ℕ} (S : Particles N)
    (f : ℝ → (Fin N → Space) → ℝ) : ℝ :=
  Filter.liminf (fun a => S.groundValue (mean (f a))) (nhdsWithin 0 (Set.Ioi 0))

/-- As `a` falls to 0, `spike a ‖y‖` tends to Dirac's delta function in three dimensions. -/
noncomputable def spike (a r : ℝ) : ℝ :=
  3 * a ^ 2 / (4 * Real.pi * Real.sqrt (r ^ 2 + a ^ 2) ^ 5)

noncomputable def nuclei : List (ℝ × Space) :=
  [(6, !₂[0.745, 0.745, 0.745]), (3, !₂[-1.575, -1.575, -1.575]), (1, !₂[2.027, -0.324, 2.027]),
   (1, !₂[-3.475, -3.475, -3.475]), (1, !₂[-0.324, 2.027, 2.027]), (1, !₂[2.027, 2.027, -0.324])]

noncomputable def quantity : ℝ :=
  (molecule 14 7 nuclei).singularMean fun a x => ∑ i, spike a ‖x i - !₂[-1.575, -1.575, -1.575]‖

def Claim (bound : ℝ) : Prop :=
  bound ≤ quantity
```

## Numerical facts

These assertions were checked in ball arithmetic. The proof assumes them, as the proposition `Facts` about exact real numbers, with their definitions in the namespace `Numerics`. A body of `...` stands for an array in the certificate.

```python
# Left out here: 89 repetitive lines, which define qm_choices, qm_swap, qm_perms, qm_perm, qm_perm_sign, qm_gauss_derivative, qm_gauss_coefficient, qm_boys_down, qm_hermite_coulomb, qm_expansion, qm_product, qm_overlap and more.

def nX(a: Nat, k: Nat) -> Real:
    return (0.745 if a == 0 else -1.575 if a == 1 else -3.475 if a == 3 else
        -0.324 if (a == 2 and k == 1) or (a == 4 and k == 0) or (a == 5 and k == 2) else 2.027)

def kd(p: Nat, q: Nat) -> Real:
    return real(1) if p == q else real(0)

def glo(c: Real, a: Real, x: Real, y: Real) -> Real:
    return min(c * exp(-a * x ** 2), c * exp(-a * y ** 2))

# The one-body operator O that links the local argument with the global one.
def nug() -> Nat: ...
def ugc(s: Nat, i: Nat) -> Real: ...
def uga(i: Nat) -> Real: ...
def ngf() -> Nat: ...
def ngp() -> Nat: ...
def gfc(j: Nat, i: Nat) -> Real: ...
def gfa(i: Nat) -> Real: ...
def gF(s: Nat, a: Nat, b: Nat) -> Real: ...
def Obound(s: Nat) -> Real: ...

assert all(0 < uga(i) for i in range(nug())) and all(0 < gfa(i) for i in range(ngp()))
def g2l(s: Nat) -> Real: ...

def kd4(p: Nat, q: Nat, r: Nat, t: Nat) -> Real:
    return kd(p, 0) * (kd(q, 0) * (kd(r, 0) * kd(t, 0)))

def lint(i: Nat) -> Nat: ...
def lpar(i: Nat) -> Real: ...
def rho(l: Nat) -> Real: ...
def lco(s: Nat, k: Nat, j: Nat) -> Real: ...
def lZK(s: Nat, a: Nat, p: Nat) -> Real: ...
def lC(s: Nat, a: Nat, p: Nat) -> Real: ...
def lLam(s: Nat, a: Nat, t: Nat, p: Nat, q: Nat) -> Real: ...
def lxQ(s: Nat, a: Nat, t: Nat, p: Nat, q: Nat) -> Real: ...
def lx1(s: Nat, a: Nat, t: Nat, p: Nat, q: Nat) -> Real: ...
def lx2(s: Nat, a: Nat, t: Nat, p: Nat, q: Nat) -> Real: ...
def lN(s: Nat, j: Nat, i: Nat) -> Real: ...
def ltJ(s: Nat, j: Nat) -> Real: ...
def llam(s: Nat) -> Real: ...
def lnu(s: Nat) -> Real: ...
def lpos(j: Nat) -> Nat: ...

ln = lint(0)
LL = lint(1)
LO = lint(2)
lst = lint(3)
nxi = lint(4)
winf = lpar(0)
lex = lpar(1)
la0 = lpar(2)

def lsg(s: Nat) -> Real:
    return real(1) if s == 0 else -real(1)

def ip(s: Nat, l: Nat, j: Nat) -> Real:
    return lco(s, l // lst, j) + (l % lst) / lst * (lco(s, l // lst + 1, j) - lco(s, l // lst, j))

@table(LO + 1)
def dh(l: Nat) -> Real:
    return rho(l + 1) - rho(l)

@table(LO + 1)
def vol(l: Nat) -> Real:
    return 4 * pi / 3 * (rho(l + 1) ** 3 - rho(l) ** 3)

def nvr(s: Nat, l: Nat, j: Nat) -> Real:
    return ip(s, l, j) * (1 - rho(l) / rho(LL)) ** 2 / rho(max(l, 1))

@table(2, LO + 2, ln + 1)
def nv(s: Nat, l: Nat, j: Nat) -> Real:
    return nvr(s, l, j) if l < LL else real(0)

@table(2, LO + 1, ln + 1)
def nq(s: Nat, l: Nat, j: Nat) -> Real:
    return ip(s, 0, j) if l == 0 else (nv(s, l, j) - nv(s, l + 1, j)) * rho(l) * rho(l + 1) / dh(l)

def lW(s: Nat, l: Nat) -> Real:
    return winf + nv(s, l + 1, ln)

@table(2, LL)
def ltt(s: Nat, l: Nat) -> Real:
    return 0.999 * nq(s, 0, ln) if l == 0 else ip(s, l, 2 * ln + 2) * (1 - rho(l) / rho(LL))

@table(2, LL)
def wb(s: Nat, l: Nat) -> Real:
    return 0.999999999 * lW(s, l) - max(ltt(s, l) - nq(s, l, ln), 0) * dh(l) / (rho(max(l, 1)) * rho(l + 1))

@table(2, LL, ln)
def eraw(s: Nat, l: Nat, p: Nat) -> Real:
    return ip(s, l, ln + 1 + p) / (rho(l) + lpar(3))

@table(2, ln, ln)
def eS(s: Nat, p: Nat, q: Nat) -> Real:
    return sum(vol(l) * (eraw(s, l, p) * eraw(s, l, q)) for l in range(LL))

@table(2, ln, ln)
def eW(s: Nat, i: Nat, j: Nat) -> Real:
    return sum(kd(j, p) * sum(eS(s, p, q) * kd(i, q) for q in range(ln)) for p in range(ln)) - sum(eW(s, k, j) * eW(s, k, i) / eW(s, k, k) for k in range(i))

@table(2, ln, ln)
def eU(s: Nat, i: Nat, p: Nat) -> Real:
    return (kd(i, p) - sum(eW(s, k, i) / sqrt(eW(s, k, k)) * eU(s, k, p) for k in range(i))) / sqrt(eW(s, i, i))

@table(2, LO + 1, ln)
def ee(s: Nat, l: Nat, p: Nat) -> Real:
    return sum(eU(s, p, q) * eraw(s, l, q) for q in range(ln)) if l < LL else real(0)

def lA(s: Nat, l: Nat, p: Nat, r: Nat) -> Real:
    return rho(l + 1) / (4 * wb(s, l)) * (nv(s, l + 1, p) * nv(s, l + 1, r)) + dh(l) / rho(l + 1) / (4 * ltt(s, l)) * (nq(s, l, p) * nq(s, l, r))

def lE(s: Nat, l: Nat, p: Nat, r: Nat) -> Real:
    return 1 / wb(s, l) * (ee(s, l, p) * ee(s, l, r))

@table(LL, 5)
def lwt(l: Nat, m: Nat) -> Real:
    return 4 * pi * dh(l) * rho(l + 1) ** m

@table(2, 5, LL + 1, ln, ln)
def preE(s: Nat, m: Nat, k: Nat, p: Nat, r: Nat) -> Real:
    return real(0) if k == 0 else preE(s, m, k - 1, p, r) + lwt(k - 1, m) * lE(s, k - 1, p, r)

@table(2, 2, LL + 1, ln, ln)
def preA(s: Nat, m: Nat, k: Nat, p: Nat, r: Nat) -> Real:
    return real(0) if k == 0 else preA(s, m, k - 1, p, r) + lwt(k - 1, m) * lA(s, k - 1, p, r)

@table(2, ln, ln)
def lT(s: Nat, a: Nat, r: Nat) -> Real:
    return sum(vol(l) / wb(s, l) * ee(s, l, a) * nv(s, l + 1, r) for l in range(LL))

@table(2, LO + 1, ln, ln)
def lZ(s: Nat, k: Nat, a: Nat, p: Nat) -> Real:
    return ip(s, k, 2 * ln + 3 + a * ln + p) if k < LO else real(0)

@table(2, LO + 1, ln, ln)
def lI(s: Nat, k: Nat, p: Nat, r: Nat) -> Real:
    j = min(k, LL)
    x = rho(k + 1)
    return (x * preE(s, 2, j, p, r) + 1 / (3 * x) * preE(s, 4, j, p, r) + (preE(s, 3, LL, p, r) - preE(s, 3, j, p, r))
        + x ** 2 / 3 * (preE(s, 1, LL, p, r) - preE(s, 1, j, p, r)))

def lJ(s: Nat, k: Nat, p: Nat, r: Nat) -> Real:
    j = min(k, LL)
    return 1 / rho(max(k, 1)) * preA(s, 1, j, p, r) + (preA(s, 0, LL, p, r) - preA(s, 0, j, p, r))

@table(2, LO + 1, ln, ln)
def lX(s: Nat, k: Nat, p: Nat, r: Nat) -> Real:
    return (sum(lZ(s, k, a, p) * (2 * kd(a, r) + lT(s, a, r)) for a in range(ln))
        - sum(lI(s, k, a, b) * (lZ(s, k, a, p) * lZ(s, k, b, r)) for a in range(ln) for b in range(ln)) - lJ(s, k, p, r))

def lXK(s: Nat, p: Nat, r: Nat) -> Real:
    return (sum(lZK(s, a, p) * (2 * kd(a, r) + lT(s, a, r)) for a in range(ln))
        - sum(preE(s, 2, LL, a, b) * (lZK(s, a, p) * lZK(s, b, r)) for a in range(ln) for b in range(ln)) - preA(s, 1, LL, p, r))

@table(2, LO + 1, ln, ln)
def lY(s: Nat, k: Nat, p: Nat, r: Nat) -> Real:
    return 1 / 2 * ((lX(s, k, p, r) + lC(s, p, r)) + (lX(s, k, r, p) + lC(s, r, p)))

def lM(s: Nat, k: Nat, p: Nat, r: Nat) -> Real:
    return ip(s, k, 2 * ln + 3 + ln * ln + p * ln + r)

@table(2, LO + 1)
def lm(s: Nat, k: Nat) -> Real:
    return 2 * sum(lM(s, k, p, p) for p in range(ln))

@table(2, LO + 1, ln)
def leps(s: Nat, k: Nat, p: Nat) -> Real:
    return ip(s, k, 2 * ln + 3 + 2 * ln * ln + p)

@table(2, LL, ln, ln, ln)
def lg(s: Nat, k: Nat, a: Nat, p: Nat, q: Nat) -> Real:
    return lY(s, k, a, p) * ee(s, k, q) + sum(ee(s, k, t) * lLam(s, a, t, p, q) for t in range(ln))

@table(2, ln, ln, ln, ln)
def lR(s: Nat, p: Nat, q: Nat, r: Nat, t: Nat) -> Real:
    return sum(vol(k) * (lY(s, k, p, r) * (ee(s, k, q) * ee(s, k, t)) - sum(lg(s, k, a, p, q) * lg(s, k, a, r, t) / leps(s, k, a) for a in range(ln))) for k in range(LL))

def oi(a: Nat) -> Nat:
    return 0 if a == 0 else a + 1

@table(5)
def oD(a: Nat) -> Real:
    return sqrt(sum((nX(oi(a), k) - nX(1, k)) ** 2 for k in range(3)))

lv0 = sum(nZ(oi(a)) / oD(a) for a in range(5))

def lvM(r: Real) -> Real:
    return sum(nZ(oi(a)) / (oD(a) - r) for a in range(5))

def lvar(x: Real) -> Real:
    return x ** 2 / 3 + x ** 4 / 5 + x ** 6 / 7 + x ** 8 / (1 - x ** 2)

def lsig(r: Real) -> Real:
    return sum(nZ(oi(a)) / oD(a) ** 2 for a in range(5)) * sum(nZ(oi(a)) * lvar(r / oD(a)) for a in range(5))

def lmu(s: Nat, l: Nat) -> Real:
    return ip(s, l, 2 * ln + 1)

@table(LL)
def lka(l: Nat) -> Real:
    return (3 + lvM(rho(l + 1)) * rho(l + 1)) * (dh(l) / rho(l + 1))

@table(2, LL)
def lug(s: Nat, l: Nat) -> Real:
    return llam(s) * sum(glo(ugc(s, i), uga(i), rho(l), rho(l + 1)) for i in range(nug())) + lnu(s)

@table(LL, ngf())
def flo(l: Nat, j: Nat) -> Real:
    return sum(glo(gfc(j, i), gfa(i), rho(l), rho(l + 1)) for i in range(ngp()))

@table(LL, ngf())
def fhi(l: Nat, j: Nat) -> Real:
    return -sum(glo(-gfc(j, i), gfa(i), rho(l), rho(l + 1)) for i in range(ngp()))

def lfm(s: Nat, l: Nat, j: Nat) -> Real:
    return ee(s, l, j) if j < ln else (fhi(l, j - ln) + flo(l, j - ln)) / 2

@table(2, LL, ln + ngf())
def lfd(s: Nat, l: Nat, j: Nat) -> Real:
    return (rho(l + 1) ** 2 - rho(l) ** 2) * abs(lfm(s, l, j)) + rho(l + 1) ** 2 * (real(0) if j < ln else (fhi(l, j - ln) - flo(l, j - ln)) / 2)

def lft(s: Nat, l: Nat, j: Nat) -> Real:
    return ltJ(s, j) * (1 + lpar(4) * rho(l) ** 2)

@table(2, LL)
def lAA(s: Nat, l: Nat) -> Real:
    return (3 * rho(l + 1) + rho(l + 1) ** 2 * (lv0 + lsig(rho(l + 1)) / lmu(s, l))) / (4 * lW(s, l))

@table(2, LL)
def lcom(s: Nat, l: Nat) -> Real:
    return rho(l) ** 2 * lug(s, l) - lka(l) * (abs(nq(s, l, ln)) + ltt(s, l)) - rho(l + 1) ** 2 * lm(s, l)

@table(2, LL)
def lal(s: Nat, l: Nat) -> Real:
    return lcom(s, l) - 4 * lAA(s, l) * lW(s, l) ** 2 - sum(lfd(s, l, j) * lft(s, l, j) for j in range(ln + ngf()))

@table(2, LL)
def lan(s: Nat, l: Nat) -> Real:
    return lcom(s, l) + wb(s, l) - lW(s, l) * (3 * rho(l + 1) + rho(l + 1) ** 2 * (lvM(rho(l + 1)) + lmu(s, l)))

@table(2, LL)
def lTh(s: Nat, l: Nat) -> Real:
    return wb(s, l) * (lpar(5) + lpar(6) * dh(l) / rho(l + 1)) / (8 * (dh(l) / rho(l + 1)) ** 2) + 2 * abs(lal(s, l))

def lk0(s: Nat, l: Nat) -> Real:
    return wb(s, l) / 2 - 4 * lTh(s, l) * (dh(l) / rho(l + 1)) ** 2

@table(2, LL)
def lk(s: Nat, l: Nat) -> Real:
    return lk0(s, l) * rho(l) ** 2 / dh(l)

def lexx(l: Nat) -> Real:
    return 0.00001 if l == 0 else real(0)

def lcb(s: Nat, l: Nat) -> Real:
    return 1 / (4 * (nq(s, 0, ln) - lsg(s) / pi)) if l == 0 else real(0)

@table(LL)
def lpi(l: Nat) -> Nat:
    return sum(j if lpos(j) == l else 0 for j in range(nxi))

def lpin(l: Nat) -> Real:
    return lpar(7) if ln + ngf() <= lpi(l) and lpi(l) < nxi and lpos(lpi(l)) == l else real(0)

@table(2, LL, nxi)
def lv(s: Nat, l: Nat, i: Nat) -> Real:
    return ((rho(l + 1) ** 2 * lm(s, l) * ee(s, l, i) - 2 * lAA(s, l) * lW(s, l) * nv(s, l + 1, i) if i < ln else real(0))
        - rho(l + 1) ** 2 * sum(lfm(s, l, j) * lN(s, j, i) for j in range(ln + ngf())))

def lbe(s: Nat, l: Nat, i: Nat) -> Real:
    return nq(s, l, i) if i < ln else real(0)

def lbb(s: Nat, l: Nat, i: Nat) -> Real:
    return nv(s, l + 1, i) if i < ln else real(0)

def lpp(s: Nat, l: Nat, i: Nat) -> Real:
    return ee(s, l, i) if i < ln else real(0)

@table(2, LL + 1)
def ld(s: Nat, l: Nat) -> Real:
    return real(1000000000000) if l == 0 else (lk(s, l - 1) - lk(s, l - 1) ** 2 / (ld(s, l - 1) + lk(s, l - 1) + nq(s, l - 1, ln) / 4 + lpin(l - 1))
        - nq(s, l - 1, ln) / 4 - lexx(l - 1) + dh(l - 1) * (lTh(s, l - 1) / (lTh(s, l - 1) + lal(s, l - 1))) * lal(s, l - 1))

@table(2, LL)
def lD(s: Nat, l: Nat) -> Real:
    return ld(s, l) + lk(s, l) + nq(s, l, ln) / 4 + lpin(l)

@table(2, LL + 1, nxi)
def lf(s: Nat, l: Nat, i: Nat) -> Real:
    return real(0) if l == 0 else (lk(s, l - 1) / lD(s, l - 1) * (lf(s, l - 1, i) + 1 / 4 * lbe(s, l - 1, i) - lpin(l - 1) * kd(lpi(l - 1), i))
        - 1 / 4 * lbe(s, l - 1, i) + dh(l - 1) * (lTh(s, l - 1) / (lTh(s, l - 1) + lal(s, l - 1))) * lv(s, l - 1, i))

@table(2, LL, nxi)
def lF(s: Nat, l: Nat, i: Nat) -> Real:
    return lf(s, l, i) + 1 / 4 * lbe(s, l, i) - lpin(l) * kd(lpi(l), i)

@table(2, LL)
def lc1(s: Nat, l: Nat) -> Real:
    return dh(l) * ((3 * rho(l) + rho(l) ** 2 * lv0) / (4 * lW(s, l)) - lAA(s, l))

@table(2, LL)
def lc2(s: Nat, l: Nat) -> Real:
    return lcb(s, l) + dh(l) * lka(l) / (4 * ltt(s, l))

def lG(s: Nat, l: Nat, i: Nat, j: Nat) -> Real:
    return (lpin(l) * (kd(lpi(l), i) * kd(lpi(l), j)) - 1 / lD(s, l) * (lF(s, l, i) * lF(s, l, j)) + lc1(s, l) * (lbb(s, l, i) * lbb(s, l, j))
        - lc2(s, l) * (lbe(s, l, i) * lbe(s, l, j)) - dh(l) * rho(l + 1) ** 2 * lm(s, l) * (lpp(s, l, i) * lpp(s, l, j))
        - dh(l) / (lTh(s, l) + lal(s, l)) * (lv(s, l, i) * lv(s, l, j)))

def lg0(s: Nat, l: Nat, g: Real) -> Real:
    return real(0) if l == 0 else g + nq(s, l, ln) / 4

def lYY(s: Nat, l: Nat, g: Real) -> Real:
    y = abs(g) / rho(max(l, 1))
    c = g + dh(l) * lan(s, l)
    return 1.00000001 * max(y, 2 * abs(c) / (rho(l + 1) + sqrt(rho(l + 1) ** 2 + 8 * dh(l) / wb(s, l) * c)))

def lg1(s: Nat, l: Nat, g: Real) -> Real:
    return g + dh(l) * (lan(s, l) - 2 * lYY(s, l, g) ** 2 / wb(s, l))

@table(2, LL + 1)
def lgN(s: Nat, l: Nat) -> Real:
    return real(0) if l == 0 else lg1(s, l - 1, lg0(s, l - 1, lgN(s, l - 1))) - nq(s, l - 1, ln) / 4 - lexx(l - 1)

def lCx(j: Nat) -> Real:
    return real(0) if j < ln else sum(abs(gfc(j - ln, i)) * exp(-(gfa(i) - la0) * rho(LL) ** 2) for i in range(ngp()))

@table(2, ln + ngf())
def lcJ(s: Nat, j: Nat) -> Real:
    return 4 * pi * sum(dh(l) * (lfd(s, l, j) / lft(s, l, j)) for l in range(LL)) + lCx(j) ** 2 / lex * sqrt(pi / (2 * la0)) ** 3

@table(2, nxi, nxi)
def lGS(s: Nat, i: Nat, j: Nat) -> Real:
    return 4 * pi * (sum(lG(s, l, i, j) for l in range(LL)) - 1 / ld(s, LL) * (lf(s, LL, i) * lf(s, LL, j)))

assert (0 < ln and 0 < LL and LL <= LO and ln + ngf() <= nxi and 0 < winf and 0 < lex and 0 < la0 and rho(0) == 0
    and all(rho(l) < rho(l + 1) for l in range(LO + 1)) and all(rho(LL) < oD(a) for a in range(5)) and all(la0 <= gfa(i) for i in range(ngp())))
assert all(0 < eW(s, i, i) for s in range(2) for i in range(ln))
assert all(0 < wb(s, l) and wb(s, l) <= lW(s, l) and 0 < ltt(s, l)
    and (ltt(s, l) - nq(s, l, ln)) * dh(l) <= (lW(s, l) - wb(s, l)) * (rho(l) * rho(l + 1)) for s in range(2) for l in range(LL))
assert all(psd(ln, lambda p, r: lXK(s, p, r)) for s in range(2))
assert all(psd(ln, lambda p, r: lM(s, k, p, r)) and all(0 < leps(s, k, p) for p in range(ln))
    and psd(ln, lambda p, r: lY(s, k, p, r) + lM(s, k, p, r) - (leps(s, k, p) if p == r else real(0))) for s in range(2) for k in range(LO + 1))
assert all(0 < lmu(s, l) and 0 <= lug(s, l) and all(0 < lft(s, l, j) for j in range(ln + ngf())) and 0 <= lTh(s, l) and 0 < lTh(s, l) + lal(s, l)
    and 0 <= lk0(s, l) and 0 < lD(s, l) and abs(lg0(s, l, lgN(s, l))) <= lYY(s, l, lg0(s, l, lgN(s, l))) * rho(l)
    and abs(lg1(s, l, lg0(s, l, lgN(s, l)))) <= lYY(s, l, lg0(s, l, lgN(s, l))) * rho(l + 1) for s in range(2) for l in range(LL))
assert all(0 <= llam(s) and 0 < nq(s, 0, ln) - lsg(s) / pi and 0 < show(ld(s, LL)) and 0 <= show(lgN(s, LL))
    and all(k < LL or lm(s, k) + (ln + ngf()) * lex <= llam(s) * sum(min(ugc(s, i), 0) * exp(-uga(i) * rho(LL) ** 2) for i in range(nug())) + lnu(s) for k in range(LO + 1)) for s in range(2))

def lxD(s: Nat, p: Nat, q: Nat) -> Real: ...
def lxM(s: Nat, p: Nat, q: Nat) -> Real: ...
def lxH(s: Nat, p: Nat, q: Nat) -> Real: ...
def lxT(s: Nat, p: Nat, q: Nat) -> Real: ...

def lxW0(s: Nat, a: Nat, b: Nat, c: Nat, d: Nat) -> Real:
    return lxQ(s, a, b, c, d) + lx1(s, a, c, d, b) - 2 * lx2(s, a, d, c, b) - lx2(s, a, c, d, b) + (lxM(s, a, c) - lxD(s, a, c)) * kd(b, d)

def lxZ(s: Nat, a: Nat, b: Nat, c: Nat, d: Nat) -> Real:
    return (lR(s, a, b, c, d) - lxW0(s, a, b, c, d)) / 2

def lxW(s: Nat, a: Nat, b: Nat, c: Nat, d: Nat) -> Real:
    return lxW0(s, a, b, c, d) + (lxZ(s, a, b, c, d) - lxZ(s, b, a, d, c))

@table(2, ln, ln)
def lxh(s: Nat, a: Nat, c: Nat) -> Real:
    return (sum(lxQ(s, k, c, a, k) + lxQ(s, c, k, k, a) - 2 * lxQ(s, k, c, k, a) - 2 * lxQ(s, c, k, a, k) + lx1(s, a, k, c, k) + 3 * lx2(s, a, k, c, k) for k in range(ln))
        - sum((lx1(s, a, c, r, t) + lx1(s, r, t, a, c)) * lxT(s, r, t) for r in range(ln) for t in range(ln))
        + 13 * (lxD(s, a, c) - lxM(s, a, c)) - 2 * sum(lxM(s, k, k) for k in range(ln)) * kd(a, c) - lxH(s, a, c))

def lxc(s: Nat) -> Real:
    return (sum(4 * lxQ(s, p, q, p, q) - 2 * lxQ(s, p, q, q, p) for p in range(ln) for q in range(ln))
        + sum(lx1(s, p, q, r, t) * (lxT(s, p, q) * lxT(s, r, t)) for p in range(ln) for q in range(ln) for r in range(ln) for t in range(ln))
        + sum(28 * lxM(s, k, k) + 2 * lxH(s, k, k) for k in range(ln)))

assert all(psd(ln * ln, lambda i, j: lxQ(s, i // ln, i % ln, j // ln, j % ln))
    and psd(ln * ln, lambda i, j: lx1(s, i // ln, i % ln, j // ln, j % ln))
    and psd(ln * ln, lambda i, j: lx2(s, i // ln, i % ln, j // ln, j % ln))
    and psd(ln, lambda i, j: lxD(s, i, j))
    and psd(ln, lambda i, j: lxM(s, i, j))
    and psd(ln, lambda i, j: lxH(s, i, j)) for s in range(2))

def lFc(s: Nat, p: Nat, r: Nat) -> Real:
    return -(13 * lC(s, p, r) + lxh(s, p, r))

assert all(psd(nxi, lambda i, j: lGS(s, i, j)
    + sum(2 * (kd(a, i) * lN(s, a, j)) - lcJ(s, a) * (lN(s, a, i) * lN(s, a, j)) for a in range(ln + ngf()))
    + sum(lFc(s, p, r) * (kd(p, i) * kd(r, j)) for p in range(ln) for r in range(ln))
    + llam(s) * sum(gF(s, a, b) * (kd(ln + a, i) * kd(ln + b, j)) for a in range(ngf()) for b in range(ngf()))) for s in range(2))

def lbound(s: Nat) -> Real:
    return 0.000001 + lxc(s) + llam(s) * Obound(s) + 14 * (lnu(s) + 338 * winf + 0.000001)

assert all(psd(ln * ln, lambda i, j: lR(s, i // ln, i % ln, j // ln, j % ln) - (lxW(s, i // ln, i % ln, j // ln, j % ln) - llam(s) * g2l(s) * kd4(i // ln, i % ln, j // ln, j % ln))) for s in range(2))

def gint(i: Nat) -> Nat: ...
def gpar(i: Nat) -> Real: ...
def zco(n: Nat) -> Real: ...
def za(a: Nat) -> Real: ...
def zi(a: Nat) -> Nat: ...
def zl(a: Nat) -> Nat: ...
def cla(c: Nat) -> Nat: ...
def clb(c: Nat) -> Nat: ...
def cld(c: Nat) -> Nat: ...
def pl(i: Nat, k: Nat) -> Nat: ...
def tc(j: Nat, t: Nat, k: Nat) -> Nat: ...
def pc(i: Nat, k: Nat) -> Nat: ...
def pa(i: Nat) -> Nat: ...
def pb(i: Nat) -> Nat: ...
def pk(a: Nat, b: Nat) -> Nat: ...
def rpar(v: Nat, i: Nat) -> Real: ...
def rn(v: Nat) -> Nat: ...

ncl = gint(0)
n1 = gint(1)
n2 = gint(2)
npl = gint(3)
npair = gint(4)
nce = gint(5)

def coord(n: Nat) -> Real:
    return 0.745 if n == 0 else -1.575 if n == 1 else -3.475 if n == 2 else -0.324 if n == 3 else 2.027 if n == 4 else zco(n)

def cI(a: Nat, k: Nat) -> Nat:
    return (0 if a == 0 else 1 if a == 1 else 2 if a == 3 else 5 if a == 6 else
        3 if (a == 2 and k == 1) or (a == 4 and k == 0) or (a == 5 and k == 2) else 4)

def zc(a: Nat) -> Real:
    return coord(zi(a))

@table(ncl)
def clp(c: Nat) -> Real:
    return za(cla(c)) + za(clb(c))

@table(ncl)
def clP(c: Nat) -> Real:
    return (za(cla(c)) * zc(cla(c)) + za(clb(c)) * zc(clb(c))) / clp(c)

@table(ncl)
def cln(c: Nat) -> Nat:
    return zl(cla(c)) + zl(clb(c)) + 1

@table(ncl, 8)
def clE(c: Nat, t: Nat) -> Real:
    return qm_product(za(cla(c)), zc(cla(c)), zl(cla(c)), za(clb(c)), zc(clb(c)), zl(clb(c)), t)

def I1(c: Nat, d: Nat, u: Real) -> Real:
    e = clp(c) + clp(d) + u * (clp(c) * clp(d))
    w = clp(c) * clp(d) / e
    x = clP(c) - clP(d)
    return sqrt(pi / e) * exp(-w * x ** 2) * sum(clE(c, t) * sum((clE(d, s) if (s + cld(d)) % 2 == 0 else -clE(d, s))
        * qm_gauss_derivative(t + cld(c) + (s + cld(d)), w, x) for s in range(cln(d))) for t in range(cln(c)))

def fdi(n: Nat, a: Nat, b: Nat) -> Nat:
    return a if b <= a else n - 1 - a

def fdj(a: Nat, b: Nat) -> Nat:
    return b if b <= a else b - a - 1

def fda(n: Nat, i: Nat, j: Nat) -> Nat:
    return max(i, j) if 2 * max(i, j) < n else n - 1 - max(i, j)

def fdb(n: Nat, i: Nat, j: Nat) -> Nat:
    return min(i, j) if 2 * max(i, j) < n else n - max(i, j) + min(i, j)

def ov3(i: Nat, s: Nat, j: Nat, t: Nat) -> Real:
    return I1(tc(i, s, 0), tc(j, t, 0), 0) * I1(tc(i, s, 1), tc(j, t, 1), 0) * I1(tc(i, s, 2), tc(j, t, 2), 0)

@table(n1, n1)
def pS(i: Nat, j: Nat) -> Real:
    return ov3(i, 0, j, 0)

@table(n1, n1)
def pK(i: Nat, j: Nat) -> Real:
    return -sum(ov3(n1 + i, s, j, 0) for s in range(3))

def rg(v: Nat, i: Nat) -> Real:
    return real(0) if i == 0 else exp(rpar(v, 0) + i * rpar(v, 1))

def rinv(v: Nat, i: Nat) -> Real:
    return 1 / rg(v, i + 1) if i < rn(v) else real(0)

def gl(c: Real, a: Real, v: Nat, i: Nat, x: Real, y: Real) -> Real:
    return glo(c, a, x, y) if i < rn(v) else min(c, 0) * exp(-a * x ** 2)

def cub(z: Real, e: Real, v: Nat, i: Nat) -> Real:
    return max(0, z - e * rinv(v, i)) / rg(v, max(i, 1))

Enn = sum(nZ(a) * nZ(b) / sqrt(sum((nX(a, k) - nX(b, k)) ** 2 for k in range(3))) for a in range(6) for b in range(a))

assert n2 <= n1 and all(0 < clp(c) for c in range(ncl))
assert all(pl(i, k) < npl and 0 < za(pl(i, k)) and cla(tc(i, 0, k)) == pl(i, k) and clb(tc(i, 0, k)) == 0 and cld(tc(i, 0, k)) == 0
    and all(cla(tc(n1 + i, s, k)) == pl(i, k) and clb(tc(n1 + i, s, k)) == 0 and cld(tc(n1 + i, s, k)) == (2 if k == s else 0) for s in range(3)) for i in range(n1) for k in range(3))
assert za(0) == 0 and zl(0) == 0
assert all(pa(i) < n2 and pb(i) < n2 and all(pc(i, k) < nce and cld(gint(6) + pc(i, k)) == 0
    and ((cla(gint(6) + pc(i, k)) == pl(pa(i), k) and clb(gint(6) + pc(i, k)) == pl(pb(i), k))
    or (cla(gint(6) + pc(i, k)) == pl(pb(i), k) and clb(gint(6) + pc(i, k)) == pl(pa(i), k))) for k in range(3)) for i in range(npair))
assert all(pk(a, b) < npair and ((pa(pk(a, b)) == a and pb(pk(a, b)) == b) or (pa(pk(a, b)) == b and pb(pk(a, b)) == a)) for a in range(n2) for b in range(n2))

def oint(i: Nat) -> Nat: ...
def fl(j: Nat, k: Nat) -> Nat: ...
def fc(j: Nat) -> Real: ...
def uf(t: Nat) -> Nat: ...
def uc0(t: Nat) -> Real: ...
def fsw(w: Nat, j: Nat) -> Nat: ...
def goff(g: Nat) -> Nat: ...
def gbr(i: Nat) -> Real: ...
def hw(m: Nat) -> Real: ...
def ht(m: Nat) -> Real: ...
def oN0(a: Nat, i: Nat) -> Real: ...
def oN1(sd: Nat, a: Nat, i: Nat) -> Real: ...
def oP(sd: Nat, i: Nat, j: Nat) -> Real: ...

nF = oint(0)
nU1 = oint(1)
nU2 = oint(2)
ngr = oint(3)
nbr = oint(4)
nh = oint(5)
ncr = oint(6)
okap = gpar(0)
oth = gpar(1)
oe1 = gpar(2)
oe2 = gpar(3)

def uc(sd: Nat, t: Nat) -> Real:
    return ugc(sd, t) if t < nug() else uc0(t)

@table(2, n1 + nF, n1)
def oN(sd: Nat, a: Nat, i: Nat) -> Real:
    return oN1(sd, a, i) if a < n1 else oN0(a - n1, i)

def fa(j: Nat) -> Real:
    return za(fl(j, 0))

def ucc(sd: Nat, t: Nat) -> Real:
    return uc(sd, t) if t < nU1 else 2 * uc(sd, t)

@table(2, nF)
def fsc(v: Nat, j: Nat) -> Real:
    return fc(j) - sum(ucc(0, t) if uf(t) == j else real(0) for t in range(nU1 + nU2)) if v == 0 else -(fc(j) / (2 * fa(j)))

def byy(a: Nat, i: Nat) -> Real:
    return -za(a) * (gbr(i) - zc(a)) ** 2

def blo(a: Nat, i: Nat) -> Real:
    return real(0) if i == 0 or i == nbr else exp(byy(a, i)) * max(0, 1 - max((byy(a, i + 1) - byy(a, i)) ** 2, (byy(a, i) - byy(a, i - 1)) ** 2) / 4)

def bh1(a: Nat, i: Nat) -> Real:
    return exp(-za(a) * max(0, max(real(0) if i == 0 else min(gbr(i - 1), gbr(i)) - zc(a), real(0) if i == nbr else zc(a) - max(gbr(i), gbr(i + 1)))) ** 2)

def bh2(a: Nat, i: Nat) -> Real:
    return exp(byy(a, i) + za(a) * max((gbr(i + 1) - gbr(i)) ** 2, (gbr(i) - gbr(i - 1)) ** 2) / 4)

def bhi(a: Nat, i: Nat) -> Real:
    return bh1(a, i) if gpar(6) < za(a) else max(bh1(a, i), bh2(a, i)) if i == 0 or i == nbr else bh2(a, i)

@table(2, nbr + 1, oint(7))
def bb(s: Nat, i: Nat, a: Nat) -> Real:
    return blo(a, i) if s == 0 else bhi(a, i)

@table(2, 2, nbr + 1, nF)
def bx(v: Nat, s: Nat, i: Nat, j: Nat) -> Real:
    return (max(fsc(v, j), 0) if s == 0 else min(fsc(v, j), 0)) * bb(s, i, fl(j, 0))

def bcol(v: Nat, i: Nat, j: Nat) -> Nat:
    @table(2, ngr)
    def T(s: Nat, g: Nat) -> Real:
        return sum(bx(v, s, i, goff(g) + m) * bb(s, j, fl(goff(g) + m, 1)) for m in range(goff(g + 1) - goff(g)))
    return sum(0 if 0 <= (oe1 if v == 0 else oth) + sum(T(s, g) * bb(s, k, fl(goff(g), 2)) for s in range(2) for g in range(ngr)) else 1 for k in range(j + 1))

assert (all(0 <= fc(j) and 0 < fa(j) and all(za(fl(j, k)) == fa(j) and zl(fl(j, k)) == 0
    and cla(tc(n1 + (n1 + j), 0, k)) == fl(j, k) and clb(tc(n1 + (n1 + j), 0, k)) == 0 and cld(tc(n1 + (n1 + j), 0, k)) == 0 for k in range(3)) for j in range(nF)))
assert all(uf(t) < nF for t in range(nU1 + nU2)) and all(0 <= uc0(nU1 + t) for t in range(nU2)) and nug() <= nU1 and all(ugc(sd, t) <= ugc(0, t) for sd in range(2) for t in range(nug()))
assert (goff(0) == 0 and goff(ngr) == nF and all(goff(g) <= goff(g + 1) and all(fl(goff(g) + m, 2) == fl(goff(g), 2) for m in range(goff(g + 1) - goff(g))) for g in range(ngr))
    and all(bcol(v, i, j) == 0 for v in range(2) for i in range(nbr + 1) for j in range(i + 1))
    and all(fsw(w, j) < nF and fsw(w, fsw(w, j)) == j and fsc(0, fsw(w, j)) == fsc(0, j) and fc(fsw(w, j)) == fc(j) and fa(fsw(w, j)) == fa(j) for w in range(2) for j in range(nF))
    and all(fl(fsw(0, j), 0) == fl(j, 1) and fl(fsw(0, j), 1) == fl(j, 0) and fl(fsw(0, j), 2) == fl(j, 2)
        and fl(fsw(1, j), 0) == fl(j, 0) and fl(fsw(1, j), 1) == fl(j, 2) and fl(fsw(1, j), 2) == fl(j, 1) for j in range(nF)))

def hlo(i: Nat) -> Real:
    x = rg(9, i)
    y = rg(9, i + 1)
    return hw(0) + sum(gl(hw(m + 1), pi ** 2 * ht(m + 1), 9, i, x, y) for m in range(nh))

assert (ht(0) == 0 and all(0 < ht(m + 1) for m in range(nh)) and oth <= okap and 0 < oe2
    and all(1 <= ((okap - oth) * (4 * pi ** 2) * rg(9, i) ** 2 + oe2) * hlo(i) for i in range(rn(9) + 1)))

def tn(j: Nat) -> Nat:
    return 3 + nU1 if n1 <= j and j < n1 + n1 else 1

def tw(sd: Nat, j: Nat, t: Nat) -> Real:
    return (okap if t < 3 else uc(sd, t - 3)) if n1 <= j and j < n1 + n1 else real(1)

assert (all(tc(j, t, k) < ncr for j in range(n1 + (n1 + nF)) for t in range(tn(j)) for k in range(3)) and ncr <= ncl
    and all(cla(tc(n1 + i, 3 + t, k)) == pl(i, k) and clb(tc(n1 + i, 3 + t, k)) == fl(uf(t), k) and cld(tc(n1 + i, 3 + t, k)) == 0 for i in range(n1) for t in range(nU1) for k in range(3)))

@table((ncr + 1) // 2, ncr + 1, nh + 1)
def oL(a: Nat, b: Nat, m: Nat) -> Real:
    i = fdi(ncr, a, b)
    j = fdj(a, b)
    return I1(i, j, ht(m))

def oG0(i: Nat, s: Nat, j: Nat, t: Nat) -> Real:
    a0 = fda(ncr, tc(i, s, 0), tc(j, t, 0))
    b0 = fdb(ncr, tc(i, s, 0), tc(j, t, 0))
    a1 = fda(ncr, tc(i, s, 1), tc(j, t, 1))
    b1 = fdb(ncr, tc(i, s, 1), tc(j, t, 1))
    a2 = fda(ncr, tc(i, s, 2), tc(j, t, 2))
    b2 = fdb(ncr, tc(i, s, 2), tc(j, t, 2))
    return sum(hw(m) * (oL(a0, b0, m) * oL(a1, b1, m) * oL(a2, b2, m)) for m in range(nh + 1))

nJ = n1 + (n1 + nF)

def ots(i: Nat, s: Nat) -> Nat:
    return 1 if n1 <= i and i < n1 + n1 and 3 <= s and s < 3 + nug() else 0

@table((nJ + 1) // 2, nJ + 1)
def oGb(a: Nat, b: Nat) -> Real:
    i = fdi(nJ, a, b)
    j = fdj(a, b)
    return sum(tw(0, i, s) * (tw(0, j, t) * oG0(i, s, j, t)) if ots(i, s) + ots(j, t) == 0 else real(0) for s in range(tn(i)) for t in range(tn(j)))

@table(2, (nJ + 1) // 2, nJ + 1)
def oG2(sd: Nat, a: Nat, b: Nat) -> Real:
    i = fdi(nJ, a, b)
    j = fdj(a, b)
    return oGb(a, b) + sum(real(0) if ots(i, s) + ots(j, t) == 0 else tw(sd, i, s) * (tw(sd, j, t) * oG0(i, s, j, t)) for s in range(tn(i)) for t in range(tn(j)))

def oG(sd: Nat, i: Nat, j: Nat) -> Real:
    return oG2(0 if (i < n1 or n1 + n1 <= i) and (j < n1 or n1 + n1 <= j) else sd, fda(nJ, i, j), fdb(nJ, i, j))

@table(n1 + nF)
def osc(a: Nat) -> Real:
    return real(1) if a < n1 else fc(a - n1) * sqrt(fa(a - n1) / pi) ** 3

@table(2, n1 + nF, n1)
def oY(sd: Nat, b: Nat, i: Nat) -> Real:
    return 2 * (oG(sd, i, n1 + b) * osc(b)) + sum(oG(sd, i, j) * oN(sd, b, j) for j in range(n1))

@table(npl, npl, nU1 + nU2, 3)
def otri(a: Nat, b: Nat, t: Nat, k: Nat) -> Real:
    return qm_triple(za(a), zc(a), zl(a), za(b), zc(b), zl(b), fa(uf(t)), zc(fl(uf(t), k)), 0)

@table(2, n1, n1)
def oA(sd: Nat, i: Nat, j: Nat) -> Real:
    return okap * pK(i, j) + (oe1 + oe2) * pS(i, j) - sum(ucc(sd, t) * (otri(pl(i, 0), pl(j, 0), t, 0) * otri(pl(i, 1), pl(j, 1), t, 1) * otri(pl(i, 2), pl(j, 2), t, 2)) for t in range(nU1 + nU2))

def oB(sd: Nat, a: Nat, b: Nat) -> Real:
    return osc(a) * oG(sd, n1 + a, n1 + b) * osc(b) + sum(oN(sd, a, i) * oY(sd, b, i) for i in range(n1))

def uint_(i: Nat) -> Nat: ...
def uC(i: Nat, p: Nat) -> Real: ...
def uk0() -> Real: ...
def ukc(m: Nat) -> Real: ...
def uka(m: Nat) -> Real: ...

un2 = uint_(5)
unp = uint_(6)
uM = uint_(0)
uP = uint_(1)
unk = uint_(2)

@table(uM, un2)
def uSC(i: Nat, p: Nat) -> Real:
    return sum(pS(p, q) * uC(i, q) for q in range(un2))

@table(uM, uM)
def uW(i: Nat, j: Nat) -> Real:
    return sum(uC(j, p) * uSC(i, p) for p in range(un2)) - sum(uW(k, j) * uW(k, i) / uW(k, k) for k in range(i))

@table(uM, un2)
def uU(i: Nat, p: Nat) -> Real:
    return (uC(i, p) - sum(uW(k, i) / sqrt(uW(k, k)) * uU(k, p) for k in range(i))) / sqrt(uW(i, i))

@table((nce + 1) // 2, nce + 1, unk)
def uL(a: Nat, b: Nat, m: Nat) -> Real:
    i = fdi(nce, a, b)
    j = fdj(a, b)
    return sqrt(pi / uka(m)) * I1(gint(6) + i, gint(6) + j, 1 / uka(m))

def uG0(i: Nat, j: Nat) -> Real:
    a0 = fda(nce, pc(i, 0), pc(j, 0))
    b0 = fdb(nce, pc(i, 0), pc(j, 0))
    a1 = fda(nce, pc(i, 1), pc(j, 1))
    b1 = fdb(nce, pc(i, 1), pc(j, 1))
    a2 = fda(nce, pc(i, 2), pc(j, 2))
    b2 = fdb(nce, pc(i, 2), pc(j, 2))
    return sum(ukc(m) * (uL(a0, b0, m) * uL(a1, b1, m) * uL(a2, b2, m)) for m in range(unk))

@table((unp + 1) // 2, unp + 1)
def uG(a: Nat, b: Nat) -> Real:
    i = fdi(unp, a, b)
    j = fdj(a, b)
    return uG0(i, j)

@table(unp, un2, uM)
def uT1(i: Nat, c: Nat, p: Nat) -> Real:
    return sum(uU(p, d) * uG(fda(unp, i, pk(c, d)), fdb(unp, i, pk(c, d))) for d in range(un2))

@table(unp, uP)
def uT2(i: Nat, j: Nat) -> Real:
    return sum(uU(pa(j), c) * uT1(i, c, pb(j)) for c in range(un2))

@table(uP, un2, uM)
def uT3(j: Nat, c: Nat, p: Nat) -> Real:
    return sum(uU(p, d) * uT2(pk(c, d), j) for d in range(un2))

@table(uP, uP)
def uT4(i: Nat, j: Nat) -> Real:
    return sum(uU(pa(j), c) * uT3(i, c, pb(j)) for c in range(un2))

def ueri(p: Nat, q: Nat, r: Nat, s: Nat) -> Real:
    return uk0() * (kd(p, q) * kd(r, s)) + uT4(pk(p, q), pk(r, s))

assert uM <= un2 and all(0 < uW(i, i) for i in range(uM)) and all(0 < uka(m) for m in range(unk)) and un2 <= n2 and unp <= npair and all(pk(c, d) < unp for c in range(un2) for d in range(un2))

def uklo(v: Nat, i: Nat) -> Real:
    x = rg(v, i)
    y = rg(v, i + 1)
    return uk0() + sum(gl(ukc(m), uka(m), v, i, x, y) for m in range(unk))

def unc(m: Nat) -> Real: ...
def una(m: Nat) -> Real: ...
def occ(i: Nat, p: Nat) -> Nat: ...
def cic(i: Nat) -> Real: ...
def ueta() -> Real: ...
def ueps() -> Real: ...
def Eup() -> Real: ...

unn = uint_(3)
uD = uint_(4)
uS = 2 * uM

def unlo(i: Nat) -> Real:
    x = rg(8, i)
    y = rg(8, i + 1)
    return sum(gl(unc(m), una(m), 8, i, x, y) for m in range(unn))

@table(npl, npl, 5, unn)
def utri(a: Nat, b: Nat, c: Nat, m: Nat) -> Real:
    return qm_triple(za(a), zc(a), zl(a), za(b), zc(b), zl(b), una(m), coord(c), 0)

@table(un2, un2)
def uh0(i: Nat, j: Nat) -> Real:
    return pK(i, j) / 2 + sum(nZ(a) * unc(m) * (utri(pl(i, 0), pl(j, 0), cI(a, 0), m) * utri(pl(i, 1), pl(j, 1), cI(a, 1), m)
        * utri(pl(i, 2), pl(j, 2), cI(a, 2), m)) for a in range(6) for m in range(unn))

@table(uM, uM)
def uh(i: Nat, j: Nat) -> Real:
    return sum(uU(i, p) * uh0(p, q) * uU(j, q) for p in range(un2) for q in range(un2))

@table(uD, uS)
def uph(i: Nat, p: Nat) -> Real:
    return prod((-real(1) if q < p else real(1)) if occ(i, q) == 1 else real(1) for q in range(uS))

def usg(p: Nat, r: Nat) -> Real:
    return -real(1) if p < r else real(1)

def uel1(i: Nat, j: Nat) -> Real:
    return sum((sum(((uh(p // 2, q // 2) if p % 2 == q % 2 else real(0)) * (uph(i, p) * uph(j, q))
        if occ(j, q) == 1 and (occ(i, q) != 1 or q == p) and sum((1 if occ(i, t) == 1 and t != p and not (occ(j, t) == 1 and t != q) else 0)
            + (1 if occ(j, t) == 1 and t != q and not (occ(i, t) == 1 and t != p) else 0) for t in range(uS)) == 0 else real(0))
        for q in range(uS)) if occ(i, p) == 1 and sum(1 if occ(i, t) == 1 and occ(j, t) != 1 and t != p else 0 for t in range(uS)) == 0 else real(0)) for p in range(uS))

def uel4(i: Nat, j: Nat, p: Nat, r: Nat, q: Nat, s: Nat) -> Real:
    return ((ueri(p // 2, q // 2, r // 2, s // 2) if p % 2 == q % 2 and r % 2 == s % 2 else real(0)) * (uph(i, p) * (uph(i, r) * usg(p, r)) * (uph(j, q) * (uph(j, s) * usg(q, s))))
        if occ(j, s) == 1 and s != q and sum((1 if occ(i, t) == 1 and t != p and t != r and not (occ(j, t) == 1 and t != q and t != s) else 0)
            + (1 if occ(j, t) == 1 and t != q and t != s and not (occ(i, t) == 1 and t != p and t != r) else 0) for t in range(uS)) == 0 else real(0))

def uel3(i: Nat, j: Nat, p: Nat, r: Nat) -> Real:
    return (sum((sum(uel4(i, j, p, r, q, s) for s in range(uS)) if occ(j, q) == 1 and (occ(i, q) != 1 or q == p or q == r) else real(0)) for q in range(uS))
        if occ(i, r) == 1 and r != p and sum(1 if occ(i, t) == 1 and occ(j, t) != 1 and t != p and t != r else 0 for t in range(uS)) == 0 else real(0))

def uel2(i: Nat, j: Nat) -> Real:
    return sum((sum(uel3(i, j, p, r) for r in range(uS))
        if occ(i, p) == 1 and sum(1 if occ(i, t) == 1 and occ(j, t) != 1 and t != p else 0 for t in range(uS)) <= 1 else real(0)) for p in range(uS))

def uel(i: Nat, j: Nat) -> Real:
    return uel1(i, j) + uel2(i, j) / 2

def uov(i: Nat, j: Nat) -> Real:
    return real(1) if sum((1 if occ(i, t) == 1 and occ(j, t) != 1 else 0) + (1 if occ(j, t) == 1 and occ(i, t) != 1 else 0) for t in range(uS)) == 0 else real(0)

assert (0 < ueta() and 0 <= ueps() and ueta() + 56 * ueps() <= 1 and ueta() <= ueps() * rinv(7, 0) and all(0 < una(m) for m in range(unn))
    and all(cub(ueta(), ueps(), 7, i) <= uklo(7, i) for i in range(rn(7) + 1)) and all(-(ueta() * rinv(8, i)) <= unlo(i) + 0.000001 for i in range(rn(8) + 1)))
assert all(sum(1 if occ(i, p) == 1 else 0 for p in range(uS)) == 14
    and all(sum(1 if occ(i, p) == 1 and p % 2 == s else 0 for p in range(uS)) == 7 for s in range(2)) for i in range(uD))
assert (show(sum(cic(i) * uel(i, j) * cic(j) for i in range(uD) for j in range(uD)))
    < show((ueta() * (Eup() - Enn) - 0.0002) * sum(cic(i) * uov(i, j) * cic(j) for i in range(uD) for j in range(uD))))

def gint_(i: Nat) -> Nat: ...
def gC(i: Nat, p: Nat) -> Real: ...
def gk0() -> Real: ...
def gkc(m: Nat) -> Real: ...
def gka(m: Nat) -> Real: ...

gM = gint_(0)
gP = gint_(1)
gnk = gint_(2)

@table(gM, n2)
def gSC(i: Nat, p: Nat) -> Real:
    return sum(pS(p, q) * gC(i, q) for q in range(n2))

@table(gM, gM)
def gW(i: Nat, j: Nat) -> Real:
    return sum(gC(j, p) * gSC(i, p) for p in range(n2)) - sum(gW(k, j) * gW(k, i) / gW(k, k) for k in range(i))

@table(gM, n2)
def gU(i: Nat, p: Nat) -> Real:
    return (gC(i, p) - sum(gW(k, i) / sqrt(gW(k, k)) * gU(k, p) for k in range(i))) / sqrt(gW(i, i))

@table((nce + 1) // 2, nce + 1, gnk)
def gL(a: Nat, b: Nat, m: Nat) -> Real:
    i = fdi(nce, a, b)
    j = fdj(a, b)
    return sqrt(pi / gka(m)) * I1(gint(6) + i, gint(6) + j, 1 / gka(m))

def gG0(i: Nat, j: Nat) -> Real:
    a0 = fda(nce, pc(i, 0), pc(j, 0))
    b0 = fdb(nce, pc(i, 0), pc(j, 0))
    a1 = fda(nce, pc(i, 1), pc(j, 1))
    b1 = fdb(nce, pc(i, 1), pc(j, 1))
    a2 = fda(nce, pc(i, 2), pc(j, 2))
    b2 = fdb(nce, pc(i, 2), pc(j, 2))
    return sum(gkc(m) * (gL(a0, b0, m) * gL(a1, b1, m) * gL(a2, b2, m)) for m in range(gnk))

@table((npair + 1) // 2, npair + 1)
def gG(a: Nat, b: Nat) -> Real:
    i = fdi(npair, a, b)
    j = fdj(a, b)
    return gG0(i, j)

@table(npair, n2, gM)
def gT1(i: Nat, c: Nat, p: Nat) -> Real:
    return sum(gU(p, d) * gG(fda(npair, i, pk(c, d)), fdb(npair, i, pk(c, d))) for d in range(n2))

@table(npair, gP)
def gT2(i: Nat, j: Nat) -> Real:
    return sum(gU(pa(j), c) * gT1(i, c, pb(j)) for c in range(n2))

@table(gP, n2, gM)
def gT3(j: Nat, c: Nat, p: Nat) -> Real:
    return sum(gU(p, d) * gT2(pk(c, d), j) for d in range(n2))

@table(gP, gP)
def gT4(i: Nat, j: Nat) -> Real:
    return sum(gU(pa(j), c) * gT3(i, c, pb(j)) for c in range(n2))

def geri(p: Nat, q: Nat, r: Nat, s: Nat) -> Real:
    return gk0() * (kd(p, q) * kd(r, s)) + gT4(pk(p, q), pk(r, s))

assert gM <= n2 and all(0 < gW(i, i) for i in range(gM)) and all(0 < gka(m) for m in range(gnk))

def gklo(v: Nat, i: Nat) -> Real:
    x = rg(v, i)
    y = rg(v, i + 1)
    return gk0() + sum(gl(gkc(m), gka(m), v, i, x, y) for m in range(gnk))

def vlc(k: Nat) -> Real: ...
def vla(k: Nat) -> Real: ...
def qq(a: Nat, m: Nat) -> Real: ...
def qv(m: Nat) -> Real: ...
def uA(t: Nat) -> Nat: ...
def weps(a: Nat) -> Real: ...
def wex(sd: Nat) -> Real: ...
def wk(a: Nat) -> Real: ...
def sri(v: Nat, i: Nat, t: Nat) -> Nat: ...
def srw(v: Nat, i: Nat, t: Nat) -> Real: ...
def sblk(v: Nat, i: Nat) -> Nat: ...
def spos(v: Nat, i: Nat) -> Nat: ...
def soff(x: Nat, b: Nat) -> Nat: ...
def sdat(i: Nat) -> Real: ...

nvl = gint_(3)
nqv = gint_(4)
bsz = gint_(5)
nbl = gint_(6)
nsp = gint_(7)
wc = gpar(4)

def vmc(k: Nat, v: Real) -> Real:
    return sqrt(1 / vla(k)) ** 3 / sqrt(1 / vla(k) + v) ** 3

def vma(k: Nat, v: Real) -> Real:
    return 1 / (1 / vla(k) + v)

@table(7, nvl, nqv)
def vmC(a: Nat, k: Nat, m: Nat) -> Real:
    return qq(a, m) * vmc(k, qv(m))

@table(nvl, nqv)
def vmA(k: Nat, m: Nat) -> Real:
    return vma(k, qv(m))

@table(7, 7)
def cdist(a: Nat, b: Nat) -> Real:
    return sqrt(sum((coord(cI(a, k)) - coord(cI(b, k))) ** 2 for k in range(3)))

def vD(k: Nat) -> Real:
    return sum(qq(a, m) * (vmc(k, qv(m) + qv(n)) * exp(-vma(k, qv(m) + qv(n)) * cdist(a, b) ** 2)) * qq(b, n) for a in range(7) for m in range(nqv) for b in range(7) for n in range(nqv))

def vhi(k: Nat, r: Real) -> Real:
    return sum(max(vmC(a, k, m), 0) * exp(-vmA(k, m) * max(0, r - cdist(a, 6)) ** 2) for a in range(7) for m in range(nqv))

def wlo(a: Nat, i: Nat) -> Real:
    x = rg(a, i)
    y = rg(a, i + 1)
    return (wk(a) + sum(gl(uc(0, t), fa(uf(t)), a, i, x, y) if uA(t) == a else real(0) for t in range(nU1 + nU2))
        + sum(vlc(k) * sum(gl(vmC(a, k, m), vmA(k, m), a, i, x, y) for m in range(nqv)) for k in range(nvl))
        + (sum(gl(-ugc(0, m), uga(m), a, i, x, y) for m in range(nug())) if a == 1 else real(0))
        + (sum(vlc(k) * max(0, 1 / 2 - vhi(k, x)) for k in range(nvl)) if a == 6 else real(0)))

def omlo(i: Nat) -> Real:
    x = rg(10, i)
    y = rg(10, i + 1)
    return rinv(10, i) + wc + sum(gl(-vlc(k), vla(k), 10, i, x, y) for k in range(nvl))

assert all(0 <= vlc(k) and 0 < vla(k) for k in range(nvl)) and all(0 <= qv(m) for m in range(nqv))
assert (all(uA(t) < 7 and all(zi(fl(uf(t), k)) == cI(uA(t), k) for k in range(3)) for t in range(nU1 + nU2)) and okap + 4 * sum(weps(a) for a in range(7)) <= 1 / 2
    and all(0 <= weps(a) and (nZ(a) if a < 6 else real(0)) <= weps(a) * rinv(a, 0)
        and all(cub(nZ(a) if a < 6 else real(0), weps(a), a, i) <= wlo(a, i) for i in range(rn(a) + 1)) for a in range(7)))
def gk2(i: Nat) -> Real:
    x = rg(10, i) ** 2
    d = rg(10, i + 1) ** 2 - x
    @table(gnk)
    def E(m: Nat) -> Real:
        return exp(-gka(m) * x)
    return (gk0() + sum(gkc(m) * E(m) for m in range(gnk)) - d * max(0, sum(gkc(m) * E(m) * gka(m) for m in range(gnk)))
        + d ** 2 * sum(min(gkc(m), 0) * E(m) * gka(m) ** 2 for m in range(gnk))) if i < rn(10) else gklo(10, i)

assert all(0 < omlo(i) and 1 <= omlo(i) * gk2(i) for i in range(rn(10) + 1))

def sblock(x: Nat, v: Nat, i: Nat, j: Nat) -> Real:
    m = max(spos(v, i), spos(v, j))
    return sdat(soff(x, sblk(v, i)) + m * (m + 1) // 2 + min(spos(v, i), spos(v, j))) if sblk(v, i) == sblk(v, j) and sblk(v, i) < 8 else real(0)

def sfull0(x: Nat, i: Nat, j: Nat) -> Real:
    v = min(x % 4, 1)
    return sum((srw(v + 1, i, s) * srw(v + 1, j, t) * sblock(x, v, sri(v + 1, i, s), sri(v + 1, j, t))
        if sblk(v, sri(v + 1, i, s)) == sblk(v, sri(v + 1, j, t)) else real(0)) for s in range(nsp) for t in range(nsp))

@table(6, (gM * gM + 1) // 2, gM * gM + 1)
def sfull1(x: Nat, a: Nat, b: Nat) -> Real:
    return sfull0(x + x // 3, fdi(gM * gM, a, b), fdj(a, b))

def sfull(x: Nat, i: Nat, j: Nat) -> Real:
    return sfull1(x - x // 4, fda(gM * gM, i, j), fdb(gM * gM, i, j))

def gxQ(sd: Nat, p: Nat, q: Nat, r: Nat, s: Nat) -> Real:
    return sfull(4 * sd + 0, p * gM + q, r * gM + s)

def gx1(sd: Nat, p: Nat, q: Nat, r: Nat, s: Nat) -> Real:
    return sfull(4 * sd + 1, p * gM + q, r * gM + s)

def gx2(sd: Nat, p: Nat, q: Nat, r: Nat, s: Nat) -> Real:
    return sfull(4 * sd + 2, p * gM + q, r * gM + s)

@table(gM * gM, gM * gM)
def bK(i: Nat, j: Nat) -> Real:
    return geri(i // gM, j // gM, i % gM, j % gM)

def bKt(i: Nat, j: Nat) -> Real:
    return sum(srw(0, i, s) * sum(srw(0, j, t) * bK(sri(0, i, s), sri(0, j, t)) for t in range(nsp)) for s in range(nsp))

@table(nbl, bsz, bsz)
def bKb(b: Nat, i: Nat, j: Nat) -> Real:
    return bKt(b * bsz + i, b * bsz + j) + gpar(5) * kd(i, j)

@table(nbl, bsz, bsz)
def bZ(b: Nat, i: Nat, j: Nat) -> Real:
    return sblock(3, 0, b * bsz + i, b * bsz + j)

@table(nbl, bsz, bsz)
def bY(b: Nat, j: Nat, m: Nat) -> Real:
    return 2 * kd(m, j) - sum(bKb(b, m, n) * bZ(b, j, n) for n in range(bsz))

@table(nbl, bsz, bsz)
def bW(b: Nat, i: Nat, j: Nat) -> Real:
    return sum(bZ(b, i, m) * bY(b, j, m) for m in range(bsz))

def bWt(i: Nat, j: Nat) -> Real:
    return bW(i // bsz, i % bsz, j % bsz) if i // bsz == j // bsz else real(0)

def bWf(i: Nat, j: Nat) -> Real:
    return sum(srw(1, i, s) * sum(srw(1, j, t) * bWt(sri(1, i, s), sri(1, j, t)) for t in range(nsp)) for s in range(nsp))

assert (all(sri(0, i, t) < gM * gM for i in range(nbl * bsz) for t in range(nsp)) and all(sri(1, j, t) < nbl * bsz for j in range(gM * gM) for t in range(nsp))
    and all(sum(srw(0, i, t) if sri(0, i, t) == j else real(0) for t in range(nsp)) == sum(srw(1, j, t) if sri(1, j, t) == i else real(0) for t in range(nsp))
        for i in range(nbl * bsz) for j in range(gM * gM)))
assert psd(nbl * bsz, lambda i, j: (bKb(i // bsz, i % bsz, j % bsz) if i // bsz == j // bsz else real(0)) - bKt(i, j))

def gxD(sd: Nat, p: Nat, q: Nat) -> Real: ...
def gxM(sd: Nat, p: Nat, q: Nat) -> Real: ...
def gxH(sd: Nat, p: Nat, q: Nat) -> Real: ...
def gxT(sd: Nat, p: Nat, q: Nat) -> Real: ...

def gxZ(sd: Nat, a: Nat, b: Nat, c: Nat, d: Nat) -> Real:
    return (gxD(sd, a, c) - gxM(sd, a, c)) / 2 * kd(b, d) + gx2(sd, a, d, c, b)

def gxW(sd: Nat, a: Nat, b: Nat, c: Nat, d: Nat) -> Real:
    return gxQ(sd, a, b, c, d) + gx1(sd, a, c, d, b) - 2 * gx2(sd, a, d, c, b) - gx2(sd, a, c, d, b) + (gxM(sd, a, c) - gxD(sd, a, c)) * kd(b, d) + (gxZ(sd, a, b, c, d) - gxZ(sd, b, a, d, c))

@table(2, gM, gM)
def gxh(sd: Nat, a: Nat, c: Nat) -> Real:
    return (sum(gxQ(sd, k, c, a, k) + gxQ(sd, c, k, k, a) - 2 * gxQ(sd, k, c, k, a) - 2 * gxQ(sd, c, k, a, k) + gx1(sd, a, k, c, k) + 3 * gx2(sd, a, k, c, k) for k in range(gM))
        - sum((gx1(sd, a, c, r, t) + gx1(sd, r, t, a, c)) * gxT(sd, r, t) for r in range(gM) for t in range(gM))
        + 13 * (gxD(sd, a, c) - gxM(sd, a, c)) - 2 * sum(gxM(sd, k, k) for k in range(gM)) * kd(a, c) - gxH(sd, a, c))

def gxc(sd: Nat) -> Real:
    return (sum(4 * gxQ(sd, p, q, p, q) - 2 * gxQ(sd, p, q, q, p) for p in range(gM) for q in range(gM))
        + sum(gx1(sd, p, q, r, t) * (gxT(sd, p, q) * gxT(sd, r, t)) for p in range(gM) for q in range(gM) for r in range(gM) for t in range(gM))
        + sum(28 * gxM(sd, k, k) + 2 * gxH(sd, k, k) for k in range(gM)))

assert all(psd(gM * gM, lambda i, j: gxQ(sd, i // gM, i % gM, j // gM, j % gM))
    and psd(gM * gM, lambda i, j: gx1(sd, i // gM, i % gM, j // gM, j % gM))
    and psd(gM * gM, lambda i, j: gx2(sd, i // gM, i % gM, j // gM, j % gM))
    and psd(gM, lambda i, j: gxD(sd, i, j))
    and psd(gM, lambda i, j: gxM(sd, i, j))
    and psd(gM, lambda i, j: gxH(sd, i, j)) for sd in range(2))
def gxV(sd: Nat, p: Nat, q: Nat, r: Nat, t: Nat) -> Real:
    return gxW(sd, p, q, r, t) + 1.002 * g2l(sd) * kd4(p, q, r, t)

assert all(psd(gM * gM, lambda i, j: bWf(i, j) - 2 * gxV(sd, i // gM, i % gM, j // gM, j % gM)) for sd in range(2))

@table(gM, n1)
def gPS(p: Nat, a: Nat) -> Real:
    return sum(gU(p, i) * pS(i, a) for i in range(n2))

@table(2, gM, n1)
def gHS(sd: Nat, p: Nat, b: Nat) -> Real:
    return sum(gxh(sd, p, q) * gPS(q, b) for q in range(gM))

def gfp(i: Nat) -> Nat: ...

@table(ngf(), n1)
def gGS(j: Nat, a: Nat) -> Real:
    return sum(gfc(j, i) * pS(gfp(i), a) for i in range(ngp()))

def gReq(sd: Nat, a: Nat, b: Nat) -> Real:
    return sum(gPS(p, a) * gHS(sd, p, b) for p in range(gM)) + sum(gF(sd, p, q) * (gGS(p, a) * gGS(q, b)) for p in range(ngf()) for q in range(ngf())) - abs(wex(sd)) * pS(a, b)

assert all(gfp(i) < n1 and all(za(pl(gfp(i), k)) == gfa(i) and zi(pl(gfp(i), k)) == 1 and zl(pl(gfp(i), k)) == 0 for k in range(3)) for i in range(ngp()))

def oM1(sd: Nat, a: Nat, b: Nat) -> Real:
    return (oA(sd, a, b) if a < n1 and b < n1 else real(0)) + ((real(0) if a < n1 else osc(a)) if a == b else real(0)) - oB(sd, a, b)

@table(n1 + nF, n1 + nF)
def oM0(a: Nat, b: Nat) -> Real:
    return oM1(0, a, b)

def oM2(sd: Nat, a: Nat, b: Nat) -> Real:
    return oM0(a, b) if n1 <= a and n1 <= b else oM1(sd, a, b)

@table(2, n1 + nF + n1, n1)
def oNu(sd: Nat, a: Nat, i: Nat) -> Real:
    return 2 * (oN(sd, a, i) + (oe1 + oe2) * kd(i, a)) if a < n1 + nF else real(0)

def oEta(a: Nat, i: Nat) -> Real:
    return (-real(1) * pS(i, a) if a < n1 else real(0)) if a < n1 + nF else pS(i, a - (n1 + nF))

def oCon(sd: Nat, a: Nat, i: Nat) -> Real:
    return -real(1) * kd(i, a) if a < n1 + nF else oP(sd, i, a - (n1 + nF))

def oM3(sd: Nat, a: Nat, b: Nat) -> Real:
    return real(0) if n1 <= b and b < n1 + nF else (sum(oNu(sd, a, i) * oEta(b, i) for i in range(n1))
        + (real(0) if n1 <= a and a < n1 + nF else gpar(7) * sum(oCon(sd, a, i) * oCon(sd, b, i) for i in range(n1))))

assert all(psd(n1 + nF + n1, lambda a, b: (oM2(sd, a, b) if a < n1 + nF and b < n1 + nF else real(0)) + oM3(sd, a, b)
    - (real(0) if a < n1 + nF or b < n1 + nF else gReq(sd, a - (n1 + nF), b - (n1 + nF)))) for sd in range(2))

def Elow(sd: Nat) -> Real:
    return Enn - 91 * wc - sum(vlc(k) * (vD(k) / 2 + 7) for k in range(nvl)) - gxc(sd) - 14 * (oe1 + oe2 + sum(wk(a) for a in range(7)) + abs(wex(sd)))

assert 0 < gM
assert all(uA(t) == 1 and fa(uf(t)) == uga(t) for t in range(nug()))

def ldist(s: Nat) -> Real:
    return sum(vol(l) * max(fhi(l, 0) - ee(s, l, 0), ee(s, l, 0) - flo(l, 0)) ** 2 for l in range(LL)) + lCx(ln) ** 2 * sqrt(pi / (2 * la0)) ** 3

gdist = (sum(gfc(0, i) * sum(gfc(0, j) * pS(gfp(i), gfp(j)) for j in range(ngp())) for i in range(ngp())) + 1
    - 2 * sum(gfc(0, i) * sum(gU(0, j) * pS(gfp(i), j) for j in range(n2)) for i in range(ngp())))

assert 0 < gM and all(0 <= g2l(s) and show(Eup() - Elow(s)) + show(g2l(s) * (182 * 501 * 4 * (ldist(s) + gdist))) <= show(Obound(s)) for s in range(2))

assert show(lbound(0)) < 21.93361 and show(lbound(1)) <= -5.41211
```

The certificate's arrays, by value or by size: gint = [9194, 288, 128, 87, 8256, 2080, 7114]; gpar = [0.499921999999, 0.2960576597138794, 0.052, 0.006, 0.001, 2e-07, 1200.0, 1000000000000.0]; zco: 128; za: 321; zi: 321; zl: 321; cla: 9194; clb: 9194; cld: 9194; pl: 288 × 3; tc: 4143 × 92 × 3; pc: 8256 × 3; pa: 8256; pb: 8256; pk: 128 × 128; oint = [3567, 89, 28, 234, 223, 6, 7114, 321]; fsw: 2 × 3567; fl: 3567 × 3; fc: 3567; uf: 117; goff: 235; gbr: 225; hw: 7; ht = [0.0, 3e-06, 0.0006, 0.03, 0.25, 1.7, 11.0]; uA: 117; weps = [9e-06, 4.5e-06, 1.5e-06, 1.5e-06, 1.5e-06, 1.5e-06, 0.0]; wk: 7; vlc: 21; vla: 21; qq: 7 × 3; qv = [0.1, 2.0, 6.0]; sri: 3 × 2814 × 4; srw: 3 × 2814 × 4; sblk: 2 × 2814; spos: 2 × 2814; wex = [0.021214212253522286, 0.0]; gxD: 2 × 50 × 50; gxM: 2 × 50 × 50; gxH: 2 × 50 × 50; gxT: 2 × 50 × 50; ugc = [[0.12314169532768843, 1.4601086731711626], [0.07904385011089646, 0.9372342227434864]]; gF: 2 × 6 × 6; g2l = [1.3961485626335884e-05, 0.20207798743875777]; Obound = [-0.6578983000578346, -1.8996323714897898]; sdat: 3207361; soff: 7 × 10; gint_ = [50, 1275, 15, 21, 3, 469, 6, 4]; gC: 50 × 128; gk0 = 1003.4371266568862; gkc: 15; gka = [0.035, 0.05, 0.07, 0.1, 0.14, 0.2, 0.3, 0.45, 0.75, 1.5, 3.8, 12.0, 45.0, 250.0, 3e-07]; oN0: 3567 × 288; rpar: 11 × 2; rn = [1562088, 585783, 117157, 117157, 117157, 117157, 72132, 375251, 804149, 18421, 745707]; nug = 2; uga = [0.3, 0.75]; ngf = 6; ngp = 6; gfc: 6 × 6; gfa = [1.16, 3.16, 9.35, 32.0, 139.0, 921.0]; uk0 = 0.020293391821398457; ukc: 18; uka: 18; ueta = 0.99994399; ueps = 1e-06; unc: 58; una: 58; uC: 42 × 89; occ: 1600 × 84; cic: 1600; Eup = -47.822197524189974; uint_ = [42, 903, 18, 58, 1600, 89, 4005]; gfp = [45, 44, 43, 42, 41, 40]; oN1: 2 × 288 × 288; oP: 2 × 288 × 288; lco: 2 × 602 × 68; lZK: 2 × 5 × 5; lC: 2 × 5 × 5; lLam: 2 × 5 × 5 × 5 × 5; lxQ: 2 × 5 × 5 × 5 × 5; ….

The calls to `show` printed:

```text
[0.0006393469934487617988596326 +/- 4.75e-29]
[0.0008118562388359105685056752 +/- 2.32e-15]
[0.0005907981711594203579251919 +/- 2.26e-29]
[0.0007343007162632112812783176 +/- 3.69e-13]
[-65.55836364608735135553154 +/- 1.85e-24]
[-65.55837364552731638544952 +/- 2.92e-24]
[2.218372349418832273202938e-7 +/- 5.1e-35]
[-0.6578995792875411084884676 +/- 3.59e-26]
[-0.6578983000578345619047127 +/- 1.99e-28]
[0.003210863311815019845703607 +/- 6.45e-29]
[-1.903674931238557840421237 +/- 4.70e-25]
[-1.899632371489789806062731 +/- 2.59e-25]
[21.93358852264262852665354 +/- 2.56e-24]
[-5.412136095476398143609267 +/- 2.08e-25]
```

## Proof

Comments that start with `-->` or `/->` are Lean's own output: what is new in the first goal and its hypotheses before the next tactic, apart from very long entries. In them, … is a subterm that hasn't changed since that goal or hypothesis was last shown.

```lean
-- Left out here: 1495 repetitive declarations (Config, unit, unitOf, …, nuclei_eq).
section
noncomputable section
namespace W
open QM Finset Numerics Real
theorem glo_le {c a x y r : ℝ} (ha : 0 ≤ a) (hx : 0 ≤ x) (h1 : x ≤ r) (h2 : r ≤ y) : glo c a x y ≤ c * exp (-a * r ^ 2) := by
  have := pow_le_pow_left₀ hx h1 2; have := pow_le_pow_left₀ (hx.trans h1) h2 2
  --> this✝ : x ^ 2 ≤ r ^ 2;  this : r ^ 2 ≤ y ^ 2
  rcases le_total 0 c with h | h
  --> h : 0 ≤ c
  · exact (min_le_right _ _).trans (mul_le_mul_of_nonneg_left (exp_le_exp.2 (by nlinarith)) h)
  --> h : c ≤ 0
  · exact (min_le_left _ _).trans (mul_le_mul_of_nonpos_left (exp_le_exp.2 (by nlinarith)) h)
def gsum (n : ℕ) (c a : ℕ → ℝ) (r : ℝ) : ℝ := ∑ i ∈ range n, c i * exp (-a i * r ^ 2)
theorem trial_gsum {n c a} (h : ∀ i < n, 0 < a i) (C : Space) : Trial fun x => gsum n c a ‖x - C‖ :=
  Trial.sum _ fun i hi => by have := h i (mem_range.1 hi); fun_prop (disch := positivity)
def nR (a : ℕ) : Space := !₂[nX a 0, nX a 1, nX a 2]
def Ug (s : ℕ) (x : Space) : ℝ := gsum nug (ugc s) uga ‖x - nR 1‖
def Gf (j : ℕ) (x : Space) : ℝ := gsum ngp (gfc j) gfa ‖x - nR 1‖
def Oform (s : ℕ) (u : Space → ℝ) : ℝ := (∫ y, Ug s y * u y ^ 2) +
  ∑ a ∈ range ngf, ∑ b ∈ range ngf, gF s a b * ((∫ y, Gf a y * u y) * ∫ y, Gf b y * u y)
def Omean (s : ℕ) (ψ : Config 14 → ℝ) (i : Fin 14) : ℝ := (∫ x, Ug s (x i) * ψ x ^ 2) +
  ∑ a ∈ range ngf, ∑ b ∈ range ngf, gF s a b * rdm₁ ψ i (Gf a) (Gf b)
theorem lifts_O {s : ℕ} (h : Com.Facts) {ψ : Config 14 → ℝ} (t : Test ψ) (i) : (Slice.one i).Lifts ψ (Oform s) (Omean s ψ i) := by
  have := ((Slice.one i).lifts_mean (v := Ug s) t.rapid (trial_gsum h.1.1 _).weight).add
    ((Slice.one i).lifts_matrix (t := range ngf) (f := Gf) t.rapid (fun _ _ => (trial_gsum h.1.2 _).weight) (gF s))
  --> this : (Slice.one i).Lifts ψ (fun u => (∫ (y : Space), Ug s y * u y ^ 2) + ∑ a ∈ range ngf, ∑ b ∈ range ngf, gF s a b * ((∫ (y : Space), Gf a y * u y) * ∫ (y : Space), Gf b y * u y)) ((∫ (x : Config 14), Ug s ((Slice.one i).get x) * ψ x ^ 2) + ∑ a ∈ range ngf, ∑ b ∈ range ngf, gF s a b * (Slice.one i).rdm ψ (Gf a) (Gf b))
  simp only [Slice.one_rdm, Slice.one_get] at this; /-> this : (Slice.one i).Lifts ψ … ((∫ (x : Config 14), Ug s (x i) * ψ x ^ 2) + ∑ x ∈ range ngf, ∑ x_1 ∈ range ngf, gF s x x_1 * rdm₁ ψ i (Gf x) (Gf x_1)) -/ exact this

def lin (n : ℕ) (f c : ℕ → ℝ) : ℝ := ∑ i ∈ range n, f i * c i
variable {n : ℕ} {f g c : ℕ → ℝ}
theorem lin_add : lin n (fun i => f i + g i) c = lin n f c + lin n g c := by simp only [lin, add_mul, sum_add_distrib]
theorem lin_sub : lin n (fun i => f i - g i) c = lin n f c - lin n g c := by simp only [lin, sub_mul, sum_sub_distrib]
theorem lin_mul (a : ℝ) : lin n (fun i => a * f i) c = a * lin n f c := by simp only [lin, mul_sum, mul_assoc]
theorem lin_zero : lin n (fun _ => 0) c = 0 := by simp [lin]
theorem lin_sum (s : Finset ℕ) (F : ℕ → ℕ → ℝ) : lin n (fun i => ∑ a ∈ s, F a i) c = ∑ a ∈ s, lin n (F a) c := by
  simp only [lin, sum_mul]; exact sum_comm
theorem lin_kd {j : ℕ} (h : j < n) : lin n (kd j) c = c j := by simp [lin, kd, h]
theorem quad_lin : quad n (fun i j => f i * g j) c = lin n f c * lin n g c := quad_outer _ _ _
end W
end
end

-- Module Shell
section
noncomputable section
namespace W
open QM Real Filter Topology

theorem sph_const (c : ℝ) : ∫ _ω, c ∂solidAngle = 4 * π * c := by
  rw [integral_solidAngle continuous_const]; simp; ring

theorem sph_pow {n : Space} (hn : ‖n‖ = 1) (k : ℕ) : ∫ ω, inner ℝ n ω ^ k ∂solidAngle = 2 * π * ∫ t in (-1 : ℝ)..1, t ^ k := by
  have R : ∀ k : ℕ, k * (∫ ω, inner ℝ n ω ^ (k - 1) ∂solidAngle) = (k + 2) * ∫ ω, inner ℝ n ω ^ (k + 1) ∂solidAngle := fun k => by
    --> ⊢ ↑k * ∫ (ω : Space), inner ℝ n ω ^ (k - 1) ∂solidAngle = (↑k + 2) * ∫ (ω : Space), inner ℝ n ω ^ (k + 1) ∂solidAngle
    have := solidAngle_by_parts (f := fun ω => inner ℝ n ω ^ k) ((innerSL ℝ n).contDiff.pow k) n
    --> this : ∫ (ω : Space), pd n (fun ω => inner ℝ n ω ^ k) ω - inner ℝ n ω * (pd ω (fun ω => inner ℝ n ω ^ k) ω + 2 * inner ℝ n ω ^ k) ∂solidAngle = 0
    have d : ∀ v ω, pd v (fun ω => inner ℝ n ω ^ k) ω = k * inner ℝ n ω ^ (k - 1) * inner ℝ n v := fun v ω => by
      --> v ω : Space  ⊢ pd v (fun ω => inner ℝ n ω ^ k) ω = ↑k * inner ℝ n ω ^ (k - 1) * inner ℝ n v
      have := pd_comp (v := v) (f := innerSL ℝ n) (x := ω) (hasDerivAt_pow k _) (innerSL ℝ n).differentiableAt
      --> this : pd v (fun y => ((innerSL ℝ) n) y ^ k) ω = ↑k * ((innerSL ℝ) n) ω ^ (k - 1) * pd v (⇑((innerSL ℝ) n)) ω
      refine this.trans ?_
      --> ⊢ ↑k * ((innerSL ℝ) n) ω ^ (k - 1) * pd v (⇑((innerSL ℝ) n)) ω = ↑k * inner ℝ n ω ^ (k - 1) * inner ℝ n v
      rw [pd, (innerSL ℝ n).fderiv]; /-> ⊢ ↑k * ((innerSL ℝ) n) ω ^ (k - 1) * ((innerSL ℝ) n) v = ↑k * inner ℝ n ω ^ (k - 1) * inner ℝ n v -/ rfl
    rw [← sub_eq_zero, ← integral_const_mul, ← integral_const_mul, ← integral_sub (integrable_solidAngle (by fun_prop)) (integrable_solidAngle (by fun_prop)), ← this]
    --> ⊢ ∫ (a : Space), ↑k * inner ℝ n a ^ (k - 1) - (↑k + 2) * inner ℝ n a ^ (k + 1) ∂solidAngle = ∫ (ω : Space), pd n (fun ω => inner ℝ n ω ^ k) ω - inner ℝ n ω * (pd ω (fun ω => inner ℝ n ω ^ k) ω + 2 * inner ℝ n ω ^ k) ∂solidAngle
    congr 1; funext ω
    --> ω : Space  ⊢ ↑k * inner ℝ n ω ^ (k - 1) - (↑k + 2) * inner ℝ n ω ^ (k + 1) = …
    simp only [d, real_inner_self_eq_norm_sq, hn]
    --> ⊢ … = ↑k * inner ℝ n ω ^ (k - 1) * 1 ^ 2 - inner ℝ n ω * (↑k * inner ℝ n ω ^ (k - 1) * inner ℝ n ω + 2 * inner ℝ n ω ^ k)
    cases k <;> simp <;> ring
  induction k using Nat.twoStepInduction with
  --> ⊢ ∫ (ω : Space), inner ℝ n ω ^ 0 ∂solidAngle = 2 * π * ∫ (t : ℝ) in -1..1, t ^ 0
  | zero => simp only [pow_zero, sph_const]; simp; /-> ⊢ 4 * π = 2 * π * (1 + 1) -/ ring
  --> ⊢ ∫ (ω : Space), inner ℝ n ω ^ 1 ∂solidAngle = 2 * π * ∫ (t : ℝ) in -1..1, t ^ 1
  | one => have := R 0; simp at this ⊢; /-> this : ∫ (ω : Space), inner ℝ n ω ∂solidAngle = 0  ⊢ ∫ (ω : Space), inner ℝ n ω ∂solidAngle = 0 -/ exact this
  | more k ih _ =>
    --> ih : ∫ (ω : Space), inner ℝ n ω ^ k ∂solidAngle = 2 * π * ∫ (t : ℝ) in -1..1, t ^ k
    --> a✝ : ∫ (ω : Space), inner ℝ n ω ^ (k + 1) ∂solidAngle = 2 * π * ∫ (t : ℝ) in -1..1, t ^ (k + 1)
    --> ⊢ ∫ (ω : Space), inner ℝ n ω ^ (k + 2) ∂solidAngle = 2 * π * ∫ (t : ℝ) in -1..1, t ^ (k + 2)
    have := R (k + 1)
    --> this : ↑(k + 1) * ∫ (ω : Space), inner ℝ n ω ^ (k + 1 - 1) ∂solidAngle = (↑(k + 1) + 2) * ∫ (ω : Space), inner ℝ n ω ^ (k + 1 + 1) ∂solidAngle
    simp only [Nat.add_sub_cancel, ih] at this
    --> this : ↑(k + 1) * (2 * π * ∫ (t : ℝ) in -1..1, t ^ k) = …
    apply mul_left_cancel₀ (a := ((k + 1 : ℕ) : ℝ) + 2) (by positivity)
    --> ⊢ (↑(k + 1) + 2) * … = (↑(k + 1) + 2) * (2 * π * ∫ (t : ℝ) in -1..1, t ^ (k + 2))
    rw [← this]; simp only [integral_pow]; push_cast; field_simp; /-> ⊢ (1 ^ (k + 1) - (-1) ^ (k + 1)) * (↑k + 2 + 1) = (↑k + 1 + 2) * (1 ^ (k + 2 + 1) - (-1) ^ (k + 2 + 1)) -/ ring

theorem sph_zonal {n : Space} (hn : ‖n‖ = 1) {F : ℝ → ℝ} (hF : Continuous F) :
    ∫ ω, F (inner ℝ n ω) ∂solidAngle = 2 * π * ∫ t in (-1 : ℝ)..1, F t := by
  have P : ∀ p : Polynomial ℝ, ∫ ω, p.eval (inner ℝ n ω) ∂solidAngle = 2 * π * ∫ t in (-1 : ℝ)..1, p.eval t := fun p => by
    --> p : Polynomial ℝ
    --> ⊢ ∫ (ω : Space), Polynomial.eval (inner ℝ n ω) p ∂solidAngle = 2 * π * ∫ (t : ℝ) in -1..1, Polynomial.eval t p
    induction p using Polynomial.induction_on' with
    | add p q a b =>
      --> q : Polynomial ℝ
      --> a : ∫ (ω : Space), Polynomial.eval (inner ℝ n ω) p ∂solidAngle = 2 * π * ∫ (t : ℝ) in -1..1, Polynomial.eval t p
      --> b : ∫ (ω : Space), Polynomial.eval (inner ℝ n ω) q ∂solidAngle = 2 * π * ∫ (t : ℝ) in -1..1, Polynomial.eval t q
      --> ⊢ ∫ (ω : Space), Polynomial.eval (inner ℝ n ω) (p + q) ∂solidAngle = 2 * π * ∫ (t : ℝ) in -1..1, Polynomial.eval t (p + q)
      simp only [Polynomial.eval_add]
      --> ⊢ ∫ (ω : Space), Polynomial.eval (inner ℝ n ω) p + Polynomial.eval (inner ℝ n ω) q ∂solidAngle = 2 * π * ∫ (t : ℝ) in -1..1, Polynomial.eval t p + Polynomial.eval t q
      rw [integral_add (integrable_solidAngle (by fun_prop)) (integrable_solidAngle (by fun_prop)), a, b,
        intervalIntegral.integral_add (p.continuous.intervalIntegrable _ _) (q.continuous.intervalIntegrable _ _)]; /-> ⊢ (2 * π * ∫ (t : ℝ) in -1..1, Polynomial.eval t p) + 2 * π * ∫ (t : ℝ) in -1..1, Polynomial.eval t q = 2 * π * ((∫ (x : ℝ) in -1..1, Polynomial.eval x p) + ∫ (x : ℝ) in -1..1, Polynomial.eval x q) -/ ring
    --> k : ℕ;  a : ℝ
    --> ⊢ ∫ (ω : Space), Polynomial.eval (inner ℝ n ω) ((Polynomial.monomial k) a) ∂solidAngle = 2 * π * ∫ (t : ℝ) in -1..1, Polynomial.eval t ((Polynomial.monomial k) a)
    | monomial k a => simp only [Polynomial.eval_monomial, integral_const_mul, intervalIntegral.integral_const_mul, sph_pow hn]; /-> ⊢ a * (2 * π * ∫ (t : ℝ) in -1..1, t ^ k) = 2 * π * (a * ∫ (x : ℝ) in -1..1, x ^ k) -/ ring
  refine eq_of_forall_dist_le fun ε hε => ?_
  --> ε : ℝ;  hε : ε > 0
  --> ⊢ dist (∫ (ω : Space), F (inner ℝ n ω) ∂solidAngle) (2 * π * ∫ (t : ℝ) in -1..1, F t) ≤ ε
  obtain ⟨p, hp⟩ := exists_polynomial_near_of_continuousOn (-1) 1 F hF.continuousOn (ε / (8 * π)) (by positivity)
  --> p : Polynomial ℝ;  hp : ∀ x ∈ Set.Icc (-1) 1, |Polynomial.eval x p - F x| < ε / (8 * π)
  have a := norm_integral_le_of_norm_le (μ := solidAngle) (f := fun ω => p.eval (inner ℝ n ω) - F (inner ℝ n ω)) (integrable_const (ε / (8 * π)))
    (Sphere.ae_norm.mono fun ω h => (hp _ (abs_le.1 (by simpa [hn, h] using abs_real_inner_le_norm n ω))).le)
  --> a : ‖∫ (x : Space), Polynomial.eval (inner ℝ n x) p - F (inner ℝ n x) ∂solidAngle‖ ≤ ∫ (x : Space), ε / (8 * π) ∂solidAngle
  have b := intervalIntegral.norm_integral_le_of_norm_le_const (a := -1) (b := 1) (f := fun t => p.eval t - F t) (C := ε / (8 * π))
    fun t ht => (hp t (by rw [Set.uIoc_of_le (by norm_num)] at ht; exact ⟨ht.1.le, ht.2⟩)).le
  --> b : ‖∫ (x : ℝ) in -1..1, Polynomial.eval x p - F x‖ ≤ ε / (8 * π) * |1 - -1|
  rw [integral_sub (integrable_solidAngle (by fun_prop)) (integrable_solidAngle (by fun_prop)), P, sph_const] at a
  --> a : ‖(2 * π * ∫ (t : ℝ) in -1..1, Polynomial.eval t p) - ∫ (a : Space), F (inner ℝ n a) ∂solidAngle‖ ≤ 4 * π * (ε / (8 * π))
  rw [intervalIntegral.integral_sub (p.continuous.intervalIntegrable _ _) (hF.intervalIntegrable _ _)] at b
  --> b : ‖(∫ (x : ℝ) in -1..1, Polynomial.eval x p) - ∫ (x : ℝ) in -1..1, F x‖ ≤ ε / (8 * π) * |1 - -1|
  have e : ε = 8 * π * (ε / (8 * π)) := by field_simp
  rw [show |(1 : ℝ) - -1| = 2 by norm_num] at b
  --> b : ‖(∫ (x : ℝ) in -1..1, Polynomial.eval x p) - ∫ (x : ℝ) in -1..1, F x‖ ≤ ε / (8 * π) * 2
  simp only [Real.norm_eq_abs, Real.dist_eq, abs_le] at a b ⊢
  --> a : -(4 * π * (ε / (8 * π))) ≤ … ∧ (2 * π * ∫ (t : ℝ) in -1..1, Polynomial.eval t p) - ∫ (a : Space), F (inner ℝ n a) ∂solidAngle ≤ 4 * π * (ε / (8 * π))
  --> b : -(ε / (8 * π) * 2) ≤ … ∧ (∫ (x : ℝ) in -1..1, Polynomial.eval x p) - ∫ (x : ℝ) in -1..1, F x ≤ ε / (8 * π) * 2
  --> ⊢ -ε ≤ ∫ (ω : Space), F (inner ℝ n ω) ∂solidAngle - 2 * π * ∫ (t : ℝ) in -1..1, F t ∧ ∫ (ω : Space), F (inner ℝ n ω) ∂solidAngle - 2 * π * ∫ (t : ℝ) in -1..1, F t ≤ ε
  constructor <;> nlinarith [pi_pos, a.1, a.2, b.1, b.2]

theorem sph_mem {r : ℝ} (hr : 0 ≤ r) (y : Space) {ω : Space} (h : ‖ω‖ = 1) : |r - ‖y‖| ≤ ‖r • ω - y‖ ∧ ‖r • ω - y‖ ≤ r + ‖y‖ := by
  have : ‖r • ω‖ = r := by simp [norm_smul, h, hr]
  exact ⟨by simpa [this] using abs_norm_sub_norm_le (r • ω) y, by simpa [this] using norm_sub_le (r • ω) y⟩

theorem sph_int {f : Space → ℝ} (h : ∀ ω, ‖ω‖ = 1 → ContinuousAt f ω) : Integrable f solidAngle := by
  have := ContinuousOn.integrableOn_compact (μ := solidAngle) (isCompact_sphere (0 : Space) 1) (f := f) fun ω hω => (h ω (by simpa using hω)).continuousWithinAt
  --> this : IntegrableOn f (Metric.sphere 0 1) solidAngle
  rwa [IntegrableOn, Measure.restrict_eq_self_of_ae_mem (by simpa using Sphere.ae_norm)] at this

theorem sph_dist {r : ℝ} {y : Space} (hr : 0 < r) (hy : 0 < ‖y‖) (ne : r ≠ ‖y‖) {G Φ : ℝ → ℝ}
    (hG : ∀ t > 0, ContinuousAt G t) (hΦ : ∀ t > 0, HasDerivAt Φ (t * G t) t) :
    Integrable (fun ω => G ‖r • ω - y‖) solidAngle ∧
    ∫ ω, G ‖r • ω - y‖ ∂solidAngle = 2 * π / (r * ‖y‖) * (Φ (r + ‖y‖) - Φ |r - ‖y‖|) := by
  have d0 : 0 < |r - ‖y‖| := abs_pos.2 (sub_ne_zero.2 ne)
  refine ⟨sph_int fun ω h => (hG _ (d0.trans_le (sph_mem hr.le y h).1)).comp (f := fun ω => ‖r • ω - y‖) (Continuous.continuousAt (by fun_prop)), ?_⟩
  --> ⊢ ∫ (ω : Space), G ‖r • ω - y‖ ∂solidAngle = 2 * π / (r * ‖y‖) * (Φ (r + ‖y‖) - Φ |r - ‖y‖|)
  let F := fun t => G (max |r - ‖y‖| √(r ^ 2 + ‖y‖ ^ 2 + 2 * r * ‖y‖ * t))
  have cF : Continuous F := continuous_iff_continuousAt.2 fun t =>
    (hG _ (lt_max_of_lt_left d0)).comp (f := fun t => max |r - ‖y‖| √(r ^ 2 + ‖y‖ ^ 2 + 2 * r * ‖y‖ * t)) (Continuous.continuousAt (by fun_prop))
  rw [solidAngle_congr (g := fun ω => F (inner ℝ (-‖y‖⁻¹ • y) ω)) fun ω h => ?_, sph_zonal (by simp [norm_smul, hy.ne']) cF,
    intervalIntegral.integral_eq_sub_of_hasDerivAt (f := fun t => Φ √(r ^ 2 + ‖y‖ ^ 2 + 2 * r * ‖y‖ * t) / (r * ‖y‖)) (fun t ht => ?_) (cF.intervalIntegrable _ _)]
  --> ⊢ 2 * π * (Φ √(r ^ 2 + ‖y‖ ^ 2 + 2 * r * ‖y‖ * 1) / (r * ‖y‖) - Φ √(r ^ 2 + ‖y‖ ^ 2 + 2 * r * ‖y‖ * -1) / (r * ‖y‖)) = …
  · rw [show r ^ 2 + ‖y‖ ^ 2 + 2 * r * ‖y‖ * 1 = (r + ‖y‖) ^ 2 by ring, show r ^ 2 + ‖y‖ ^ 2 + 2 * r * ‖y‖ * -1 = (r - ‖y‖) ^ 2 by ring, sqrt_sq (by positivity), sqrt_sq_eq_abs]; /-> ⊢ 2 * π * (Φ (r + ‖y‖) / (r * ‖y‖) - Φ |r - ‖y‖| / (r * ‖y‖)) = 2 * π / (r * ‖y‖) * (Φ (r + ‖y‖) - Φ |r - ‖y‖|) -/ ring
  --> t : ℝ;  ht : t ∈ Set.uIcc (-1) 1
  --> ⊢ HasDerivAt (fun t => Φ √(r ^ 2 + ‖y‖ ^ 2 + 2 * r * ‖y‖ * t) / (r * ‖y‖)) (F t) t
  · rw [Set.uIcc_of_le (by norm_num)] at ht
    --> ht : t ∈ Set.Icc (-1) 1
    have l : |r - ‖y‖| ≤ √(r ^ 2 + ‖y‖ ^ 2 + 2 * r * ‖y‖ * t) := abs_le_sqrt (by nlinarith [ht.1, mul_pos hr hy])
    have p := d0.trans_le l
    --> p : 0 < √(r ^ 2 + ‖y‖ ^ 2 + 2 * r * ‖y‖ * t)
    refine (((hΦ _ p).comp t ((((hasDerivAt_id' t).const_mul (2 * r * ‖y‖)).const_add (r ^ 2 + ‖y‖ ^ 2)).sqrt (sqrt_pos.1 p).ne')).div_const (r * ‖y‖)).congr_deriv ?_
    --> ⊢ … * G √(r ^ 2 + ‖y‖ ^ 2 + 2 * r * ‖y‖ * t) * (2 * r * ‖y‖ * 1 / (2 * √(r ^ 2 + ‖y‖ ^ 2 + 2 * r * ‖y‖ * t))) / (r * ‖y‖) = F t
    simp only [F, max_eq_right l]; generalize √(r ^ 2 + ‖y‖ ^ 2 + 2 * r * ‖y‖ * t) = q at *; /-> q : ℝ;  l : |r - ‖y‖| ≤ q;  p : 0 < q  ⊢ q * G q * (2 * r * ‖y‖ * 1 / (2 * q)) / (r * ‖y‖) = G q -/ field_simp
  --> ω : Space;  h : ‖ω‖ = 1  ⊢ G ‖r • ω - y‖ = F (inner ℝ (-‖y‖⁻¹ • y) ω)
  · have : r ^ 2 + ‖y‖ ^ 2 + 2 * r * ‖y‖ * inner ℝ (-‖y‖⁻¹ • y) ω = ‖r • ω - y‖ ^ 2 := by
      rw [norm_sub_sq_real, real_inner_smul_left, real_inner_smul_left, norm_smul, h, Real.norm_of_nonneg hr.le, real_inner_comm]; field_simp; /-> ⊢ r ^ 2 + ‖y‖ ^ 2 + -(r * 2 * inner ℝ ω y) = r * (r - 2 * inner ℝ ω y) + ‖y‖ ^ 2 -/ ring
    simp only [F, this, sqrt_sq (norm_nonneg _), max_eq_right (sph_mem hr.le y h).1]

theorem sph_newton {r : ℝ} {y : Space} (hr : 0 < r) (hy : 0 < ‖y‖) (ne : r ≠ ‖y‖) :
    Integrable (fun ω => 1 / ‖r • ω - y‖) solidAngle ∧ ∫ ω, 1 / ‖r • ω - y‖ ∂solidAngle = 4 * π / max r ‖y‖ := by
  have := sph_dist hr hy ne (G := fun t => 1 / t) (Φ := id) (fun t h => continuousAt_const.div continuousAt_id h.ne') fun t h => (hasDerivAt_id t).congr_deriv (by field_simp)
  --> this : Integrable (fun ω => 1 / ‖r • ω - y‖) solidAngle ∧ ∫ (ω : Space), 1 / ‖r • ω - y‖ ∂solidAngle = 2 * π / (r * ‖y‖) * (id (r + ‖y‖) - id |r - ‖y‖|)
  refine ⟨this.1, this.2.trans ?_⟩
  --> ⊢ 2 * π / (r * ‖y‖) * (id (r + ‖y‖) - id |r - ‖y‖|) = 4 * π / max r ‖y‖
  rcases le_total r ‖y‖ with h | h
  --> h : r ≤ ‖y‖
  · rw [abs_of_nonpos (by linarith), max_eq_right h]; simp only [id]; field_simp; /-> ⊢ 2 * (r + ‖y‖ - -(r - ‖y‖)) = r * 4 -/ ring
  --> h : ‖y‖ ≤ r
  · rw [abs_of_nonneg (by linarith), max_eq_left h]; simp only [id]; field_simp; /-> ⊢ 2 * (r + ‖y‖ - (r - ‖y‖)) = ‖y‖ * 4 -/ ring

theorem sph_far {r A B : ℝ} {y : Space} (hr : 0 < r) (hy : 0 < ‖y‖) (ne : r ≠ ‖y‖) (h1 : min r ‖y‖ ≤ A) (h2 : max r ‖y‖ ≤ B) (h3 : A ≤ B) :
    ∫ ω, ‖r • ω - y‖ ∂solidAngle ≤ 4 * π * (B + A ^ 2 / (3 * B)) := by
  have := sph_dist hr hy ne (G := fun t => t) (Φ := fun t => t ^ 3 / 3) (fun t h => continuousAt_id) fun t h => ((hasDerivAt_pow 3 t).div_const 3).congr_deriv (by simp; /-> t : ℝ;  h : t > 0  ⊢ t ^ 2 = t * t -/ ring)
  --> this : Integrable (fun ω => ‖r • ω - y‖) solidAngle ∧ ∫ (ω : Space), ‖r • ω - y‖ ∂solidAngle = 2 * π / (r * ‖y‖) * ((r + ‖y‖) ^ 3 / 3 - |r - ‖y‖| ^ 3 / 3)
  have k : ∀ a b : ℝ, 0 < a → a ≤ b → a ≤ A → b ≤ B → 4 * π * (b + a ^ 2 / (3 * b)) ≤ 4 * π * (B + A ^ 2 / (3 * B)) := fun a b h0 h1 h2 h3 => by
    --> a b : ℝ;  h0 : 0 < a;  h1 : a ≤ b;  h2 : a ≤ A;  h3 : b ≤ B
    --> ⊢ 4 * π * (b + a ^ 2 / (3 * b)) ≤ 4 * π * (B + A ^ 2 / (3 * B))
    have hb := h0.trans_le h1; have hB := hb.trans_le h3
    --> hb : 0 < b;  hB : 0 < B
    refine mul_le_mul_of_nonneg_left (le_trans (b := B + a ^ 2 / (3 * B)) ?_ (by gcongr)) (by positivity)
    --> ⊢ b + a ^ 2 / (3 * b) ≤ B + a ^ 2 / (3 * B)
    have : 0 ≤ (B - b) * (3 * b * B - a ^ 2) := mul_nonneg (by linarith) (by nlinarith)
    field_simp; /-> ⊢ (b ^ 2 * 3 + a ^ 2) * B ≤ b * (3 * B ^ 2 + a ^ 2) -/ nlinarith
  rw [this.2]
  --> ⊢ 2 * π / (r * ‖y‖) * ((r + ‖y‖) ^ 3 / 3 - |r - ‖y‖| ^ 3 / 3) ≤ 4 * π * (B + A ^ 2 / (3 * B))
  rcases le_total r ‖y‖ with h | h
  --> h : r ≤ ‖y‖
  · refine le_of_eq_of_le ?_ (k r ‖y‖ hr h (by rwa [min_eq_left h] at h1) (by rwa [max_eq_right h] at h2))
    --> ⊢ 2 * π / (r * ‖y‖) * ((r + ‖y‖) ^ 3 / 3 - |r - ‖y‖| ^ 3 / 3) = 4 * π * (‖y‖ + r ^ 2 / (3 * ‖y‖))
    rw [abs_of_nonpos (by linarith)]; field_simp; /-> ⊢ 2 * ((r + ‖y‖) ^ 3 - -(r - ‖y‖) ^ 3) = r * 4 * (‖y‖ ^ 2 * 3 + r ^ 2) -/ ring
  --> h : ‖y‖ ≤ r
  · refine le_of_eq_of_le ?_ (k ‖y‖ r hy h (by rwa [min_eq_right h] at h1) (by rwa [max_eq_left h] at h2))
    --> ⊢ 2 * π / (r * ‖y‖) * ((r + ‖y‖) ^ 3 / 3 - |r - ‖y‖| ^ 3 / 3) = 4 * π * (r + ‖y‖ ^ 2 / (3 * r))
    rw [abs_of_nonneg (by linarith)]; field_simp; /-> ⊢ 2 * ((r + ‖y‖) ^ 3 - (r - ‖y‖) ^ 3) = ‖y‖ * 4 * (r ^ 2 * 3 + ‖y‖ ^ 2) -/ ring

def Li : Space := !₂[-1.575, -1.575, -1.575]
def shell (a b : ℝ) : Set Space := {x | ‖x - Li‖ ∈ Set.Ico a b}
theorem meas_shell (a b) : MeasurableSet (shell a b) := measurableSet_Ico.preimage (by fun_prop)
theorem int_shell {f : Space → ℝ} (h : Weight f) (a b) : IntegrableOn f (shell a b) := by
  obtain ⟨n, h⟩ := h
  --> n : ℕ;  h : Integrable (fun x => f x / (1 + ‖x‖) ^ n) volume
  have := (h.integrableOn (s := Metric.closedBall Li b)).mul_continuousOn (g' := fun x => (1 + ‖x‖) ^ n) (by fun_prop) (isCompact_closedBall _ _)
  --> this : IntegrableOn (fun x => f x / (1 + ‖x‖) ^ n * (1 + ‖x‖) ^ n) (Metric.closedBall Li b) volume
  refine (this.mono_set fun x (hx : x ∈ shell a b) => by simpa [dist_eq_norm] using hx.2.le).congr_fun (fun x _ => ?_) (meas_shell _ _)
  --> x : Space;  x✝ : x ∈ shell a b  ⊢ (fun x => f x / (1 + ‖x‖) ^ n * (1 + ‖x‖) ^ n) x = f x
  exact div_mul_cancel₀ _ (by positivity)

theorem shell_ge {f : Space → ℝ} {G : ℝ → ℝ} {a b : ℝ} (ha : 0 ≤ a) (hab : a ≤ b) (hf : Weight f) (hG : Continuous G)
    (h : ∀ᵐ r, a < r → r < b → Integrable (fun ω => f (Li + r • ω)) solidAngle ∧ G r ≤ r ^ 2 * ∫ ω, f (Li + r • ω) ∂solidAngle) :
    ∫ r in a..b, G r ≤ ∫ x in shell a b, f x := by
  let g := fun r => (Set.Ioo a b).indicator G r / (4 * π * r ^ 2)
  have T := Transforms.radial Li g ((hG.measurable.indicator measurableSet_Ioo).div (by fun_prop))
  --> T : Transforms (fun x => g ‖x - Li‖) (Set.Ioi 0) fun r => 4 * π * r ^ 2 * g r
  have e : (fun r => 4 * π * r ^ 2 * g r) = (Set.Ioo a b).indicator G := funext fun r => by
    --> r : ℝ  ⊢ 4 * π * r ^ 2 * g r = (Set.Ioo a b).indicator G r
    by_cases h : r ∈ Set.Ioo a b
    --> h : r ∈ Set.Ioo a b
    · have := ha.trans_lt h.1; simp only [g]; /-> this : 0 < r  ⊢ 4 * π * r ^ 2 * ((Set.Ioo a b).indicator G r / (4 * π * r ^ 2)) = (Set.Ioo a b).indicator G r -/ field_simp
    --> h : r ∉ Set.Ioo a b
    · simp [g, h]
  rw [e] at T
  --> T : Transforms (fun x => g ‖x - Li‖) (Set.Ioi 0) ((Set.Ioo a b).indicator G)
  have i1 := T.integrable.2 (((hG.integrableOn_Icc.mono_set Set.Ioo_subset_Icc_self).integrable_indicator measurableSet_Ioo).integrableOn)
  --> i1 : Integrable (fun x => g ‖x - Li‖) volume
  have i2 := (int_shell hf a b).integrable_indicator (meas_shell _ _)
  --> i2 : Integrable ((shell a b).indicator f) volume
  have e2 := T.integral
  --> e2 : ∫ (x : Space), g ‖x - Li‖ = ∫ (p : ℝ) in Set.Ioi 0, (Set.Ioo a b).indicator G p
  rw [setIntegral_indicator measurableSet_Ioo, Set.inter_eq_right.2 (show Set.Ioo a b ⊆ Set.Ioi 0 from fun r h => ha.trans_lt h.1), ← integral_Ioc_eq_integral_Ioo, ← intervalIntegral.integral_of_le hab] at e2
  --> e2 : ∫ (x : Space), g ‖x - Li‖ = ∫ (x : ℝ) in a..b, G x
  rw [← e2, ← integral_indicator (meas_shell _ _), ← sub_nonneg, ← integral_sub i2 i1, ← integral_add_left_eq_self _ Li]
  --> ⊢ 0 ≤ ∫ (x : Space), (shell a b).indicator f (Li + x) - g ‖Li + x - Li‖ ∂volume
  rw [integral_radius_solidAngle (by exact (i2.sub i1).comp_add_left Li)]
  --> ⊢ 0 ≤ ∫ (r : ℝ) in Set.Ioi 0, r ^ 2 * ∫ (ω : Space), (shell a b).indicator f (Li + r • ω) - g ‖Li + r • ω - Li‖ ∂solidAngle
  refine setIntegral_nonneg_ae measurableSet_Ioi ?_
  --> ⊢ ∀ᵐ (x : ℝ), x ∈ Set.Ioi 0 → 0 ≤ x ^ 2 * ∫ (ω : Space), (shell a b).indicator f (Li + x • ω) - g ‖Li + x • ω - Li‖ ∂solidAngle
  filter_upwards [h, volume.ae_ne a] with r h ne (hr : 0 < r)
  --> r : ℝ
  --> h : a < r → r < b → Integrable (fun ω => f (Li + r • ω)) solidAngle ∧ G r ≤ r ^ 2 * ∫ (ω : Space), f (Li + r • ω) ∂solidAngle
  --> ne : r ≠ a;  hr : 0 < r
  --> ⊢ 0 ≤ r ^ 2 * ∫ (ω : Space), (shell a b).indicator f (Li + r • ω) - g ‖Li + r • ω - Li‖ ∂solidAngle
  have nr : ∀ ω : Space, ‖ω‖ = 1 → ‖Li + r • ω - Li‖ = r := fun ω h => by simp [norm_smul, h, hr.le]
  by_cases m : r ∈ Set.Ioo a b
  --> m : r ∈ Set.Ioo a b
  · obtain ⟨h1, h2⟩ := h m.1 m.2
    --> h1 : Integrable (fun ω => f (Li + r • ω)) solidAngle
    --> h2 : G r ≤ r ^ 2 * ∫ (ω : Space), f (Li + r • ω) ∂solidAngle
    rw [solidAngle_congr (g := fun ω => f (Li + r • ω) - g r) fun ω h => by
      --> ω : Space;  h : ‖ω‖ = 1
      --> ⊢ (shell a b).indicator f (Li + r • ω) - g ‖Li + r • ω - Li‖ = f (Li + r • ω) - g r
      rw [nr ω h, Set.indicator_of_mem (by simp only [shell, Set.mem_setOf_eq, nr ω h]; /-> ⊢ r ∈ Set.Ico a b -/ exact ⟨m.1.le, m.2⟩)],
      integral_sub h1 (integrable_const _), sph_const]
    --> ⊢ 0 ≤ r ^ 2 * (∫ (a : Space), f (Li + r • a) ∂solidAngle - 4 * π * g r)
    have := congrFun e r
    --> this : 4 * π * r ^ 2 * g r = (Set.Ioo a b).indicator G r
    simp only [Set.indicator_of_mem m] at this; /-> this : 4 * π * r ^ 2 * g r = G r -/ linarith
  --> m : r ∉ Set.Ioo a b
  · rw [solidAngle_congr (g := fun ω => 0) fun ω h => by
      --> ω : Space;  h : ‖ω‖ = 1  ⊢ (shell a b).indicator f (Li + r • ω) - g ‖Li + r • ω - Li‖ = 0
      rw [nr ω h, Set.indicator_of_notMem (by simp only [shell, Set.mem_setOf_eq, nr ω h]; exact fun k => m ⟨k.1.lt_of_ne' ne, k.2⟩)]; /-> ⊢ 0 - g r = 0 -/ simp [g, m]]
    --> ⊢ 0 ≤ r ^ 2 * ∫ (ω : Space), 0 ∂solidAngle
    simp

theorem shell_le {f : Space → ℝ} {G : ℝ → ℝ} {a b : ℝ} (ha : 0 ≤ a) (hab : a ≤ b) (hf : Weight f) (hG : Continuous G)
    (h : ∀ᵐ r, a < r → r < b → Integrable (fun ω => f (Li + r • ω)) solidAngle ∧ r ^ 2 * ∫ ω, f (Li + r • ω) ∂solidAngle ≤ G r) :
    ∫ x in shell a b, f x ≤ ∫ r in a..b, G r := by
  have := shell_ge ha hab hf.neg hG.fun_neg (h.mono fun r h x y => ⟨(h x y).1.neg, by simpa [integral_neg] using (h x y).2⟩)
  --> this : ∫ (r : ℝ) in a..b, -G r ≤ ∫ (x : Space) in shell a b, -f x
  simpa [integral_neg] using this

theorem shell_eq {f : Space → ℝ} {G : ℝ → ℝ} {a b : ℝ} (ha : 0 ≤ a) (hab : a ≤ b) (hf : Weight f) (cf : Continuous f) (hG : Continuous G)
    (h : ∀ r > 0, r ^ 2 * ∫ ω, f (Li + r • ω) ∂solidAngle = G r) : ∫ x in shell a b, f x = ∫ r in a..b, G r :=
  le_antisymm (shell_le ha hab hf hG (.of_forall fun r x _ => ⟨integrable_solidAngle (by fun_prop), (h r (ha.trans_lt x)).le⟩))
    (shell_ge ha hab hf hG (.of_forall fun r x _ => ⟨integrable_solidAngle (by fun_prop), (h r (ha.trans_lt x)).ge⟩))
end W
end
end

-- Module Grid
def Grid.Facts : Prop :=
  (((0 : ℕ) < Numerics.«ln») ∧ (((0 : ℕ) < Numerics.«LL») ∧ ((Numerics.«LL» ≤ Numerics.«LO») ∧ (((Numerics.«ln» + (Numerics.«ngf»)) ≤ Numerics.«nxi») ∧ (((0 : ℝ) < Numerics.«winf») ∧ (((0 : ℝ) < Numerics.«lex») ∧ (((0 : ℝ) < Numerics.«la0») ∧ (((Numerics.«rho» (0 : ℕ)) = (0 … (the rest restates the numerics in Lean)
section
noncomputable section
namespace W
open QM Finset Numerics Real Filter Topology
set_option maxHeartbeats 250000
set_option autoImplicit false
variable (H : Grid.Facts) {s l k : ℕ} {x : Space} {a r : ℝ}

def ix (x : Space) : ℕ := Nat.findGreatest (fun l => rho l ≤ ‖x - Li‖) LO
theorem ix_le (x) : ix x ≤ LO := Nat.findGreatest_le _
theorem meas_ix : Measurable ix :=
  (Monotone.measurable (f := fun r : ℝ => Nat.findGreatest (fun l => rho l ≤ r) LO) fun _ _ h => Nat.findGreatest_mono_left (fun _ k => le_trans k h) _).comp
    (by fun_prop : Measurable fun x : Space => ‖x - Li‖)
theorem step_bd (f : ℕ → ℝ) (x) : |f (ix x)| ≤ ∑ l ∈ range (LO + 1), |f l| :=
  single_le_sum (f := fun l => |f l|) (fun _ _ => abs_nonneg _) (mem_range_succ_iff.2 (ix_le x))
theorem slow_step (f : ℕ → ℝ) : Slow fun x => f (ix x) := .of_bounded (measurable_from_nat.comp meas_ix) _ (step_bd f)
def cell (l : ℕ) : Set Space := shell (rho l) (rho (l + 1))
def Hh (a r : ℝ) : ℝ := (√(r ^ 2 + a ^ 2))⁻¹
def aa (a : ℝ) (l : ℕ) : ℝ := if l = 0 then a else 0
def hh (a : ℝ) (l : ℕ) (r : ℝ) : ℝ := Hh (aa a l) r - Hh (aa a l) (rho (l + 1))
def fnc (a : ℝ) (s j : ℕ) (x : Space) : ℝ := ∑ l ∈ range LL, nq s l j * hh a l (max (rho l) (min ‖x - Li‖ (rho (l + 1))))
def ef (s p : ℕ) (x : Space) : ℝ := ee s (ix x) p
def ww (a : ℝ) (s : ℕ) (x : Space) : ℝ := 2 * winf + fnc a s ln x
theorem ee_out (h : LL ≤ l) : ee s l = fun _ => 0 := funext fun _ => if_neg h.not_gt
include H
theorem LL_pos : 0 < LL := H.1.2.1
theorem LL_le : LL ≤ LO := H.1.2.2.1
theorem winf_pos : 0 < winf := H.1.2.2.2.2.1
theorem rho0 : rho 0 = 0 := H.1.2.2.2.2.2.2.2.1
theorem rho_lt (h : l ≤ LO) : rho l < rho (l + 1) := H.1.2.2.2.2.2.2.2.2.1 l (by omega)
theorem rho_mono (h : l ≤ k) (h2 : k ≤ LO + 1) : rho l ≤ rho k := by
  induction k, h using Nat.le_induction with
  --> h2 : l ≤ LO + 1  ⊢ rho l ≤ rho l
  | base => rfl
  --> ih : k ≤ LO + 1 → rho l ≤ rho k;  h2 : k + 1 ≤ LO + 1  ⊢ rho l ≤ rho (k + 1)
  | succ k _ ih => exact (ih (by omega)).trans (rho_lt H (by omega)).le
theorem rho_nn (h : l ≤ LO + 1) : 0 ≤ rho l := rho0 H ▸ rho_mono H (Nat.zero_le _) h
theorem rho_pos (h0 : l ≠ 0) (h : l ≤ LO + 1) : 0 < rho l := (rho0 H ▸ rho_lt H (Nat.zero_le _)).trans_le (rho_mono H (by omega) h)
theorem rho_in (h : l < LL) : 0 ≤ rho l ∧ rho l < rho (l + 1) := have := LL_le H; ⟨rho_nn H (by omega), rho_lt H (by omega)⟩
theorem le_ix (h : l ≤ LO) : l ≤ ix x ↔ rho l ≤ ‖x - Li‖ :=
  ⟨fun k => (rho_mono H k ((ix_le x).trans (by omega))).trans (Nat.findGreatest_spec (P := fun l => rho l ≤ ‖x - Li‖) (Nat.zero_le _) (by simp [rho0 H])),
    fun k => Nat.le_findGreatest h k⟩
theorem mem_cell (h : l < LO) : x ∈ cell l ↔ ix x = l := by
  simp only [cell, shell, Set.mem_setOf_eq, Set.mem_Ico, ← not_le, ← le_ix H h.le, ← le_ix H (l := l + 1) h]; /-> ⊢ l ≤ ix x ∧ ¬l + 1 ≤ ix x ↔ ix x = l -/ omega
theorem step_eq {f : ℕ → ℝ} (h : ∀ l ≥ LL, f l = 0) (g : Space → ℝ) (x) : f (ix x) * g x = ∑ l ∈ range LL, f l * (cell l).indicator g x := by
  classical
  rw [sum_congr rfl fun l hl => show _ = if ix x = l then f l * g x else 0 by
    simp [Set.indicator_apply, mem_cell H ((mem_range.1 hl).trans_le (LL_le H))], sum_ite_eq]
  --> ⊢ f (ix x) * g x = if ix x ∈ range LL then f (ix x) * g x else 0
  split_ifs with k
  --> k : ix x ∈ range LL  ⊢ f (ix x) * g x = f (ix x) * g x
  · rfl
  --> k : ix x ∉ range LL  ⊢ f (ix x) * g x = 0
  · simp [h _ (by simpa using k)]
theorem integral_step {f : ℕ → ℝ} (h : ∀ l ≥ LL, f l = 0) {g : Space → ℝ} (hg : Weight g) :
    Integrable (fun x => f (ix x) * g x) ∧ ∫ x, f (ix x) * g x = ∑ l ∈ range LL, f l * ∫ x in cell l, g x := by
  have i : ∀ l ∈ range LL, Integrable fun x => f l * (cell l).indicator g x := fun l _ => ((int_shell hg _ _).integrable_indicator (meas_shell _ _)).const_mul _
  simp only [step_eq H h g]
  --> ⊢ Integrable (fun x => ∑ l ∈ range LL, f l * (cell l).indicator g x) volume ∧ ∫ (x : Space), ∑ l ∈ range LL, f l * (cell l).indicator g x = …
  refine ⟨integrable_finsetSum _ i, ?_⟩
  --> ⊢ ∫ (x : Space), ∑ l ∈ range LL, f l * (cell l).indicator g x = ∑ l ∈ range LL, f l * ∫ (x : Space) in cell l, g x
  rw [integral_finsetSum _ i]; /-> ⊢ ∑ i ∈ range LL, ∫ (a : Space), f i * (cell i).indicator g a ∂volume = … -/ simp only [integral_const_mul, cell, integral_indicator (meas_shell _ _)]
theorem vol_cell (h : l < LL) : ∫ _x in cell l, (1 : ℝ) = vol l := by
  rw [cell, shell_eq (G := fun r => r ^ 2 * (4 * π)) (rho_in H h).1 (rho_in H h).2.le (.const 1) continuous_const (by fun_prop) (fun r _ => by rw [sph_const, mul_one]),
    intervalIntegral.integral_mul_const, integral_pow, vol]; norm_num; /-> ⊢ (rho (l + 1) ^ 3 - rho l ^ 3) / 3 * (4 * π) = 4 * π / 3 * (rho (l + 1) ^ 3 - rho l ^ 3) -/ ring
theorem integral_step1 {f : ℕ → ℝ} (h : ∀ l ≥ LL, f l = 0) : ∫ x, f (ix x) = ∑ l ∈ range LL, vol l * f l := by
  have := (integral_step H h (.const 1)).2
  --> this : ∫ (x : Space), f (ix x) * 1 = ∑ l ∈ range LL, f l * ∫ (x : Space) in cell l, 1
  simp only [mul_one] at this
  --> this : ∫ (x : Space), f (ix x) = ∑ l ∈ range LL, f l * ∫ (x : Space) in cell l, 1
  exact this.trans (sum_congr rfl fun l hl => by rw [vol_cell H (mem_range.1 hl), mul_comm])
theorem rapid_step {f : ℕ → ℝ} (h : ∀ l ≥ LL, f l = 0) : Rapid fun x => f (ix x) := by
  refine ⟨(slow_step f).1, fun n => ⟨(1 + (‖Li‖ + |rho LL|)) ^ n * ∑ l ∈ range (LO + 1), |f l|, fun x => ?_⟩⟩
  --> n : ℕ;  x : Space
  --> ⊢ (1 + ‖x‖) ^ n * |f (ix x)| ≤ (1 + (‖Li‖ + |rho LL|)) ^ n * ∑ l ∈ range (LO + 1), |f l|
  by_cases k : LL ≤ ix x
  --> k : LL ≤ ix x
  · simp only [h _ k, abs_zero, mul_zero]; /-> ⊢ 0 ≤ (1 + (‖Li‖ + |rho LL|)) ^ n * ∑ l ∈ range (LO + 1), |f l| -/ positivity
  --> k : ¬LL ≤ ix x
  · rw [le_ix H (LL_le H)] at k
    --> k : ¬rho LL ≤ ‖x - Li‖
    gcongr
    --> ⊢ ‖x‖ ≤ ‖Li‖ + |rho LL|
    · linarith [norm_sub_norm_le x Li, le_abs_self (rho LL)]
    --> ⊢ |f (ix x)| ≤ ∑ l ∈ range (LO + 1), |f l|
    · exact step_bd f x
theorem rapid_ef (s p) : Rapid (ef s p) := rapid_step H (f := fun l => ee s l p) fun l h => by rw [ee_out h]
theorem ef_on (hs : s < 2) : ∀ p < ln, ∀ q < ln, ∫ y, ef s p y * ef s q y = if p = q then 1 else 0 := by
  intro p hp q hq
  --> p : ℕ;  hp : p < ln;  q : ℕ;  hq : q < ln
  have := Slater.gramSchmidt (n := ln) (M := ln) (S := eS s) (C := kd) (U := eU s) (W := fun j i => eW s i j)
    (fun p _ q _ => by simp only [eS, mul_comm]) (fun i _ j _ => by rw [eW]) (fun i p => by rw [eU]) (H.2.1 s hs) ⟨p, hp⟩ ⟨q, hq⟩
  --> this : ∑ p_1 ∈ range ln, eU s (↑⟨p, hp⟩) p_1 * ∑ q_1 ∈ range ln, eS s p_1 q_1 * eU s (↑⟨q, hq⟩) q_1 = if ⟨p, hp⟩ = ⟨q, hq⟩ then 1 else 0
  simp only [Fin.mk.injEq] at this
  --> this : ∑ x ∈ range ln, eU s p x * ∑ x_1 ∈ range ln, eS s x x_1 * eU s q x_1 = if p = q then 1 else 0
  refine (integral_step1 H (f := fun l => ee s l p * ee s l q) fun l h => by simp [ee_out h]).trans (Eq.trans ?_ this)
  --> ⊢ ∑ l ∈ range LL, vol l * (ee s l p * ee s l q) = ∑ x ∈ range ln, eU s p x * ∑ x_1 ∈ range ln, eS s x x_1 * eU s q x_1
  simp only [eS, sum_mul, mul_sum]
  --> ⊢ … = ∑ x ∈ range ln, ∑ x_1 ∈ range ln, ∑ i ∈ range LL, eU s p x * (vol i * (eraw s i x * eraw s i x_1) * eU s q x_1)
  rw [sum_congr rfl fun _ _ => sum_comm (s := range ln) (t := range LL), sum_comm]
  --> ⊢ … = ∑ y ∈ range LL, ∑ x ∈ range ln, ∑ x_1 ∈ range ln, eU s p x * (vol y * (eraw s y x * eraw s y x_1) * eU s q x_1)
  refine sum_congr rfl fun l hl => ?_
  --> l : ℕ;  hl : l ∈ range LL
  --> ⊢ vol l * (ee s l p * ee s l q) = ∑ x ∈ range ln, ∑ x_1 ∈ range ln, eU s p x * (vol l * (eraw s l x * eraw s l x_1) * eU s q x_1)
  simp only [ee, if_pos (mem_range.1 hl)]; rw [sum_mul_sum]; simp only [mul_sum]
  --> ⊢ ∑ x ∈ range ln, ∑ i ∈ range ln, vol l * (eU s p x * eraw s l x * (eU s q i * eraw s l i)) = …
  exact sum_congr rfl fun _ _ => sum_congr rfl fun _ _ => by ring

theorem fnc_out (h : rho LL ≤ ‖x - Li‖) (j) : fnc a s j x = 0 := sum_eq_zero fun l hl => by
  --> ⊢ nq s l j * hh a l (max (rho l) (min ‖x - Li‖ (rho (l + 1)))) = 0
  have hl := mem_range.1 hl
  --> hl : l < LL
  rw [min_eq_right ((rho_mono H hl ((LL_le H).trans (by omega))).trans h), max_eq_right (rho_in H hl).2.le]; /-> ⊢ nq s l j * hh a l (rho (l + 1)) = 0 -/ simp [hh]
theorem fnc_in (hl : l < LL) (h1 : rho l ≤ ‖x - Li‖) (h2 : ‖x - Li‖ ≤ rho (l + 1)) (j) :
    fnc a s j x = nv s (l + 1) j + nq s l j * hh a l ‖x - Li‖ := by
  have := LL_le H
  --> this : LL ≤ LO
  have k : ∀ m, l + 1 ≤ m → m ≤ LL → ∑ l ∈ range m, nq s l j * hh a l (max (rho l) (min ‖x - Li‖ (rho (l + 1)))) =
      nv s (l + 1) j + nq s l j * hh a l ‖x - Li‖ - nv s m j := fun m hm => by
    --> m : ℕ;  hm : l + 1 ≤ m
    --> ⊢ m ≤ LL → ∑ l ∈ range m, nq s l j * hh a l (max (rho l) (min ‖x - Li‖ (rho (l + 1)))) = … - nv s m j
    induction m, hm using Nat.le_induction with
    | base =>
      --> ⊢ l + 1 ≤ LL → ∑ l ∈ range (l + 1), … = … - nv s (l + 1) j
      intro _
      --> a✝ : l + 1 ≤ LL
      rw [sum_range_succ, min_eq_left h2, max_eq_right h1, sum_eq_zero fun i hi => ?_]; /-> ⊢ 0 + nq s l j * hh a l ‖x - Li‖ = nv s (l + 1) j + nq s l j * hh a l ‖x - Li‖ - nv s (l + 1) j -/ ring
      --> i : ℕ;  hi : i ∈ range l  ⊢ nq s i j * hh a i (max (rho i) (min ‖x - Li‖ (rho (i + 1)))) = 0
      have hi := mem_range.1 hi
      --> hi : i < l
      rw [min_eq_right ((rho_mono H hi (by omega)).trans h1), max_eq_right (rho_lt H (by omega)).le]; /-> ⊢ nq s i j * hh a i (rho (i + 1)) = 0 -/ simp [hh]
    | succ m hm ih =>
      --> ih : m ≤ LL → ∑ l ∈ range m, nq s l j * hh a l (max (rho l) (min ‖x - Li‖ (rho (l + 1)))) = nv s (l + 1) j + nq s l j * hh a l ‖x - Li‖ - nv s m j
      --> ⊢ m + 1 ≤ LL → ∑ l ∈ range (m + 1), … = … - nv s (m + 1) j
      intro h
      --> h : m + 1 ≤ LL
      have a1 := h2.trans (rho_mono H hm (by omega)); have a2 := rho_lt H (l := m) (by omega); have a3 := rho_pos H (l := m) (by omega) (by omega)
      --> a1 : ‖x - Li‖ ≤ rho m;  a2 : rho m < rho (m + 1);  a3 : 0 < rho m
      have a4 := a3.trans a2; have a5 := sub_pos.2 a2
      --> a4 : 0 < rho (m + 1);  a5 : 0 < rho (m + 1) - rho m
      rw [sum_range_succ, ih (by omega), min_eq_left (a1.trans a2.le), max_eq_left a1]
      --> ⊢ … - nv s m j + nq s m j * hh a m (rho m) = nv s (l + 1) j + nq s l j * hh a l ‖x - Li‖ - nv s (m + 1) j
      have : nq s m j * hh a m (rho m) = nv s m j - nv s (m + 1) j := by
        simp only [nq, hh, aa, if_neg (show m ≠ 0 by omega), Hh, dh, zero_pow two_ne_zero, add_zero, sqrt_sq a3.le, sqrt_sq a4.le]; /-> ⊢ (nv s m j - nv s (m + 1) j) * rho m * rho (m + 1) / (rho (m + 1) - rho m) * ((rho m)⁻¹ - (rho (m + 1))⁻¹) = nv s m j - nv s (m + 1) j -/ field_simp
      rw [this]; /-> ⊢ … + (nv s m j - nv s (m + 1) j) = … -/ ring
  rw [fnc, k LL hl le_rfl, show nv s LL j = 0 from if_neg (lt_irrefl _), sub_zero]

theorem aa_pos (ha : 0 < a) (hl : l < LL) (h : rho l ≤ r) : 0 < r ^ 2 + aa a l ^ 2 := by
  unfold aa; split_ifs with k
  --> k : l = 0  ⊢ 0 < r ^ 2 + a ^ 2
  · positivity
  --> k : ¬l = 0  ⊢ 0 < r ^ 2 + 0 ^ 2
  · have := (rho_pos H k (by have := LL_le H; omega)).trans_le h; /-> this : 0 < r -/ positivity

theorem trial_fnc (ha : 0 < a) (s j) : Trial (fnc a s j) := by
  have t : Tempered (fnc a s j) := Tempered.sum _ fun l hl => by
    --> l : ℕ;  hl : l ∈ range LL
    --> ⊢ Tempered fun x => nq s l j * hh a l (max (rho l) (min ‖x - Li‖ (rho (l + 1))))
    have hl := mem_range.1 hl
    --> hl : l < LL
    have p := aa_pos H ha hl le_rfl
    --> p : 0 < rho l ^ 2 + aa a l ^ 2
    have b : ∀ x : Space, rho l ^ 2 + aa a l ^ 2 ≤ max (rho l) (min ‖x - Li‖ (rho (l + 1))) ^ 2 + aa a l ^ 2 := fun x =>
      add_le_add (pow_le_pow_left₀ (rho_in H hl).1 (le_max_left _ _) 2) le_rfl
    exact (Tempered.const _).mul (((Tempered.sqrt (by fun_prop) p b).inv (sqrt_pos.2 p) fun x => sqrt_le_sqrt (b x)).sub (.const _))
  let b : ContDiffBump Li := ⟨|rho LL| + 1, |rho LL| + 2, by positivity, by linarith⟩
  have tb : Test b := ⟨b.contDiff, b.hasCompactSupport⟩
  have : fnc a s j = fun x => b x * fnc a s j x := funext fun x => by
    --> x : Space  ⊢ fnc a s j x = ↑b x * fnc a s j x
    rcases le_total (rho LL) ‖x - Li‖ with h | h
    --> h : rho LL ≤ ‖x - Li‖
    · simp [fnc_out H h]
    --> h : ‖x - Li‖ ≤ rho LL
    · rw [b.one_of_mem_closedBall (by simp only [mem_closedBall_iff_norm, b]; linarith [le_abs_self (rho LL)]), one_mul]
  rw [this]; /-> ⊢ Trial fun x => ↑b x * fnc a s j x -/ exact tb.trial.mul_tempered t

theorem hh_bd (hl : l < LL) (h0 : 0 < r) (h1 : rho l ≤ r) (h2 : r ≤ rho (l + 1)) : 0 ≤ hh a l r ∧ hh a l r * r ≤ dh l / rho (l + 1) := by
  have p := h0.trans_le h2
  --> p : 0 < rho (l + 1)
  refine ⟨sub_nonneg.2 (by unfold Hh; gcongr), ?_⟩
  --> ⊢ hh a l r * r ≤ dh l / rho (l + 1)
  by_cases k : l = 0
  --> k : l = 0
  · subst k
    --> hl : 0 < LL;  h1 : rho 0 ≤ r;  h2 : r ≤ rho (0 + 1);  p : 0 < rho (0 + 1)
    --> ⊢ hh a 0 r * r ≤ dh 0 / rho (0 + 1)
    rw [dh, rho0 H, sub_zero, div_self p.ne', hh]
    --> ⊢ (Hh (aa a 0) r - Hh (aa a 0) (rho (0 + 1))) * r ≤ 1
    have : Hh (aa a 0) r * r ≤ 1 := inv_mul_le_one_of_le₀ (le_sqrt_of_sq_le (by nlinarith)) (sqrt_nonneg _)
    have : 0 ≤ Hh (aa a 0) (rho (0 + 1)) * r := by unfold Hh; /-> ⊢ 0 ≤ (√(rho (0 + 1) ^ 2 + aa a 0 ^ 2))⁻¹ * r -/ positivity
    linarith
  --> k : ¬l = 0
  · simp only [hh, aa, if_neg k, Hh, dh, zero_pow two_ne_zero, add_zero, sqrt_sq h0.le, sqrt_sq p.le]; field_simp; /-> ⊢ rho (l + 1) - r ≤ rho (l + 1) - rho l -/ linarith

theorem wb_le (hs : s < 2) (hl : l < LL) (h0 : 0 < r) (h1 : rho l ≤ r) (h2 : r ≤ rho (l + 1)) :
    wb s l + ltt s l * hh a l r ≤ lW s l + nq s l ln * hh a l r := by
  obtain ⟨c1, c2, c3, c4⟩ := H.2.2.1 s hs l hl
  --> c1 : 0 < wb s l;  c2 : wb s l ≤ lW s l;  c3 : 0 < ltt s l
  --> c4 : (ltt s l - nq s l ln) * dh l ≤ (lW s l - wb s l) * (rho l * rho (l + 1))
  obtain ⟨b1, b2⟩ := hh_bd (a := a) H hl h0 h1 h2
  --> b1 : 0 ≤ hh a l r;  b2 : hh a l r * r ≤ dh l / rho (l + 1)
  have p := h0.trans_le h2
  --> p : 0 < rho (l + 1)
  rw [le_div_iff₀ p] at b2
  --> b2 : hh a l r * r * rho (l + 1) ≤ dh l
  have b3 : hh a l r * rho l * rho (l + 1) ≤ dh l := le_trans (by gcongr) b2
  have d : 0 < dh l := sub_pos.2 (rho_in H hl).2
  exact le_of_mul_le_mul_left (by linarith [mul_le_mul_of_nonneg_left c4 b1, mul_le_mul_of_nonneg_left b3 (sub_nonneg.2 c2)]) d

theorem ww_ge (hs : s < 2) (ha : 0 < a) (x) : winf ≤ ww a s x := by
  have c : IsClosed {x | winf ≤ ww a s x} := isClosed_le continuous_const (continuous_const.add (trial_fnc H ha s ln).continuous)
  refine c.closure_subset_iff.2 (fun x (hx : x ≠ Li) => ?_) (dense_compl_singleton Li x)
  --> hx : x ≠ Li  ⊢ x ∈ {x | winf ≤ ww a s x}
  have := winf_pos H
  --> this : 0 < winf
  show winf ≤ 2 * winf + _
  --> ⊢ winf ≤ 2 * winf + fnc a s ln x
  rcases le_or_gt LL (ix x) with h | h
  --> h : LL ≤ ix x
  · rw [fnc_out H ((le_ix H (LL_le H)).1 h)]; /-> ⊢ winf ≤ 2 * winf + 0 -/ linarith
  --> h : ix x < LL
  · have m := (mem_cell H (h.trans_le (LL_le H))).2 rfl
    --> m : x ∈ cell (ix x)
    have p := norm_sub_pos_iff.2 hx
    --> p : 0 < ‖x - Li‖
    obtain ⟨c1, c2, c3, c4⟩ := H.2.2.1 s hs _ h
    --> c1 : 0 < wb s (ix x);  c2 : wb s (ix x) ≤ lW s (ix x);  c3 : 0 < ltt s (ix x)
    --> c4 : (ltt s (ix x) - nq s (ix x) ln) * dh (ix x) ≤ (lW s (ix x) - wb s (ix x)) * (rho (ix x) * rho (ix x + 1))
    have := wb_le (a := a) H hs h p m.1 m.2.le
    --> this : wb s (ix x) + ltt s (ix x) * hh a (ix x) ‖x - Li‖ ≤ lW s (ix x) + nq s (ix x) ln * hh a (ix x) ‖x - Li‖
    rw [fnc_in H h m.1 m.2.le]; unfold lW at this
    --> this : … ≤ winf + nv s (ix x + 1) ln + …
    --> ⊢ winf ≤ 2 * winf + (nv s (ix x + 1) ln + nq s (ix x) ln * hh a (ix x) ‖x - Li‖)
    linarith [mul_nonneg c3.le (hh_bd (a := a) H h p m.1 m.2.le).1]
end W
end
end

-- Module Sph
section
noncomputable section
namespace W
open QM Finset Real Filter Topology
set_option maxHeartbeats 250000
set_option autoImplicit false
def av (f : Space → ℝ) : ℝ := (∫ ω, f ω ∂solidAngle) / (4 * π)
variable {f g u : Space → ℝ}
theorem av_const (c : ℝ) : av (fun _ => c) = c := by rw [av, sph_const]; /-> ⊢ 4 * π * c / (4 * π) = c -/ field_simp
theorem av_add (a : Continuous f) (b : Continuous g) : av (fun x => f x + g x) = av f + av g := by
  rw [av, integral_add (integrable_solidAngle a) (integrable_solidAngle b), add_div]; /-> ⊢ (∫ (a : Space), f a ∂solidAngle) / (4 * π) + (∫ (a : Space), g a ∂solidAngle) / (4 * π) = av f + av g -/ rfl
theorem av_mul (c : ℝ) : av (fun x => c * f x) = c * av f := by rw [av, integral_const_mul, mul_div_assoc]; /-> ⊢ c * ((∫ (a : Space), f a ∂solidAngle) / (4 * π)) = c * av f -/ rfl
theorem av_sum (s : Finset ℕ) {F : ℕ → Space → ℝ} (h : ∀ i ∈ s, Continuous (F i)) : av (fun x => ∑ i ∈ s, F i x) = ∑ i ∈ s, av (F i) := by
  rw [av, integral_finsetSum _ fun i hi => integrable_solidAngle (h i hi), sum_div]; /-> ⊢ ∑ i ∈ s, (∫ (a : Space), F i a ∂solidAngle) / (4 * π) = ∑ i ∈ s, av (F i) -/ rfl
theorem av_mono (a : Continuous f) (b : Continuous g) (h : ∀ ω, ‖ω‖ = 1 → f ω ≤ g ω) : av f ≤ av g :=
  div_le_div_of_nonneg_right (integral_mono_ae (integrable_solidAngle a) (integrable_solidAngle b) (Sphere.ae_norm.mono h)) (by positivity)
theorem av_congr (h : ∀ ω, ‖ω‖ = 1 → f ω = g ω) : av f = av g := by rw [av, solidAngle_congr h]; /-> ⊢ (∫ (ω : Space), g ω ∂solidAngle) / (4 * π) = av g -/ rfl
theorem av_eq : ∫ ω, f ω ∂solidAngle = 4 * π * av f := by rw [av]; /-> ⊢ ∫ (ω : Space), f ω ∂solidAngle = 4 * π * ((∫ (ω : Space), f ω ∂solidAngle) / (4 * π)) -/ field_simp

def mU (u : Space → ℝ) (r : ℝ) : ℝ := av fun ω => u (Li + r • ω)
def dU (u : Space → ℝ) (r : ℝ) : ℝ := av fun ω => pd ω u (Li + r • ω)
def mN (u : Space → ℝ) (r : ℝ) : ℝ := av (fun ω => u (Li + r • ω) ^ 2) - mU u r ^ 2
def dN (u : Space → ℝ) (r : ℝ) : ℝ := 2 * (av (fun ω => u (Li + r • ω) * pd ω u (Li + r • ω)) - mU u r * dU u r)
def mK (u : Space → ℝ) (r : ℝ) : ℝ := av (fun ω => pd ω u (Li + r • ω) ^ 2) - dU u r ^ 2
theorem cont_d (h : Test u) (r : ℝ) : Continuous fun ω => pd ω u (Li + r • ω) :=
  ((h.smooth.continuous_fderiv (by simp)).comp (by fun_prop : Continuous fun ω : Space => Li + r • ω)).clm_apply continuous_id
theorem der_mU (h : Test u) (r : ℝ) : HasDerivAt (mU u) (dU u r) r := by
  obtain ⟨C, hC⟩ := h.trial.decay 0
  --> C : ℝ;  hC : ∀ (x : Space), (1 + ‖x‖) ^ 0 * |u x| ≤ C ∧ (1 + ‖x‖) ^ 0 * ‖fderiv ℝ u x‖ ≤ C
  have c := h.continuous
  --> c : Continuous u
  refine HasDerivAt.div_const ?_ _
  --> ⊢ HasDerivAt (fun x => ∫ (ω : Space), (fun ω => u (Li + x • ω)) ω ∂solidAngle) (∫ (ω : Space), (fun ω => pd ω u (Li + r • ω)) ω ∂solidAngle) r
  refine (hasDerivAt_integral_of_dominated_loc_of_deriv_le (μ := solidAngle) (F := fun (r : ℝ) ω => u (Li + r • ω)) (F' := fun r ω => pd ω u (Li + r • ω)) (bound := fun _ => C) univ_mem
    (.of_forall fun r => Continuous.aestronglyMeasurable (by fun_prop)) (integrable_solidAngle (by fun_prop)) (cont_d h r).aestronglyMeasurable
    (Sphere.ae_norm.mono fun ω e t _ => ?_) (integrable_const _) (.of_forall fun ω t _ => ?_)).2
  --> ω : Space;  e : ‖ω‖ = 1;  t : ℝ;  x✝ : t ∈ Set.univ  ⊢ ‖pd ω u (Li + t • ω)‖ ≤ C
  · exact (ContinuousLinearMap.le_opNorm _ _).trans (by simpa [e] using (hC _).2)
  --> ω : Space;  t : ℝ;  x✝ : t ∈ Set.univ  ⊢ HasDerivAt (fun x => u (Li + x • ω)) (pd ω u (Li + t • ω)) t
  · have := (h.differentiable _).hasFDerivAt.comp_hasDerivAt t (((hasDerivAt_id' t).smul_const ω).const_add Li)
    --> this : HasDerivAt (u ∘ fun x => Li + x • ω) ((fderiv ℝ u (Li + t • ω)) (1 • ω)) t
    rw [one_smul] at this; /-> this : HasDerivAt (u ∘ fun x => Li + x • ω) ((fderiv ℝ u (Li + t • ω)) ω) t -/ exact this
theorem der_mN (h : Test u) (r : ℝ) : HasDerivAt (mN u) (dN u r) r := by
  have t : Test fun x => u x ^ 2 := by simpa [sq] using h.mul_smooth h.smooth
  refine ((der_mU t r).sub ((der_mU h r).pow 2)).congr_deriv ?_
  --> ⊢ dU (fun x => u x ^ 2) r - ↑2 * mU u r ^ (2 - 1) * dU u r = dN u r
  have : ∀ v x, pd v (fun x => u x ^ 2) x = 2 * (u x * pd v u x) := fun v x => by
    --> v x : Space  ⊢ pd v (fun x => u x ^ 2) x = 2 * (u x * pd v u x)
    simp only [sq]; rw [pd_mul (h.differentiable _) (h.differentiable _)]; /-> ⊢ pd v u x * u x + u x * pd v u x = 2 * (u x * pd v u x) -/ ring
  rw [dU]; simp only [this, av_mul, dN]; norm_num; /-> ⊢ (2 * av fun x => u (Li + r • x) * pd x u (Li + r • x)) - 2 * mU u r * dU u r = 2 * ((av fun x => u (Li + r • x) * pd x u (Li + r • x)) - mU u r * dU u r) -/ ring
theorem mK_psd (h : Test u) (r a b : ℝ) : 0 ≤ a ^ 2 * mK u r + a * b * dN u r + b ^ 2 * mN u r := by
  have k : ∀ f g : Space → ℝ, Continuous f → Continuous g → 0 ≤ a ^ 2 * (av (fun x => g x ^ 2) - av g ^ 2) + a * b * (2 * (av (fun x => f x * g x) - av f * av g)) + b ^ 2 * (av (fun x => f x ^ 2) - av f ^ 2) := fun f g cf cg => by
    --> f g : Space → ℝ;  cf : Continuous f;  cg : Continuous g
    --> ⊢ 0 ≤ a ^ 2 * ((av fun x => g x ^ 2) - av g ^ 2) + a * b * (2 * ((av fun x => f x * g x) - av f * av g)) + b ^ 2 * ((av fun x => f x ^ 2) - av f ^ 2)
    obtain ⟨c, hc⟩ : ∃ c, c = a * av g + b * av f := ⟨_, rfl⟩
    have := av_mono (f := fun _ => -c ^ 2) (g := fun x => a ^ 2 * g x ^ 2 + 2 * a * b * (f x * g x) + b ^ 2 * f x ^ 2 + -2 * a * c * g x + -2 * b * c * f x) (by fun_prop) (by fun_prop)
      fun x _ => by linarith [sq_nonneg (a * g x + b * f x - c)]
    --> this : (av fun x => -c ^ 2) ≤ av fun x => a ^ 2 * g x ^ 2 + 2 * a * b * (f x * g x) + b ^ 2 * f x ^ 2 + -2 * a * c * g x + -2 * b * c * f x
    simp (disch := fun_prop) only [av_add, av_mul, av_const] at this
    --> this : -c ^ 2 ≤ (((a ^ 2 * av fun x => g x ^ 2) + 2 * a * b * av fun x => f x * g x) + b ^ 2 * av fun x => f x ^ 2) + -2 * a * c * av g + -2 * b * c * av f
    subst hc; /-> this : -(a * av g + b * av f) ^ 2 ≤ … + -2 * a * (a * av g + b * av f) * av g + -2 * b * (a * av g + b * av f) * av f -/ linarith
  exact k (fun ω => u (Li + r • ω)) _ (h.continuous.comp (by fun_prop)) (cont_d h r)
theorem barrier (h : Test u) (r : ℝ) : r ^ 2 * (dU u r ^ 2 + mK u r) + 2 * mN u r ≤ r ^ 2 * av fun ω => gradSq u (Li + r • ω) := by
  have := solidHarmonic_spectrum 1 (f := fun ω => u (Li + r • ω)) (h.smooth.comp (by fun_prop))
  --> this : ↑1 * (↑1 + 1) * ∫ (ω : Space), u (Li + r • ω) ^ 2 ∂solidAngle - ∑ l ∈ range 1, ∑ m ∈ Icc (-↑l) ↑l, (↑1 * (↑1 + 1) - ↑l * (↑l + 1)) * (∫ (ω : Space), solidHarmonic l m ω * u (Li + r • ω) ∂solidAngle) ^ 2 ≤ ∫ (ω : Space), gradSq (fun ω => u (Li + r • ω)) ω - pd ω (fun ω => u (Li + r • ω)) ω ^ 2 ∂solidAngle
  have d : ∀ v ω, pd v (fun ω => u (Li + r • ω)) ω = r * pd v u (Li + r • ω) := fun v ω => by
    --> v ω : Space  ⊢ pd v (fun ω => u (Li + r • ω)) ω = r * pd v u (Li + r • ω)
    have : HasFDerivAt (fun ω => u (Li + r • ω)) _ ω := (h.differentiable _).hasFDerivAt.comp ω (((hasFDerivAt_id (𝕜 := ℝ) ω).const_smul r).const_add Li)
    --> this : HasFDerivAt (fun ω => u (Li + r • ω)) (fderiv ℝ u (Li + r • ω) ∘SL (r • ContinuousLinearMap.id ℝ Space)) ω
    rw [pd, this.fderiv]; /-> ⊢ (fderiv ℝ u (Li + r • ω) ∘SL (r • ContinuousLinearMap.id ℝ Space)) v = r * pd v u (Li + r • ω) -/ simp [pd]
  have y : ∀ ω, solidHarmonic 0 0 ω = Real.sqrt (1 / (4 * π)) := fun ω => by simp [solidHarmonic, legendreFactor]
  have g : ∀ ω, gradSq (fun ω => u (Li + r • ω)) ω = r ^ 2 * gradSq u (Li + r • ω) := fun ω => by simp only [gradSq, d, mul_pow, mul_sum]
  simp only [sum_range_one, Nat.cast_zero, neg_zero, Icc_self, sum_singleton, y, g, d, mul_pow, ← mul_sub, integral_const_mul, sq_sqrt (by positivity : 0 ≤ 1 / (4 * π)), Nat.cast_one] at this
  --> this : 1 * (1 + 1) * … - (1 * (1 + 1) - 0 * (0 + 1)) * (1 / (4 * π) * (∫ (a : Space), u (Li + r • a) ∂solidAngle) ^ 2) ≤ r ^ 2 * ∫ (a : Space), gradSq u (Li + r • a) - pd a u (Li + r • a) ^ 2 ∂solidAngle
  rw [integral_sub (integrable_solidAngle (by exact h.gradSq.continuous.comp (by fun_prop : Continuous fun ω : Space => Li + r • ω))) (integrable_solidAngle (by exact (cont_d h r).pow 2))] at this
  --> this : … ≤ r ^ 2 * (∫ (a : Space), gradSq u (Li + r • a) ∂solidAngle - ∫ (a : Space), pd a u (Li + r • a) ^ 2 ∂solidAngle)
  simp only [av_eq] at this
  --> this : 1 * (1 + 1) * (4 * π * av fun ω => u (Li + r • ω) ^ 2) - (1 * (1 + 1) - 0 * (0 + 1)) * (1 / (4 * π) * (4 * π * av fun a => u (Li + r • a)) ^ 2) ≤ r ^ 2 * ((4 * π * av fun a => gradSq u (Li + r • a)) - 4 * π * av fun a => pd a u (Li + r • a) ^ 2)
  have e : ∀ x : ℝ, 1 / (4 * π) * (4 * π * x) ^ 2 = 4 * π * x ^ 2 := fun x => by field_simp
  rw [e] at this
  --> this : … - (1 * (1 + 1) - 0 * (0 + 1)) * (4 * π * (av fun a => u (Li + r • a)) ^ 2) ≤ …
  exact le_of_mul_le_mul_left (by unfold mK mN mU; linarith) pi_pos

theorem sph_var {r : ℝ} {y : Space} (hr : 0 < r) (h : r < ‖y‖) : av (fun ω => (1 / ‖r • ω - y‖) ^ 2) ≤
    (1 + ((r / ‖y‖) ^ 2 / 3 + (r / ‖y‖) ^ 4 / 5 + (r / ‖y‖) ^ 6 / 7 + (r / ‖y‖) ^ 8 / (1 - (r / ‖y‖) ^ 2))) / ‖y‖ ^ 2 := by
  have hy := hr.trans h; have d := sub_pos.2 h
  --> hy : 0 < ‖y‖;  d : 0 < ‖y‖ - r
  have := (sph_dist hr hy h.ne (G := fun t => (1 / t) ^ 2) (Φ := log) (fun t h => (continuousAt_const.div continuousAt_id h.ne').pow 2) fun t h => (hasDerivAt_log h.ne').congr_deriv (by field_simp)).2
  --> this : ∫ (ω : Space), (1 / ‖r • ω - y‖) ^ 2 ∂solidAngle = 2 * π / (r * ‖y‖) * (log (r + ‖y‖) - log |r - ‖y‖|)
  have l := log_div_le_sum_range_add (x := r / ‖y‖) (by positivity) ((div_lt_one hy).2 h) 4
  --> l : 1 / 2 * log ((1 + r / ‖y‖) / (1 - r / ‖y‖)) ≤ ∑ i ∈ range 4, (r / ‖y‖) ^ (2 * i + 1) / (2 * ↑i + 1) + (r / ‖y‖) ^ (2 * 4 + 1) / (1 - (r / ‖y‖) ^ 2)
  rw [show (1 + r / ‖y‖) / (1 - r / ‖y‖) = (r + ‖y‖) / (‖y‖ - r) by field_simp; ring, log_div (by positivity) d.ne'] at l
  --> l : 1 / 2 * (log (r + ‖y‖) - log (‖y‖ - r)) ≤ …
  rw [av, this, abs_sub_comm, abs_of_pos d]
  --> ⊢ 2 * π / (r * ‖y‖) * (log (r + ‖y‖) - log (‖y‖ - r)) / (4 * π) ≤ …
  refine le_of_eq_of_le (by field_simp; ring) ((div_le_div_of_nonneg_right l (mul_pos hr hy).le).trans_eq ?_)
  --> ⊢ (∑ i ∈ range 4, (r / ‖y‖) ^ (2 * i + 1) / (2 * ↑i + 1) + (r / ‖y‖) ^ (2 * 4 + 1) / (1 - (r / ‖y‖) ^ 2)) / (r * ‖y‖) = …
  simp only [sum_range_succ, sum_range_zero, div_eq_mul_inv _ (1 - (r / ‖y‖) ^ 2)]
  --> ⊢ (0 + (r / ‖y‖) ^ (2 * 0 + 1) / (2 * ↑0 + 1) + (r / ‖y‖) ^ (2 * 1 + 1) / (2 * ↑1 + 1) + (r / ‖y‖) ^ (2 * 2 + 1) / (2 * ↑2 + 1) + (r / ‖y‖) ^ (2 * 3 + 1) / (2 * ↑3 + 1) + (r / ‖y‖) ^ (2 * 4 + 1) * (1 - (r / ‖y‖) ^ 2)⁻¹) / (r * ‖y‖) = (1 + (… + (r / ‖y‖) ^ 8 * (1 - (r / ‖y‖) ^ 2)⁻¹)) / ‖y‖ ^ 2
  generalize (1 - (r / ‖y‖) ^ 2)⁻¹ = z
  --> z : ℝ  ⊢ (… + (r / ‖y‖) ^ (2 * 4 + 1) * z) / (r * ‖y‖) = (1 + (… + (r / ‖y‖) ^ 8 * z)) / ‖y‖ ^ 2
  norm_num; field_simp; /-> ⊢ ‖y‖ ^ 2 * (‖y‖ ^ 2 * (‖y‖ ^ 2 * (‖y‖ ^ 2 * 3 + r ^ 2) * 5 + r ^ 4 * 3) * 7 + r ^ 6 * 3 * 5) + r ^ 8 * 3 * 5 * 7 * z = ‖y‖ ^ 8 * 3 * 5 * 7 + r ^ 2 * (‖y‖ ^ 2 * (‖y‖ ^ 2 * 7 * (‖y‖ ^ 2 * 5 + r ^ 2 * 3) + r ^ 4 * 3 * 5) + r ^ 6 * 3 * 5 * 7 * z) -/ ring
end W
end
end

-- Module Hvz
section
noncomputable section
namespace W
open QM Finset Function Filter Topology
variable {n up : ℕ} {nuc : List (ℝ × Space)}

def vnuc (nuc : List (ℝ × Space)) (y : Space) : ℝ := -(nuc.map fun n => n.1 / ‖y - n.2‖).sum
@[fun_prop] theorem weight_vnuc : Weight (vnuc nuc) := by unfold vnuc; fun_prop

theorem sum_half {N : ℕ} (F : Fin N → Fin N → ℝ) (h : ∀ i j, F i j = F j i) (h0 : ∀ i, F i i = 0) :
    ∑ i, ∑ j ∈ Iio i, F i j = (∑ i, ∑ j, F i j) / 2 := …  -- left out, as it's proved elsewhere

theorem pot_eq {N : ℕ} (x : Config N) : (molecule N up nuc).potential x =
    (∑ i, ∑ j, 1 / ‖x i - x j‖) / 2 + ∑ i, vnuc nuc (x i) + nuclearRepulsion nuc := by
  simp only [molecule, coulomb, sum_sub_distrib, vnuc, sum_neg_distrib]
  --> ⊢ ∑ x_1, ∑ j < x_1, 1 / ‖x x_1 - x j‖ - ∑ x_1, (List.map (fun n => n.1 / ‖x x_1 - n.2‖) nuc).sum + nuclearRepulsion nuc = (∑ i, ∑ j, 1 / ‖x i - x j‖) / 2 + -∑ x_1, (List.map (fun n => n.1 / ‖x x_1 - n.2‖) nuc).sum + nuclearRepulsion nuc
  rw [sum_half (fun i j => 1 / ‖x i - x j‖) (fun i j => by rw [norm_sub_rev]) (by simp)]; /-> ⊢ (∑ i, ∑ j, 1 / ‖x i - x j‖) / 2 - … + nuclearRepulsion nuc = … -/ ring

theorem pot_split (i : Fin (n+1)) (x : Config (n+1)) : (molecule (n+1) up nuc).potential x =
    (molecule n up nuc).potential (i.removeNth x) + vnuc nuc (x i) + ∑ j, 1 / ‖x i - x j‖ := by
  simp only [pot_eq, Fin.sum_univ_succAbove _ i, sum_add_distrib, Fin.removeNth, sub_self, norm_zero, div_zero]
  simp only [norm_sub_rev (x (i.succAbove _)) (x i)]; ring

def remL (i : Fin (n+1)) : Config (n+1) →L[ℝ] Config n := .pi fun j => .proj (i.succAbove j)
theorem rem_unit_same (i : Fin (n+1)) (k) : remL i (unitOf i k) = 0 := by
  funext j; /-> j : Fin n  ⊢ (remL i) (unitOf i k) j = 0 j -/ simp [remL, unitOf]
theorem rem_unit_above (i : Fin (n+1)) (j k) : remL i (unitOf (i.succAbove j) k) = unitOf j k := by
  funext l; /-> l : Fin n  ⊢ (remL i) (unitOf (i.succAbove j) k) l = unitOf j k l -/ simp [remL, unitOf, Pi.single_apply]

def ten (i : Fin (n+1)) (g : Space → ℝ) (χ : Config n → ℝ) (x : Config (n+1)) : ℝ := g (x i) * χ (i.removeNth x)

theorem proper_split (i : Fin (n+1)) : Proper fun x : Config (n+1) => (x i, remL i x) := by
  refine ⟨Tempered.of_lipschitz ((ContinuousLinearMap.proj (R := ℝ) (φ := fun _ => Space) i).prod (remL i)).lipschitz, 1, fun x => ?_⟩
  --> x : Config (n + 1)  ⊢ ‖x‖ ≤ 1 * (1 + ‖(x i, (remL i) x)‖)
  have : ‖x‖ ≤ ‖(x i, remL i x)‖ := by
    refine (pi_norm_le_iff_of_nonneg (norm_nonneg _)).2 ((Fin.forall_iff_succAbove i).2 ⟨le_max_left _ _, fun j => ?_⟩)
    --> j : Fin n  ⊢ ‖x (i.succAbove j)‖ ≤ ‖(x i, (remL i) x)‖
    exact (norm_le_pi_norm (remL i x) j).trans (le_max_right _ _)
  linarith

theorem trial_ten (i : Fin (n+1)) {g χ} (hg : Trial g) (h : Trial χ) : Trial (ten i g χ) :=
  (hg.tensor h).comp (proper_split i)
@[fun_prop] theorem rapid_ten (i : Fin (n+1)) {g χ} (hg : Rapid g) (h : Rapid χ) : Rapid (ten i g χ) :=
  (hg.tensor h).comp (proper_split i)

theorem pd_ten (i : Fin (n+1)) {g χ} {x : Config (n+1)} (hg : DifferentiableAt ℝ g (x i)) (h : Test χ) (v) :
    pd v (ten i g χ) x = ten i (pd (v i) g) χ x + ten i g (pd (remL i v) χ) x := by
  have a := hg.hasFDerivAt.comp x (hasFDerivAt_apply (𝕜 := ℝ) i x)
  --> a : HasFDerivAt (g ∘ fun f => f i) (fderiv ℝ g (x i) ∘SL ContinuousLinearMap.proj i) x
  have b := (h.differentiable (remL i x)).hasFDerivAt.comp x (remL i).hasFDerivAt
  --> b : HasFDerivAt (χ ∘ ⇑(remL i)) (fderiv ℝ χ ((remL i) x) ∘SL remL i) x
  have c : HasFDerivAt (ten i g χ) _ x := a.mul b
  --> c : HasFDerivAt (ten i g χ) ((g ∘ fun f => f i) x • fderiv ℝ χ ((remL i) x) ∘SL remL i + χ (i.removeNth x) • fderiv ℝ g (x i) ∘SL ContinuousLinearMap.proj i) x
  rw [pd, c.fderiv]
  --> ⊢ ((g ∘ fun f => f i) x • fderiv ℝ χ ((remL i) x) ∘SL remL i + χ (i.removeNth x) • fderiv ℝ g (x i) ∘SL ContinuousLinearMap.proj i) v = …
  show g (x i) * pd (remL i v) χ (i.removeNth x) + χ (i.removeNth x) * pd (v i) g (x i) = _
  --> ⊢ g (x i) * pd ((remL i) v) χ (i.removeNth x) + χ (i.removeNth x) * pd (v i) g (x i) = …
  simp only [ten]; /-> ⊢ … = pd (v i) g (x i) * χ (i.removeNth x) + g (x i) * pd ((remL i) v) χ (i.removeNth x) -/ ring
theorem pd_ten_same (i : Fin (n+1)) {g χ} {x : Config (n+1)} (hg : DifferentiableAt ℝ g (x i)) (h : Test χ) (k) :
    pd (unitOf i k) (ten i g χ) x = ten i (pd (unit k) g) χ x := by
  rw [pd_ten i hg h, rem_unit_same]; /-> ⊢ ten i (pd (unitOf i k i) g) χ x + ten i g (pd 0 χ) x = ten i (pd (unit k) g) χ x -/ simp [ten, pd, unitOf]
theorem pd_ten_above (i : Fin (n+1)) {g χ} {x : Config (n+1)} (hg : DifferentiableAt ℝ g (x i)) (h : Test χ) (j k) :
    pd (unitOf (i.succAbove j) k) (ten i g χ) x = ten i g (pd (unitOf j k) χ) x := by
  rw [pd_ten i hg h, rem_unit_above]; /-> ⊢ ten i (pd (unitOf (i.succAbove j) k i) g) χ x + ten i g (pd (unitOf j k) χ) x = ten i g (pd (unitOf j k) χ) x -/ simp [ten, pd, unitOf]

theorem integral_split (i : Fin (n+1)) (F : Config (n+1) → ℝ) :
    ∫ x, F x = ∫ p : Space × Config n, F (i.insertNth p.1 p.2) :=
  (((volume_preserving_piFinSuccAbove (fun _ => Space) i).symm).integral_comp' F).symm
theorem integral_outer (i : Fin (n+1)) {F : Config (n+1) → ℝ} (h : Integrable F) :
    ∫ x, F x = ∫ y, ∫ z : Config n, F (i.insertNth y z) := by
  rw [integral_split i]
  exact integral_prod _ ((((volume_preserving_piFinSuccAbove (fun _ => Space) i).symm).integrable_comp_emb
    (MeasurableEquiv.measurableEmbedding _)).2 h)
theorem integral_ten (i : Fin (n+1)) (g χ) : ∫ x, ten i g χ x = (∫ y, g y) * ∫ z, χ z := by
  rw [integral_split i]; simp only [ten, Fin.insertNth_apply_same, Fin.removeNth_insertNth]
  --> ⊢ ∫ (p : Space × Config n), g p.1 * χ p.2 = (∫ (y : Space), g y) * ∫ (z : Config n), χ z
  exact integral_prod_mul _ _
theorem weight_rem (i : Fin (n+1)) {V : Config n → ℝ} (h : Weight V) : Weight fun x : Config (n+1) => V (i.removeNth x) :=
  h.comp (A := remL i) ⟨remL i, 0, .inr fun z => ⟨i.insertNth 0 z, by funext j; simp [remL]⟩, by simp⟩

theorem far_bump {ε : ℝ} (hε : 0 < ε) (D : ℝ) : ∃ g : Space → ℝ, Test g ∧ 0 < ∫ y, g y ^ 2 ∧
    ∫ y, gradSq g y ≤ ε * ∫ y, g y ^ 2 ∧ ∀ y, ‖y‖ < D → g y = 0 := by
  let b : ContDiffBump (0 : Space) := ⟨1/2, 1, by norm_num, by norm_num⟩
  have tb : Test b := ⟨b.contDiff, b.hasCompactSupport⟩
  have pos : 0 < ∫ y, b y ^ 2 := by
    have t2 : Test fun y => b y ^ 2 := by simpa [sq] using tb.mul_smooth tb.smooth
    exact t2.continuous.integral_pos_of_hasCompactSupport_nonneg_nonzero t2.compact (fun _ => sq_nonneg _) (x := 0)
      (by rw [b.one_of_mem_closedBall (by simp [b])]; /-> ⊢ 1 ^ 2 ≠ 0 -/ simp)
  obtain ⟨t, h1, ht⟩ : ∃ t : ℝ, t ^ 2 * (∫ y, gradSq b y) < ε * ∫ y, b y ^ 2 ∧ 0 < t := by
    have : ∀ᶠ t : ℝ in 𝓝 0, t ^ 2 * (∫ y, gradSq b y) < ε * ∫ y, b y ^ 2 :=
      ContinuousAt.eventually_lt (by fun_prop) (by fun_prop) (by simpa using mul_pos hε pos)
    exact ((this.filter_mono (nhdsWithin_le_nhds (s := Set.Ioi 0))).and self_mem_nhdsWithin).exists
  obtain ⟨a, ha⟩ := NormedSpace.exists_lt_norm ℝ Space (t * D + 1)
  --> a : Space;  ha : t * D + 1 < ‖a‖
  have S := fun f => similarity₁ (LinearIsometryEquiv.refl ℝ Space) a ht f
  --> S : ∀ (f : Space → ℝ), ∫ (y : Space), f (t • (LinearIsometryEquiv.refl ℝ Space) y + a) = (∫ (y : Space), f y) / t ^ 3 ∧ (Test f → Test fun y => f (t • (LinearIsometryEquiv.refl ℝ Space) y + a)) ∧ ∀ (y : Space), gradSq (fun y => f (t • (LinearIsometryEquiv.refl ℝ Space) y + a)) y = t ^ 2 * gradSq f (t • (LinearIsometryEquiv.refl ℝ Space) y + a)
  simp only [LinearIsometryEquiv.coe_refl, id] at S
  --> S : ∀ (f : Space → ℝ), ∫ (y : Space), f (t • y + a) = (∫ (y : Space), f y) / t ^ 3 ∧ (Test f → Test fun y => f (t • y + a)) ∧ ∀ (y : Space), gradSq (fun y => f (t • y + a)) y = t ^ 2 * gradSq f (t • y + a)
  refine ⟨fun y => b (t • y + a), (S b).2.1 tb, ?_, ?_, fun y hy => ?_⟩
  --> ⊢ 0 < ∫ (y : Space), (fun y => ↑b (t • y + a)) y ^ 2
  · rw [(S fun y => b y ^ 2).1]; /-> ⊢ 0 < (∫ (y : Space), ↑b y ^ 2) / t ^ 3 -/ positivity
  --> ⊢ ∫ (y : Space), gradSq (fun y => ↑b (t • y + a)) y ≤ ε * ∫ (y : Space), (fun y => ↑b (t • y + a)) y ^ 2
  · simp only [(S b).2.2, integral_const_mul]
    --> ⊢ t ^ 2 * ∫ (a_1 : Space), gradSq (↑b) (t • a_1 + a) ≤ ε * ∫ (y : Space), ↑b (t • y + a) ^ 2
    rw [(S fun y => b y ^ 2).1, (S (gradSq b)).1, ← mul_div_assoc, ← mul_div_assoc]; /-> ⊢ (t ^ 2 * ∫ (y : Space), gradSq (↑b) y) / t ^ 3 ≤ (ε * ∫ (y : Space), ↑b y ^ 2) / t ^ 3 -/ gcongr ?_ / _
  --> y : Space;  hy : ‖y‖ < D  ⊢ (fun y => ↑b (t • y + a)) y = 0
  · apply b.zero_of_le_dist
    --> ⊢ b.rOut ≤ dist (t • y + a) 0
    have := norm_sub_le (t • y + a) (t • y)
    --> this : ‖t • y + a - t • y‖ ≤ ‖t • y + a‖ + ‖t • y‖
    simp only [add_sub_cancel_left, norm_smul, Real.norm_of_nonneg ht.le] at this
    --> this : ‖a‖ ≤ ‖t • y + a‖ + t * ‖y‖
    simp only [dist_zero_right, b]; /-> ⊢ 1 ≤ ‖t • y + a‖ -/ nlinarith

theorem energy_relabel {N : ℕ} (σ : Equiv.Perm (Fin N)) (F : Config N → ℝ) :
    (molecule N up nuc).energy (fun x => F (x ∘ σ)) = (molecule N up nuc).energy F := by
  unfold Particles.energy
  --> ⊢ ∫ (x : Fin N → Space), kinetic (molecule N up nuc).mass (fun x => F (x ∘ ⇑σ)) x + (molecule N up nuc).potential x * (fun x => F (x ∘ ⇑σ)) x ^ 2 = ∫ (x : Fin N → Space), kinetic (molecule N up nuc).mass F x + (molecule N up nuc).potential x * F x ^ 2
  rw [← integral_relabel σ (fun x => kinetic _ F x + _)]
  --> ⊢ … = ∫ (x : Config N), kinetic (molecule N up nuc).mass F (x ∘ ⇑σ) + (molecule N up nuc).potential (x ∘ ⇑σ) * F (x ∘ ⇑σ) ^ 2
  congr 1; funext x
  --> x : Fin N → Space
  --> ⊢ kinetic (molecule N up nuc).mass (fun x => F (x ∘ ⇑σ)) x + (molecule N up nuc).potential x * (fun x => F (x ∘ ⇑σ)) x ^ 2 = kinetic (molecule N up nuc).mass F (x ∘ ⇑σ) + (molecule N up nuc).potential (x ∘ ⇑σ) * F (x ∘ ⇑σ) ^ 2
  rw [molecule_potential_comp, kinetic_eq, kinetic_eq, ← Equiv.sum_comp σ]
  --> ⊢ ∑ i, gradSqOf (σ i) (fun x => F (x ∘ ⇑σ)) x / (2 * (molecule N up nuc).mass (σ i)) + … = ∑ i, gradSqOf i F (x ∘ ⇑σ) / (2 * (molecule N up nuc).mass i) + (molecule N up nuc).potential x * F (x ∘ ⇑σ) ^ 2
  simp only [gradSqOf, pd_relabel]; /-> ⊢ ∑ x_1, (∑ x_2, pd (unitOf x_1 x_2) F (x ∘ ⇑σ) ^ 2) / (2 * (molecule N up nuc).mass (σ x_1)) + … = ∑ i, (∑ k, pd (unitOf i k) F (x ∘ ⇑σ) ^ 2) / (2 * (molecule N up nuc).mass i) + (molecule N up nuc).potential x * F (x ∘ ⇑σ) ^ 2 -/ rfl

/-- Antisymmetric in the particles other than `i`. -/
def PauliBut {N : ℕ} (up : ℕ) (i : Fin N) (F : Config N → ℝ) : Prop :=
  ∀ a b : Fin N, a ≠ i → b ≠ i → a ≠ b → (a.val < up ↔ b.val < up) → ∀ x, F (x ∘ Equiv.swap a b) = -F x

theorem far_energy {N : ℕ} (i : Fin N) {F : Config N → ℝ} (hF : Trial F) (hP : PauliBut up i F) {R : ℝ}
    (h1 : ∀ x, ‖x i‖ < R + 1 → F x = 0) (h2 : ∀ x, ∀ j ≠ i, R < ‖x j‖ → F x = 0) :
    (molecule N up nuc).groundEnergy * ∫ x, F x ^ 2 ≤ (molecule N up nuc).energy F := by
  have reg := regular_molecule N up nuc
  --> reg : Regular (molecule N up nuc)
  let c : Fin N → ℝ := fun j => if j = i then 1 else if (j.val < up ↔ i.val < up) then -1 else 0
  let G : Fin N → Config N → ℝ := fun j x => F (x ∘ Equiv.swap i j)
  have hG : ∀ j, Trial (G j) := fun j => hF.comp (.perm _)
  have k1 : ∀ b ≠ i, (b.val < up ↔ i.val < up) → ∀ x, ∑ j, c j * G j (x ∘ Equiv.swap i b) = -∑ j, c j * G j x := by
    intro b hb hs x
    --> b : Fin N;  hb : b ≠ i;  hs : ↑b < up ↔ ↑i < up;  x : Fin N → Space
    rw [← sum_neg_distrib, ← Equiv.sum_comp (Equiv.swap i b)]
    --> ⊢ ∑ i_1, c ((Equiv.swap i b) i_1) * G ((Equiv.swap i b) i_1) (x ∘ ⇑(Equiv.swap i b)) = ∑ x_1, -(c x_1 * G x_1 x)
    refine sum_congr rfl fun j _ => ?_
    --> j : Fin N;  x✝ : j ∈ univ
    --> ⊢ c ((Equiv.swap i b) j) * G ((Equiv.swap i b) j) (x ∘ ⇑(Equiv.swap i b)) = -(c j * G j x)
    by_cases e1 : j = i
    --> e1 : j = i
    · subst e1; /-> hP : PauliBut up j F;  h1 : ∀ (x : Config N), ‖x j‖ < R + 1 → F x = 0;  h2 : ∀ (x : Config N) (j_1 : Fin N), j_1 ≠ j → R < ‖x j_1‖ → F x = 0;  hb : b ≠ j;  hs : ↑b < up ↔ ↑j < up  ⊢ c ((Equiv.swap j b) j) * G ((Equiv.swap j b) j) (x ∘ ⇑(Equiv.swap j b)) = -(c j * G j x) -/ simp [c, G, hb, hs, comp_def]
    --> e1 : ¬j = i
    by_cases e2 : j = b
    --> e2 : j = b
    · subst e2; /-> hb : j ≠ i;  hs : ↑j < up ↔ ↑i < up  ⊢ c ((Equiv.swap i j) j) * G ((Equiv.swap i j) j) (x ∘ ⇑(Equiv.swap i j)) = -(c j * G j x) -/ simp [c, G, hb, hs, comp_def]
    --> e2 : ¬j = b
    rw [Equiv.swap_apply_of_ne_of_ne e1 e2]
    --> ⊢ c j * G j (x ∘ ⇑(Equiv.swap i b)) = -(c j * G j x)
    by_cases e3 : (j.val < up ↔ i.val < up)
    --> e3 : ↑j < up ↔ ↑i < up
    · simp only [G]; rw [← mul_neg, ← hP j b e1 hb e2 (by tauto) (x ∘ Equiv.swap i j)]
      --> ⊢ c j * F ((x ∘ ⇑(Equiv.swap i b)) ∘ ⇑(Equiv.swap i j)) = c j * F ((x ∘ ⇑(Equiv.swap i j)) ∘ ⇑(Equiv.swap j b))
      congr 2; funext l; simp only [comp]; congr 1; simp only [Equiv.swap_apply_def]; /-> l : Fin N  ⊢ (if (if l = i then j else if l = j then i else l) = i then b else if (if l = i then j else if l = j then i else l) = b then i else if l = i then j else if l = j then i else l) = if (if l = j then b else if l = b then j else l) = i then j else if (if l = j then b else if l = b then j else l) = j then i else if l = j then b else if l = b then j else l -/ grind
    --> e3 : ¬(↑j < up ↔ ↑i < up)
    · simp [c, e1, e3]
  have pa : Pauli up fun x => ∑ j, c j * G j x := by
    intro a b hab hs x
    --> a b : Fin N;  hab : a ≠ b;  hs : ↑a < up ↔ ↑b < up;  x : Fin N → Space
    --> ⊢ (fun x => ∑ j, c j * G j x) (x ∘ ⇑(Equiv.swap a b)) = -(fun x => ∑ j, c j * G j x) x
    by_cases ha : a = i
    --> ha : a = i
    · subst ha; /-> hP : PauliBut up a F;  h1 : ∀ (x : Config N), ‖x a‖ < R + 1 → F x = 0;  h2 : ∀ (x : Config N) (j : Fin N), j ≠ a → R < ‖x j‖ → F x = 0;  k1 : ∀ (b : Fin N), b ≠ a → (↑b < up ↔ ↑a < up) → ∀ (x : Fin N → Space), ∑ j, c j * G j (x ∘ ⇑(Equiv.swap a b)) = -∑ j, c j * G j x -/ exact k1 b hab.symm hs.symm x
    --> ha : ¬a = i
    by_cases hb : b = i
    --> hb : b = i
    · subst hb; rw [Equiv.swap_comm]; /-> hP : PauliBut up b F;  h1 : ∀ (x : Config N), ‖x b‖ < R + 1 → F x = 0;  h2 : ∀ (x : Config N) (j : Fin N), j ≠ b → R < ‖x j‖ → F x = 0;  k1 : ∀ (b_1 : Fin N), b_1 ≠ b → (↑b_1 < up ↔ ↑b < up) → ∀ (x : Fin N → Space), ∑ j, c j * G j (x ∘ ⇑(Equiv.swap b b_1)) = -∑ j, c j * G j x;  ha : ¬a = b  ⊢ (fun x => ∑ j, c j * G j x) (x ∘ ⇑(Equiv.swap b a)) = -(fun x => ∑ j, c j * G j x) x -/ exact k1 a hab hs x
    --> hb : ¬b = i
    beta_reduce
    --> ⊢ ∑ j, c j * G j (x ∘ ⇑(Equiv.swap a b)) = -∑ j, c j * G j x
    rw [← sum_neg_distrib, ← Equiv.sum_comp (Equiv.swap a b)]
    --> ⊢ ∑ i, c ((Equiv.swap a b) i) * G ((Equiv.swap a b) i) (x ∘ ⇑(Equiv.swap a b)) = ∑ x_1, -(c x_1 * G x_1 x)
    refine sum_congr rfl fun j _ => ?_
    --> j : Fin N;  x✝ : j ∈ univ
    --> ⊢ c ((Equiv.swap a b) j) * G ((Equiv.swap a b) j) (x ∘ ⇑(Equiv.swap a b)) = -(c j * G j x)
    simp only [G]; rw [← mul_neg, ← hP a b ha hb hab hs (x ∘ Equiv.swap i j)]
    --> ⊢ c ((Equiv.swap a b) j) * F ((x ∘ ⇑(Equiv.swap a b)) ∘ ⇑(Equiv.swap i ((Equiv.swap a b) j))) = c j * F ((x ∘ ⇑(Equiv.swap i j)) ∘ ⇑(Equiv.swap a b))
    congr 1
    --> ⊢ c ((Equiv.swap a b) j) = c j
    · simp only [c, Equiv.swap_apply_def]; /-> ⊢ (if (if j = a then b else if j = b then a else j) = i then 1 else if ↑(if j = a then b else if j = b then a else j) < up ↔ ↑i < up then -1 else 0) = if j = i then 1 else if ↑j < up ↔ ↑i < up then -1 else 0 -/ grind
    --> ⊢ F ((x ∘ ⇑(Equiv.swap a b)) ∘ ⇑(Equiv.swap i ((Equiv.swap a b) j))) = F ((x ∘ ⇑(Equiv.swap i j)) ∘ ⇑(Equiv.swap a b))
    · congr 1; funext l; simp only [comp]; congr 1
      --> l : Fin N
      --> ⊢ (Equiv.swap a b) ((Equiv.swap i ((Equiv.swap a b) j)) l) = (Equiv.swap i j) ((Equiv.swap a b) l)
      rw [(Equiv.swap a b).injective.map_swap, Equiv.swap_apply_self, Equiv.swap_apply_of_ne_of_ne (Ne.symm ha) (Ne.symm hb)]
  have dis : ∀ j k, k ≠ j → ∀ x, G j =ᶠ[𝓝 x] 0 ∨ G k =ᶠ[𝓝 x] 0 := by
    intro j k hjk x
    --> j k : Fin N;  hjk : k ≠ j;  x : Config N
    by_cases h : R < ‖x j‖
    --> h : R < ‖x j‖
    · right
      --> ⊢ G k =ᶠ[𝓝 x] 0
      filter_upwards [ContinuousAt.eventually_lt (f := fun _ : Config N => R) (g := fun x : Config N => ‖x j‖) continuousAt_const (continuous_apply j).norm.continuousAt h] with y hy
      --> y : Config N;  hy : R < ‖y j‖  ⊢ G k y = 0 y
      exact h2 _ (Equiv.swap i k j) (by simpa [Equiv.swap_apply_eq_iff] using hjk.symm) (by simpa using hy)
    --> h : ¬R < ‖x j‖
    · left
      --> ⊢ G j =ᶠ[𝓝 x] 0
      filter_upwards [ContinuousAt.eventually_lt (x₀ := x) (g := fun _ : Config N => R + 1) (f := fun x : Config N => ‖x j‖) (continuous_apply j).norm.continuousAt continuousAt_const (by linarith)] with y hy
      --> y : Config N;  hy : ‖y j‖ < R + 1  ⊢ G j y = 0 y
      exact h1 _ (by simpa using hy)
  have := reg.atLeast.admits reg.weight ((smoothable_pauli up).admits (ψ := fun x => ∑ j, c j * G j x)
    (Trial.sum _ fun j _ => (hG j).const_mul _) pa)
  --> this : (molecule N up nuc).groundEnergy * ∫ (x : Config N), (∑ j, c j * G j x) ^ 2 ≤ (molecule N up nuc).energy fun x => ∑ j, c j * G j x
  rw [← form_self, form_sum_sum reg.weight _ _ _ _ (fun j _ => hG j) (fun j _ => hG j)] at this
  --> this : … ≤ ∑ i, ∑ j, c i * form (molecule N up nuc) (G i) (G j) * c j
  simp only [sq] at this
  --> this : (molecule N up nuc).groundEnergy * ∫ (x : Config N), (∑ j, c j * G j x) * ∑ j, c j * G j x ≤ …
  rw [integral_sum_mul_sum _ _ _ _ (fun j _ k _ => ((hG j).rapid.mul_slow (hG k).slow).integrable)] at this
  --> this : (molecule N up nuc).groundEnergy * ∑ i, ∑ j, (c i * ∫ (x : Config N), G i x * G j x) * c j ≤ …
  have e1 : ∀ j, ∑ k, c j * (∫ x, G j x * G k x) * c k = c j ^ 2 * ∫ x, F x ^ 2 := fun j => by
    --> j : Fin N  ⊢ ∑ k, (c j * ∫ (x : Config N), G j x * G k x) * c k = c j ^ 2 * ∫ (x : Config N), F x ^ 2
    rw [Fintype.sum_eq_single j fun k hk => ?_]
    --> ⊢ (c j * ∫ (x : Config N), G j x * G j x) * c j = c j ^ 2 * ∫ (x : Config N), F x ^ 2
    · rw [← integral_relabel (Equiv.swap i j) fun x => F x ^ 2]; simp only [G, sq]; /-> ⊢ (c j * ∫ (x : Config N), F (x ∘ ⇑(Equiv.swap i j)) * F (x ∘ ⇑(Equiv.swap i j))) * c j = c j * c j * ∫ (x : Config N), F (x ∘ ⇑(Equiv.swap i j)) * F (x ∘ ⇑(Equiv.swap i j)) -/ ring
    --> k : Fin N;  hk : k ≠ j  ⊢ (c j * ∫ (x : Config N), G j x * G k x) * c k = 0
    · have : ∀ x, G j x * G k x = 0 := fun x => by rcases dis j k hk x with h | h <;> simp [h.eq_of_nhds]
      simp [this]
  have e2 : ∀ j, ∑ k, c j * form (molecule N up nuc) (G j) (G k) * c k = c j ^ 2 * (molecule N up nuc).energy F := fun j => by
    --> j : Fin N
    --> ⊢ ∑ k, c j * form (molecule N up nuc) (G j) (G k) * c k = c j ^ 2 * (molecule N up nuc).energy F
    rw [Fintype.sum_eq_single j fun k hk => ?_]
    --> ⊢ c j * form (molecule N up nuc) (G j) (G j) * c j = c j ^ 2 * (molecule N up nuc).energy F
    · rw [form_self, energy_relabel]; /-> ⊢ c j * (molecule N up nuc).energy F * c j = c j ^ 2 * (molecule N up nuc).energy F -/ ring
    --> k : Fin N;  hk : k ≠ j  ⊢ c j * form (molecule N up nuc) (G j) (G k) * c k = 0
    · rw [form, integral_eq_zero_of_ae (.of_forall fun x => ?_)]; /-> ⊢ c j * 0 * c k = 0 -/ simp
      --> x : Config N
      --> ⊢ ∑ i, ∑ k_1, pd (unitOf i k_1) (G j) x * pd (unitOf i k_1) (G k) x / (2 * (molecule N up nuc).mass i) + (molecule N up nuc).potential x * (G j x * G k x) = 0 x
      rcases dis j k hk x with h | h <;> simp [h.eq_of_nhds, pd, h.fderiv_eq]
  simp only [e1, e2, ← sum_mul] at this
  --> this : (molecule N up nuc).groundEnergy * ((∑ i, c i ^ 2) * ∫ (x : Config N), F x ^ 2) ≤ (∑ i, c i ^ 2) * (molecule N up nuc).energy F
  have p : 0 < ∑ j, c j ^ 2 := sum_pos' (fun _ _ => sq_nonneg _) ⟨i, mem_univ _, by simp [c]⟩
  exact le_of_mul_le_mul_left (by linarith) p

theorem hvz (hn : ∀ y, vnuc nuc y ≤ 0) (i : Fin (n+1)) {χ : Config n → ℝ} (hχ : Test χ)
    (hP : PauliBut up i fun x => χ (i.removeNth x)) :
    (molecule (n+1) up nuc).groundEnergy * ∫ z, χ z ^ 2 ≤ (molecule n up nuc).energy χ := by
  obtain ⟨R, hR0, hR⟩ := hχ.compact.exists_pos_le_norm
  --> R : ℝ;  hR0 : 0 < R;  hR : ∀ (x : Config n), R ≤ ‖x‖ → χ x = 0
  have key : ∀ ε > 0, (molecule (n+1) up nuc).groundEnergy * ∫ z, χ z ^ 2 ≤
      (molecule n up nuc).energy χ + (n + 1) * ε * ∫ z, χ z ^ 2 := by
    intro ε hε
    --> ε : ℝ;  hε : ε > 0
    have hi := inv_pos.2 hε
    --> hi : 0 < ε⁻¹
    obtain ⟨g, hg, pos, kin, far⟩ := far_bump hε (R + 1 + ε⁻¹)
    --> g : Space → ℝ;  hg : Test g;  pos : 0 < ∫ (y : Space), g y ^ 2
    --> kin : ∫ (y : Space), gradSq g y ≤ ε * ∫ (y : Space), g y ^ 2
    --> far : ∀ (y : Space), ‖y‖ < R + 1 + ε⁻¹ → g y = 0
    have tF := trial_ten i hg.trial hχ.trial
    --> tF : Trial (ten i g χ)
    have a := far_energy (nuc := nuc) (up := up) i tF (R := R) (fun a b ha hb hab hs x => by
      --> a b : Fin (n + 1);  ha : a ≠ i;  hb : b ≠ i;  hab : a ≠ b;  hs : ↑a < up ↔ ↑b < up
      --> x : Fin (n + 1) → Space  ⊢ ten i g χ (x ∘ ⇑(Equiv.swap a b)) = -ten i g χ x
      have := hP a b ha hb hab hs x
      --> this : (fun x => χ (i.removeNth x)) (x ∘ ⇑(Equiv.swap a b)) = -(fun x => χ (i.removeNth x)) x
      simp only at this
      --> this : χ (i.removeNth (x ∘ ⇑(Equiv.swap a b))) = -χ (i.removeNth x)
      simp [ten, this, Equiv.swap_apply_of_ne_of_ne ha.symm hb.symm])
      (fun x h => by simp [ten, far (x i) (by linarith)]) (fun x j hj h => by
        --> x : Config (n + 1);  j : Fin (n + 1);  hj : j ≠ i;  h : R < ‖x j‖  ⊢ ten i g χ x = 0
        obtain ⟨j, rfl⟩ := Fin.exists_succAbove_eq hj
        --> j : Fin n;  hj : i.succAbove j ≠ i;  h : R < ‖x (i.succAbove j)‖
        simp [ten, hR (i.removeNth x) (h.le.trans (norm_le_pi_norm (i.removeNth x) j))])
    --> a : (molecule (n + 1) up nuc).groundEnergy * ∫ (x : Config (n + 1)), ten i g χ x ^ 2 ≤ (molecule (n + 1) up nuc).energy (ten i g χ)
    have b : ∫ x, ten i g χ x ^ 2 = (∫ y, g y ^ 2) * ∫ z, χ z ^ 2 := by
      rw [← integral_ten i]; /-> ⊢ … = ∫ (x : Config (n + 1)), ten i (fun y => g y ^ 2) (fun z => χ z ^ 2) x -/ simp [ten, mul_pow]
    have wr := weight_rem i (regular_molecule n up nuc).weight
    --> wr : Weight fun x => (molecule n up nuc).potential (i.removeNth x)
    have i1 : Integrable (ten i (fun y => g y ^ 2) fun z => kinetic (molecule n up nuc).mass χ z + (molecule n up nuc).potential z * χ z ^ 2) := by
      have h1 : Integrable (ten i (fun y => g y ^ 2) fun z => kinetic (molecule n up nuc).mass χ z) := (rapid_ten i (by fun_prop) (by fun_prop)).integrable
      have h2 := (wr.mul_rapid (tF.rapid.mul_slow tF.slow)).integrable
      --> h2 : Integrable (fun x => (molecule n up nuc).potential (i.removeNth x) * (ten i g χ x * ten i g χ x)) volume
      refine (h1.add h2).congr (.of_forall fun x => ?_)
      --> x : Config (n + 1)
      --> ⊢ ((ten i (fun y => g y ^ 2) fun z => …) + fun x => (molecule n up nuc).potential (i.removeNth x) * (ten i g χ x * ten i g χ x)) x = ten i (fun y => g y ^ 2) (fun z => kinetic (molecule n up nuc).mass χ z + …) x
      simp only [ten, Pi.add_apply]; /-> ⊢ g (x i) ^ 2 * kinetic (molecule n up nuc).mass χ (i.removeNth x) + … * (g (x i) * χ (i.removeNth x) * (g (x i) * χ (i.removeNth x))) = g (x i) ^ 2 * (kinetic (molecule n up nuc).mass χ (i.removeNth x) + (molecule n up nuc).potential (i.removeNth x) * χ (i.removeNth x) ^ 2) -/ ring
    have i2 : Integrable (ten i (fun y => gradSq g y / 2 + n * ε * g y ^ 2) fun z => χ z ^ 2) :=
      (rapid_ten i (by fun_prop) (by fun_prop)).integrable
    have c := integral_mono (f := fun x => kinetic (molecule (n+1) up nuc).mass (ten i g χ) x + (molecule (n+1) up nuc).potential x * ten i g χ x ^ 2)
      (by have := (regular_molecule (n+1) up nuc).weight; generalize ten i g χ = F at tF; fun_prop) (i1.add i2) (fun x => by
        --> x : Fin (n + 1) → Space
        --> ⊢ (fun x => kinetic (molecule (n + 1) up nuc).mass (ten i g χ) x + (molecule (n + 1) up nuc).potential x * ten i g χ x ^ 2) x ≤ ((ten i (fun y => g y ^ 2) fun z => kinetic (molecule n up nuc).mass χ z + (molecule n up nuc).potential z * χ z ^ 2) + ten i (fun y => gradSq g y / 2 + ↑n * ε * g y ^ 2) fun z => χ z ^ 2) x
        have h : (vnuc nuc (x i) + ∑ j, 1 / ‖x i - x j‖) * ten i g χ x ^ 2 ≤ n * ε * ten i g χ x ^ 2 := by
          by_cases h1 : ‖x i‖ < R + 1 + ε⁻¹
          --> h1 : ‖x i‖ < R + 1 + ε⁻¹
          · simp [ten, far _ h1]
          --> h1 : ¬‖x i‖ < R + 1 + ε⁻¹
          by_cases h2 : R ≤ ‖(i.removeNth x : Config n)‖
          --> h2 : R ≤ ‖i.removeNth x‖
          · simp [ten, hR _ h2]
          --> h2 : ¬R ≤ ‖i.removeNth x‖
          gcongr
          --> ⊢ vnuc nuc (x i) + ∑ j, 1 / ‖x i - x j‖ ≤ ↑n * ε
          have : ∑ j : Fin n, 1 / ‖x i - x (i.succAbove j)‖ ≤ ∑ j : Fin n, ε := sum_le_sum fun j _ => by
            --> j : Fin n;  x✝ : j ∈ univ  ⊢ 1 / ‖x i - x (i.succAbove j)‖ ≤ ε
            have h3 : ‖x (i.succAbove j)‖ ≤ _ := norm_le_pi_norm (i.removeNth x : Config n) j
            --> h3 : ‖x (i.succAbove j)‖ ≤ ‖i.removeNth x‖
            have h4 := norm_sub_norm_le (x i) (x (i.succAbove j))
            --> h4 : ‖x i‖ - ‖x (i.succAbove j)‖ ≤ ‖x i - x (i.succAbove j)‖
            rw [one_div]; /-> ⊢ ‖x i - x (i.succAbove j)‖⁻¹ ≤ ε -/ exact inv_le_of_inv_le₀ hε (by linarith)
          rw [Fin.sum_univ_succAbove _ i]; simp at this ⊢; /-> this : ∑ x_1, ‖x i - x (i.succAbove x_1)‖⁻¹ ≤ ↑n * ε  ⊢ vnuc nuc (x i) + ∑ x_1, ‖x i - x (i.succAbove x_1)‖⁻¹ ≤ ↑n * ε -/ linarith [hn (x i)]
        simp only [Pi.add_apply, pot_split i, kinetic_eq]
        --> ⊢ ∑ i_1, gradSqOf i_1 (ten i g χ) x / (2 * (molecule (n + 1) up nuc).mass i_1) + ((molecule n up nuc).potential (i.removeNth x) + vnuc nuc (x i) + ∑ j, 1 / ‖x i - x j‖) * ten i g χ x ^ 2 ≤ ten i (fun y => g y ^ 2) (fun z => ∑ i, gradSqOf i χ z / (2 * (molecule n up nuc).mass i) + …) x + ten i … (fun z => χ z ^ 2) x
        rw [Fin.sum_univ_succAbove _ i]
        --> ⊢ gradSqOf i (ten i g χ) x / (2 * (molecule (n + 1) up nuc).mass i) + ∑ i_1, gradSqOf (i.succAbove i_1) (ten i g χ) x / (2 * (molecule (n + 1) up nuc).mass (i.succAbove i_1)) + … ≤ …
        simp only [gradSqOf, pd_ten_same i (hg.differentiable _) hχ, pd_ten_above i (hg.differentiable _) hχ]
        --> ⊢ (∑ x_1, ten i (pd (unit x_1) g) χ x ^ 2) / … + ∑ x_1, (∑ x_2, ten i g (pd (unitOf x_1 x_2) χ) x ^ 2) / (2 * (molecule (n + 1) up nuc).mass (i.succAbove x_1)) + … ≤ ten i (fun y => g y ^ 2) (fun z => ∑ i, (∑ k, pd (unitOf i k) χ z ^ 2) / (2 * (molecule n up nuc).mass i) + …) x + …
        have m : ∀ N j, (molecule N up nuc).mass j = 1 := fun _ _ => rfl
        simp only [ten, m, mul_pow, gradSq, ← mul_sum, ← sum_mul, ← sum_div] at h ⊢
        --> h : … * (g (x i) ^ 2 * χ (i.removeNth x) ^ 2) ≤ ↑n * ε * (g (x i) ^ 2 * χ (i.removeNth x) ^ 2)
        --> ⊢ (long)
        linarith)
    --> c : ∫ (x : Fin (n + 1) → Space), kinetic (molecule (n + 1) up nuc).mass (ten i g χ) x + (molecule (n + 1) up nuc).potential x * ten i g χ x ^ 2 ≤ ∫ (x : Fin (n + 1) → Space), ((ten i (fun y => g y ^ 2) fun z => kinetic (molecule n up nuc).mass χ z + (molecule n up nuc).potential z * χ z ^ 2) + ten i (fun y => gradSq g y / 2 + ↑n * ε * g y ^ 2) fun z => χ z ^ 2) x
    rw [integral_add' i1 i2, integral_ten, integral_ten, integral_add (f := fun y => gradSq g y / 2) (by fun_prop) (by fun_prop), integral_div, integral_const_mul] at c
    --> c : … ≤ ((∫ (y : Space), g y ^ 2) * ∫ (z : Config n), …) + ((∫ (a : Space), gradSq g a) / 2 + ↑n * ε * ∫ (a : Space), g a ^ 2) * ∫ (z : Config n), χ z ^ 2
    have d := a.trans c
    --> d : (molecule (n + 1) up nuc).groundEnergy * ∫ (x : Config (n + 1)), ten i g χ x ^ 2 ≤ ((∫ (y : Space), g y ^ 2) * ∫ (z : Config n), kinetic (molecule n up nuc).mass χ z + (molecule n up nuc).potential z * χ z ^ 2) + ((∫ (a : Space), gradSq g a) / 2 + ↑n * ε * ∫ (a : Space), g a ^ 2) * ∫ (z : Config n), χ z ^ 2
    rw [b] at d
    --> d : … * ((∫ (y : Space), g y ^ 2) * ∫ (z : Config n), χ z ^ 2) ≤ …
    have nn : 0 ≤ ∫ z, χ z ^ 2 := integral_nonneg fun _ => sq_nonneg _
    refine le_of_mul_le_mul_left ?_ pos
    --> ⊢ (∫ (y : Space), g y ^ 2) * (… * ∫ (z : Config n), χ z ^ 2) ≤ (∫ (y : Space), g y ^ 2) * ((molecule n up nuc).energy χ + …)
    unfold Particles.energy
    --> ⊢ … ≤ (∫ (y : Space), g y ^ 2) * ((∫ (x : Fin n → Space), kinetic (molecule n up nuc).mass χ x + (molecule n up nuc).potential x * χ x ^ 2) + …)
    nlinarith [mul_le_mul_of_nonneg_right kin nn, mul_nonneg (mul_pos hε pos).le nn]
  have : Tendsto (fun ε : ℝ => (molecule n up nuc).energy χ + (n + 1) * ε * ∫ z, χ z ^ 2) (𝓝 0) (𝓝 ((molecule n up nuc).energy χ)) :=
    Continuous.tendsto' (by fun_prop) _ _ (by simp)
  exact ge_of_tendsto (this.mono_left (nhdsWithin_le_nhds (s := Set.Ioi 0))) (eventually_nhdsWithin_of_forall key)
end W
end
end

-- Module Cell
section
noncomputable section
namespace W
open QM Finset Numerics Real Filter Topology
set_option maxHeartbeats 400000
set_option autoImplicit false
variable (H : Grid.Facts) {s l : ℕ} {a r : ℝ} {u : Space → ℝ}

theorem nR1 : nR 1 = Li := by simp [nR, nX, Li]
theorem nZ_pos (a) : 0 < nZ a := by unfold nZ; split_ifs <;> norm_num
theorem vnuc_eq (x) : vnuc nuclei x = -∑ a ∈ range 6, nZ a / ‖x - nR a‖ := by rw [vnuc, nuclei_eq, sum_nucleiOf]; /-> ⊢ -∑ a ∈ range 6, (nZ a, !₂[nX a 0, nX a 1, nX a 2]).1 / ‖x - (nZ a, !₂[nX a 0, nX a 1, nX a 2]).2‖ = -∑ a ∈ range 6, nZ a / ‖x - nR a‖ -/ rfl
theorem vnuc_le (x) : vnuc nuclei x ≤ 0 := by rw [vnuc_eq]; /-> ⊢ -∑ a ∈ range 6, nZ a / ‖x - nR a‖ ≤ 0 -/ exact neg_nonpos.2 (sum_nonneg fun a _ => div_nonneg (nZ_pos a).le (norm_nonneg _))
theorem nrm' {ω : Space} (hr : 0 ≤ r) (h : ‖ω‖ = 1) : ‖Li + r • ω - Li‖ = r := by simp [norm_smul, h, hr]

theorem vo_sphere {R : ℝ} (hr : 0 < r) (h : r ≤ R) (hR : ∀ a < 5, R < oD a) : ∃ V : Space → ℝ, Continuous V ∧
    (∀ ω, ‖ω‖ = 1 → vnuc nuclei (Li + r • ω) = -(3 / r + V ω) ∧ 0 ≤ V ω ∧ V ω ≤ lvM R) ∧ av V = lv0 ∧ av (fun ω => (V ω - lv0) ^ 2) ≤ lsig R := by
  have nd : ∀ a, ‖nR (oi a) - Li‖ = oD a := fun a => by
    --> a : ℕ  ⊢ ‖nR (oi a) - Li‖ = oD a
    rw [← nR1, EuclideanSpace.norm_eq, oD]; /-> ⊢ √(∑ i, ‖(nR (oi a) - nR 1).ofLp i‖ ^ 2) = √(∑ k ∈ range 3, (nX (oi a) k - nX 1 k) ^ 2) -/ simp [nR, Fin.sum_univ_three, sum_range_succ]
  simp only [← mem_range] at hR
  --> hR : ∀ a ∈ range 5, R < oD a
  have : ∀ a ∈ range 5, ∃ v : Space → ℝ, Continuous v ∧ (∀ ω, ‖ω‖ = 1 → v ω = 1 / ‖Li + r • ω - nR (oi a)‖ ∧ v ω ≤ 1 / (oD a - R)) ∧ av v = 1 / oD a ∧
      av (fun ω => (oD a * v ω - 1) ^ 2) ≤ lvar (R / oD a) := fun a ha => by
    --> a : ℕ;  ha : a ∈ range 5
    --> ⊢ ∃ v, Continuous v ∧ (∀ (ω : Space), ‖ω‖ = 1 → v ω = 1 / ‖Li + r • ω - nR (oi a)‖ ∧ v ω ≤ 1 / (oD a - R)) ∧ av v = 1 / oD a ∧ (av fun ω => (oD a * v ω - 1) ^ 2) ≤ lvar (R / oD a)
    have d := hR a ha; have d1 := h.trans_lt d; have d0 := hr.trans d1
    --> d : R < oD a;  d1 : r < oD a;  d0 : 0 < oD a
    let v := fun ω : Space => 1 / max (oD a - R) ‖r • ω - (nR (oi a) - Li)‖
    have c : Continuous v := continuous_const.div (by fun_prop) fun _ => (lt_max_of_lt_left (sub_pos.2 d)).ne'
    have e : ∀ ω, ‖ω‖ = 1 → v ω = 1 / ‖r • ω - (nR (oi a) - Li)‖ := fun ω k => by
      --> ω : Space;  k : ‖ω‖ = 1  ⊢ v ω = 1 / ‖r • ω - (nR (oi a) - Li)‖
      have := (abs_le.1 (sph_mem hr.le (nR (oi a) - Li) k).1).1
      --> this : -‖r • ω - (nR (oi a) - Li)‖ ≤ r - ‖nR (oi a) - Li‖
      rw [nd] at this; simp only [v]; /-> this : -‖r • ω - (nR (oi a) - Li)‖ ≤ r - oD a  ⊢ 1 / max (oD a - R) ‖r • ω - (nR (oi a) - Li)‖ = 1 / ‖r • ω - (nR (oi a) - Li)‖ -/ rw [max_eq_right (by linarith)]
    have m : av v = 1 / oD a := by
      rw [av_congr e, av, (sph_newton hr (by rwa [nd]) (by rw [nd]; exact d1.ne)).2, nd, max_eq_right d1.le]; /-> ⊢ 4 * π / oD a / (4 * π) = 1 / oD a -/ field_simp
    refine ⟨v, c, fun ω k => ⟨by rw [e ω k]; congr 2; abel, one_div_le_one_div_of_le (sub_pos.2 d) (le_max_left _ _)⟩, m, ?_⟩
    --> ⊢ (av fun ω => (oD a * v ω - 1) ^ 2) ≤ lvar (R / oD a)
    have q := sph_var (y := nR (oi a) - Li) hr (by rwa [nd])
    --> q : (av fun ω => (1 / ‖r • ω - (nR (oi a) - Li)‖) ^ 2) ≤ (1 + ((r / ‖nR (oi a) - Li‖) ^ 2 / 3 + (r / ‖nR (oi a) - Li‖) ^ 4 / 5 + (r / ‖nR (oi a) - Li‖) ^ 6 / 7 + (r / ‖nR (oi a) - Li‖) ^ 8 / (1 - (r / ‖nR (oi a) - Li‖) ^ 2))) / ‖nR (oi a) - Li‖ ^ 2
    rw [av_congr (g := fun ω => v ω ^ 2) fun ω k => by rw [e ω k], nd, le_div_iff₀ (by positivity)] at q
    --> q : (av fun ω => v ω ^ 2) * oD a ^ 2 ≤ 1 + ((r / oD a) ^ 2 / 3 + (r / oD a) ^ 4 / 5 + (r / oD a) ^ 6 / 7 + (r / oD a) ^ 8 / (1 - (r / oD a) ^ 2))
    clear_value v
    rw [av_congr (g := fun ω => oD a ^ 2 * v ω ^ 2 + -2 * oD a * v ω + 1) (by intros; /-> ω✝ : Space;  a✝ : ‖ω✝‖ = 1  ⊢ (oD a * v ω✝ - 1) ^ 2 = oD a ^ 2 * v ω✝ ^ 2 + -2 * oD a * v ω✝ + 1 -/ ring)]
    --> ⊢ (av fun ω => oD a ^ 2 * v ω ^ 2 + -2 * oD a * v ω + 1) ≤ lvar (R / oD a)
    simp (disch := fun_prop) only [av_add, av_mul, av_const]
    --> ⊢ (oD a ^ 2 * av fun x => v x ^ 2) + -2 * oD a * av v + 1 ≤ lvar (R / oD a)
    have x1 : R / oD a < 1 := (div_lt_one d0).2 d
    have := hr.trans_le h
    --> this : 0 < R
    have : 0 < 1 - (R / oD a) ^ 2 := sub_pos.2 (pow_lt_one₀ (by positivity) x1 two_ne_zero)
    have : lvar (r / oD a) ≤ lvar (R / oD a) := by unfold lvar; /-> ⊢ (r / oD a) ^ 2 / 3 + (r / oD a) ^ 4 / 5 + (r / oD a) ^ 6 / 7 + (r / oD a) ^ 8 / (1 - (r / oD a) ^ 2) ≤ (R / oD a) ^ 2 / 3 + (R / oD a) ^ 4 / 5 + (R / oD a) ^ 6 / 7 + (R / oD a) ^ 8 / (1 - (R / oD a) ^ 2) -/ gcongr
    rw [lvar] at this
    --> this : (r / oD a) ^ 2 / 3 + (r / oD a) ^ 4 / 5 + (r / oD a) ^ 6 / 7 + (r / oD a) ^ 8 / (1 - (r / oD a) ^ 2) ≤ lvar (R / oD a)
    rw [m]; /-> ⊢ (oD a ^ 2 * av fun x => v x ^ 2) + -2 * oD a * (1 / oD a) + 1 ≤ lvar (R / oD a) -/ linarith [mul_one_div_cancel d0.ne']
  choose! v c e m q using this
  --> v : ℕ → Space → ℝ;  c : ∀ a ∈ range 5, Continuous (v a)
  --> e : ∀ a ∈ range 5, ∀ (ω : Space), ‖ω‖ = 1 → v a ω = 1 / ‖Li + r • ω - nR (oi a)‖ ∧ v a ω ≤ 1 / (oD a - R)
  --> m : ∀ a ∈ range 5, av (v a) = 1 / oD a
  --> q : ∀ a ∈ range 5, (av fun ω => (oD a * v a ω - 1) ^ 2) ≤ lvar (R / oD a)
  have c2 : ∀ a ∈ range 5, Continuous fun ω => nZ (oi a) * v a ω := fun a ha => continuous_const.mul (c a ha)
  have c3 : ∀ a ∈ range 5, Continuous fun ω => nZ (oi a) * (oD a * v a ω - 1) ^ 2 := fun a ha => by have := c a ha; /-> a : ℕ;  ha : a ∈ range 5;  this : Continuous (v a)  ⊢ Continuous fun ω => nZ (oi a) * (oD a * v a ω - 1) ^ 2 -/ fun_prop
  refine ⟨fun ω => ∑ a ∈ range 5, nZ (oi a) * v a ω, continuous_finset_sum _ c2, fun ω k => ⟨?_, ?_, ?_⟩, ?_, ?_⟩
  --> ω : Space;  k : ‖ω‖ = 1
  --> ⊢ vnuc nuclei (Li + r • ω) = -(3 / r + (fun ω => ∑ a ∈ range 5, nZ (oi a) * v a ω) ω)
  · beta_reduce
    --> ⊢ vnuc nuclei (Li + r • ω) = -(3 / r + ∑ a ∈ range 5, nZ (oi a) * v a ω)
    rw [sum_congr rfl fun a ha => by rw [(e a ha ω k).1], vnuc_eq]
    --> ⊢ -∑ a ∈ range 6, nZ a / ‖Li + r • ω - nR a‖ = -(3 / r + ∑ a ∈ range 5, nZ (oi a) * (1 / ‖Li + r • ω - nR (oi a)‖))
    simp only [sum_range_succ, nR1, nrm' hr.le k]; simp [oi, nZ]; /-> ⊢ -‖Li + r • ω - nR 5‖⁻¹ + (-‖Li + r • ω - nR 4‖⁻¹ + (-‖Li + r • ω - nR 3‖⁻¹ + (-‖Li + r • ω - nR 2‖⁻¹ + (-(3 / r) + -(6 / ‖Li + r • ω - nR 0‖))))) = -‖Li + r • ω - nR 5‖⁻¹ + (-‖Li + r • ω - nR 4‖⁻¹ + (-‖Li + r • ω - nR 3‖⁻¹ + (-‖Li + r • ω - nR 2‖⁻¹ + -(6 * ‖Li + r • ω - nR 0‖⁻¹)))) + -(3 / r) -/ ring
  --> ω : Space;  k : ‖ω‖ = 1  ⊢ 0 ≤ (fun ω => ∑ a ∈ range 5, nZ (oi a) * v a ω) ω
  · exact sum_nonneg fun a ha => by rw [(e a ha ω k).1]; have := nZ_pos (oi a); /-> a : ℕ;  ha : a ∈ range 5;  this : 0 < nZ (oi a)  ⊢ 0 ≤ nZ (oi a) * (1 / ‖Li + r • ω - nR (oi a)‖) -/ positivity
  --> ω : Space;  k : ‖ω‖ = 1  ⊢ (fun ω => ∑ a ∈ range 5, nZ (oi a) * v a ω) ω ≤ lvM R
  · exact sum_le_sum fun a ha => (mul_le_mul_of_nonneg_left (e a ha ω k).2 (nZ_pos _).le).trans_eq (mul_one_div _ _)
  --> ⊢ (av fun ω => ∑ a ∈ range 5, nZ (oi a) * v a ω) = lv0
  · rw [av_sum _ c2]; /-> ⊢ (∑ i ∈ range 5, av fun ω => nZ (oi i) * v i ω) = lv0 -/ exact sum_congr rfl fun a ha => by rw [av_mul, m a ha, mul_one_div]
  --> ⊢ (av fun ω => ((fun ω => ∑ a ∈ range 5, nZ (oi a) * v a ω) ω - lv0) ^ 2) ≤ lsig R
  · refine (av_mono (g := fun ω => (∑ a ∈ range 5, nZ (oi a) / oD a ^ 2) * ∑ a ∈ range 5, nZ (oi a) * (oD a * v a ω - 1) ^ 2)
      (((continuous_finset_sum _ c2).sub continuous_const).pow 2) (continuous_const.mul (continuous_finset_sum _ c3)) fun ω _ => ?_).trans ?_
    --> ω : Space;  x✝ : ‖ω‖ = 1
    --> ⊢ (((fun a => ∑ i ∈ range 5, nZ (oi i) * v i a) - fun x => lv0) ^ 2) ω ≤ (∑ a ∈ range 5, nZ (oi a) / oD a ^ 2) * ∑ a ∈ range 5, nZ (oi a) * (oD a * v a ω - 1) ^ 2
    · show (∑ a ∈ range 5, nZ (oi a) * v a ω - lv0) ^ 2 ≤ _
      --> ⊢ (∑ a ∈ range 5, nZ (oi a) * v a ω - lv0) ^ 2 ≤ …
      rw [lv0, ← sum_sub_distrib]
      --> ⊢ (∑ x ∈ range 5, (nZ (oi x) * v x ω - nZ (oi x) / oD x)) ^ 2 ≤ …
      refine sum_sq_le_sum_mul_sum_of_sq_le_mul _ (fun a _ => by have := nZ_pos (oi a); positivity) (fun a _ => by have := nZ_pos (oi a); positivity) fun a ha => le_of_eq ?_
      --> a : ℕ;  ha : a ∈ range 5
      --> ⊢ (nZ (oi a) * v a ω - nZ (oi a) / oD a) ^ 2 = nZ (oi a) / oD a ^ 2 * (nZ (oi a) * (oD a * v a ω - 1) ^ 2)
      have := (hr.trans_le h).trans (hR a ha); /-> this : 0 < oD a -/ field_simp
    --> ⊢ (av fun ω => (∑ a ∈ range 5, nZ (oi a) / oD a ^ 2) * ∑ a ∈ range 5, nZ (oi a) * (oD a * v a ω - 1) ^ 2) ≤ lsig R
    · rw [av_mul, av_sum _ c3]
      --> ⊢ (… * ∑ i ∈ range 5, av fun ω => nZ (oi i) * (oD i * v i ω - 1) ^ 2) ≤ lsig R
      refine mul_le_mul_of_nonneg_left (sum_le_sum fun a ha => ?_) (sum_nonneg fun a _ => by have := nZ_pos (oi a); /-> a : ℕ;  x✝ : a ∈ range 5;  this : 0 < nZ (oi a)  ⊢ 0 ≤ nZ (oi a) / oD a ^ 2 -/ positivity)
      --> a : ℕ;  ha : a ∈ range 5
      --> ⊢ (av fun ω => nZ (oi a) * (oD a * v a ω - 1) ^ 2) ≤ nZ (oi a) * lvar (R / oD a)
      rw [av_mul]; /-> ⊢ (nZ (oi a) * av fun ω => (oD a * v a ω - 1) ^ 2) ≤ nZ (oi a) * lvar (R / oD a) -/ exact mul_le_mul_of_nonneg_left (q a ha) (nZ_pos _).le

theorem der_Hh (h : 0 < r ^ 2 + a ^ 2) : HasDerivAt (Hh a) (-(r * Hh a r ^ 3)) r := by
  have p := sqrt_pos.2 h
  --> p : 0 < √(r ^ 2 + a ^ 2)
  refine ((((hasDerivAt_pow 2 r).add_const (a ^ 2)).sqrt h.ne').inv p.ne').congr_deriv ?_
  --> ⊢ -(↑2 * r ^ (2 - 1) / (2 * √(r ^ 2 + a ^ 2))) / √(r ^ 2 + a ^ 2) ^ 2 = -(r * Hh a r ^ 3)
  unfold Hh; generalize √(r ^ 2 + a ^ 2) = z at *; norm_num; /-> z : ℝ;  p : 0 < z  ⊢ -(2 * r / (2 * z)) / z ^ 2 = -(r * (z ^ 3)⁻¹) -/ field_simp
def ph (a : ℝ) (l : ℕ) (r : ℝ) : ℝ := if l = 0 then (r * Hh a r) ^ 3 else 1
theorem der_ph (ha : 0 < a) (l r) : HasDerivAt (ph a l) (4 * π * r ^ 2 * spike (aa a l) r) r := by
  unfold ph aa; split_ifs
  --> h✝ : l = 0  ⊢ HasDerivAt (fun r => (r * Hh a r) ^ 3) (4 * π * r ^ 2 * spike a r) r
  · have p : 0 < r ^ 2 + a ^ 2 := by positivity
    refine (((hasDerivAt_id' r).fun_mul (der_Hh p)).fun_pow 3).congr_deriv ?_
    --> ⊢ ↑3 * (r * Hh a r) ^ (3 - 1) * (1 * Hh a r + r * -(r * Hh a r ^ 3)) = 4 * π * r ^ 2 * spike a r
    have q := sq_sqrt p.le; have := sqrt_pos.2 p
    --> q : √(r ^ 2 + a ^ 2) ^ 2 = r ^ 2 + a ^ 2;  this : 0 < √(r ^ 2 + a ^ 2)
    unfold Hh spike; generalize √(r ^ 2 + a ^ 2) = z at *
    --> z : ℝ;  q : z ^ 2 = r ^ 2 + a ^ 2;  this : 0 < z
    --> ⊢ ↑3 * (r * z⁻¹) ^ (3 - 1) * (1 * z⁻¹ + r * -(r * z⁻¹ ^ 3)) = 4 * π * r ^ 2 * (3 * a ^ 2 / (4 * π * z ^ 5))
    rw [show a ^ 2 = z ^ 2 - r ^ 2 by linarith]; norm_num; field_simp; /-> ⊢ r ^ 2 * (z ^ 2 + -r ^ 2) = r ^ 2 * (z ^ 2 - r ^ 2) -/ ring
  --> h✝ : ¬l = 0  ⊢ HasDerivAt (fun r => 1) (4 * π * r ^ 2 * spike 0 r) r
  · simpa [spike] using hasDerivAt_const r (1 : ℝ)
theorem sm_ph (ha : 0 < a) (l) : ContDiff ℝ 1 (ph a l) := by
  unfold ph Hh; split_ifs
  --> h✝ : l = 0  ⊢ ContDiff ℝ 1 fun r => (r * (√(r ^ 2 + a ^ 2))⁻¹) ^ 3
  · exact (contDiff_id.mul ((ContDiff.sqrt (by fun_prop) fun _ => by positivity).inv fun _ => by positivity)).pow 3
  --> h✝ : ¬l = 0  ⊢ ContDiff ℝ 1 fun r => 1
  · exact contDiff_const
theorem sm_mU (h : Test u) : ContDiff ℝ 1 (mU u) := by
  have y : ∀ ω, solidHarmonic 0 0 ω = √(1 / (4 * π)) := fun ω => by simp [solidHarmonic, legendreFactor]
  have : mU u = fun r => partialWave Li 0 0 u r / (√(1 / (4 * π)) * (4 * π)) := funext fun r => by
    --> r : ℝ  ⊢ mU u r = partialWave Li 0 0 u r / (√(1 / (4 * π)) * (4 * π))
    simp only [partialWave, y, integral_const_mul, mU, av]; rw [mul_div_mul_left]; /-> ⊢ √(1 / (4 * π)) ≠ 0 -/ positivity
  rw [this]; /-> ⊢ ContDiff ℝ 1 fun r => partialWave Li 0 0 u r / (√(1 / (4 * π)) * (4 * π)) -/ exact ((test_partialWave h Li 0 0).smooth.of_le (by simp)).div_const _
theorem sm_mN (h : Test u) : ContDiff ℝ 1 (mN u) :=
  (sm_mU (u := fun x => u x ^ 2) (by simpa [sq] using h.mul_smooth h.smooth)).sub ((sm_mU h).pow 2)

theorem av_bound {f V : Space → ℝ} (cf : Continuous f) (cV : Continuous V) {W B h q β t μ z vM v0 U : ℝ} (hW : 0 < W) (hh : 0 ≤ h) (ht : 0 < t) (hμ : 0 < μ) (hz : 0 ≤ z)
    (hV : ∀ ω, ‖ω‖ = 1 → 0 ≤ V ω ∧ V ω ≤ vM) (m : av V = v0) (hU : av f = U) :
    av (fun ω => (z + V ω) * ((W + q * h) * f ω ^ 2 + (B + h * β) * f ω)) ≤
      (z + v0) * (W * U ^ 2 + B * U) + (2 * W * U + B) ^ 2 / (4 * μ * W) * av (fun ω => (V ω - v0) ^ 2) + W * (z + vM + μ) * (av (fun ω => f ω ^ 2) - U ^ 2) +
      (z + vM) * h * ((|q| + t) * av (fun ω => f ω ^ 2) + β ^ 2 / (4 * t)) := by
  refine (av_mono (g := fun ω => (W * U ^ 2 + B * U) * V ω + (2 * W * U + B) ^ 2 / (4 * μ * W) * (V ω - v0) ^ 2 +
    (W * (z + vM + μ) + (z + vM) * h * (|q| + t)) * f ω ^ 2 + (z * B + v0 * (2 * W * U + B) - 2 * W * (vM + μ) * U) * f ω +
    (W * (vM + μ) * U ^ 2 - v0 * (2 * W * U + B) * U + (z + vM) * h * (β ^ 2 / (4 * t)))) (by fun_prop) (by fun_prop) fun ω k => ?_).trans_eq ?_
  --> ω : Space;  k : ‖ω‖ = 1
  --> ⊢ … ≤ (W * U ^ 2 + B * U) * V ω + (2 * W * U + B) ^ 2 / (4 * μ * W) * (V ω - v0) ^ 2 + (W * (z + vM + μ) + (z + vM) * h * (|q| + t)) * f ω ^ 2 + (z * B + v0 * (2 * W * U + B) - 2 * W * (vM + μ) * U) * f ω + (W * (vM + μ) * U ^ 2 - v0 * (2 * W * U + B) * U + (z + vM) * h * (β ^ 2 / (4 * t)))
  · obtain ⟨v1, v2⟩ := hV ω k
    --> v1 : 0 ≤ V ω;  v2 : V ω ≤ vM
    have a1 : 0 ≤ (2 * W * U + B) ^ 2 / (4 * μ * W) * (V ω - v0) ^ 2 - (2 * W * U + B) * (V ω - v0) * (f ω - U) + μ * W * (f ω - U) ^ 2 :=
      le_of_le_of_eq (b := ((2 * W * U + B) * (V ω - v0) - 2 * μ * W * (f ω - U)) ^ 2 / (4 * μ * W)) (by positivity) (by field_simp; /-> ⊢ ((2 * W * U + B) * (V ω - v0) - 2 * W * μ * (f ω - U)) ^ 2 = (2 * W * U + B) * (V ω - v0) * ((2 * W * U + B) * (V ω - v0) - W * μ * (f ω - U) * 4) + W ^ 2 * μ ^ 2 * (f ω - U) ^ 2 * 4 -/ ring)
    have a2 : 0 ≤ t * f ω ^ 2 - β * f ω + β ^ 2 / (4 * t) := le_of_le_of_eq (b := (2 * t * f ω - β) ^ 2 / (4 * t)) (by positivity) (by field_simp; /-> ⊢ (2 * t * f ω - β) ^ 2 = t * f ω * 4 * (t * f ω - β) + β ^ 2 -/ ring)
    have a3 : (z + V ω) * h * (q * f ω ^ 2 + β * f ω) ≤ (z + vM) * h * ((|q| + t) * f ω ^ 2 + β ^ 2 / (4 * t)) :=
      le_trans (mul_le_mul_of_nonneg_left (show _ ≤ (|q| + t) * f ω ^ 2 + β ^ 2 / (4 * t) by linarith [mul_le_mul_of_nonneg_right (le_abs_self q) (sq_nonneg (f ω))]) (by positivity)) (by gcongr)
    have a4 : V ω * (W * (f ω - U) ^ 2) ≤ vM * (W * (f ω - U) ^ 2) := by gcongr
    linarith
  --> ⊢ (av fun ω => (W * U ^ 2 + B * U) * V ω + (2 * W * U + B) ^ 2 / (4 * μ * W) * (V ω - v0) ^ 2 + (W * (z + vM + μ) + (z + vM) * h * (|q| + t)) * f ω ^ 2 + (z * B + v0 * (2 * W * U + B) - 2 * W * (vM + μ) * U) * f ω + (W * (vM + μ) * U ^ 2 - v0 * (2 * W * U + B) * U + (z + vM) * h * (β ^ 2 / (4 * t)))) = …
  · rw [av_add (by fun_prop) (by fun_prop), av_add (by fun_prop) (by fun_prop), av_add (by fun_prop) (by fun_prop), av_add (by fun_prop) (by fun_prop), av_const]
    --> ⊢ ((((av fun ω => (W * U ^ 2 + B * U) * V ω) + av fun ω => …) + av fun ω => …) + av fun ω => …) + … = …
    simp only [av_mul]; rw [m, hU]; /-> ⊢ (((W * U ^ 2 + B * U) * v0 + (2 * W * U + B) ^ 2 / (4 * μ * W) * av fun x => (V x - v0) ^ 2) + … * av fun x => f x ^ 2) + … * U + … = ((z + v0) * (W * U ^ 2 + B * U) + (2 * W * U + B) ^ 2 / (4 * μ * W) * av fun x => (V x - v0) ^ 2) + W * (z + vM + μ) * ((av fun x => f x ^ 2) - U ^ 2) + (z + vM) * h * (((|q| + t) * av fun x => f x ^ 2) + β ^ 2 / (4 * t)) -/ ring

def fJ (s j : ℕ) (x : Space) : ℝ := if j < ln then ef s j x else Gf (j - ln) x
def FF (a : ℝ) (s : ℕ) (u : Space → ℝ) (ξ : ℕ → ℝ) (x : Space) : ℝ :=
  ∑ k, (pd (unit k) (fnc a s ln) x * u x + lin ln (fun p => pd (unit k) (fnc a s p) x) ξ) * pd (unit k) u x / 2 + (winf + fnc a s ln x) * gradSq u x / 2 +
  vnuc nuclei x * (((winf + fnc a s ln x) * u x + lin ln (fnc a s · x) ξ) * u x) - lm s (ix x) * (u x - lin ln (ef s · x) ξ) ^ 2 +
  (llam s * Ug s x + lnu s - lsg s * spike (aa a (ix x)) ‖x - Li‖) * u x ^ 2 - 2 * (lin (ln + ngf) (fJ s · x) (fun j => lin nxi (lN s j) ξ) * u x)
def gam0 (s l : ℕ) (ξ : ℕ → ℝ) : ℝ :=
  ((3 * rho l + rho l ^ 2 * lv0) / (4 * lW s l) - lAA s l) * lin ln (nv s (l + 1)) ξ ^ 2 - lka l * (lin ln (nq s l) ξ ^ 2 / (4 * ltt s l)) -
    rho (l + 1) ^ 2 * lm s l * lin ln (ee s l) ξ ^ 2 - ∑ j ∈ range (ln + ngf), lfd s l j / lft s l j * lin nxi (lN s j) ξ ^ 2
include H
theorem lin_pad (f ξ : ℕ → ℝ) : lin nxi (fun i => if i < ln then f i else 0) ξ = lin ln f ξ := by
  have : ln + ngf ≤ nxi := H.1.2.2.2.1
  simp only [lin, ite_mul, zero_mul, ← sum_filter]; congr 1; ext; simp; /-> a✝ : ℕ  ⊢ a✝ < ln → a✝ < nxi -/ omega

theorem on_sphere (C : Com.Facts) (hs : s < 2) (ha : 0 < a) (hl : l < LL) (hu : Test u) (ξ) (h1 : rho l < r) (h2 : r < rho (l + 1)) :
    Integrable (fun ω => FF a s u ξ (Li + r • ω)) solidAngle ∧
    -ph a l r * (nq s l ln * (dN u r + 2 * mU u r * dU u r) / 4 + lin ln (nq s l) ξ * dU u r / 2) + wb s l * r ^ 2 * (dU u r ^ 2 + mK u r) / 2 +
      lan s l * mN u r + lal s l * mU u r ^ 2 + 2 * mU u r * lin nxi (lv s l) ξ + gam0 s l ξ - lsg s * r ^ 2 * spike (aa a l) r * (mN u r + mU u r ^ 2) ≤
    r ^ 2 * av fun ω => FF a s u ξ (Li + r • ω) := by
  have LLO := LL_le H; have r0 := (rho_in H hl).1; have hr := r0.trans_lt h1
  --> LLO : LL ≤ LO;  r0 : 0 ≤ rho l;  hr : 0 < r
  have RD : ∀ a < 5, rho (l + 1) < oD a := fun a h => (rho_mono H hl (by omega)).trans_lt (H.1.2.2.2.2.2.2.2.2.2.1 a h)
  obtain ⟨V, cV, hV, mV, qV⟩ := vo_sphere hr h2.le RD
  --> V : Space → ℝ;  cV : Continuous V
  --> hV : ∀ (ω : Space), ‖ω‖ = 1 → vnuc nuclei (Li + r • ω) = -(3 / r + V ω) ∧ 0 ≤ V ω ∧ V ω ≤ lvM (rho (l + 1))
  --> mV : av V = lv0;  qV : (av fun ω => (V ω - lv0) ^ 2) ≤ lsig (rho (l + 1))
  obtain ⟨f, ef'⟩ : ∃ f : ℕ → ℝ, ∀ j, (if j < ln then ee s l j else gsum ngp (gfc (j - ln)) gfa r) = f j := ⟨_, fun _ => rfl⟩
  obtain ⟨ν, eν⟩ : ∃ ν : ℕ → ℝ, ∀ j, lin nxi (lN s j) ξ = ν j := ⟨_, fun _ => rfl⟩
  have cu : Continuous fun ω : Space => u (Li + r • ω) := hu.continuous.comp (by fun_prop)
  have cg : Continuous fun ω : Space => gradSq u (Li + r • ω) := hu.gradSq.continuous.comp (by fun_prop)
  have E : ∀ ω : Space, ‖ω‖ = 1 → FF a s u ξ (Li + r • ω) =
      -(r * Hh (aa a l) r ^ 3) * nq s l ln / 2 * (u (Li + r • ω) * pd ω u (Li + r • ω)) + -(r * Hh (aa a l) r ^ 3) * lin ln (nq s l) ξ / 2 * pd ω u (Li + r • ω) +
      (lW s l + nq s l ln * hh a l r) / 2 * gradSq u (Li + r • ω) +
      -1 * ((3 / r + V ω) * ((lW s l + nq s l ln * hh a l r) * u (Li + r • ω) ^ 2 + (lin ln (nv s (l + 1)) ξ + hh a l r * lin ln (nq s l) ξ) * u (Li + r • ω))) +
      (llam s * gsum nug (ugc s) uga r + lnu s - lsg s * spike (aa a l) r - lm s l) * u (Li + r • ω) ^ 2 +
      (2 * lm s l * lin ln (ee s l) ξ - 2 * lin (ln + ngf) f ν) * u (Li + r • ω) + -(lm s l * lin ln (ee s l) ξ ^ 2) := by
    intro ω k
    --> ω : Space;  k : ‖ω‖ = 1
    have n := nrm' hr.le k
    --> n : ‖Li + r • ω - Li‖ = r
    have co : ∀ k, (Li + r • ω) k - Li k = r * ω k := by simp
    have v := (hV ω k).1
    --> v : vnuc nuclei (Li + r • ω) = -(3 / r + V ω)
    generalize Li + r • ω = x at n co v ⊢
    --> x : Space;  n : ‖x - Li‖ = r;  co : ∀ (k : Fin 3), x.ofLp k - Li.ofLp k = r * ω.ofLp k
    --> v : vnuc nuclei x = -(3 / r + V ω)
    --> ⊢ FF a s u ξ x = … * (u x * pd ω u x) + … * pd ω u x + (lW s l + nq s l ln * hh a l r) / 2 * gradSq u x + -1 * ((3 / r + V ω) * ((lW s l + nq s l ln * hh a l r) * u x ^ 2 + … * u x)) + … * u x ^ 2 + … * u x + -(lm s l * lin ln (ee s l) ξ ^ 2)
    have i : ix x = l := (mem_cell H (by omega)).1 ⟨n ▸ h1.le, n ▸ h2⟩
    have ne : x ≠ Li := norm_sub_pos_iff.1 (n ▸ hr)
    have d : ∀ j k, pd (unit k) (fnc a s j) x = -(r * Hh (aa a l) r ^ 3) * ω k * nq s l j := fun j k => by
      --> j : ℕ;  k : Fin 3  ⊢ pd (unit k) (fnc a s j) x = -(r * Hh (aa a l) r ^ 3) * ω.ofLp k * nq s l j
      have e : fnc a s j =ᶠ[𝓝 x] fun x => nv s (l + 1) j + nq s l j * hh a l ‖x - Li‖ := by
        filter_upwards [(Continuous.continuousAt (x := x) (by fun_prop : Continuous fun x : Space => ‖x - Li‖)).eventually (Ioo_mem_nhds (n ▸ h1) (n ▸ h2))] with y h
        --> y : Space;  h : rho l < ‖y - Li‖ ∧ ‖y - Li‖ < rho (l + 1)
        --> ⊢ fnc a s j y = nv s (l + 1) j + nq s l j * hh a l ‖y - Li‖
        exact fnc_in H hl h.1.le h.2.le j
      rw [pd, e.fderiv_eq]
      --> ⊢ (fderiv ℝ (fun x => nv s (l + 1) j + nq s l j * hh a l ‖x - Li‖) x) (unit k) = …
      refine (pd_comp (f := fun x : Space => ‖x - Li‖) (p := fun r => nv s (l + 1) j + nq s l j * hh a l r) (p' := nq s l j * -(r * Hh (aa a l) r ^ 3)) ?_
        ((differentiableAt_id.sub_const Li).norm ℝ (sub_ne_zero.2 ne))).trans ?_
      --> ⊢ HasDerivAt (fun r => nv s (l + 1) j + nq s l j * hh a l r) (nq s l j * -(r * Hh (aa a l) r ^ 3)) ‖x - Li‖
      · rw [n]; /-> ⊢ HasDerivAt (fun r => nv s (l + 1) j + nq s l j * hh a l r) (nq s l j * -(r * Hh (aa a l) r ^ 3)) r -/ exact (((der_Hh (aa_pos H ha hl h1.le)).sub_const _).const_mul _).const_add _
      --> ⊢ nq s l j * -(r * Hh (aa a l) r ^ 3) * pd (unit k) (fun x => ‖x - Li‖) x = …
      · rw [pd_norm k ne, co, n]; /-> ⊢ nq s l j * -(r * Hh (aa a l) r ^ 3) * (r * ω.ofLp k / r) = -(r * Hh (aa a l) r ^ 3) * ω.ofLp k * nq s l j -/ field_simp
    have e : pd ω u x = ∑ k, ω k * pd (unit k) u x := by
      have : ω = ∑ k, ω k • unit k := by ext j; /-> j : Fin 3  ⊢ ω.ofLp j = (∑ k, ω.ofLp k • unit k).ofLp j -/ simp [unit, Pi.single_apply]
      conv_lhs => rw [pd, this]
      --> ⊢ (fderiv ℝ u x) (∑ k, ω.ofLp k • unit k) = ∑ k, ω.ofLp k * pd (unit k) u x
      simp [pd]
    simp only [FF, d, v, fJ, Gf, Ug, nR1, ef, i, fnc_in H hl (n ▸ h1.le) (n ▸ h2.le), n, ef', eν, mul_comm (nq s l _) (hh _ _ _), lin_add, lin_mul, e, Fin.sum_univ_three, lW]; ring
  have cd := cont_d hu r
  --> cd : Continuous fun ω => pd ω u (Li + r • ω)
  have AV : ∀ (f d g P : Space → ℝ) (c1 c2 c3 c4 c5 c6 c7 : ℝ), Continuous f → Continuous d → Continuous g → Continuous P →
      Continuous (fun ω => c1 * (f ω * d ω) + c2 * d ω + c3 * g ω + c4 * P ω + c5 * f ω ^ 2 + c6 * f ω + c7) ∧
      av (fun ω => c1 * (f ω * d ω) + c2 * d ω + c3 * g ω + c4 * P ω + c5 * f ω ^ 2 + c6 * f ω + c7) =
      c1 * av (fun ω => f ω * d ω) + c2 * av d + c3 * av g + c4 * av P + c5 * av (fun ω => f ω ^ 2) + c6 * av f + c7 := by
    intros; exact ⟨by fun_prop, by simp (disch := fun_prop) only [av_add, av_mul, av_const]⟩
  have cP : ∀ c1 c2 : ℝ, Continuous fun ω => (3 / r + V ω) * (c1 * u (Li + r • ω) ^ 2 + c2 * u (Li + r • ω)) := fun _ _ =>
    (continuous_const.add cV).mul ((continuous_const.mul (cu.pow 2)).add (continuous_const.mul cu))
  refine ⟨(integrable_solidAngle (AV _ _ _ _ _ _ _ _ _ _ _ cu cd cg (cP _ _)).1).congr (Sphere.ae_norm.mono fun ω k => (E ω k).symm), ?_⟩
  --> ⊢ -ph a l r * (nq s l ln * (dN u r + 2 * mU u r * dU u r) / 4 + lin ln (nq s l) ξ * dU u r / 2) + wb s l * r ^ 2 * (dU u r ^ 2 + mK u r) / 2 + lan s l * mN u r + lal s l * mU u r ^ 2 + 2 * mU u r * lin nxi (lv s l) ξ + gam0 s l ξ - lsg s * r ^ 2 * spike (aa a l) r * (mN u r + mU u r ^ 2) ≤ r ^ 2 * av fun ω => FF a s u ξ (Li + r • ω)
  rw [av_congr E, (AV _ _ _ _ _ _ _ _ _ _ _ cu cd cg (cP _ _)).2]
  clear E AV
  obtain ⟨c1, c2, c3, -⟩ := H.2.2.1 s hs l hl
  --> c1 : 0 < wb s l;  c2 : wb s l ≤ lW s l;  c3 : 0 < ltt s l  ⊢ (long)
  obtain ⟨c4, c5, c6, -⟩ := H.2.2.2.2.2.1 s hs l hl
  --> c4 : 0 < lmu s l;  c5 : 0 ≤ lug s l;  c6 : ∀ j < ln + ngf, 0 < lft s l j  ⊢ (long)
  have W0 := c1.trans_le c2
  --> W0 : 0 < lW s l  ⊢ (long)
  obtain ⟨b1, b2⟩ := hh_bd (a := a) H hl hr h1.le h2.le
  --> b1 : 0 ≤ hh a l r;  b2 : hh a l r * r ≤ dh l / rho (l + 1)  ⊢ (long)
  have k1 := mul_le_mul_of_nonneg_left (av_bound (B := lin ln (nv s (l + 1)) ξ) (q := nq s l ln) (β := lin ln (nq s l) ξ) (z := 3 / r) (U := mU u r) cu cV W0 b1 c3 c4 (by positivity) (fun ω k => (hV ω k).2) mV rfl) (sq_nonneg r)
  have N0 : 0 ≤ mN u r := by simpa using mK_psd hu r 0 1
  have K0 : 0 ≤ mK u r := by simpa using mK_psd hu r 1 0
  have wle : wb s l ≤ lW s l + nq s l ln * hh a l r := (le_add_of_nonneg_right (by positivity)).trans (wb_le H hs hl hr h1.le h2.le)
  have k2 := mul_le_mul wle (barrier hu r) (by positivity) (c1.le.trans wle)
  --> k2 : wb s l * (r ^ 2 * (dU u r ^ 2 + mK u r) + 2 * mN u r) ≤ (lW s l + nq s l ln * hh a l r) * (r ^ 2 * av fun ω => gradSq u (Li + r • ω))
  --> ⊢ (long)
  have vM0 : 0 ≤ lvM (rho (l + 1)) := sum_nonneg fun a h => div_nonneg (nZ_pos _).le (sub_pos.2 (RD a (mem_range.1 h))).le
  have v00 : 0 ≤ lv0 := sum_nonneg fun a h => div_nonneg (nZ_pos _).le (sqrt_nonneg _)
  have s0 : 0 ≤ av fun ω => (V ω - lv0) ^ 2 := by unfold av; /-> ⊢ 0 ≤ (∫ (ω : Space), (fun ω => (V ω - lv0) ^ 2) ω ∂solidAngle) / (4 * π) -/ positivity
  have m0 : 0 ≤ lm s l := mul_nonneg zero_le_two (sum_nonneg fun p hp => by
    --> p : ℕ;  hp : p ∈ range ln  ⊢ 0 ≤ lM s l p p
    simpa [mem_range.1 hp] using (H.2.2.2.2.1 s hs l (by omega)).1 fun i => if i = p then 1 else 0)
  have R0 := hr.trans h2
  --> R0 : 0 < rho (l + 1)  ⊢ (long)
  have k3 : (3 + lvM (rho (l + 1)) * r) * (hh a l r * r) * ((|nq s l ln| + ltt s l) * (mN u r + mU u r ^ 2) + lin ln (nq s l) ξ ^ 2 / (4 * ltt s l)) ≤
      lka l * ((|nq s l ln| + ltt s l) * (mN u r + mU u r ^ 2) + lin ln (nq s l) ξ ^ 2 / (4 * ltt s l)) := by unfold lka; /-> ⊢ … ≤ (3 + lvM (rho (l + 1)) * rho (l + 1)) * (dh l / rho (l + 1)) * … -/ gcongr
  have k4 : lW s l * (3 * r + r ^ 2 * (lvM (rho (l + 1)) + lmu s l)) * mN u r ≤ lW s l * (3 * rho (l + 1) + rho (l + 1) ^ 2 * (lvM (rho (l + 1)) + lmu s l)) * mN u r := by gcongr
  have k5 : r ^ 2 * lm s l * ((mU u r - lin ln (ee s l) ξ) ^ 2 + mN u r) ≤ rho (l + 1) ^ 2 * lm s l * ((mU u r - lin ln (ee s l) ξ) ^ 2 + mN u r) := by gcongr
  have ug : lug s l ≤ llam s * gsum nug (ugc s) uga r + lnu s := add_le_add (mul_le_mul_of_nonneg_left
    (sum_le_sum fun i hi => glo_le (C.1.1 i (mem_range.1 hi)).le r0 h1.le h2.le) (H.2.2.2.2.2.2.1 s hs).1) le_rfl
  have k6 : rho l ^ 2 * lug s l * (mN u r + mU u r ^ 2) ≤ r ^ 2 * (llam s * gsum nug (ugc s) uga r + lnu s) * (mN u r + mU u r ^ 2) := by gcongr
  have k7 : ∀ U B : ℝ, (3 * r + r ^ 2 * lv0) * (lW s l * U ^ 2 + B * U) + r ^ 2 * ((2 * lW s l * U + B) ^ 2 / (4 * lmu s l * lW s l) * av fun ω => (V ω - lv0) ^ 2) ≤
      lAA s l * (2 * lW s l * U + B) ^ 2 - (3 * rho l + rho l ^ 2 * lv0) / (4 * lW s l) * B ^ 2 := fun U B =>
    le_of_eq_of_le (b := (3 * r + r ^ 2 * (lv0 + (av fun ω => (V ω - lv0) ^ 2) / lmu s l)) / (4 * lW s l) * (2 * lW s l * U + B) ^ 2 - (3 * r + r ^ 2 * lv0) / (4 * lW s l) * B ^ 2)
      (by field_simp; ring) (by unfold lAA; /-> U B : ℝ  ⊢ (3 * r + r ^ 2 * (lv0 + (av fun ω => (V ω - lv0) ^ 2) / lmu s l)) / (4 * lW s l) * (2 * lW s l * U + B) ^ 2 - (3 * r + r ^ 2 * lv0) / (4 * lW s l) * B ^ 2 ≤ (3 * rho (l + 1) + rho (l + 1) ^ 2 * (lv0 + lsig (rho (l + 1)) / lmu s l)) / (4 * lW s l) * (2 * lW s l * U + B) ^ 2 - (3 * rho l + rho l ^ 2 * lv0) / (4 * lW s l) * B ^ 2 -/ gcongr)
  have k8 := sum_le_sum (s := range (ln + ngf)) (f := fun j => 2 * mU u r * r ^ 2 * (f j * ν j))
    (g := fun j => 2 * mU u r * rho (l + 1) ^ 2 * (lfm s l j * ν j) + mU u r ^ 2 * (lfd s l j * lft s l j) + lfd s l j / lft s l j * ν j ^ 2) fun j hj => by
      --> j : ℕ;  hj : j ∈ range (ln + ngf)
      --> ⊢ 2 * mU u r * r ^ 2 * (f j * ν j) ≤ 2 * mU u r * rho (l + 1) ^ 2 * (lfm s l j * ν j) + mU u r ^ 2 * (lfd s l j * lft s l j) + lfd s l j / lft s l j * ν j ^ 2
      have t0 := c6 j (mem_range.1 hj)
      --> t0 : 0 < lft s l j
      have d1 : |f j - lfm s l j| ≤ if j < ln then 0 else (fhi l (j - ln) - flo l (j - ln)) / 2 := by
        rw [← ef', lfm]; split_ifs
        --> h✝ : j < ln  ⊢ |ee s l j - ee s l j| ≤ 0
        · simp
        --> h✝ : ¬j < ln  ⊢ |gsum ngp (gfc (j - ln)) gfa r - (fhi l (j - ln) + flo l (j - ln)) / 2| ≤ …
        have x1 : flo l (j - ln) ≤ gsum ngp (gfc (j - ln)) gfa r := sum_le_sum fun i hi => glo_le (C.1.2 i (mem_range.1 hi)).le r0 h1.le h2.le
        have x2 : gsum ngp (gfc (j - ln)) gfa r ≤ fhi l (j - ln) := by
          rw [fhi, ← sum_neg_distrib]; /-> ⊢ gsum ngp (gfc (j - ln)) gfa r ≤ ∑ x ∈ range ngp, -glo (-gfc (j - ln) x) (gfa x) (rho l) (rho (l + 1)) -/ exact sum_le_sum fun i hi => by linarith only [glo_le (c := -gfc (j - ln) i) (C.1.2 i (mem_range.1 hi)).le r0 h1.le h2.le]
        rw [abs_le]; /-> ⊢ -((fhi l (j - ln) - flo l (j - ln)) / 2) ≤ … ∧ gsum ngp (gfc (j - ln)) gfa r - (fhi l (j - ln) + flo l (j - ln)) / 2 ≤ … -/ constructor <;> linarith only [x1, x2]
      have d2 : |r ^ 2 * f j - rho (l + 1) ^ 2 * lfm s l j| ≤ lfd s l j := by
        rw [show r ^ 2 * f j - rho (l + 1) ^ 2 * lfm s l j = -((rho (l + 1) ^ 2 - r ^ 2) * lfm s l j) + r ^ 2 * (f j - lfm s l j) by ring]
        --> ⊢ |-((rho (l + 1) ^ 2 - r ^ 2) * lfm s l j) + r ^ 2 * (f j - lfm s l j)| ≤ lfd s l j
        refine (abs_add_le _ _).trans ?_
        --> ⊢ |(-((rho (l + 1) ^ 2 - r ^ 2) * lfm s l j))| + |r ^ 2 * (f j - lfm s l j)| ≤ lfd s l j
        rw [abs_neg, abs_mul, abs_mul, abs_sq, abs_of_nonneg (sub_nonneg.2 (pow_le_pow_left₀ hr.le h2.le 2)), lfd]; /-> ⊢ (rho (l + 1) ^ 2 - r ^ 2) * |lfm s l j| + r ^ 2 * |f j - lfm s l j| ≤ (rho (l + 1) ^ 2 - rho l ^ 2) * |lfm s l j| + rho (l + 1) ^ 2 * if j < ln then 0 else (fhi l (j - ln) - flo l (j - ln)) / 2 -/ gcongr
      have d3 : |2 * mU u r * ν j| ≤ lft s l j * mU u r ^ 2 + ν j ^ 2 / lft s l j := by
        rw [abs_mul, abs_mul, abs_two, ← sq_abs (mU u r), ← sq_abs (ν j), ← sub_nonneg]
        --> ⊢ 0 ≤ lft s l j * |mU u r| ^ 2 + |ν j| ^ 2 / lft s l j - 2 * |mU u r| * |ν j|
        exact le_of_le_of_eq (b := (lft s l j * |mU u r| - |ν j|) ^ 2 / lft s l j) (by positivity) (by field_simp; /-> ⊢ (lft s l j * |mU u r| - |ν j|) ^ 2 = lft s l j ^ 2 * |mU u r| ^ 2 + |ν j| ^ 2 - lft s l j * |mU u r| * |ν j| * 2 -/ ring)
      have := mul_le_mul d2 d3 (abs_nonneg _) ((abs_nonneg _).trans d2)
      --> this : |r ^ 2 * f j - rho (l + 1) ^ 2 * lfm s l j| * |2 * mU u r * ν j| ≤ lfd s l j * (lft s l j * mU u r ^ 2 + ν j ^ 2 / lft s l j)
      rw [← abs_mul] at this
      --> this : |(r ^ 2 * f j - rho (l + 1) ^ 2 * lfm s l j) * (2 * mU u r * ν j)| ≤ …
      linear_combination (le_abs_self _).trans this
  --> k8 : ∑ i ∈ range (ln + ngf), 2 * mU u r * r ^ 2 * (f i * ν i) ≤ ∑ i ∈ range (ln + ngf), (2 * mU u r * rho (l + 1) ^ 2 * (lfm s l i * ν i) + mU u r ^ 2 * (lfd s l i * lft s l i) + lfd s l i / lft s l i * ν i ^ 2)
  --> ⊢ (long)
  simp only [sum_add_distrib, ← mul_sum] at k8
  --> k8 : 2 * mU u r * r ^ 2 * ∑ i ∈ range (ln + ngf), f i * ν i ≤ 2 * mU u r * rho (l + 1) ^ 2 * ∑ i ∈ range (ln + ngf), lfm s l i * ν i + mU u r ^ 2 * ∑ i ∈ range (ln + ngf), lfd s l i * lft s l i + ∑ x ∈ range (ln + ngf), lfd s l x / lft s l x * ν x ^ 2
  --> ⊢ (long)
  have e1 : ph a l r = r ^ 3 * Hh (aa a l) r ^ 3 := by
    unfold ph aa; split_ifs
    --> h✝ : l = 0  ⊢ (r * Hh a r) ^ 3 = r ^ 3 * Hh a r ^ 3
    · ring
    --> h✝ : ¬l = 0  ⊢ 1 = r ^ 3 * Hh 0 r ^ 3
    · simp [Hh, sqrt_sq hr.le, hr.ne']
  have e2 : lin nxi (lv s l) ξ = rho (l + 1) ^ 2 * lm s l * lin ln (ee s l) ξ - 2 * lAA s l * lW s l * lin ln (nv s (l + 1)) ξ - rho (l + 1) ^ 2 * ∑ j ∈ range (ln + ngf), lfm s l j * ν j := by
    unfold lv; /-> ⊢ lin nxi (fun i => (if i < ln then rho (l + 1) ^ 2 * lm s l * ee s l i - 2 * lAA s l * lW s l * nv s (l + 1) i else 0) - rho (l + 1) ^ 2 * ∑ j ∈ range (ln + ngf), lfm s l j * lN s j i) ξ = … -/ simp only [lin_sub, lin_pad H, lin_mul, lin_sum, eν]
  have e3 : av (fun ω => u (Li + r • ω) ^ 2) = mN u r + mU u r ^ 2 := by simp [mN]
  have e4 : av (fun ω => u (Li + r • ω) * pd ω u (Li + r • ω)) = dN u r / 2 + mU u r * dU u r := by simp [dN]
  have e5 : r * (3 / r) = 3 := by field_simp
  rw [e3] at k1
  rw [e1, e2, e3, e4, ← dU, ← mU.eq_1 u r, lan, lal, lcom, gam0, show lin (ln + ngf) f ν = ∑ j ∈ range (ln + ngf), f j * ν j from rfl]; simp only [eν]
  generalize av (fun ω => (3 / r + V ω) * _) = Z at k1 ⊢
  --> Z : ℝ  ⊢ (long)
  generalize 3 / r = z at k1 e5
  --> z : ℝ
  --> k1 : r ^ 2 * Z ≤ r ^ 2 * (((z + lv0) * (lW s l * mU u r ^ 2 + lin ln (nv s (l + 1)) ξ * mU u r) + (2 * lW s l * mU u r + lin ln (nv s (l + 1)) ξ) ^ 2 / (4 * lmu s l * lW s l) * av fun ω => (V ω - lv0) ^ 2) + lW s l * (z + lvM (rho (l + 1)) + lmu s l) * (mN u r + mU u r ^ 2 - mU u r ^ 2) + (z + lvM (rho (l + 1))) * hh a l r * ((|nq s l ln| + ltt s l) * (mN u r + mU u r ^ 2) + lin ln (nq s l) ξ ^ 2 / (4 * ltt s l)))
  --> e5 : r * z = 3  ⊢ (long)
  linear_combination k1 + (1 / 2) * k2 + k3 + k4 + k5 + k6 + k7 (mU u r) (lin ln (nv s (l + 1)) ξ) + k8 +
    r * (lW s l * (mU u r ^ 2 + mN u r) + lin ln (nv s (l + 1)) ξ * mU u r + hh a l r * ((|nq s l ln| + ltt s l) * (mN u r + mU u r ^ 2) + lin ln (nq s l) ξ ^ 2 / (4 * ltt s l))) * e5

def xU (u : Space → ℝ) (l : ℕ) : ℝ := if l = 0 then 0 else mU u (rho l)
def Phi (s : ℕ) (u : Space → ℝ) (ξ : ℕ → ℝ) (l : ℕ) : ℝ := ld s l * xU u l ^ 2 + 2 * xU u l * lin nxi (lf s l) ξ + lgN s l * mN u (rho l)

theorem on_cell (C : Com.Facts) (hs : s < 2) (ha : 0 < a) (hl : l < LL) (hu : Test u) (ξ : ℕ → ℝ) (wF : Weight (FF a s u ξ))
    (mass : 0.99999 ≤ ph a 0 (rho 1)) (pin : lpin l * (xU u l - ξ (lpi l)) ^ 2 = 0) :
    4 * π * (Phi s u ξ (l + 1) - Phi s u ξ l + quad nxi (lG s l) ξ - dh l * ∑ j ∈ range (ln + ngf), lfd s l j / lft s l j * lin nxi (lN s j) ξ ^ 2) ≤
      ∫ x in cell l, FF a s u ξ x := by
  obtain ⟨r0, r1⟩ := rho_in H hl
  --> r0 : 0 ≤ rho l;  r1 : rho l < rho (l + 1)
  have R0 := r0.trans_lt r1
  --> R0 : 0 < rho (l + 1)
  have d0 : 0 < dh l := sub_pos.2 r1
  have c1 := (H.2.2.1 s hs l hl).1
  --> c1 : 0 < wb s l
  obtain ⟨-, -, -, c2, c3, c4, c5, c6, c7⟩ := H.2.2.2.2.2.1 s hs l hl
  --> c2 : 0 ≤ lTh s l;  c3 : 0 < lTh s l + lal s l;  c4 : 0 ≤ lk0 s l;  c5 : 0 < lD s l
  --> c6 : |lg0 s l (lgN s l)| ≤ lYY s l (lg0 s l (lgN s l)) * rho l
  --> c7 : |lg1 s l (lg0 s l (lgN s l))| ≤ lYY s l (lg0 s l (lgN s l)) * rho (l + 1)
  have c8 := (H.2.2.2.2.2.2.1 s hs).2.1
  --> c8 : 0 < nq s 0 ln - lsg s / π
  have N0 : ∀ r, 0 ≤ mN u r := fun r => by simpa using mK_psd hu r 0 1
  have sphere := fun r => on_sphere (r := r) H C hs ha hl hu ξ
  have gN : lgN s (l + 1) = lg1 s l (lg0 s l (lgN s l)) - nq s l ln / 4 - lexx l := by rw [lgN]; /-> ⊢ (if l + 1 = 0 then 0 else lg1 s (l + 1 - 1) (lg0 s (l + 1 - 1) (lgN s (l + 1 - 1))) - nq s (l + 1 - 1) ln / 4 - lexx (l + 1 - 1)) = … -/ simp
  have eD : ld s (l + 1) = lk s l - lk s l ^ 2 / lD s l - nq s l ln / 4 - lexx l + dh l * (lTh s l / (lTh s l + lal s l)) * lal s l := by rw [ld]; /-> ⊢ (if l + 1 = 0 then 1000000000000 else lk s (l + 1 - 1) - lk s (l + 1 - 1) ^ 2 / (ld s (l + 1 - 1) + lk s (l + 1 - 1) + nq s (l + 1 - 1) ln / 4 + lpin (l + 1 - 1)) - nq s (l + 1 - 1) ln / 4 - lexx (l + 1 - 1) + dh (l + 1 - 1) * (lTh s (l + 1 - 1) / (lTh s (l + 1 - 1) + lal s (l + 1 - 1))) * lal s (l + 1 - 1)) = … -/ simp [lD]
  have lb : lin nxi (lbe s l) ξ = lin ln (nq s l) ξ := lin_pad H _ _
  have ef : lin nxi (lf s (l + 1)) ξ = lk s l / lD s l * lin nxi (lF s l) ξ - 1 / 4 * lin ln (nq s l) ξ + dh l * (lTh s l / (lTh s l + lal s l)) * lin nxi (lv s l) ξ := by
    simp only [← lb, ← lin_mul, ← lin_sub, ← lin_add]; congr 1; funext i; rw [lf]; /-> i : ℕ  ⊢ (if l + 1 = 0 then 0 else lk s (l + 1 - 1) / lD s (l + 1 - 1) * (lf s (l + 1 - 1) i + 1 / 4 * lbe s (l + 1 - 1) i - lpin (l + 1 - 1) * kd (lpi (l + 1 - 1)) i) - 1 / 4 * lbe s (l + 1 - 1) i + dh (l + 1 - 1) * (lTh s (l + 1 - 1) / (lTh s (l + 1 - 1) + lal s (l + 1 - 1))) * lv s (l + 1 - 1) i) = lk s l / lD s l * lF s l i - 1 / 4 * lbe s l i + … * lv s l i -/ simp [lF]
  have pk : lpin l * lin nxi (kd (lpi l)) ξ = lpin l * ξ (lpi l) := by
    unfold lpin; split_ifs with h
    --> h : ln + ngf ≤ lpi l ∧ lpi l < nxi ∧ lpos (lpi l) = l
    --> ⊢ lpar 7 * lin nxi (kd (lpi l)) ξ = lpar 7 * ξ (lpi l)
    · rw [lin_kd h.2.1]
    --> h : ¬(ln + ngf ≤ lpi l ∧ lpi l < nxi ∧ lpos (lpi l) = l)
    --> ⊢ 0 * lin nxi (kd (lpi l)) ξ = 0 * ξ (lpi l)
    · simp
  have eF : lin nxi (lF s l) ξ = lin nxi (lf s l) ξ + 1 / 4 * lin ln (nq s l) ξ - lpin l * ξ (lpi l) := by
    unfold lF; /-> ⊢ lin nxi (fun i => lf s l i + 1 / 4 * lbe s l i - lpin l * kd (lpi l) i) ξ = … -/ simp only [lin_sub, lin_add, lin_mul, lb, pk]
  have eG : quad nxi (lG s l) ξ - dh l * ∑ j ∈ range (ln + ngf), lfd s l j / lft s l j * lin nxi (lN s j) ξ ^ 2 =
      lpin l * ξ (lpi l) ^ 2 - lin nxi (lF s l) ξ ^ 2 / lD s l - lcb s l * lin ln (nq s l) ξ ^ 2 + dh l * (gam0 s l ξ - lin nxi (lv s l) ξ ^ 2 / (lTh s l + lal s l)) := by
    have a1 : lin nxi (lbb s l) ξ = lin ln (nv s (l + 1)) ξ := lin_pad H _ _
    have a2 : lin nxi (lpp s l) ξ = lin ln (ee s l) ξ := lin_pad H _ _
    unfold lG; simp only [quad_add, quad_sub, quad_mul, quad_lin, a1, a2, lb, gam0, lc1, lc2]
    linear_combination (lin nxi (kd (lpi l)) ξ + ξ (lpi l)) * pk
  rw [add_sub_assoc, eG, Phi, Phi, gN, eD, ef, show xU u (l + 1) = mU u (rho (l + 1)) from if_neg (by omega)]
  unfold lg1 at c7 ⊢
  --> c7 : |lg0 s l (lgN s l) + dh l * (lan s l - 2 * lYY s l (lg0 s l (lgN s l)) ^ 2 / wb s l)| ≤ …
  --> ⊢ (long)
  clear eG ef eD gN lb pk
  generalize lin ln (nq s l) ξ = β at *
  --> β : ℝ
  --> sphere : ∀ (r : ℝ), rho l < r → r < rho (l + 1) → Integrable (fun ω => FF a s u ξ (Li + r • ω)) solidAngle ∧ -ph a l r * (nq s l ln * (dN u r + 2 * mU u r * dU u r) / 4 + β * dU u r / 2) + wb s l * r ^ 2 * (dU u r ^ 2 + mK u r) / 2 + lan s l * mN u r + lal s l * mU u r ^ 2 + 2 * mU u r * lin nxi (lv s l) ξ + gam0 s l ξ - lsg s * r ^ 2 * spike (aa a l) r * (mN u r + mU u r ^ 2) ≤ r ^ 2 * av fun ω => FF a s u ξ (Li + r • ω)
  --> eF : lin nxi (lF s l) ξ = lin nxi (lf s l) ξ + 1 / 4 * β - lpin l * ξ (lpi l)  ⊢ (long)
  generalize lin nxi (lv s l) ξ = v at *
  --> v : ℝ;  sphere : ∀ (r : ℝ), rho l < r → r < rho (l + 1) → … ∧ … + 2 * mU u r * v + gam0 s l ξ - … ≤ …
  --> ⊢ (long)
  generalize lYY s l _ = Y at *
  --> Y : ℝ;  c6 : |lg0 s l (lgN s l)| ≤ Y * rho l
  --> c7 : |lg0 s l (lgN s l) + dh l * (lan s l - 2 * Y ^ 2 / wb s l)| ≤ Y * rho (l + 1)  ⊢ (long)
  have sing : ∀ r, 0 ≤ (nq s 0 ln - lsg s / π) * (mN u r + mU u r ^ 2) / 4 + β * mU u r / 2 + lcb s 0 * β ^ 2 := fun r => by
    --> r : ℝ  ⊢ 0 ≤ (nq s 0 ln - lsg s / π) * (mN u r + mU u r ^ 2) / 4 + β * mU u r / 2 + lcb s 0 * β ^ 2
    rw [lcb, if_pos rfl]; generalize nq s 0 ln - lsg s / π = q at c8; have := N0 r
    --> q : ℝ;  c8 : 0 < q;  this : 0 ≤ mN u r
    --> ⊢ 0 ≤ q * (mN u r + mU u r ^ 2) / 4 + β * mU u r / 2 + 1 / (4 * q) * β ^ 2
    exact le_of_le_of_eq (b := q * mN u r / 4 + (q * mU u r + β) ^ 2 / (4 * q)) (by positivity) (by field_simp; /-> ⊢ (q ^ 2 * mN u r + (q * mU u r + β) ^ 2) * 2 = q * (q * (mN u r + mU u r ^ 2) * 2 + 4 * mU u r * β) + β ^ 2 * 2 -/ ring)
  have ends : ph a l (rho l) * (nq s l ln * (mN u (rho l) + mU u (rho l) ^ 2) / 4 + β * mU u (rho l) / 2 + lcb s l * β ^ 2) - lg0 s l (lgN s l) * mN u (rho l) =
      nq s l ln * xU u l ^ 2 / 4 + β * xU u l / 2 - lgN s l * mN u (rho l) ∧ lk s l * mU u (rho l) = lk s l * xU u l ∧
      (ph a l (rho (l + 1)) - 1) * (nq s l ln * (mN u (rho (l + 1)) + mU u (rho (l + 1)) ^ 2) / 4 + β * mU u (rho (l + 1)) / 2 + lcb s l * β ^ 2) ≤ lexx l * (mN u (rho (l + 1)) + mU u (rho (l + 1)) ^ 2) := by
    by_cases h : l = 0
    --> h : l = 0
    · subst h
      --> hl : 0 < LL;  pin : lpin 0 * (xU u 0 - ξ (lpi 0)) ^ 2 = 0;  r0 : 0 ≤ rho 0;  r1 : rho 0 < rho (0 + 1)
      --> R0 : 0 < rho (0 + 1);  d0 : 0 < dh 0;  c1 : 0 < wb s 0;  c2 : 0 ≤ lTh s 0;  c3 : 0 < lTh s 0 + lal s 0
      --> c4 : 0 ≤ lk0 s 0;  c5 : 0 < lD s 0
      --> eF : lin nxi (lF s 0) ξ = lin nxi (lf s 0) ξ + 1 / 4 * β - lpin 0 * ξ (lpi 0)
      --> sphere : ∀ (r : ℝ), rho 0 < r → r < rho (0 + 1) → … ∧ -ph a 0 r * (nq s 0 ln * (dN u r + 2 * mU u r * dU u r) / 4 + β * dU u r / 2) + wb s 0 * r ^ 2 * (dU u r ^ 2 + mK u r) / 2 + lan s 0 * mN u r + lal s 0 * mU u r ^ 2 + 2 * mU u r * v + gam0 s 0 ξ - lsg s * r ^ 2 * spike (aa a 0) r * (mN u r + mU u r ^ 2) ≤ …
      --> c6 : |lg0 s 0 (lgN s 0)| ≤ Y * rho 0
      --> c7 : |lg0 s 0 (lgN s 0) + dh 0 * (lan s 0 - 2 * Y ^ 2 / wb s 0)| ≤ Y * rho (0 + 1)  ⊢ (long)
      refine ⟨by rw [lgN]; simp [ph, rho0 H, lg0, xU], by simp [lk, rho0 H], ?_⟩
      --> ⊢ (ph a 0 (rho (0 + 1)) - 1) * (nq s 0 ln * (mN u (rho (0 + 1)) + mU u (rho (0 + 1)) ^ 2) / 4 + β * mU u (rho (0 + 1)) / 2 + lcb s 0 * β ^ 2) ≤ lexx 0 * (mN u (rho (0 + 1)) + mU u (rho (0 + 1)) ^ 2)
      simp only [zero_add, lexx, if_true] at R0 ⊢
      --> R0 : 0 < rho 1
      --> ⊢ (ph a 0 (rho 1) - 1) * (nq s 0 ln * (mN u (rho 1) + mU u (rho 1) ^ 2) / 4 + β * mU u (rho 1) / 2 + lcb s 0 * β ^ 2) ≤ 1e-5 * (mN u (rho 1) + mU u (rho 1) ^ 2)
      have m1 : ph a 0 (rho 1) ≤ 1 := by
        rw [ph, if_pos rfl, Hh]; /-> ⊢ (rho 1 * (√(rho 1 ^ 2 + a ^ 2))⁻¹) ^ 3 ≤ 1 -/ exact pow_le_one₀ (by positivity) (mul_inv_le_one_of_le₀ (le_sqrt_of_sq_le (le_add_of_nonneg_right (sq_nonneg _))) (sqrt_nonneg _))
      have sg : -1 ≤ lsg s / π := by rw [le_div_iff₀ pi_pos, lsg]; /-> ⊢ -1 * π ≤ if s = 0 then 1 else -1 -/ split_ifs <;> linarith only [pi_gt_three]
      have M0 := add_nonneg (N0 (rho 1)) (sq_nonneg (mU u (rho 1)))
      --> M0 : 0 ≤ mN u (rho 1) + mU u (rho 1) ^ 2
      linarith only [mul_nonneg (sub_nonneg.2 m1) (sing (rho 1)), mul_nonneg (mul_nonneg (sub_nonneg.2 m1) (sub_nonneg.2 sg)) M0, mul_nonneg (sub_nonneg.2 mass) M0, M0]
    --> h : ¬l = 0
    · simp [ph, h, lg0, xU, lcb, lexx]; /-> ⊢ … - (lgN s l + nq s l ln / 4) * mN u (rho l) = nq s l ln * mU u (rho l) ^ 2 / 4 + β * mU u (rho l) / 2 - lgN s l * mN u (rho l) -/ ring
  generalize lg0 s l (lgN s l) = g at *
  --> g : ℝ;  c6 : |g| ≤ Y * rho l;  c7 : |g + dh l * (lan s l - 2 * Y ^ 2 / wb s l)| ≤ Y * rho (l + 1)
  --> ends : … - g * mN u (rho l) = … ∧ …  ⊢ (long)
  generalize hx : mU u (rho (l + 1)) = x at *
  --> x : ℝ;  hx : mU u (rho (l + 1)) = x
  --> ends : … ∧ … ∧ (ph a l (rho (l + 1)) - 1) * (nq s l ln * (mN u (rho (l + 1)) + x ^ 2) / 4 + β * x / 2 + lcb s l * β ^ 2) ≤ lexx l * (mN u (rho (l + 1)) + x ^ 2)
  --> ⊢ (long)
  generalize hg : lan s l - 2 * Y ^ 2 / wb s l = gp at *
  --> gp : ℝ;  hg : lan s l - 2 * Y ^ 2 / wb s l = gp;  c7 : |g + dh l * gp| ≤ Y * rho (l + 1)  ⊢ (long)
  obtain ⟨kk, hk⟩ : ∃ kk, x - xU u l = kk * dh l := ⟨_, (div_mul_cancel₀ _ d0.ne').symm⟩
  obtain ⟨K, hK⟩ : ∃ K, K = lTh s l / (lTh s l + lal s l) * (lal s l * x ^ 2 + 2 * x * v) - v ^ 2 / (lTh s l + lal s l) := ⟨_, rfl⟩
  let Ψ := fun r => (K + gam0 s l ξ - lk0 s l * rho l ^ 2 * kk ^ 2) * r - ph a l r * (nq s l ln * (mN u r + mU u r ^ 2) / 4 + β * mU u r / 2 + lcb s l * β ^ 2) +
    2 * lk0 s l * rho l ^ 2 * kk * mU u r - 2 * lTh s l * (r - rho l) * (mU u r - x) ^ 2 + (g + gp * (r - rho l)) * mN u r
  have sm : ContDiff ℝ 1 Ψ := by have := sm_ph ha l; have := sm_mU hu; have := sm_mN hu; /-> this✝¹ : ContDiff ℝ 1 (ph a l);  this✝ : ContDiff ℝ 1 (mU u);  this : ContDiff ℝ 1 (mN u) -/ fun_prop
  have main := shell_ge (G := fun r => 4 * π * deriv Ψ r) r0 r1.le wF (continuous_const.mul (sm.continuous_deriv le_rfl)) (.of_forall fun r h1 h2 => by
    --> r : ℝ;  h1 : rho l < r;  h2 : r < rho (l + 1)
    --> ⊢ Integrable (fun ω => FF a s u ξ (Li + r • ω)) solidAngle ∧ 4 * π * deriv Ψ r ≤ r ^ 2 * ∫ (ω : Space), FF a s u ξ (Li + r • ω) ∂solidAngle
    obtain ⟨i, b⟩ := sphere r h1 h2
    --> i : Integrable (fun ω => FF a s u ξ (Li + r • ω)) solidAngle
    --> b : -ph a l r * (nq s l ln * (dN u r + 2 * mU u r * dU u r) / 4 + β * dU u r / 2) + wb s l * r ^ 2 * (dU u r ^ 2 + mK u r) / 2 + lan s l * mN u r + lal s l * mU u r ^ 2 + 2 * mU u r * v + gam0 s l ξ - lsg s * r ^ 2 * spike (aa a l) r * (mN u r + mU u r ^ 2) ≤ r ^ 2 * av fun ω => FF a s u ξ (Li + r • ω)
    refine ⟨i, ?_⟩
    --> ⊢ 4 * π * deriv Ψ r ≤ r ^ 2 * ∫ (ω : Space), FF a s u ξ (Li + r • ω) ∂solidAngle
    rw [av_eq, mul_left_comm (r ^ 2)]
    --> ⊢ 4 * π * deriv Ψ r ≤ 4 * π * (r ^ 2 * av fun ω => FF a s u ξ (Li + r • ω))
    refine mul_le_mul_of_nonneg_left (le_trans ?_ b) (by positivity)
    --> ⊢ deriv Ψ r ≤ -ph a l r * (nq s l ln * (dN u r + 2 * mU u r * dU u r) / 4 + β * dU u r / 2) + wb s l * r ^ 2 * (dU u r ^ 2 + mK u r) / 2 + lan s l * mN u r + lal s l * mU u r ^ 2 + 2 * mU u r * v + gam0 s l ξ - lsg s * r ^ 2 * spike (aa a l) r * (mN u r + mU u r ^ 2)
    have dU' := der_mU hu r; have dN' := der_mN hu r; have dr := (hasDerivAt_id' r).sub_const (rho l)
    --> dU' : HasDerivAt (mU u) (dU u r) r;  dN' : HasDerivAt (mN u) (dN u r) r
    --> dr : HasDerivAt (fun x => x - rho l) 1 r
    have D : HasDerivAt Ψ _ r := (((((hasDerivAt_id' r).const_mul _).fun_sub ((der_ph ha l r).fun_mul (((((dN'.fun_add (dU'.fun_pow 2)).const_mul _).div_const 4).fun_add
      ((dU'.const_mul β).div_const 2)).add_const _))).fun_add (dU'.const_mul _)).fun_sub ((dr.const_mul _).fun_mul ((dU'.sub_const x).fun_pow 2))).fun_add (((dr.const_mul gp).const_add g).fun_mul dN')
    rw [D.deriv]; simp only [Nat.cast_ofNat, Nat.add_one_sub_one, pow_one]
    have hr := r0.trans_lt h1
    --> hr : 0 < r  ⊢ (long)
    have k1 : 0 ≤ r ^ 2 * spike (aa a l) r * ((π * nq s l ln - lsg s) * (mN u r + mU u r ^ 2) + 2 * π * β * mU u r + 4 * π * lcb s l * β ^ 2) := by
      by_cases h : l = 0
      --> h : l = 0
      · subst h; exact mul_nonneg (by unfold spike; positivity) ((mul_nonneg (by positivity : 0 ≤ 4 * π) (sing r)).trans_eq (by field_simp; ring))
      --> h : ¬l = 0
      · simp [aa, h, spike]
    have k2 : 0 ≤ lk0 s l * (rho l ^ 2 * (dU u r - kk) ^ 2 + (r ^ 2 - rho l ^ 2) * dU u r ^ 2) := by
      have := sub_nonneg.2 (pow_le_pow_left₀ r0 h1.le 2); /-> this : 0 ≤ r ^ 2 - rho l ^ 2 -/ positivity
    have k3 : 0 ≤ lTh s l * ((mU u r - x + 2 * (r - rho l) * dU u r) ^ 2 + 4 * ((dh l / rho (l + 1) * r) ^ 2 - (r - rho l) ^ 2) * dU u r ^ 2) := by
      have : r - rho l ≤ dh l / rho (l + 1) * r := by rw [div_mul_eq_mul_div, le_div_iff₀ R0, dh]; /-> ⊢ (r - rho l) * rho (l + 1) ≤ (rho (l + 1) - rho l) * r -/ linarith only [mul_le_mul_of_nonneg_left h2.le r0]
      have := sub_nonneg.2 (pow_le_pow_left₀ (sub_nonneg.2 h1.le) this 2); /-> this : 0 ≤ (dh l / rho (l + 1) * r) ^ 2 - (r - rho l) ^ 2 -/ positivity
    have k4 : 0 ≤ lTh s l * (mU u r - x) ^ 2 + lal s l * mU u r ^ 2 + 2 * mU u r * v - K :=
      le_of_le_of_eq (b := ((lTh s l + lal s l) * mU u r + v - lTh s l * x) ^ 2 / (lTh s l + lal s l)) (by positivity) (by rw [hK]; field_simp; /-> ⊢ ((lTh s l + lal s l) * mU u r + v - lTh s l * x) ^ 2 = (lTh s l + lal s l) * (lTh s l * (mU u r - x) ^ 2 + lal s l * mU u r ^ 2 + mU u r * v * 2) - (lTh s l * x * (lal s l * x + v * 2) - v ^ 2) -/ ring)
    have gb : |g + gp * (r - rho l)| ≤ Y * r := by
      rw [abs_le] at c6 c7 ⊢; unfold dh at c7 d0
      --> d0 : 0 < rho (l + 1) - rho l;  c6 : -(Y * rho l) ≤ g ∧ g ≤ Y * rho l
      --> c7 : -(Y * rho (l + 1)) ≤ g + (rho (l + 1) - rho l) * gp ∧ g + (rho (l + 1) - rho l) * gp ≤ Y * rho (l + 1)
      --> ⊢ -(Y * r) ≤ g + gp * (r - rho l) ∧ g + gp * (r - rho l) ≤ Y * r
      have p := sub_nonneg.2 h1.le; have q := sub_nonneg.2 h2.le
      --> p : 0 ≤ r - rho l;  q : 0 ≤ rho (l + 1) - r
      exact ⟨le_of_mul_le_mul_left (by linarith only [mul_le_mul_of_nonneg_left c6.1 q, mul_le_mul_of_nonneg_left c7.1 p]) d0,
        le_of_mul_le_mul_left (by linarith only [mul_le_mul_of_nonneg_left c6.2 q, mul_le_mul_of_nonneg_left c7.2 p]) d0⟩
    have k5 : 0 ≤ wb s l * r ^ 2 * mK u r / 2 - (g + gp * (r - rho l)) * dN u r + (lan s l - gp) * mN u r := by
      generalize g + gp * (r - rho l) = G at gb
      --> G : ℝ;  gb : |G| ≤ Y * r  ⊢ 0 ≤ wb s l * r ^ 2 * mK u r / 2 - G * dN u r + (lan s l - gp) * mN u r
      have := add_nonneg (mK_psd hu r (wb s l * r ^ 2 / 2) (-G)) (mul_nonneg (sub_nonneg.2 (sq_le_sq' (abs_le.1 gb).1 (abs_le.1 gb).2)) (N0 r))
      --> this : 0 ≤ (wb s l * r ^ 2 / 2) ^ 2 * mK u r + wb s l * r ^ 2 / 2 * -G * dN u r + (-G) ^ 2 * mN u r + ((Y * r) ^ 2 - G ^ 2) * mN u r
      exact (div_nonneg this (by positivity : 0 ≤ wb s l * r ^ 2 / 2)).trans_eq (by rw [← hg]; field_simp; /-> ⊢ wb s l * r ^ 2 * (wb s l * r ^ 2 * mK u r + -(2 * G * dN u r)) + 2 ^ 2 * G ^ 2 * mN u r + 2 ^ 2 * mN u r * (r ^ 2 * Y ^ 2 - G ^ 2) = r ^ 2 * (wb s l * (wb s l * r ^ 2 * mK u r - 2 * G * dN u r) + 2 * mN u r * (wb s l * lan s l - (wb s l * lan s l - 2 * Y ^ 2))) -/ ring)
    have e : lk0 s l = wb s l / 2 - 4 * lTh s l * (dh l / rho (l + 1)) ^ 2 := rfl
    linear_combination k1 + k2 + k3 + k4 + k5 + r ^ 2 * dU u r ^ 2 * e)
  --> main : ∫ (r : ℝ) in rho l..rho (l + 1), 4 * π * deriv Ψ r ≤ ∫ (x : Space) in shell (rho l) (rho (l + 1)), FF a s u ξ x
  --> ⊢ (long)
  rw [intervalIntegral.integral_const_mul, intervalIntegral.integral_deriv_eq_sub (fun r _ => sm.differentiable one_ne_zero r) ((sm.continuous_deriv le_rfl).intervalIntegrable _ _)] at main
  --> main : 4 * π * (Ψ (rho (l + 1)) - Ψ (rho l)) ≤ ∫ (x : Space) in shell (rho l) (rho (l + 1)), FF a s u ξ x
  --> ⊢ (long)
  refine le_trans (mul_le_mul_of_nonneg_left ?_ (by positivity)) main
  simp only [Ψ, hx]
  have k1 : 0 ≤ lD s l * xU u l ^ 2 + 2 * xU u l * (lin nxi (lF s l) ξ - lk s l * x) + (lin nxi (lF s l) ξ - lk s l * x) ^ 2 / lD s l :=
    le_of_le_of_eq (b := (lD s l * xU u l + lin nxi (lF s l) ξ - lk s l * x) ^ 2 / lD s l) (by positivity) (by field_simp; /-> ⊢ (lD s l * xU u l + lin nxi (lF s l) ξ - lk s l * x) ^ 2 = lD s l * xU u l * (lD s l * xU u l + 2 * (lin nxi (lF s l) ξ - lk s l * x)) + (lin nxi (lF s l) ξ - lk s l * x) ^ 2 -/ ring)
  have e1 : lD s l = ld s l + lk s l + nq s l ln / 4 + lpin l := rfl
  have e2 : lk0 s l * rho l ^ 2 = lk s l * dh l := by rw [lk]; /-> ⊢ lk0 s l * rho l ^ 2 = lk0 s l * rho l ^ 2 / dh l * dh l -/ field_simp
  obtain ⟨n1, n2, n3⟩ := ends
  --> n1 : ph a l (rho l) * (nq s l ln * (mN u (rho l) + mU u (rho l) ^ 2) / 4 + β * mU u (rho l) / 2 + lcb s l * β ^ 2) - g * mN u (rho l) = nq s l ln * xU u l ^ 2 / 4 + β * xU u l / 2 - lgN s l * mN u (rho l)
  --> n2 : lk s l * mU u (rho l) = lk s l * xU u l
  --> n3 : (ph a l (rho (l + 1)) - 1) * (nq s l ln * (mN u (rho (l + 1)) + x ^ 2) / 4 + β * x / 2 + lcb s l * β ^ 2) ≤ lexx l * (mN u (rho (l + 1)) + x ^ 2)
  --> ⊢ (long)
  rw [mul_assoc 2 (lk0 s l), e2, hK]
  generalize ph a l (rho (l + 1)) = μ at n3 ⊢
  --> μ : ℝ
  --> n3 : (μ - 1) * (nq s l ln * (mN u (rho (l + 1)) + x ^ 2) / 4 + β * x / 2 + lcb s l * β ^ 2) ≤ lexx l * (mN u (rho (l + 1)) + x ^ 2)
  --> ⊢ (long)
  generalize mN u (rho (l + 1)) = N at n3 ⊢
  --> N : ℝ
  --> n3 : (μ - 1) * (nq s l ln * (N + x ^ 2) / 4 + β * x / 2 + lcb s l * β ^ 2) ≤ lexx l * (N + x ^ 2)
  --> ⊢ (long)
  rw [show rho (l + 1) = rho l + dh l by simp [dh]]
  linear_combination k1 + n3 - n1 + 2 * dh l * kk * n2 + pin + xU u l ^ 2 * e1 + 2 * xU u l * eF + lk s l * (x - xU u l - kk * dh l) * hk
end W
end
end

-- Module Master
section
noncomputable section
namespace W
open QM Finset Function Filter Topology
set_option maxHeartbeats 250000
set_option autoImplicit false
open QM.FockSpace (hop rapid_hop)
variable {n up m : ℕ} {nuc : List (ℝ × Space)} {w : Space → ℝ} {b e : ℕ → Space → ℝ}

theorem hop_ten (i : Fin (n+1)) (f g ψ) : hop i f g ψ = ten i f (reduce i g ψ) := by
  funext x; /-> x : Config (n + 1)  ⊢ hop i f g ψ x = ten i f (reduce i g ψ) x -/ simp [hop, ten, reduce]
def TT {N : ℕ} (m : ℕ) (w : Space → ℝ) (b e : ℕ → Space → ℝ) (i : Fin N) (ψ : Config N → ℝ) (x : Config N) : ℝ :=
  w (x i) * ψ x + ∑ p ∈ range m, hop i (b p) (e p) ψ x
theorem slow_at {N : ℕ} (h : Slow w) (i : Fin N) : Slow fun x : Config N => w (x i) := h.comp (by fun_prop)
theorem weight_at {N : ℕ} (h : Weight w) (i : Fin N) : Weight fun x : Config N => w (x i) := h.comp (by fun_prop)
theorem rapid_TT {N : ℕ} {ψ : Config N → ℝ} (hw : Slow w) (hb : ∀ p, Rapid (b p)) (he : ∀ p, Rapid (e p)) (i) (h : Rapid ψ) :
    Rapid (TT m w b e i ψ) :=
  (h.slow_mul (slow_at hw i)).add (Rapid.sum _ fun p _ => rapid_hop i (hb p) (he p) h)
theorem trial_TT {ψ : Config (n+1) → ℝ} (hw : Tempered w) (hb : ∀ p, Trial (b p)) (he : ∀ p, Rapid (e p)) (i) (h : Test ψ) :
    Trial (TT m w b e i ψ) :=
  (h.trial.tempered_mul (hw.comp (by fun_prop : Tempered fun x : Config (n+1) => x i))).add (Trial.sum _ fun p _ => by
    --> ⊢ Trial (hop i (b p) (e p) ψ)
    rw [hop_ten]; /-> ⊢ Trial (ten i (b p) (reduce i (e p) ψ)) -/ exact trial_ten i (hb p) (h.reduce (he p).weight i).trial)

theorem pd_TT {ψ : Config (n+1) → ℝ} (hw : Tempered w) (hb : ∀ p, Trial (b p)) (he : ∀ p, Rapid (e p)) (i) (h : Test ψ) :
    ∀ᵐ x, ∀ j k, pd (unitOf j k) (TT m w b e i ψ) x =
      if j = i then TT m (pd (unit k) w) (fun p => pd (unit k) (b p)) e i ψ x + w (x i) * pd (unitOf i k) ψ x
      else TT m w b e i (pd (unitOf j k) ψ) x := by
  filter_upwards [ae_particle hw.ae_differentiableAt i, ae_particle (ae_all_iff.2 fun p => (hb p).ae_differentiableAt) i] with x d1 d2 j k
  --> x : Config (n + 1);  d1 : DifferentiableAt ℝ w (x i)
  --> d2 : ∀ (i_1 : ℕ), DifferentiableAt ℝ (b i_1) (x i);  j : Fin (n + 1);  k : Fin 3
  have r := fun p => h.reduce (he p).weight i
  --> r : ∀ (p : ℕ), Test (reduce i (e p) ψ)
  have d3 : DifferentiableAt ℝ (fun x : Config (n+1) => w (x i)) x := d1.comp x (differentiableAt_apply i x)
  have d4 : ∀ p ∈ range m, DifferentiableAt ℝ (ten i (b p) (reduce i (e p) ψ)) x := fun p _ =>
    ((d2 p).comp x (differentiableAt_apply i x)).mul (((r p).differentiable _).comp x (remL i).differentiableAt)
  unfold TT; simp only [hop_ten]
  --> ⊢ pd (unitOf j k) (fun x => w (x i) * ψ x + ∑ x_1 ∈ range m, ten i (b x_1) (reduce i (e x_1) ψ) x) x = if j = i then pd (unit k) w (x i) * ψ x + ∑ x_1 ∈ range m, ten i (pd (unit k) (b x_1)) (reduce i (e x_1) ψ) x + w (x i) * pd (unitOf i k) ψ x else w (x i) * pd (unitOf j k) ψ x + ∑ x_1 ∈ range m, ten i (b x_1) (reduce i (e x_1) (pd (unitOf j k) ψ)) x
  rw [pd_add (d3.fun_mul (h.differentiable x)) (DifferentiableAt.fun_sum d4), pd_mul d3 (h.differentiable x), pd_sum _ d4, pd_particle _ _ _ d1]
  --> ⊢ (if i = j then pd (unit k) w (x i) else 0) * ψ x + w (x i) * pd (unitOf j k) ψ x + ∑ i_1 ∈ range m, pd (unitOf j k) (ten i (b i_1) (reduce i (e i_1) ψ)) x = …
  by_cases hj : j = i
  --> hj : j = i
  · subst hj; simp only [if_true, pd_ten_same j (d2 _) (r _)]; ring
  --> hj : ¬j = i
  · rw [if_neg hj, if_neg (Ne.symm hj)]
    --> ⊢ 0 * ψ x + w (x i) * pd (unitOf j k) ψ x + … = …
    obtain ⟨j, rfl⟩ := Fin.exists_succAbove_eq hj
    --> j : Fin n;  hj : ¬i.succAbove j = i
    --> ⊢ 0 * ψ x + w (x i) * pd (unitOf (i.succAbove j) k) ψ x + ∑ i_1 ∈ range m, pd (unitOf (i.succAbove j) k) … x = w (x i) * pd (unitOf (i.succAbove j) k) ψ x + ∑ x_1 ∈ range m, ten i (b x_1) (reduce i (e x_1) (pd (unitOf (i.succAbove j) k) ψ)) x
    simp only [pd_ten_above i (d2 _) (r _), pd_reduce h (he _).weight]; /-> ⊢ … + … = w (x i) * pd (unitOf (i.succAbove j) k) ψ x + ∑ x_1 ∈ range m, ten i (b x_1) (reduce i (e x_1) (pd (unitOf (i.succAbove j) k) ψ)) x -/ ring

/-- A certificate that the operator `TT` is nonnegative. -/
def PosOp (m : ℕ) (w : Space → ℝ) (b e : ℕ → Space → ℝ) : Prop :=
  (∀ y, 0 ≤ w y) ∧ ∃ (t : ℕ → Space → ℝ) (Z : ℕ → ℕ → ℝ), (∀ p, Rapid (t p)) ∧
    (∀ p y, b p y = 2 * w y * t p y + ∑ q ∈ range m, Z q p * e q y) ∧
    Numerics.psd m fun p q => Z q p - ∫ y, w y * (t p y * t q y)

theorem rest_one (hw : Slow w) (he : ∀ p, Rapid (e p)) {t : ℕ → Space → ℝ} {Z : ℕ → ℕ → ℝ} (ht : ∀ p, Rapid (t p))
    (hb : ∀ p y, b p y = 2 * w y * t p y + ∑ q ∈ range m, Z q p * e q y) (i : Fin (n+1))
    {ψ : Config (n+1) → ℝ} (h : Rapid ψ) {μ : Config n → ℝ} (hμ : Weight μ) :
    ∫ x, μ (i.removeNth x) * (TT m w b e i ψ x * ψ x) =
      (∫ x : Config (n+1), μ (i.removeNth x) * (w (x i) * TT m 1 t e i ψ x ^ 2)) +
      ∑ p ∈ range m, ∑ q ∈ range m, (Z q p - ∫ y, w y * (t p y * t q y)) * ∫ z, μ z * (reduce i (e p) ψ z * reduce i (e q) ψ z) := by
  have rb : ∀ p, Rapid (b p) := fun p => by rw [funext (hb p)]; /-> p : ℕ  ⊢ Rapid fun x => 2 * w x * t p x + ∑ q ∈ range m, Z q p * e q x -/ fun_prop
  have r1 := (rapid_TT (m := m) hw rb he i h).mul_slow h.slow
  --> r1 : Rapid fun x => TT m w b e i ψ x * ψ x
  have r0 := rapid_TT (m := m) (w := 1) (Slow.const 1) ht he i h
  --> r0 : Rapid (TT m 1 t e i ψ)
  have r2 : Rapid fun x => w (x i) * TT m 1 t e i ψ x ^ 2 := by
    simp only [sq]; /-> ⊢ Rapid fun x => w (x i) * (TT m 1 t e i ψ x * TT m 1 t e i ψ x) -/ exact (r0.mul_slow r0.slow).slow_mul (slow_at hw i)
  have i1 := ((weight_rem i hμ).mul_rapid r1).integrable
  --> i1 : Integrable (fun x => μ (i.removeNth x) * (TT m w b e i ψ x * ψ x)) volume
  have i2 := ((weight_rem i hμ).mul_rapid r2).integrable
  --> i2 : Integrable (fun x => μ (i.removeNth x) * (w (x i) * TT m 1 t e i ψ x ^ 2)) volume
  have r := fun p => h.reduce (he p).weight i
  --> r : ∀ (p : ℕ), Rapid (reduce i (e p) ψ)
  have i3 := fun p q (a : ℝ) => (hμ.mul_rapid ((r p).mul_slow (r q).slow)).integrable.const_mul a
  --> i3 : ∀ (p q : ℕ) (a : ℝ), Integrable (fun x => a * (μ x * (reduce i (e p) ψ x * reduce i (e q) ψ x))) volume
  rw [← sub_eq_iff_eq_add', ← integral_sub i1 i2, integral_insertNth (i1.sub' i2) i]
  --> ⊢ ∫ (z : Config n) (y : Space), μ (i.removeNth (i.insertNth y z)) * (TT m w b e i ψ (i.insertNth y z) * ψ (i.insertNth y z)) - μ (i.removeNth (i.insertNth y z)) * (w (i.insertNth y z i) * TT m 1 t e i ψ (i.insertNth y z) ^ 2) = …
  simp only [← integral_const_mul]
  --> ⊢ … = ∑ x ∈ range m, ∑ x_1 ∈ range m, ∫ (a : Config n), (Z x_1 x - ∫ (y : Space), w y * (t x y * t x_1 y)) * (μ a * (reduce i (e x) ψ a * reduce i (e x_1) ψ a))
  simp only [← integral_finsetSum _ fun q _ => i3 _ q _]
  --> ⊢ … = ∑ x ∈ range m, ∫ (a : Config n), ∑ i_1 ∈ range m, (Z i_1 x - ∫ (y : Space), w y * (t x y * t i_1 y)) * (μ a * (reduce i (e x) ψ a * reduce i (e i_1) ψ a))
  rw [← integral_finsetSum _ fun p _ => integrable_finsetSum _ fun q _ => i3 p q _]
  --> ⊢ … = ∫ (a : Config n), ∑ i_1 ∈ range m, ∑ i_2 ∈ range m, (Z i_2 i_1 - ∫ (y : Space), w y * (t i_1 y * t i_2 y)) * (μ a * (reduce i (e i_1) ψ a * reduce i (e i_2) ψ a))
  congr 1; funext z
  --> z : Config n
  --> ⊢ ∫ (y : Space), … = ∑ i_1 ∈ range m, ∑ i_2 ∈ range m, … * (μ z * (reduce i (e i_1) ψ z * reduce i (e i_2) ψ z))
  have ru : Rapid fun y => ψ (i.insertNth y z) := by
    simpa using h.comp (by fun_prop : Proper fun y : Space => update (i.insertNth 0 z : Config (n+1)) i y)
  simp only [TT, hop_ten, ten, Fin.insertNth_apply_same, Fin.removeNth_insertNth, Pi.one_apply, Pi.sub_apply]
  --> ⊢ ∫ (y : Space), μ z * ((w y * ψ (i.insertNth y z) + ∑ x ∈ range m, b x y * reduce i (e x) ψ z) * ψ (i.insertNth y z)) - μ z * (w y * (1 * ψ (i.insertNth y z) + ∑ x ∈ range m, t x y * reduce i (e x) ψ z) ^ 2) = …
  have hc : ∀ p, ∫ y, e p y * ψ (i.insertNth y z) = reduce i (e p) ψ z := fun _ => rfl
  obtain ⟨c, ec⟩ : ∃ c : ℕ → ℝ, ∀ p, reduce i (e p) ψ z = c p := ⟨_, fun _ => rfl⟩
  obtain ⟨u, eu⟩ : ∃ u : Space → ℝ, ∀ y, ψ (i.insertNth y z) = u y := ⟨_, fun _ => rfl⟩
  simp only [ec, eu] at hc ru ⊢
  --> hc : ∀ (p : ℕ), ∫ (y : Space), e p y * u y = c p;  ru : Rapid fun y => u y
  --> ⊢ ∫ (y : Space), μ z * ((w y * u y + ∑ x ∈ range m, b x y * c x) * u y) - μ z * (w y * (1 * u y + ∑ x ∈ range m, t x y * c x) ^ 2) = ∑ x ∈ range m, ∑ x_1 ∈ range m, (Z x_1 x - ∫ (y : Space), w y * (t x y * t x_1 y)) * (μ z * (c x * c x_1))
  have j1 := fun q => ((he q).mul_slow ru.slow).integrable
  --> j1 : ∀ (q : ℕ), Integrable (fun x => e q x * u x) volume
  have j2 := fun p q => (((ht p).mul_slow (ht q).slow).slow_mul hw).integrable
  --> j2 : ∀ (p q : ℕ), Integrable (fun x => w x * (t p x * t q x)) volume
  have j3 : ∀ p q, Integrable fun y => (Z q p * (e q y * u y) - w y * (t p y * t q y) * c q) * (μ z * c p) :=
    fun p q => (((j1 q).const_mul _).sub ((j2 p q).mul_const _)).mul_const _
  trans ∫ y, ∑ p ∈ range m, ∑ q ∈ range m, (Z q p * (e q y * u y) - w y * (t p y * t q y) * c q) * (μ z * c p)
  --> ⊢ … = ∫ (y : Space), ∑ p ∈ range m, ∑ q ∈ range m, (Z q p * (e q y * u y) - w y * (t p y * t q y) * c q) * (μ z * c p)
  · congr 1; funext y
    --> y : Space
    --> ⊢ μ z * ((w y * u y + ∑ x ∈ range m, b x y * c x) * u y) - μ z * (w y * (1 * u y + ∑ x ∈ range m, t x y * c x) ^ 2) = ∑ p ∈ range m, ∑ q ∈ range m, (Z q p * (e q y * u y) - w y * (t p y * t q y) * c q) * (μ z * c p)
    have : ∀ p, ∑ q ∈ range m, (Z q p * (e q y * u y) - w y * (t p y * t q y) * c q) * (μ z * c p) =
        (μ z * u y) * (b p y * c p) - μ z * w y * (2 * u y + ∑ q ∈ range m, t q y * c q) * (t p y * c p) := fun p => by
      --> p : ℕ
      --> ⊢ … = μ z * u y * (b p y * c p) - μ z * w y * (2 * u y + ∑ q ∈ range m, t q y * c q) * (t p y * c p)
      trans (μ z * u y * c p) * (∑ q ∈ range m, Z q p * e q y) - μ z * w y * (t p y * c p) * ∑ q ∈ range m, t q y * c q
      --> ⊢ … = μ z * u y * c p * ∑ q ∈ range m, Z q p * e q y - μ z * w y * (t p y * c p) * ∑ q ∈ range m, t q y * c q
      · simp only [mul_sum, ← sum_sub_distrib]; /-> ⊢ … = ∑ x ∈ range m, (μ z * u y * c p * (Z x p * e x y) - μ z * w y * (t p y * c p) * (t x y * c x)) -/ exact sum_congr rfl fun _ _ => by ring
      --> ⊢ μ z * u y * c p * ∑ q ∈ range m, Z q p * e q y - μ z * w y * (t p y * c p) * ∑ q ∈ range m, t q y * c q = …
      · rw [hb]; /-> ⊢ … = μ z * u y * ((2 * w y * t p y + ∑ q ∈ range m, Z q p * e q y) * c p) - … -/ ring
    simp only [this, sum_sub_distrib, ← mul_sum]; /-> ⊢ … = μ z * u y * ∑ x ∈ range m, b x y * c x - μ z * w y * (2 * u y + ∑ x ∈ range m, t x y * c x) * ∑ x ∈ range m, t x y * c x -/ ring
  --> ⊢ ∫ (y : Space), ∑ p ∈ range m, ∑ q ∈ range m, (Z q p * (e q y * u y) - w y * (t p y * t q y) * c q) * (μ z * c p) = …
  · rw [integral_finsetSum _ fun p _ => integrable_finsetSum _ fun q _ => j3 p q]
    --> ⊢ ∑ i ∈ range m, ∫ (a : Space), ∑ i_1 ∈ range m, (Z i_1 i * (e i_1 a * u a) - w a * (t i a * t i_1 a) * c i_1) * (μ z * c i) ∂volume = …
    refine sum_congr rfl fun p _ => ?_
    --> p : ℕ;  x✝ : p ∈ range m
    --> ⊢ ∫ (a : Space), ∑ i ∈ range m, (Z i p * (e i a * u a) - w a * (t p a * t i a) * c i) * (μ z * c p) ∂volume = ∑ x ∈ range m, (Z x p - ∫ (y : Space), w y * (t p y * t x y)) * (μ z * (c p * c x))
    rw [integral_finsetSum _ fun q _ => j3 p q]
    --> ⊢ ∑ i ∈ range m, ∫ (a : Space), … ∂volume = …
    refine sum_congr rfl fun q _ => ?_
    --> q : ℕ;  x✝ : q ∈ range m
    --> ⊢ ∫ (a : Space), (Z q p * (e q a * u a) - w a * (t p a * t q a) * c q) * (μ z * c p) ∂volume = (Z q p - ∫ (y : Space), w y * (t p y * t q y)) * (μ z * (c p * c q))
    rw [integral_mul_const, integral_sub ((j1 q).const_mul _) ((j2 p q).mul_const _), integral_const_mul, hc, integral_mul_const]; /-> ⊢ (Z q p * c q - (∫ (a : Space), w a * (t p a * t q a)) * c q) * (μ z * c p) = … -/ ring

theorem pauliBut_hop {N : ℕ} {ψ : Config N → ℝ} (hP : Pauli up ψ) (i f g) : PauliBut up i (hop i f g ψ) := by
  intro a b ha hb hab hs x
  --> a b : Fin N;  ha : a ≠ i;  hb : b ≠ i;  hab : a ≠ b;  hs : ↑a < up ↔ ↑b < up;  x : Fin N → Space
  --> ⊢ hop i f g ψ (x ∘ ⇑(Equiv.swap a b)) = -hop i f g ψ x
  have : ∀ y, update (x ∘ Equiv.swap a b) i y = update x i y ∘ Equiv.swap a b := fun y => by
    --> y : Space  ⊢ update (x ∘ ⇑(Equiv.swap a b)) i y = update x i y ∘ ⇑(Equiv.swap a b)
    rw [update_comp_equiv]; /-> ⊢ update (x ∘ ⇑(Equiv.swap a b)) i y = update (x ∘ ⇑(Equiv.swap a b)) ((Equiv.symm (Equiv.swap a b)) i) y -/ simp [Equiv.swap_apply_of_ne_of_ne ha.symm hb.symm]
  simp [hop, this, hP a b hab hs, Equiv.swap_apply_of_ne_of_ne ha.symm hb.symm, integral_neg]

theorem rest_nonneg (hn : ∀ y, vnuc nuc y ≤ 0) (hw : Slow w) (he : ∀ p, Rapid (e p)) (pos : PosOp m w b e) (i : Fin (n+1))
    {ψ : Config (n+1) → ℝ} (h : Test ψ) (hP : Pauli up ψ) :
    0 ≤ (∫ x, ((molecule n up nuc).potential (i.removeNth x) - (molecule (n+1) up nuc).groundEnergy) * (TT m w b e i ψ x * ψ x)) +
      ∑ j : Fin n, ∑ k, ∫ x, 1 / 2 * (TT m w b e i (pd (unitOf (i.succAbove j) k) ψ) x * pd (unitOf (i.succAbove j) k) ψ x) := by
  obtain ⟨w0, t, Z, ht, hb, hZ⟩ := pos
  --> w0 : ∀ (y : Space), 0 ≤ w y;  t : ℕ → Space → ℝ;  Z : ℕ → ℕ → ℝ;  ht : ∀ (p : ℕ), Rapid (t p)
  --> hb : ∀ (p : ℕ) (y : Space), b p y = 2 * w y * t p y + ∑ q ∈ range m, Z q p * e q y
  --> hZ : Numerics.psd m fun p q => Z q p - ∫ (y : Space), w y * (t p y * t q y)
  have wp := (regular_molecule n up nuc).weight
  --> wp : Weight (molecule n up nuc).potential
  let μ : Option (Fin n × Fin 3) → Config n → ℝ := fun a => a.elim (fun z => (molecule n up nuc).potential z - (molecule (n+1) up nuc).groundEnergy) fun _ _ => 1 / 2
  let D : Option (Fin n × Fin 3) → Config (n+1) → ℝ := fun a => a.elim ψ fun a => pd (unitOf (i.succAbove a.1) a.2) ψ
  have hμ : ∀ a, Weight (μ a) := by rintro (_ | _); /-> ⊢ Weight (μ none) -/ exacts [wp.sub (.const _), .const _]
  have hD : ∀ a, Rapid (D a) := by rintro (_ | _); /-> ⊢ Rapid (D none) -/ exacts [h.rapid, (h.pd _).rapid]
  have K : ∀ (s : ℝ) (y : Space) (c : ℕ → ℝ), 0 ≤ ∫ z, ∑ a, μ a z * (s * D a (i.insertNth y z) + ∑ p ∈ range m, c p * reduce i (e p) (D a) z) ^ 2 := by
    intro s y c
    --> s : ℝ;  y : Space;  c : ℕ → ℝ
    let S := Slice.several (N := n+1) i.succAbove Fin.succAbove_right_injective
    have e1 : ∀ z, S.put (i.insertNth y 0) z = i.insertNth y z := fun z => by
      --> z : Config n  ⊢ S.put (i.insertNth y 0) z = i.insertNth y z
      refine funext ((Fin.forall_iff_succAbove i).2 ⟨?_, fun j => ?_⟩)
      --> ⊢ S.put (i.insertNth y 0) z i = i.insertNth y z i
      · rw [Slice.several_put_other] <;> simp
      --> j : Fin n  ⊢ S.put (i.insertNth y 0) z (i.succAbove j) = i.insertNth y z (i.succAbove j)
      · simp [S, Slice.several_put_eq]
    have t1 : Test fun z : Config n => ψ (i.insertNth y z) := by simpa only [e1] using S.test h (i.insertNth y 0)
    have p1 : ∀ j k z, pd (unitOf j k) (fun z : Config n => ψ (i.insertNth y z)) z = pd (unitOf (i.succAbove j) k) ψ (i.insertNth y z) := fun j k z => by
      --> j : Fin n;  k : Fin 3;  z : Config n
      --> ⊢ pd (unitOf j k) (fun z => ψ (i.insertNth y z)) z = pd (unitOf (i.succAbove j) k) ψ (i.insertNth y z)
      refine pd_of_line (t1.differentiable _) ?_
      --> ⊢ HasDerivAt (fun t => ψ (i.insertNth y (z + t • unitOf j k))) (pd (unitOf (i.succAbove j) k) ψ (i.insertNth y z)) 0
      have : ∀ t : ℝ, (i.insertNth y (z + t • unitOf j k) : Config (n+1)) = i.insertNth y z + t • unitOf (i.succAbove j) k := fun t =>
        funext ((Fin.forall_iff_succAbove i).2 ⟨by simp [unitOf], fun j => by simp [unitOf, Pi.single_apply]⟩)
      simp only [this]
      --> ⊢ HasDerivAt (fun t => ψ (i.insertNth y z + t • unitOf (i.succAbove j) k)) … 0
      exact (h.differentiable _).hasFDerivAt.hasLineDerivAt _
    have r := fun p => h.reduce (he p).weight i
    --> r : ∀ (p : ℕ), Test (reduce i (e p) ψ)
    have t3 : Test fun z => ∑ p ∈ range m, c p * reduce i (e p) ψ z := Test.sum _ fun p _ => (r p).const_mul _
    have t2 : Test fun z => s * ψ (i.insertNth y z) + ∑ p ∈ range m, c p * reduce i (e p) ψ z := (t1.const_mul s).add t3
    have := hvz (up := up) hn i t2 (fun a b ha hb hab hs x => by
      --> hb✝ : ∀ (p : ℕ) (y : Space), b✝ p y = 2 * w y * t p y + ∑ q ∈ range m, Z q p * e q y
      --> a b : Fin (n + 1);  ha : a ≠ i;  hb : b ≠ i;  hab : a ≠ b;  hs : ↑a < up ↔ ↑b < up
      --> x : Fin (n + 1) → Space
      --> ⊢ (fun x => s * ψ (i.insertNth y (i.removeNth x)) + ∑ p ∈ range m, c p * reduce i (e p) ψ (i.removeNth x)) (x ∘ ⇑(Equiv.swap a b)) = -(fun x => s * ψ (i.insertNth y (i.removeNth x)) + ∑ p ∈ range m, c p * reduce i (e p) ψ (i.removeNth x)) x
      have e2 : update (x ∘ Equiv.swap a b) i y = update x i y ∘ Equiv.swap a b := by
        rw [update_comp_equiv]; simp [Equiv.swap_apply_of_ne_of_ne ha.symm hb.symm]
      have e3 := fun p => pauliBut_hop hP i 1 (e p) a b ha hb hab hs x
      --> e3 : ∀ (p : ℕ), hop i 1 (e p) ψ (x ∘ ⇑(Equiv.swap a b)) = -hop i 1 (e p) ψ x
      simp only [hop_ten, ten, Pi.one_apply, one_mul] at e3
      --> e3 : ∀ (p : ℕ), reduce i (e p) ψ (i.removeNth (x ∘ ⇑(Equiv.swap a b))) = -reduce i (e p) ψ (i.removeNth x)
      simp only [e3, Fin.insertNth_removeNth, e2, hP a b hab hs, mul_neg, sum_neg_distrib]; /-> ⊢ -(s * ψ (update x i y)) + -∑ x_1 ∈ range m, c x_1 * reduce i (e x_1) ψ (i.removeNth x) = -(s * ψ (update x i y) + …) -/ ring)
    --> this : (molecule (n + 1) up nuc).groundEnergy * ∫ (z : Config n), (s * ψ (i.insertNth y z) + ∑ p ∈ range m, c p * reduce i (e p) ψ z) ^ 2 ≤ (molecule n up nuc).energy fun z => s * ψ (i.insertNth y z) + ∑ p ∈ range m, c p * reduce i (e p) ψ z
    have p2 : ∀ j k z, s * pd (unitOf (i.succAbove j) k) ψ (i.insertNth y z) + ∑ p ∈ range m, c p * reduce i (e p) (pd (unitOf (i.succAbove j) k) ψ) z =
        pd (unitOf j k) (fun z => s * ψ (i.insertNth y z) + ∑ p ∈ range m, c p * reduce i (e p) ψ z) z := fun j k z => by
      --> j : Fin n;  k : Fin 3;  z : Fin n → Space
      --> ⊢ s * pd (unitOf (i.succAbove j) k) ψ (i.insertNth y z) + ∑ p ∈ range m, c p * reduce i (e p) (pd (unitOf (i.succAbove j) k) ψ) z = pd (unitOf j k) (fun z => s * ψ (i.insertNth y z) + ∑ p ∈ range m, c p * reduce i (e p) ψ z) z
      rw [pd_add ((t1.const_mul s).differentiable _) (t3.differentiable _), pd_sum _ fun p _ => ((r p).const_mul _).differentiable _]
      --> ⊢ … = pd (unitOf j k) (fun x => s * ψ (i.insertNth y x)) z + ∑ i_1 ∈ range m, pd (unitOf j k) (fun x => c i_1 * reduce i (e i_1) ψ x) z
      simp only [pd_mul (differentiableAt_const _) ((r _).differentiable _), pd_mul (differentiableAt_const _) (t1.differentiable _), p1, pd_reduce h (he _).weight]
      --> ⊢ … = pd (unitOf j k) (fun x => s) z * ψ (i.insertNth y z) + s * pd (unitOf (i.succAbove j) k) ψ (i.insertNth y z) + ∑ x ∈ range m, (pd (unitOf j k) (fun x_1 => c x) z * reduce i (e x) ψ z + c x * reduce i (e x) (pd (unitOf (i.succAbove j) k) ψ) z)
      simp [pd_const]
    simp only [Fintype.sum_option, Fintype.sum_prod_type, μ, D, Option.elim, p2]
    --> ⊢ 0 ≤ ∫ (z : Config n), ((molecule n up nuc).potential z - (molecule (n + 1) up nuc).groundEnergy) * (s * ψ (i.insertNth y z) + ∑ x ∈ range m, c x * reduce i (e x) ψ z) ^ 2 + ∑ x, ∑ x_1, 1 / 2 * pd (unitOf x x_1) (fun z => s * ψ (i.insertNth y z) + ∑ p ∈ range m, c p * reduce i (e p) ψ z) z ^ 2
    obtain ⟨χ, eχ⟩ : ∃ χ : Config n → ℝ, ∀ z, s * ψ (i.insertNth y z) + ∑ p ∈ range m, c p * reduce i (e p) ψ z = χ z := ⟨_, fun _ => rfl⟩
    simp only [eχ] at this t2 ⊢
    --> this : (molecule (n + 1) up nuc).groundEnergy * ∫ (z : Config n), χ z ^ 2 ≤ (molecule n up nuc).energy fun z => χ z
    --> t2 : Test fun z => χ z
    --> ⊢ 0 ≤ ∫ (z : Config n), … * χ z ^ 2 + ∑ x, ∑ x_1, 1 / 2 * pd (unitOf x x_1) (fun z => χ z) z ^ 2
    have t2 : Test χ := t2
    rw [← sub_nonneg, Particles.energy, ← integral_const_mul, ← integral_sub (by fun_prop) (by fun_prop)] at this
    --> this : 0 ≤ ∫ (a : Fin n → Space), kinetic (molecule n up nuc).mass (fun z => χ z) a + (molecule n up nuc).potential a * χ a ^ 2 - … * χ a ^ 2
    refine this.trans_eq (integral_congr_ae (.of_forall fun z => ?_))
    --> z : Fin n → Space
    --> ⊢ (fun a => kinetic (molecule n up nuc).mass (fun z => χ z) a + (molecule n up nuc).potential a * χ a ^ 2 - … * χ a ^ 2) z = (fun z => ((molecule n up nuc).potential z - (molecule (n + 1) up nuc).groundEnergy) * χ z ^ 2 + …) z
    have m : ∀ j, (molecule n up nuc).mass j = 1 := fun _ => rfl
    simp only [kinetic_eq, m, gradSqOf, ← mul_sum, ← sum_div]; /-> ⊢ (∑ i, ∑ k, pd (unitOf i k) (fun z => χ z) z ^ 2) / (2 * 1) + (molecule n up nuc).potential z * χ z ^ 2 - … * χ z ^ 2 = … + 1 / 2 * ∑ i, ∑ i_1, pd (unitOf i i_1) (fun z => χ z) z ^ 2 -/ ring
  suffices 0 ≤ ∑ a, ∫ x, μ a (i.removeNth x) * (TT m w b e i (D a) x * D a x) by
    --> this : 0 ≤ ∑ a, ∫ (x : Fin (n + 1) → Space), μ a (i.removeNth x) * (TT m w b e i (D a) x * D a x)
    simpa only [Fintype.sum_option, Fintype.sum_prod_type, μ, D, Option.elim] using this
  clear_value μ D
  simp only [rest_one hw he ht hb i (hD _) (hμ _), sum_add_distrib]
  --> ⊢ 0 ≤ (∑ x, ∫ (x_1 : Config (n + 1)), μ x (i.removeNth x_1) * (w (x_1 i) * TT m 1 t e i (D x) x_1 ^ 2)) + ∑ x, ∑ p ∈ range m, ∑ q ∈ range m, (Z q p - ∫ (y : Space), w y * (t p y * t q y)) * ∫ (z : Config n), μ x z * (reduce i (e p) (D x) z * reduce i (e q) (D x) z)
  apply add_nonneg
  --> ⊢ 0 ≤ ∑ x, ∫ (x_1 : Config (n + 1)), μ x (i.removeNth x_1) * (w (x_1 i) * TT m 1 t e i (D x) x_1 ^ 2)
  · have i1 : ∀ a ∈ (univ : Finset (Option (Fin n × Fin 3))), Integrable fun x : Config (n+1) => μ a (i.removeNth x) * (w (x i) * TT m 1 t e i (D a) x ^ 2) := fun a _ => by
      --> a : Option (Fin n × Fin 3);  x✝ : a ∈ univ
      --> ⊢ Integrable (fun x => μ a (i.removeNth x) * (w (x i) * TT m 1 t e i (D a) x ^ 2)) volume
      have r0 := rapid_TT (m := m) (w := 1) (Slow.const 1) ht he i (hD a)
      --> r0 : Rapid (TT m 1 t e i (D a))
      simp only [sq]; /-> ⊢ Integrable (fun x => μ a (i.removeNth x) * (w (x i) * (TT m 1 t e i (D a) x * TT m 1 t e i (D a) x))) volume -/ exact ((weight_rem i (hμ a)).mul_rapid ((r0.mul_slow r0.slow).slow_mul (slow_at hw i))).integrable
    rw [← integral_finsetSum _ i1, integral_outer i (integrable_finsetSum _ i1)]
    --> ⊢ 0 ≤ ∫ (y : Space) (z : Config n), ∑ i_1, μ i_1 (i.removeNth (i.insertNth y z)) * (w (i.insertNth y z i) * TT m 1 t e i (D i_1) (i.insertNth y z) ^ 2)
    refine integral_nonneg fun y => ?_
    --> y : Space  ⊢ 0 y ≤ ∫ (z : Config n), …
    simp only [TT, hop_ten, ten, Fin.insertNth_apply_same, Fin.removeNth_insertNth, Pi.one_apply, mul_left_comm _ (w y), ← mul_sum, integral_const_mul]
    --> ⊢ 0 y ≤ w y * ∫ (a : Config n), ∑ i_1, μ i_1 a * (1 * D i_1 (i.insertNth y a) + ∑ x ∈ range m, t x y * reduce i (e x) (D i_1) a) ^ 2
    exact mul_nonneg (w0 y) (K 1 y _)
  --> ⊢ 0 ≤ ∑ x, ∑ p ∈ range m, ∑ q ∈ range m, (Z q p - ∫ (y : Space), w y * (t p y * t q y)) * ∫ (z : Config n), μ x z * (reduce i (e p) (D x) z * reduce i (e q) (D x) z)
  · have r := fun a p => (hD a).reduce (he p).weight i
    --> r : ∀ (a : Option (Fin n × Fin 3)) (p : ℕ), Rapid (reduce i (e p) (D a))
    have i3 : ∀ a p q, Integrable fun z => μ a z * (reduce i (e p) (D a) z * reduce i (e q) (D a) z) := fun a p q => ((hμ a).mul_rapid ((r a p).mul_slow (r a q).slow)).integrable
    have sw : ∀ f : Option (Fin n × Fin 3) → ℕ → ℝ, ∑ a, ∑ p ∈ range m, f a p = ∑ p ∈ range m, ∑ a, f a p := fun _ => sum_comm
    simp only [sw]; simp only [← mul_sum]
    --> ⊢ 0 ≤ ∑ x ∈ range m, ∑ x_1 ∈ range m, (Z x_1 x - ∫ (y : Space), w y * (t x y * t x_1 y)) * ∑ i_1, ∫ (z : Config n), μ i_1 z * (reduce i (e x) (D i_1) z * reduce i (e x_1) (D i_1) z)
    refine psd_trace hZ (fun c => ?_) fun p _ q _ => by simp only [mul_comm]
    --> c : ℕ → ℝ
    --> ⊢ 0 ≤ ∑ i_1 ∈ range m, ∑ j ∈ range m, (c i_1 * ∑ i_2, ∫ (z : Config n), μ i_2 z * (reduce i (e i_1) (D i_2) z * reduce i (e j) (D i_2) z)) * c j
    refine (K 0 0 c).trans_eq ?_
    --> ⊢ ∫ (z : Config n), ∑ a, μ a z * (0 * D a (i.insertNth 0 z) + ∑ p ∈ range m, c p * reduce i (e p) (D a) z) ^ 2 = …
    have i4 := fun p q => ((integrable_finsetSum univ fun a _ => i3 a p q).const_mul (c p)).mul_const (c q)
    --> i4 : ∀ (p q : ℕ), Integrable (fun x => (c p * ∑ i_1, μ i_1 x * (reduce i (e p) (D i_1) x * reduce i (e q) (D i_1) x)) * c q) volume
    simp only [← integral_finsetSum _ fun a _ => i3 a _ _, ← integral_const_mul, ← integral_mul_const, ← integral_finsetSum _ fun q _ => i4 _ q]
    --> ⊢ … = ∑ x ∈ range m, ∫ (a : Config n), ∑ i_1 ∈ range m, (c x * ∑ i_2, μ i_2 a * (reduce i (e x) (D i_2) a * reduce i (e i_1) (D i_2) a)) * c i_1 ∂volume
    rw [← integral_finsetSum _ fun p _ => integrable_finsetSum _ fun q _ => i4 p q]
    --> ⊢ … = ∫ (a : Config n), ∑ i_1 ∈ range m, ∑ i_2 ∈ range m, (c i_1 * ∑ i_3, μ i_3 a * (reduce i (e i_1) (D i_3) a * reduce i (e i_2) (D i_3) a)) * c i_2 ∂volume
    congr 1; funext z
    --> z : Config n
    --> ⊢ … = ∑ i_1 ∈ range m, ∑ i_2 ∈ range m, (c i_1 * ∑ i_3, μ i_3 z * (reduce i (e i_1) (D i_3) z * reduce i (e i_2) (D i_3) z)) * c i_2
    simp only [zero_mul, zero_add, sq, mul_sum, sum_mul, sw]
    --> ⊢ ∑ x ∈ range m, ∑ p ∈ range m, ∑ a, μ a z * (c p * reduce i (e p) (D a) z * (c x * reduce i (e x) (D a) z)) = ∑ x ∈ range m, ∑ x_1 ∈ range m, ∑ i_1, c x * (μ i_1 z * (reduce i (e x) (D i_1) z * reduce i (e x_1) (D i_1) z)) * c x_1
    exact sum_congr rfl fun _ _ => sum_congr rfl fun _ _ => sum_congr rfl fun _ _ => by ring

/-- The integrand of the one-body part. -/
def oneG {N : ℕ} (nuc : List (ℝ × Space)) (m : ℕ) (w : Space → ℝ) (b e : ℕ → Space → ℝ) (i : Fin N) (ψ : Config N → ℝ) (x : Config N) : ℝ :=
  ∑ k, (TT m (pd (unit k) w) (fun p => pd (unit k) (b p)) e i ψ x + w (x i) * pd (unitOf i k) ψ x) * pd (unitOf i k) ψ x / 2 +
    vnuc nuc (x i) * (TT m w b e i ψ x * ψ x)

theorem integrable_oneG {N : ℕ} {ψ : Config N → ℝ} (hw : Tempered w) (hb : ∀ p, Trial (b p)) (he : ∀ p, Rapid (e p)) (i) (h : Test ψ) :
    Integrable (oneG nuc m w b e i ψ) :=
  (integrable_finsetSum _ fun k _ => (((rapid_TT (Slow.pd hw _) (fun p => Rapid.pd (hb p) _) he i h.rapid).add
    ((h.pd _).rapid.slow_mul (slow_at hw.slow i))).mul_slow (h.pd _).slow).integrable.div_const 2).add
  ((weight_at weight_vnuc i).mul_rapid ((rapid_TT hw.slow (fun p => (hb p).rapid) he i h.rapid).mul_slow h.slow)).integrable

theorem weight_rep {N : ℕ} (i j : Fin N) : Weight fun x : Config N => 1 / ‖x i - x j‖ := by fun_prop

theorem master_one (hn : ∀ y, vnuc nuc y ≤ 0) (hw : Tempered w) (hb : ∀ p, Trial (b p)) (he : ∀ p, Rapid (e p)) (pos : PosOp m w b e) (i : Fin (n+1))
    {ψ : Config (n+1) → ℝ} (h : Test ψ) (hP : Pauli up ψ) :
    (∫ x, oneG nuc m w b e i ψ x) + ∑ j, ∫ x, 1 / ‖x i - x j‖ * (TT m w b e i ψ x * ψ x) ≤
      form (molecule (n+1) up nuc) (TT m w b e i ψ) ψ - (molecule (n+1) up nuc).groundEnergy * ∫ x, TT m w b e i ψ x * ψ x := by
  have R := rest_nonneg hn hw.slow he pos i h hP
  --> R : 0 ≤ (∫ (x : Fin (n + 1) → Space), ((molecule n up nuc).potential (i.removeNth x) - (molecule (n + 1) up nuc).groundEnergy) * (TT m w b e i ψ x * ψ x)) + ∑ j, ∑ k, ∫ (x : Config (n + 1)), 1 / 2 * (TT m w b e i (pd (unitOf (i.succAbove j) k) ψ) x * pd (unitOf (i.succAbove j) k) ψ x)
  have r : ∀ χ, Test χ → Rapid fun x => TT m w b e i χ x * χ x := fun χ h => (rapid_TT hw.slow (fun p => (hb p).rapid) he i h.rapid).mul_slow h.slow
  generalize (molecule (n+1) up nuc).groundEnergy = E at *
  --> E : ℝ;  R : 0 ≤ (∫ (x : Fin (n + 1) → Space), (… - E) * (TT m w b e i ψ x * ψ x)) + …
  --> ⊢ (∫ (x : Config (n + 1)), oneG nuc m w b e i ψ x) + ∑ j, ∫ (x : Config (n + 1)), 1 / ‖x i - x j‖ * (TT m w b e i ψ x * ψ x) ≤ form (molecule (n + 1) up nuc) (TT m w b e i ψ) ψ - E * ∫ (x : Config (n + 1)), TT m w b e i ψ x * ψ x
  have i1 := integrable_oneG (nuc := nuc) (m := m) hw hb he i h
  --> i1 : Integrable (oneG nuc m w b e i ψ) volume
  have i2 := fun j (_ : j ∈ univ) => ((weight_rep i j).mul_rapid (r _ h)).integrable
  --> i2 : ∀ j ∈ univ, Integrable (fun x => 1 / ‖x i - x j‖ * (TT m w b e i ψ x * ψ x)) volume
  have i3 := ((weight_rem i ((regular_molecule n up nuc).weight.sub (.const E))).mul_rapid (r _ h)).integrable
  --> i3 : Integrable (fun x => ((molecule n up nuc).potential (i.removeNth x) - E) * (TT m w b e i ψ x * ψ x)) volume
  have i4 := fun (j : Fin n) k (_ : k ∈ univ) => (r _ (h.pd (unitOf (i.succAbove j) k))).integrable.const_mul (1/2)
  --> i4 : ∀ (j : Fin n), ∀ k ∈ univ, Integrable (fun x => 1 / 2 * (TT m w b e i (pd (unitOf (i.succAbove j) k) ψ) x * pd (unitOf (i.succAbove j) k) ψ x)) volume
  have i5 := fun j (_ : j ∈ univ) => integrable_finsetSum _ (i4 j)
  --> i5 : ∀ j ∈ univ, Integrable (fun a => ∑ i_1, 1 / 2 * (TT m w b e i (pd (unitOf (i.succAbove j) i_1) ψ) a * pd (unitOf (i.succAbove j) i_1) ψ a)) volume
  have i6 := (r _ h).integrable.const_mul E
  --> i6 : Integrable (fun x => E * (TT m w b e i ψ x * ψ x)) volume
  simp only [← integral_finsetSum _ (i4 _)] at R
  --> R : 0 ≤ … + ∑ x, ∫ (a : Config (n + 1)), ∑ i_1, 1 / 2 * (TT m w b e i (pd (unitOf (i.succAbove x) i_1) ψ) a * pd (unitOf (i.succAbove x) i_1) ψ a)
  rw [← integral_finsetSum _ i5, ← integral_add i3 (integrable_finsetSum _ i5)] at R
  --> R : 0 ≤ ∫ (a : Config (n + 1)), ((molecule n up nuc).potential (i.removeNth a) - E) * (TT m w b e i ψ a * ψ a) + ∑ i_1, ∑ i_2, 1 / 2 * (TT m w b e i (pd (unitOf (i.succAbove i_1) i_2) ψ) a * pd (unitOf (i.succAbove i_1) i_2) ψ a)
  have i7 := i1.fun_add (integrable_finsetSum _ i2)
  --> i7 : Integrable (fun i_1 => oneG nuc m w b e i ψ i_1 + ∑ i_2, 1 / ‖i_1 i - i_1 i_2‖ * (TT m w b e i ψ i_1 * ψ i_1)) volume
  rw [le_sub_iff_add_le, ← integral_finsetSum _ i2, ← integral_add i1 (integrable_finsetSum _ i2), ← integral_const_mul, ← integral_add i7 i6]
  --> ⊢ ∫ (a : Config (n + 1)), oneG nuc m w b e i ψ a + ∑ i_1, 1 / ‖a i - a i_1‖ * (TT m w b e i ψ a * ψ a) + E * (TT m w b e i ψ a * ψ a) ≤ …
  refine (le_add_of_nonneg_right R).trans_eq ?_
  --> ⊢ (∫ (a : Config (n + 1)), …) + ∫ (a : Config (n + 1)), ((molecule n up nuc).potential (i.removeNth a) - E) * (TT m w b e i ψ a * ψ a) + ∑ i_1, ∑ i_2, 1 / 2 * (TT m w b e i (pd (unitOf (i.succAbove i_1) i_2) ψ) a * pd (unitOf (i.succAbove i_1) i_2) ψ a) = …
  rw [← integral_add (i7.fun_add i6) (i3.fun_add (integrable_finsetSum _ i5)), form]
  --> ⊢ ∫ (a : Config (n + 1)), … + (… + …) = ∫ (x : Config (n + 1)), ∑ i_1, ∑ k, pd (unitOf i_1 k) (TT m w b e i ψ) x * pd (unitOf i_1 k) ψ x / (2 * (molecule (n + 1) up nuc).mass i_1) + (molecule (n + 1) up nuc).potential x * (TT m w b e i ψ x * ψ x)
  refine integral_congr_ae ?_
  --> ⊢ (fun a => …) =ᵐ[volume] fun x => …
  filter_upwards [pd_TT (m := m) hw hb he i h] with x hx
  --> x : Config (n + 1)
  --> hx : ∀ (j : Fin (n + 1)) (k : Fin 3), pd (unitOf j k) (TT m w b e i ψ) x = if j = i then TT m (pd (unit k) w) (fun p => pd (unit k) (b p)) e i ψ x + w (x i) * pd (unitOf i k) ψ x else TT m w b e i (pd (unitOf j k) ψ) x
  --> ⊢ oneG nuc m w b e i ψ x + ∑ i_1, 1 / ‖x i - x i_1‖ * (TT m w b e i ψ x * ψ x) + E * (TT m w b e i ψ x * ψ x) + (((molecule n up nuc).potential (i.removeNth x) - E) * (TT m w b e i ψ x * ψ x) + ∑ i_1, ∑ i_2, 1 / 2 * (TT m w b e i … x * pd (unitOf (i.succAbove i_1) i_2) ψ x)) = …
  conv_rhs => rw [Fin.sum_univ_succAbove _ i]
  --> ⊢ … = ∑ k, pd (unitOf i k) (TT m w b e i ψ) x * pd (unitOf i k) ψ x / (2 * (molecule (n + 1) up nuc).mass i) + ∑ i_1, ∑ k, pd (unitOf (i.succAbove i_1) k) (TT m w b e i ψ) x * pd (unitOf (i.succAbove i_1) k) ψ x / (2 * (molecule (n + 1) up nuc).mass (i.succAbove i_1)) + …
  have ms : ∀ j, (molecule (n+1) up nuc).mass j = 1 := fun _ => rfl
  simp only [ms, hx, if_true, Fin.succAbove_ne, if_false, oneG, pot_split i, ← sum_mul, ← mul_sum, ← sum_div]; ring

def Bdd {α : Type} (l : Filter α) (F : α → Config (n+1) → ℝ) : Prop := ∃ C, ∀ᶠ a in l, Rapid (F a) ∧ ∫ x, F a x ^ 2 ≤ C
section
variable {α : Type} {l : Filter α} {F G : α → Config (n+1) → ℝ}
theorem Bdd.add (f : Bdd l F) (g : Bdd l G) : Bdd l fun a x => F a x + G a x := by
  obtain ⟨A, f⟩ := f; obtain ⟨B, g⟩ := g
  --> A : ℝ;  f : ∀ᶠ (a : α) in l, Rapid (F a) ∧ ∫ (x : Config (n + 1)), F a x ^ 2 ≤ A;  B : ℝ
  --> g : ∀ᶠ (a : α) in l, Rapid (G a) ∧ ∫ (x : Config (n + 1)), G a x ^ 2 ≤ B
  refine ⟨2 * A + 2 * B, ?_⟩
  --> ⊢ ∀ᶠ (a : α) in l, Rapid ((fun a x => F a x + G a x) a) ∧ ∫ (x : Config (n + 1)), (fun a x => F a x + G a x) a x ^ 2 ≤ 2 * A + 2 * B
  filter_upwards [f, g] with a f g
  --> a : α;  f : Rapid (F a) ∧ ∫ (x : Config (n + 1)), F a x ^ 2 ≤ A
  --> g : Rapid (G a) ∧ ∫ (x : Config (n + 1)), G a x ^ 2 ≤ B
  --> ⊢ (Rapid fun x => F a x + G a x) ∧ ∫ (x : Config (n + 1)), (F a x + G a x) ^ 2 ≤ 2 * A + 2 * B
  have i1 := f.1.memLp.integrable_sq.const_mul 2
  --> i1 : Integrable (fun x => 2 * F a x ^ 2) volume
  have i2 := g.1.memLp.integrable_sq.const_mul 2
  --> i2 : Integrable (fun x => 2 * G a x ^ 2) volume
  refine ⟨f.1.add g.1, (integral_mono (f.1.add g.1).memLp.integrable_sq (i1.add i2) fun x => ?_).trans ?_⟩
  --> x : Config (n + 1)  ⊢ (F a x + G a x) ^ 2 ≤ ((fun x => 2 * F a x ^ 2) + fun x => 2 * G a x ^ 2) x
  · simp only [Pi.add_apply]; /-> ⊢ (F a x + G a x) ^ 2 ≤ 2 * F a x ^ 2 + 2 * G a x ^ 2 -/ nlinarith [sq_nonneg (F a x - G a x)]
  --> ⊢ ∫ (x : Config (n + 1)), ((fun x => 2 * F a x ^ 2) + fun x => 2 * G a x ^ 2) x ≤ 2 * A + 2 * B
  · rw [integral_add' i1 i2, integral_const_mul, integral_const_mul]; /-> ⊢ (2 * ∫ (a_1 : Config (n + 1)), F a a_1 ^ 2) + 2 * ∫ (a_1 : Config (n + 1)), G a a_1 ^ 2 ≤ 2 * A + 2 * B -/ linarith [f.2, g.2]
theorem Bdd.sum {ι : Type} (s : Finset ι) {F : ι → α → Config (n+1) → ℝ} (f : ∀ i, Bdd l (F i)) : Bdd l fun a x => ∑ i ∈ s, F i a x := by
  classical
  induction s using Finset.induction with
  --> ⊢ Bdd l fun a x => ∑ i ∈ ∅, F i a x
  | empty => exact ⟨0, .of_forall fun a => ⟨Rapid.zero, by simp⟩⟩
  --> a : ι;  h : a ∉ s;  ih : Bdd l fun a x => ∑ i ∈ s, F i a x
  --> ⊢ Bdd l fun a_1 x => ∑ i ∈ insert a s, F i a_1 x
  | insert a s h ih => simp only [sum_insert h]; /-> ⊢ Bdd l fun a_1 x => F a a_1 x + ∑ i ∈ s, F i a_1 x -/ exact (f a).add ih
theorem Bdd.mul (f : Bdd l F) (i) (hw : Slow w) {B : ℝ} (h : ∀ y, |w y| ≤ B) : Bdd l fun a x => w (x i) * F a x := by
  obtain ⟨A, f⟩ := f
  --> A : ℝ;  f : ∀ᶠ (a : α) in l, Rapid (F a) ∧ ∫ (x : Config (n + 1)), F a x ^ 2 ≤ A
  refine ⟨B ^ 2 * A, f.mono fun a f => ?_⟩
  --> a : α;  f : Rapid (F a) ∧ ∫ (x : Config (n + 1)), F a x ^ 2 ≤ A
  --> ⊢ Rapid ((fun a x => w (x i) * F a x) a) ∧ ∫ (x : Config (n + 1)), (fun a x => w (x i) * F a x) a x ^ 2 ≤ B ^ 2 * A
  have r := f.1.slow_mul (slow_at hw i)
  --> r : Rapid fun x => w (x i) * F a x
  refine ⟨r, (integral_mono r.memLp.integrable_sq (f.1.memLp.integrable_sq.const_mul (B^2)) fun x => ?_).trans ?_⟩
  --> x : Config (n + 1)  ⊢ (w (x i) * F a x) ^ 2 ≤ B ^ 2 * F a x ^ 2
  · simp only [mul_pow]; rw [← sq_abs (w _)]; gcongr; /-> ⊢ |w (x i)| ≤ B -/ exact h _
  --> ⊢ ∫ (x : Config (n + 1)), B ^ 2 * F a x ^ 2 ≤ B ^ 2 * A
  · rw [integral_const_mul]; gcongr; /-> ⊢ ∫ (a_1 : Config (n + 1)), F a a_1 ^ 2 ≤ A -/ exact f.2
theorem Bdd.hop (h : Bdd l F) (i) {f g} (hf : Rapid f) (hg : Rapid g) : Bdd l fun a => hop i f g (F a) := by
  obtain ⟨A, h⟩ := h
  --> A : ℝ;  h : ∀ᶠ (a : α) in l, Rapid (F a) ∧ ∫ (x : Config (n + 1)), F a x ^ 2 ≤ A
  refine ⟨(∫ y, f y ^ 2) * ((∫ y, g y ^ 2) * A), h.mono fun a h => ⟨rapid_hop i hf hg h.1, ?_⟩⟩
  --> a : α;  h : Rapid (F a) ∧ ∫ (x : Config (n + 1)), F a x ^ 2 ≤ A
  --> ⊢ ∫ (x : Config (n + 1)), (fun a => FockSpace.hop i f g (F a)) a x ^ 2 ≤ (∫ (y : Space), f y ^ 2) * ((∫ (y : Space), g y ^ 2) * A)
  have := integral_ten i (fun y => f y ^ 2) fun z => reduce i g (F a) z ^ 2
  --> this : ∫ (x : Config (n + 1)), ten i (fun y => f y ^ 2) (fun z => reduce i g (F a) z ^ 2) x = (∫ (y : Space), f y ^ 2) * ∫ (z : Config n), reduce i g (F a) z ^ 2
  simp only [hop_ten, ten, mul_pow] at this ⊢
  --> this : ∫ (x : Config (n + 1)), f (x i) ^ 2 * reduce i g (F a) (i.removeNth x) ^ 2 = …
  --> ⊢ ∫ (x : Config (n + 1)), f (x i) ^ 2 * reduce i g (F a) (i.removeNth x) ^ 2 ≤ …
  rw [this]; gcongr
  --> ⊢ ∫ (z : Config n), reduce i g (F a) z ^ 2 ≤ (∫ (y : Space), g y ^ 2) * A
  refine le_trans ?_ (mul_le_mul_of_nonneg_left h.2 (by positivity))
  --> ⊢ ∫ (z : Config n), reduce i g (F a) z ^ 2 ≤ (∫ (y : Space), g y ^ 2) * ∫ (x : Config (n + 1)), F a x ^ 2
  have := ((Slice.one i).lifts_overlaps h.1 hg.weight hg.weight).le (((Slice.one i).lifts_sq h.1).const_mul (∫ y, g y ^ 2)) fun x => by
    --> x : Config (n + 1)
    --> ⊢ (∫ (y : Space), g y * (fun y => F a ((Slice.one i).put x y)) y) * ∫ (y : Space), g y * (fun y => F a ((Slice.one i).put x y)) y ≤ (∫ (y : Space), g y ^ 2) * ∫ (y : Space), (fun y => F a ((Slice.one i).put x y)) y ^ 2
    simp only [Slice.one_put, ← sq]
    --> ⊢ (∫ (y : Space), g y * F a (update x i y)) ^ 2 ≤ (∫ (y : Space), g y ^ 2) * ∫ (y : Space), F a (update x i y) ^ 2
    exact cauchy_schwarz hg.memLp (h.1.comp (by fun_prop : Proper fun y : Space => update x i y)).memLp
  --> this : (Slice.one i).rdm (F a) g g ≤ (∫ (y : Space), g y ^ 2) * ∫ (x : Config (n + 1)), F a x ^ 2
  simpa [rdm₁_eq_reduce h.1 hg.weight hg.weight, ← sq] using this
end

theorem master (hn : ∀ y, vnuc nuc y ≤ 0) {w0 : ℝ} (hw0 : Trial fun y => w y - w0) (hb : ∀ p, Trial (b p)) (he : ∀ p, Rapid (e p)) (pos : PosOp m w b e)
    {δ : ℝ} (hδ : 0 < δ) : ∀ᶠ ψ in nearGround (molecule (n+1) up nuc),
    ∑ i, ((∫ x, oneG nuc m w b e i ψ x) + ∑ j, ∫ x, 1 / ‖x i - x j‖ * (TT m w b e i ψ x * ψ x)) ≤ δ := by
  have hw : Tempered w := by simpa using hw0.tempered.add (.const w0)
  have reg := regular_molecule (n+1) up nuc
  --> reg : Regular (molecule (n + 1) up nuc)
  have mild : Mild (molecule (n+1) up nuc).potential := by simp only [molecule]; /-> ⊢ Mild fun x => coulomb nuc x + nuclearRepulsion nuc -/ fun_prop
  have ms : ∀ j, (molecule (n+1) up nuc).mass j = 1 := fun _ => rfl
  have M1 := fun i ψ => master_one (n := n) (up := up) (ψ := ψ) hn hw hb he pos i
  --> M1 : ∀ (i : Fin (n + 1)) (ψ : Config (n + 1) → ℝ), Test ψ → Pauli up ψ → (∫ (x : Config (n + 1)), oneG nuc m w b e i ψ x) + ∑ j, ∫ (x : Config (n + 1)), 1 / ‖x i - x j‖ * (TT m w b e i ψ x * ψ x) ≤ form (molecule (n + 1) up nuc) (TT m w b e i ψ) ψ - (molecule (n + 1) up nuc).groundEnergy * ∫ (x : Config (n + 1)), TT m w b e i ψ x * ψ x
  have al : (molecule (n+1) up nuc).Allowed = Pauli up := rfl
  generalize molecule (n+1) up nuc = S at *
  --> S : Particles (n + 1);  reg : Regular S;  mild : Mild S.potential
  --> ms : ∀ (j : Fin (n + 1)), S.mass j = 1
  --> M1 : ∀ (i : Fin (n + 1)) (ψ : Config (n + 1) → ℝ), Test ψ → Pauli up ψ → … ≤ form S (TT m w b e i ψ) ψ - S.groundEnergy * …
  --> al : S.Allowed = Pauli up  ⊢ ∀ᶠ (ψ : Config (n + 1) → ℝ) in nearGround S, …
  obtain ⟨C, hC⟩ := mild.small (1/4) (by norm_num)
  --> C : ℝ
  --> hC : ∀ (ψ : Config (n + 1) → ℝ), Test ψ → ∫ (x : Config (n + 1)), |S.potential x| * ψ x ^ 2 ≤ (1 / 4 * ∑ i, ∫ (x : Config (n + 1)), gradSqOf i ψ x) + C * ∫ (x : Config (n + 1)), ψ x ^ 2
  have en : ∀ χ, Trial χ → |S.energy χ - (∑ i, ∫ x, gradSqOf i χ x) / 2| ≤ 1/4 * (∑ i, ∫ x, gradSqOf i χ x) + C * ∫ x, χ x ^ 2 := by
    intro χ h
    --> χ : (Fin (n + 1) → Space) → ℝ;  h : Trial χ
    obtain ⟨F, hF⟩ := h.exists_approximates
    --> F : ℕ → (Fin (n + 1) → Space) → ℝ;  hF : Approximates F χ
    rw [energy_eq reg.weight h]; simp only [ms, mul_one, ← sum_div, add_sub_cancel_left]
    --> ⊢ |∫ (x : Fin (n + 1) → Space), S.potential x * χ x ^ 2| ≤ …
    refine abs_integral_le_integral_abs.trans ?_
    --> ⊢ ∫ (a : Fin (n + 1) → Space), |S.potential a * χ a ^ 2| ≤ …
    simp only [abs_mul, abs_sq]
    --> ⊢ ∫ (a : Fin (n + 1) → Space), |S.potential a| * χ a ^ 2 ≤ …
    exact le_of_tendsto_of_tendsto' (hF.value.sq.integral_mul reg.weight.abs)
      (((tendsto_finset_sum _ fun i _ => (hF.gradSqOf i).integral).const_mul _).add (hF.value.sq.integral.const_mul _)) fun k => hC _ (hF.test k)
  have st := nearGround_state (lt_add_one S.groundEnergy)
  --> st : ∀ᶠ (ψ : (Fin (n + 1) → Space) → ℝ) in nearGround S, S.IsState ψ ∧ S.energy ψ < S.groundEnergy + 1
  have gs : ∀ χ : Config (n+1) → ℝ, Trial χ → ∀ i, ∫ x, gradSqOf i χ x = ∑ k, ∫ x, pd (unitOf i k) χ x ^ 2 := fun χ h i =>
    integral_finsetSum _ fun k _ => (Rapid.pd h _).memLp.integrable_sq
  have b0 : Bdd (nearGround S) fun ψ => ψ := ⟨1, st.mono fun ψ h => ⟨Test.rapid ⟨h.1.1, h.1.2.1⟩, h.1.2.2.2.le⟩⟩
  have b1 : ∀ j k, Bdd (nearGround S) fun ψ => pd (unitOf j k) ψ := fun j k => ⟨4 * (S.groundEnergy + 1 + C), st.mono fun ψ h => by
    --> j : Fin (n + 1);  k : Fin 3;  ψ : (Fin (n + 1) → Space) → ℝ
    --> h : S.IsState ψ ∧ S.energy ψ < S.groundEnergy + 1
    --> ⊢ Rapid ((fun ψ => pd (unitOf j k) ψ) ψ) ∧ ∫ (x : Config (n + 1)), (fun ψ => pd (unitOf j k) ψ) ψ x ^ 2 ≤ 4 * (S.groundEnergy + 1 + C)
    have t : Test ψ := ⟨h.1.1, h.1.2.1⟩
    refine ⟨(t.pd _).rapid, ?_⟩
    --> ⊢ ∫ (x : Config (n + 1)), (fun ψ => pd (unitOf j k) ψ) ψ x ^ 2 ≤ 4 * (S.groundEnergy + 1 + C)
    have a := (abs_le.1 (en ψ t.trial)).1
    --> a : -((1 / 4 * ∑ i, ∫ (x : Config (n + 1)), gradSqOf i ψ x) + C * ∫ (x : Fin (n + 1) → Space), ψ x ^ 2) ≤ S.energy ψ - (∑ i, ∫ (x : Config (n + 1)), gradSqOf i ψ x) / 2
    simp only [gs ψ t.trial, h.1.2.2.2] at a
    --> a : -((1 / 4 * ∑ x, ∑ k, ∫ (x_1 : Config (n + 1)), pd (unitOf x k) ψ x_1 ^ 2) + C * 1) ≤ S.energy ψ - (∑ x, ∑ k, ∫ (x_1 : Config (n + 1)), pd (unitOf x k) ψ x_1 ^ 2) / 2
    have a1 := single_le_sum (f := fun k => ∫ x, pd (unitOf j k) ψ x ^ 2) (fun _ _ => by positivity) (mem_univ k)
    --> a1 : ∫ (x : Config (n + 1)), pd (unitOf j k) ψ x ^ 2 ≤ ∑ x, ∫ (x_1 : Config (n + 1)), pd (unitOf j x) ψ x_1 ^ 2
    have a2 := single_le_sum (f := fun j => ∑ k, ∫ x, pd (unitOf j k) ψ x ^ 2) (fun _ _ => by positivity) (mem_univ j)
    --> a2 : ∑ k, ∫ (x : Config (n + 1)), pd (unitOf j k) ψ x ^ 2 ≤ ∑ x, ∑ k, ∫ (x_1 : Config (n + 1)), pd (unitOf x k) ψ x_1 ^ 2
    linarith [h.2]⟩
  obtain ⟨B0, h0⟩ := hw0.rapid.decay 0
  --> B0 : ℝ;  h0 : ∀ (x : Space), (1 + ‖x‖) ^ 0 * |w x - w0| ≤ B0
  have wb : ∀ y, |w y| ≤ B0 + |w0| := fun y => by
    --> y : Space  ⊢ |w y| ≤ B0 + |w0|
    have := h0 y; have a := abs_sub_abs_le_abs_sub (w y) w0; simp at this; /-> a : |w y| - |w0| ≤ |w y - w0|;  this : |w y - w0| ≤ B0 -/ linarith
  have bT : ∀ {F} i, Bdd (nearGround S) F → Bdd (n := n) (nearGround S) fun ψ => TT m w b e i (F ψ) := fun i h =>
    (h.mul i hw.slow wb).add (Bdd.sum _ fun p => h.hop i (hb p).rapid (he p))
  obtain ⟨A0, a0⟩ := Bdd.sum univ fun i => bT i b0
  --> A0 : ℝ
  --> a0 : ∀ᶠ (a : Config (n + 1) → ℝ) in nearGround S, Rapid ((fun a x => ∑ i, TT m w b e i a x) a) ∧ ∫ (x : Config (n + 1)), (fun a x => ∑ i, TT m w b e i a x) a x ^ 2 ≤ A0
  have b2 : ∀ j k, Bdd (nearGround S) fun ψ x => ∑ i, if j = i then TT m (pd (unit k) w) (fun p => pd (unit k) (b p)) e i ψ x + w (x i) * pd (unitOf i k) ψ x
      else TT m w b e i (pd (unitOf j k) ψ) x := fun j k => Bdd.sum _ fun i => by
    --> j : Fin (n + 1);  k : Fin 3;  i : Fin (n + 1)
    --> ⊢ Bdd (nearGround S) fun ψ x => if j = i then TT m (pd (unit k) w) (fun p => pd (unit k) (b p)) e i ψ x + w (x i) * pd (unitOf i k) ψ x else TT m w b e i (pd (unitOf j k) ψ) x
    by_cases h : j = i
    --> h : j = i
    · simp only [if_pos h]
      --> ⊢ Bdd (nearGround S) fun ψ x => …
      obtain ⟨B1, h1⟩ := (Rapid.pd hw0 (unit k)).decay 0
      --> B1 : ℝ;  h1 : ∀ (x : Space), (1 + ‖x‖) ^ 0 * |pd (unit k) (fun y => w y - w0) x| ≤ B1
      exact ((b0.mul i (Slow.pd hw _) (B := B1) fun y => by simpa [pd, fderiv_sub_const] using h1 y).add (Bdd.sum _ fun p => b0.hop i (Rapid.pd (hb p) _) (he p))).add ((b1 i k).mul i hw.slow wb)
    --> h : ¬j = i
    · simp only [if_neg h]; /-> ⊢ Bdd (nearGround S) fun ψ x => TT m w b e i (pd (unitOf j k) ψ) x -/ exact bT i (b1 j k)
  choose A1 a1 using b2
  --> A1 : Fin (n + 1) → Fin 3 → ℝ
  have lim := ((reg.tendsto_energy.sub_const S.groundEnergy).const_mul (3/4 * ∑ j, ∑ k, A1 j k + |C - S.groundEnergy| * A0)).eventually_lt_const
    (u := δ ^ 2) (by simpa using pow_pos hδ 2)
  --> lim : ∀ᶠ (a : (Fin (n + 1) → Space) → ℝ) in nearGround S, (3 / 4 * ∑ j, ∑ k, A1 j k + |C - S.groundEnergy| * A0) * (S.energy a - S.groundEnergy) < δ ^ 2
  filter_upwards [st, a0, eventually_all.2 fun j => eventually_all.2 (a1 j), lim] with ψ h a0 a1 lim
  --> ψ : Config (n + 1) → ℝ;  h : S.IsState ψ ∧ S.energy ψ < S.groundEnergy + 1
  --> a0 : (Rapid fun x => ∑ i, TT m w b e i ψ x) ∧ ∫ (x : Config (n + 1)), (∑ i, TT m w b e i ψ x) ^ 2 ≤ A0
  --> lim : (3 / 4 * ∑ j, ∑ k, A1 j k + |C - S.groundEnergy| * A0) * (S.energy ψ - S.groundEnergy) < δ ^ 2
  have t : Test ψ := ⟨h.1.1, h.1.2.1⟩
  have hP : Pauli up ψ := al ▸ h.1.2.2.1
  have tT := fun i (_ : i ∈ univ) => trial_TT (m := m) hw hb he i t
  --> tT : ∀ i ∈ univ, Trial (TT m w b e i ψ)
  have tS := Trial.sum _ tT
  --> tS : Trial fun x => ∑ i, TT m w b e i ψ x
  have ad : Admits S.Allowed fun x => ∑ i, TT m w b e i ψ x := al ▸ (smoothable_pauli up).admits tS (fun a b hab hs x => by
    --> hb : ∀ (p : ℕ), Trial (b✝ p);  pos : PosOp m w b✝ e
    --> M1 : ∀ (i : Fin (n + 1)) (ψ : Config (n + 1) → ℝ), Test ψ → Pauli up ψ → (∫ (x : Config (n + 1)), oneG nuc m w b✝ e i ψ x) + ∑ j, ∫ (x : Config (n + 1)), 1 / ‖x i - x j‖ * (TT m w b✝ e i ψ x * ψ x) ≤ form S (TT m w b✝ e i ψ) ψ - S.groundEnergy * ∫ (x : Config (n + 1)), TT m w b✝ e i ψ x * ψ x
    --> bT : ∀ {F : …} (i : Fin (n + 1)), Bdd (nearGround S) F → Bdd (nearGround S) fun ψ => TT m w b✝ e i (F ψ)
    --> a0✝ : ∀ᶠ (a : Config (n + 1) → ℝ) in nearGround S, Rapid ((fun a x => ∑ i, TT m w b✝ e i a x) a) ∧ ∫ (x : Config (n + 1)), (fun a x => ∑ i, TT m w b✝ e i a x) a x ^ 2 ≤ A0
    --> a0 : (Rapid fun x => ∑ i, TT m w b✝ e i ψ x) ∧ ∫ (x : Config (n + 1)), (∑ i, TT m w b✝ e i ψ x) ^ 2 ≤ A0
    --> tT : ∀ i ∈ univ, Trial (TT m w b✝ e i ψ);  tS : Trial fun x => ∑ i, TT m w b✝ e i ψ x
    --> a b : Fin (n + 1);  hab : a ≠ b;  hs : ↑a < up ↔ ↑b < up;  x : Fin (n + 1) → Space
    --> ⊢ ∑ i, TT m w b✝ e i ψ (x ∘ ⇑(Equiv.swap a b)) = -∑ i, TT m w b✝ e i ψ x
    beta_reduce
    rw [← sum_neg_distrib, ← Equiv.sum_comp (Equiv.swap a b)]
    --> ⊢ ∑ i, TT m w b✝ e ((Equiv.swap a b) i) ψ (x ∘ ⇑(Equiv.swap a b)) = ∑ x_1, -TT m w b✝ e x_1 ψ x
    refine sum_congr rfl fun j _ => ?_
    --> j : Fin (n + 1);  x✝ : j ∈ univ
    --> ⊢ TT m w b✝ e ((Equiv.swap a b) j) ψ (x ∘ ⇑(Equiv.swap a b)) = -TT m w b✝ e j ψ x
    have : ∀ y, update (x ∘ Equiv.swap a b) (Equiv.swap a b j) y = update x j y ∘ Equiv.swap a b := fun y => by
      --> y : Space  ⊢ update (x ∘ ⇑(Equiv.swap a b)) ((Equiv.swap a b) j) y = update x j y ∘ ⇑(Equiv.swap a b)
      rw [update_comp_equiv]; /-> ⊢ … = update (x ∘ ⇑(Equiv.swap a b)) ((Equiv.symm (Equiv.swap a b)) j) y -/ simp
    simp [TT, hop, this, hP a b hab hs, integral_neg]; /-> ⊢ -(w (x j) * ψ x) + -∑ x_1 ∈ range m, b✝ x_1 (x j) * ∫ (a : Space), e x_1 a * ψ (update x j a) = (-∑ p ∈ range m, b✝ p (x j) * ∫ (y : Space), e p y * ψ (update x j y)) + -(w (x j) * ψ x) -/ ring)
  have cs := (reg.isL2Form.shift S.groundEnergy).sq_le
    (fun f hf => by simpa [← sq, form_self] using reg.atLeast.admits reg.weight hf) ad (MinMax.admits h.1)
  --> cs : (form S (fun x => ∑ i, TT m w b e i ψ x) ψ - S.groundEnergy * ∫ (x : Config (n + 1)), (∑ i, TT m w b e i ψ x) * ψ x) ^ 2 ≤ ((form S (fun x => ∑ i, TT m w b e i ψ x) fun x => ∑ i, TT m w b e i ψ x) - S.groundEnergy * ∫ (x : Config (n + 1)), (∑ i, TT m w b e i ψ x) * ∑ i, TT m w b e i ψ x) * (form S ψ ψ - S.groundEnergy * ∫ (x : Config (n + 1)), ψ x * ψ x)
  simp only [← sq, form_self, h.1.2.2.2, mul_one] at cs
  --> cs : … ≤ ((S.energy fun x => ∑ i, TT m w b e i ψ x) - S.groundEnergy * ∫ (x : Config (n + 1)), (∑ i, TT m w b e i ψ x) ^ 2) * (S.energy ψ - S.groundEnergy)
  have g1 : ∑ j, ∫ x, gradSqOf j (fun x => ∑ i, TT m w b e i ψ x) x ≤ ∑ j, ∑ k, A1 j k := sum_le_sum fun j _ => by
    --> j : Fin (n + 1);  x✝ : j ∈ univ
    --> ⊢ ∫ (x : Config (n + 1)), gradSqOf j (fun x => ∑ i, TT m w b e i ψ x) x ≤ ∑ k, A1 j k
    rw [gs _ tS]
    --> ⊢ ∑ k, ∫ (x : Config (n + 1)), pd (unitOf j k) (fun x => ∑ i, TT m w b e i ψ x) x ^ 2 ≤ ∑ k, A1 j k
    refine sum_le_sum fun k _ => le_of_eq_of_le (integral_congr_ae ?_) (a1 j k).2
    --> k : Fin 3;  x✝ : k ∈ univ
    --> ⊢ (fun x => …) =ᵐ[volume] fun a => (∑ i, if j = i then TT m (pd (unit k) w) (fun p => pd (unit k) (b p)) e i ψ a + w (a i) * pd (unitOf i k) ψ a else TT m w b e i (pd (unitOf j k) ψ) a) ^ 2
    filter_upwards [ae_all_iff.2 fun i => pd_TT (m := m) hw hb he i t, ae_all_iff.2 fun i => (tT i (mem_univ _)).ae_differentiableAt] with x h1 h2
    --> x : Config (n + 1)
    --> h1 : ∀ (i j : Fin (n + 1)) (k : Fin 3), pd (unitOf j k) (TT m w b e i ψ) x = if j = i then TT m (pd (unit k) w) (fun p => pd (unit k) (b p)) e i ψ x + w (x i) * pd (unitOf i k) ψ x else TT m w b e i (pd (unitOf j k) ψ) x
    --> h2 : ∀ (i : Fin (n + 1)), DifferentiableAt ℝ (TT m w b e i ψ) x
    --> ⊢ … = (∑ i, if j = i then TT m (pd (unit k) w) (fun p => pd (unit k) (b p)) e i ψ x + w (x i) * pd (unitOf i k) ψ x else TT m w b e i (pd (unitOf j k) ψ) x) ^ 2
    rw [pd_sum _ fun i _ => h2 i]; /-> ⊢ (∑ i, pd (unitOf j k) (TT m w b e i ψ) x) ^ 2 = … -/ simp only [h1]
  have g2 := (abs_le.1 (en _ tS)).2
  --> g2 : (S.energy fun x => ∑ i, TT m w b e i ψ x) - (∑ i, ∫ (x : Config (n + 1)), gradSqOf i (fun x => ∑ i, TT m w b e i ψ x) x) / 2 ≤ (1 / 4 * ∑ i, ∫ (x : Config (n + 1)), gradSqOf i (fun x => ∑ i, TT m w b e i ψ x) x) + C * ∫ (x : Fin (n + 1) → Space), (∑ i, TT m w b e i ψ x) ^ 2
  have g3 : (C - S.groundEnergy) * ∫ x, (∑ i, TT m w b e i ψ x) ^ 2 ≤ |C - S.groundEnergy| * A0 :=
    mul_le_mul (le_abs_self _) a0.2 (by positivity) (abs_nonneg _)
  have g4 := reg.le_groundEnergy_iff_states.1 le_rfl ψ h.1
  --> g4 : S.groundEnergy ≤ S.energy ψ
  have g5 := (cs.trans (mul_le_mul_of_nonneg_right (by linarith) (sub_nonneg.2 g4))).trans lim.le
  --> g5 : (form S (fun x => ∑ i, TT m w b e i ψ x) ψ - S.groundEnergy * ∫ (x : Config (n + 1)), (∑ i, TT m w b e i ψ x) * ψ x) ^ 2 ≤ δ ^ 2
  refine (sum_le_sum fun i _ => M1 i ψ t hP).trans (le_of_eq_of_le ?_ (abs_le_of_sq_le_sq' g5 hδ.le).2)
  --> ⊢ ∑ i, (form S (TT m w b e i ψ) ψ - S.groundEnergy * ∫ (x : Config (n + 1)), TT m w b e i ψ x * ψ x) = form S (fun x => ∑ i, TT m w b e i ψ x) ψ - S.groundEnergy * ∫ (x : Config (n + 1)), (∑ i, TT m w b e i ψ x) * ψ x
  simp only [sum_sub_distrib, ← mul_sum, sum_mul]
  --> ⊢ ∑ x, form S (TT m w b e x ψ) ψ - S.groundEnergy * ∑ i, … = … - S.groundEnergy * ∫ (x : Config (n + 1)), ∑ i, TT m w b e i ψ x * ψ x
  rw [integral_finsetSum _ fun i hi => ((tT i hi).rapid.mul_slow t.slow).integrable]
  --> ⊢ … = … - S.groundEnergy * ∑ i, ∫ (a : Config (n + 1)), TT m w b e i ψ a * ψ a
  congr 1
  --> ⊢ ∑ x, form S (TT m w b e x ψ) ψ = form S (fun x => ∑ i, TT m w b e i ψ x) ψ
  simpa using (form_sum_sum reg.weight univ (univ : Finset Unit) (fun _ => 1) (fun _ => 1) tT fun _ _ => t.trial).symm
end W
end
end

-- Module Rdm
section
noncomputable section
namespace W
open QM Finset Numerics
def dl (p q : ℕ) : ℝ := if p = q then 1 else 0
def S2 (n : ℕ) (F : ℕ → ℕ → ℝ) : ℝ := ∑ p ∈ range n, ∑ q ∈ range n, F p q
abbrev T4 := ℕ → ℕ → ℕ → ℕ → ℝ
def S4 (n : ℕ) (F : T4) : ℝ := ∑ p ∈ range n, ∑ q ∈ range n, ∑ r ∈ range n, ∑ s ∈ range n, F p q r s
variable {n : ℕ} {F G X : T4}
theorem s12 : S4 n F = S4 n fun p q r s => F q p r s := sum_comm
theorem s23 : S4 n F = S4 n fun p q r s => F p r q s := sum_congr rfl fun _ _ => sum_comm
theorem s34 : S4 n F = S4 n fun p q r s => F p q s r := sum_congr rfl fun _ _ => sum_congr rfl fun _ _ => sum_comm
theorem S4_congr (h : ∀ p < n, ∀ q < n, ∀ r < n, ∀ s < n, F p q r s = G p q r s) : S4 n F = S4 n G := by
  simp only [← mem_range] at h
  exact sum_congr rfl fun p a => sum_congr rfl fun q b => sum_congr rfl fun r c => sum_congr rfl fun s d => h p a q b r c s d
theorem S2_congr {F G : ℕ → ℕ → ℝ} (h : ∀ p < n, ∀ q < n, F p q = G p q) : S2 n F = S2 n G := by
  simp only [← mem_range] at h
  exact sum_congr rfl fun p a => sum_congr rfl fun q b => h p a q b
theorem S4_add : S4 n (fun p q r s => F p q r s + G p q r s) = S4 n F + S4 n G := by simp only [S4, sum_add_distrib]
theorem S4_sub : S4 n (fun p q r s => F p q r s - G p q r s) = S4 n F - S4 n G := by simp only [S4, sum_sub_distrib]
theorem S4_mul (c : ℝ) : S4 n (fun p q r s => c * F p q r s) = c * S4 n F := by simp only [S4, mul_sum]
theorem S2_add {F G : ℕ → ℕ → ℝ} : S2 n (fun p q => F p q + G p q) = S2 n F + S2 n G := by simp only [S2, sum_add_distrib]
theorem S2_sub {F G : ℕ → ℕ → ℝ} : S2 n (fun p q => F p q - G p q) = S2 n F - S2 n G := by simp only [S2, sum_sub_distrib]
theorem S2_mul {F : ℕ → ℕ → ℝ} (c : ℝ) : S2 n (fun p q => c * F p q) = c * S2 n F := by simp only [S2, mul_sum]
theorem S4_flat : S4 n F = ∑ i ∈ range (n * n), ∑ j ∈ range (n * n), F (i / n) (i % n) (j / n) (j % n) := by
  rw [sum_range_div_mod n n fun p q => ∑ j ∈ range (n * n), F p q (j / n) (j % n)]
  exact sum_congr rfl fun _ _ => sum_congr rfl fun _ _ => (sum_range_div_mod _ _ _).symm
def Psd4 (n : ℕ) (X : T4) : Prop := psd (n * n) fun i j => X (i / n) (i % n) (j / n) (j % n)
theorem Psd4.gram (h : Psd4 n X) (v : ℕ → ℕ → Fock) : 0 ≤ S4 n fun p q r s => X p q r s * inner ℝ (v p q) (v r s) := by
  rw [S4_flat]; exact Fock.sum_inner_nonneg h fun i => v (i / n) (i % n)
theorem Psd4.real (h : Psd4 n X) (v : ℕ → ℕ → ℝ) : 0 ≤ S4 n fun p q r s => X p q r s * (v p q * v r s) := by
  rw [S4_flat]; /-> ⊢ 0 ≤ ∑ i ∈ range (n * n), ∑ j ∈ range (n * n), X (i / n) (i % n) (j / n) (j % n) * (v (i / n) (i % n) * v (j / n) (j % n)) -/ exact (h fun i => v (i / n) (i % n)).trans_eq (sum_congr rfl fun _ _ => sum_congr rfl fun _ _ => by ring)

def gam (ψ : Config 14 → ℝ) (e : ℕ → Space → ℝ) (p r : ℕ) : ℝ := ∑ i, rdm₁ ψ i (e p) (e r)
def Gam (ψ : Config 14 → ℝ) (e : ℕ → Space → ℝ) (p q r s : ℕ) : ℝ :=
  ∑ i, ∑ j with j ≠ i, rdm₂ ψ i j (fun y => e p (y 0) * e q (y 1)) fun y => e r (y 0) * e s (y 1)

structure Conds (n : ℕ) (γ : ℕ → ℕ → ℝ) (Γ : T4) : Prop where
  q : ∀ X, Psd4 n X → 0 ≤ S4 n fun p q r s => X p q r s * (dl p r * dl q s * 4 - dl p s * dl q r * 2 - dl p r * γ s q * 2 - dl q s * γ r p * 2 + dl p s * γ r q + dl q r * γ s p + Γ p q r s)
  g1 : ∀ X (t : ℕ → ℕ → ℝ), Psd4 n X → 0 ≤ S4 n fun p q r s => X p q r s * (dl q s * γ p r + Γ p s q r - t p q * γ r s - t r s * γ p q + t p q * t r s)
  g2 : ∀ X, Psd4 n X → 0 ≤ S4 n fun p q r s => X p q r s * (dl q s * γ p r * 3 - Γ p s r q * 2 - Γ p s q r)
  d : ∀ X, psd n X → 0 ≤ S2 n fun p r => X p r * (γ p r * 13 - ∑ q ∈ range n, Γ p q r q)
  m : ∀ X, psd n X → 0 ≤ S2 n fun p r => X p r * (dl p r * (28 - 2 * ∑ q ∈ range n, γ q q) - (γ p r * 13 - ∑ q ∈ range n, Γ p q r q))
  h : ∀ X, psd n X → 0 ≤ S2 n fun p r => X p r * (dl p r * 2 - γ p r)
  s : ∀ p < n, ∀ q < n, ∀ r < n, ∀ s < n, Γ p q r s = Γ q p s r

def md (p a : ℕ) : ℕ := 2 * p + a
theorem conds_modes (m : SpinOrbitals (· % 2) (spinCount 14 7)) (n : ℕ) :
    Conds n (fun p r => ∑ a ∈ range 2, m.γ (md p a) (md r a))
      fun p q r s => ∑ a ∈ range 2, ∑ b ∈ range 2, m.Γ (md p a) (md q b) (md r a) (md s b) := by
  have d0 : ∀ p q a, SpinOrbitals.δ (md p a) (md q a) = dl p q := by simp [SpinOrbitals.δ, md, dl]
  have d1 : ∀ p q, SpinOrbitals.δ (md p 0) (md q 1) = 0 := fun p q => if_neg (by unfold md; /-> p q : ℕ  ⊢ ¬2 * p + 0 = 2 * q + 1 -/ omega)
  have d2 : ∀ p q, SpinOrbitals.δ (md p 1) (md q 0) = 0 := fun p q => if_neg (by unfold md; /-> p q : ℕ  ⊢ ¬2 * p + 1 = 2 * q + 0 -/ omega)
  have r2 : ∀ f : ℕ → ℝ, ∑ a ∈ range 2, f a = f 0 + f 1 := by simp [sum_range_succ]
  have out : ∀ X, psd n X → ∀ (v : ℕ → Fock) (k : ℝ), (∀ p, m.total 0 (v p) + m.total 1 (v p) = k • v p) →
      0 ≤ S2 n fun p r => X p r * (k * inner ℝ (v p) (v r) - ∑ q ∈ range n, (inner ℝ (m.a (md q 0) (v p)) (m.a (md q 0) (v r)) + inner ℝ (m.a (md q 1) (v p)) (m.a (md q 1) (v r)))) := by
    intro X hX v k hv
    --> X : ℕ → ℕ → ℝ;  hX : psd n X;  v : ℕ → Fock;  k : ℝ
    --> hv : ∀ (p : ℕ), (m.total 0) (v p) + (m.total 1) (v p) = k • v p
    have o := fun a (ha : a < 2) => m.psd_outside a (I := (range n).image (md · a)) (by simp only [mem_image, md]; omega) n v
    --> o : ∀ a < 2, psd n fun i j => inner ℝ (v i) ((m.total a) (v j)) - ∑ r ∈ image (fun x => md x a) (range n), inner ℝ ((m.a r) (v i)) ((m.a r) (v j))
    refine psd_trace hX (psd_congr (psd_add (o 0 (by omega)) (o 1 (by omega))) fun p _ r _ => ?_) fun p _ r _ => by simp only [real_inner_comm]
    --> p : ℕ;  x✝¹ : p < n;  r : ℕ;  x✝ : r < n
    --> ⊢ inner ℝ (v p) ((m.total 0) (v r)) - ∑ r_1 ∈ image (fun x => md x 0) (range n), inner ℝ ((m.a r_1) (v p)) ((m.a r_1) (v r)) + (inner ℝ (v p) ((m.total 1) (v r)) - ∑ r_1 ∈ image (fun x => md x 1) (range n), inner ℝ ((m.a r_1) (v p)) ((m.a r_1) (v r))) = k * inner ℝ (v p) (v r) - …
    rw [← real_inner_smul_right, ← hv, inner_add_right, sum_add_distrib, sum_image (by intro a _ b _; simp [md]), sum_image (by intro a _ b _; simp [md])]; ring
  have ds : ∀ p, SpinOrbitals.δ (p % 2) 1 = 1 - SpinOrbitals.δ (p % 2) 0 := fun p => by
    --> p : ℕ  ⊢ SpinOrbitals.δ (p % 2) 1 = 1 - SpinOrbitals.δ (p % 2) 0
    rcases Nat.mod_two_eq_zero_or_one p with h | h <;> simp [h, SpinOrbitals.δ]
  constructor
  --> ⊢ ∀ (X : T4), Psd4 n X → 0 ≤ S4 n fun p q r s => X p q r s * (dl p r * dl q s * 4 - dl p s * dl q r * 2 - (dl p r * ∑ a ∈ range 2, m.γ (md s a) (md q a)) * 2 - (dl q s * ∑ a ∈ range 2, m.γ (md r a) (md p a)) * 2 + dl p s * ∑ a ∈ range 2, m.γ (md r a) (md q a) + dl q r * ∑ a ∈ range 2, m.γ (md s a) (md p a) + …)
  · intro X h
    --> X : T4;  h : Psd4 n X
    have g := fun a b => h.gram fun p q => m.c (md p a) (m.c (md q b) m.Ψ)
    --> g : ∀ (a b : ℕ), 0 ≤ S4 n fun p q r s => X p q r s * inner ℝ ((m.c (md p a)) ((m.c (md q b)) m.Ψ)) ((m.c (md r a)) ((m.c (md s b)) m.Ψ))
    refine (add_nonneg (add_nonneg (g 0 0) (g 0 1)) (add_nonneg (g 1 0) (g 1 1))).trans_eq ?_
    simp only [← S4_add]; refine S4_congr fun p _ q _ r _ s _ => ?_
    --> p : ℕ;  x✝³ : p < n;  q : ℕ;  x✝² : q < n;  r : ℕ;  x✝¹ : r < n;  s : ℕ;  x✝ : s < n
    --> ⊢ X p q r s * inner ℝ ((m.c (md p 0)) ((m.c (md q 0)) m.Ψ)) ((m.c (md r 0)) ((m.c (md s 0)) m.Ψ)) + X p q r s * inner ℝ ((m.c (md p 0)) ((m.c (md q 1)) m.Ψ)) ((m.c (md r 0)) ((m.c (md s 1)) m.Ψ)) + (X p q r s * inner ℝ ((m.c (md p 1)) ((m.c (md q 0)) m.Ψ)) ((m.c (md r 1)) ((m.c (md s 0)) m.Ψ)) + X p q r s * inner ℝ ((m.c (md p 1)) ((m.c (md q 1)) m.Ψ)) ((m.c (md r 1)) ((m.c (md s 1)) m.Ψ))) = …
    simp only [m.Q, d0, d1, d2, r2, m.Γ_comm (md r _) (md s _) (md p _) (md q _)]; ring
  --> ⊢ ∀ (X : T4) (t : ℕ → ℕ → ℝ), Psd4 n X → 0 ≤ S4 n fun p q r s => X p q r s * (dl q s * … + ∑ a ∈ range 2, ∑ b ∈ range 2, m.Γ (md p a) (md s b) (md q a) (md r b) - t p q * ∑ a ∈ range 2, m.γ (md r a) (md s a) - t r s * ∑ a ∈ range 2, m.γ (md p a) (md q a) + t p q * t r s)
  · intro X t h
    --> X : T4;  t : ℕ → ℕ → ℝ;  h : Psd4 n X
    refine (h.gram fun p q => m.c (md q 0) (m.a (md p 0) m.Ψ) + m.c (md q 1) (m.a (md p 1) m.Ψ) - t p q • m.Ψ).trans_eq (S4_congr fun p _ q _ r _ s _ => ?_)
    --> p : ℕ;  x✝³ : p < n;  q : ℕ;  x✝² : q < n;  r : ℕ;  x✝¹ : r < n;  s : ℕ;  x✝ : s < n
    --> ⊢ X p q r s * inner ℝ ((m.c (md q 0)) ((m.a (md p 0)) m.Ψ) + (m.c (md q 1)) ((m.a (md p 1)) m.Ψ) - t p q • m.Ψ) ((m.c (md s 0)) ((m.a (md r 0)) m.Ψ) + (m.c (md s 1)) ((m.a (md r 1)) m.Ψ) - t r s • m.Ψ) = …
    have a : ∀ p q, inner ℝ (m.c q (m.a p m.Ψ)) m.Ψ = m.γ p q := fun p q => m.adjoint _ _ _
    have b : ∀ p q, inner ℝ m.Ψ (m.c q (m.a p m.Ψ)) = m.γ p q := fun p q => by rw [real_inner_comm, a]
    simp only [inner_add_left, inner_add_right, inner_sub_left, inner_sub_right, real_inner_smul_left, real_inner_smul_right, m.G, a, b, m.normal, d0, d1, d2, r2, m.Γ_swap_right _ _ (md q _) (md r _)]; ring
  --> ⊢ ∀ (X : T4), Psd4 n X → 0 ≤ S4 n fun p q r s => X p q r s * ((dl q s * …) * 3 - (∑ a ∈ range 2, ∑ b ∈ range 2, m.Γ (md p a) (md s b) (md r a) (md q b)) * 2 - ∑ a ∈ range 2, ∑ b ∈ range 2, m.Γ (md p a) (md s b) (md q a) (md r b))
  · intro X h
    --> X : T4;  h : Psd4 n X
    have g := fun a b => h.gram fun p q => m.c (md q a) (m.a (md p b) m.Ψ)
    --> g : ∀ (a b : ℕ), 0 ≤ S4 n fun p q r s => X p q r s * inner ℝ ((m.c (md q a)) ((m.a (md p b)) m.Ψ)) ((m.c (md s a)) ((m.a (md r b)) m.Ψ))
    have g2 := add_nonneg (g 0 1) (g 1 0)
    --> g2 : 0 ≤ (S4 n fun p q r s => X p q r s * inner ℝ ((m.c (md q 0)) ((m.a (md p 1)) m.Ψ)) ((m.c (md s 0)) ((m.a (md r 1)) m.Ψ))) + S4 n fun p q r s => X p q r s * inner ℝ ((m.c (md q 1)) ((m.a (md p 0)) m.Ψ)) ((m.c (md s 1)) ((m.a (md r 0)) m.Ψ))
    refine (add_nonneg (add_nonneg g2 g2) (h.gram fun p q => m.c (md q 0) (m.a (md p 0) m.Ψ) - m.c (md q 1) (m.a (md p 1) m.Ψ))).trans_eq ?_
    simp only [← S4_add]; refine S4_congr fun p _ q _ r _ s _ => ?_
    --> p : ℕ;  x✝³ : p < n;  q : ℕ;  x✝² : q < n;  r : ℕ;  x✝¹ : r < n;  s : ℕ;  x✝ : s < n  ⊢ (long)
    simp only [inner_sub_left, inner_sub_right, m.G, d0, d1, d2, r2, m.Γ_swap_right _ _ (md q _) (md r _)]; ring
  --> ⊢ ∀ (X : ℕ → ℕ → ℝ), psd n X → 0 ≤ S2 n fun p r => X p r * ((∑ a ∈ range 2, m.γ (md p a) (md r a)) * 13 - ∑ q ∈ range n, ∑ a ∈ range 2, ∑ b ∈ range 2, m.Γ (md p a) (md q b) (md r a) (md q b))
  · intro X h
    --> X : ℕ → ℕ → ℝ;  h : psd n X
    have g := fun a => out X h (fun p => m.a (md p a) m.Ψ) 13 fun p => by
      --> a p : ℕ
      --> ⊢ (m.total 0) ((m.a (md p a)) m.Ψ) + (m.total 1) ((m.a (md p a)) m.Ψ) = 13 • (m.a (md p a)) m.Ψ
      simp only [m.total_a, m.total_Ψ, map_smul, ds, spinCount]; norm_num; /-> ⊢ 7 • (m.a (md p a)) m.Ψ - SpinOrbitals.δ (md p a % 2) 0 • (m.a (md p a)) m.Ψ + (7 • (m.a (md p a)) m.Ψ - (1 - SpinOrbitals.δ (md p a % 2) 0) • (m.a (md p a)) m.Ψ) = 13 • (m.a (md p a)) m.Ψ -/ module
    --> g : ∀ (a : ℕ), 0 ≤ S2 n fun p r => X p r * (13 * inner ℝ ((m.a (md p a)) m.Ψ) ((m.a (md r a)) m.Ψ) - ∑ q ∈ range n, (inner ℝ ((m.a (md q 0)) ((m.a (md p a)) m.Ψ)) ((m.a (md q 0)) ((m.a (md r a)) m.Ψ)) + inner ℝ ((m.a (md q 1)) ((m.a (md p a)) m.Ψ)) ((m.a (md q 1)) ((m.a (md r a)) m.Ψ))))
    refine (add_nonneg (g 0) (g 1)).trans_eq ?_
    simp only [← S2_add]; refine S2_congr fun p _ q _ => ?_
    --> p : ℕ;  x✝¹ : p < n;  q : ℕ;  x✝ : q < n  ⊢ (long)
    simp only [r2, sum_add_distrib, SpinOrbitals.γ, SpinOrbitals.Γ]; ring
  --> ⊢ ∀ (X : ℕ → ℕ → ℝ), psd n X → 0 ≤ S2 n fun p r => X p r * (dl p r * (28 - 2 * ∑ q ∈ range n, ∑ a ∈ range 2, m.γ (md q a) (md q a)) - ((∑ a ∈ range 2, m.γ (md p a) (md r a)) * 13 - ∑ q ∈ range n, ∑ a ∈ range 2, ∑ b ∈ range 2, m.Γ (md p a) (md q b) (md r a) (md q b)))
  · intro X h
    --> X : ℕ → ℕ → ℝ;  h : psd n X
    have g := fun a => out X h (fun p => m.c (md p a) m.Ψ) 15 fun p => by
      --> a p : ℕ
      --> ⊢ (m.total 0) ((m.c (md p a)) m.Ψ) + (m.total 1) ((m.c (md p a)) m.Ψ) = 15 • (m.c (md p a)) m.Ψ
      simp only [m.total_c, m.total_Ψ, map_smul, ds, spinCount]; norm_num; /-> ⊢ 7 • (m.c (md p a)) m.Ψ + SpinOrbitals.δ (md p a % 2) 0 • (m.c (md p a)) m.Ψ + (7 • (m.c (md p a)) m.Ψ + (1 - SpinOrbitals.δ (md p a % 2) 0) • (m.c (md p a)) m.Ψ) = 15 • (m.c (md p a)) m.Ψ -/ module
    --> g : ∀ (a : ℕ), 0 ≤ S2 n fun p r => X p r * (15 * inner ℝ ((m.c (md p a)) m.Ψ) ((m.c (md r a)) m.Ψ) - ∑ q ∈ range n, (inner ℝ ((m.a (md q 0)) ((m.c (md p a)) m.Ψ)) ((m.a (md q 0)) ((m.c (md r a)) m.Ψ)) + inner ℝ ((m.a (md q 1)) ((m.c (md p a)) m.Ψ)) ((m.a (md q 1)) ((m.c (md r a)) m.Ψ))))
    refine (add_nonneg (g 0) (g 1)).trans_eq ?_
    simp only [← S2_add]; refine S2_congr fun p hp r hr => ?_
    --> p : ℕ;  hp : p < n;  r : ℕ;  hr : r < n  ⊢ (long)
    have a : ∀ p q, inner ℝ (m.c q (m.a p m.Ψ)) m.Ψ = m.γ p q := fun p q => m.adjoint _ _ _
    have b : ∀ p q, inner ℝ m.Ψ (m.c q (m.a p m.Ψ)) = m.γ p q := fun p q => by rw [real_inner_comm, a]
    have c : ∀ p q, inner ℝ (m.c p m.Ψ) (m.c q m.Ψ) = SpinOrbitals.δ p q - m.γ p q := fun p q => by
      --> hp : p✝ < n;  q : ℕ  ⊢ inner ℝ ((m.c p) m.Ψ) ((m.c q) m.Ψ) = SpinOrbitals.δ p q - m.γ p q
      rw [m.inner_c, m.normal, mul_one, m.γ_comm]; /-> ⊢ SpinOrbitals.δ p q - inner ℝ ((m.a q) m.Ψ) ((m.a p) m.Ψ) = SpinOrbitals.δ p q - m.γ q p -/ rfl
    have e : ∀ q a, m.Γ q (md r a) q (md p a) = m.Γ (md p a) q (md r a) q := fun q a => by
      --> q a : ℕ  ⊢ m.Γ q (md r a) q (md p a) = m.Γ (md p a) q (md r a) q
      rw [m.Γ_comm, m.Γ_swap_left, m.Γ_swap_right, neg_neg]
    simp only [m.ac, inner_sub_left, inner_sub_right, real_inner_smul_left, real_inner_smul_right, m.G, a, b, c, m.normal, d0, d1, d2, r2, e]
    have k : ∀ p < n, ∀ f : ℕ → ℝ, ∑ q ∈ range n, dl q p * f q = f p := fun p hp f => by simp [dl, hp]
    have dc : dl r p = dl p r := by simp [dl, eq_comm]
    simp only [zero_mul, sum_add_distrib, sum_sub_distrib, k p hp, k r hr, ← mul_sum, sum_const_zero, dc, m.γ_comm (md r _) (md p _)]; ring
  --> ⊢ ∀ (X : ℕ → ℕ → ℝ), psd n X → 0 ≤ S2 n fun p r => X p r * (dl p r * 2 - ∑ a ∈ range 2, m.γ (md p a) (md r a))
  · intro X h
    --> X : ℕ → ℕ → ℝ;  h : psd n X
    have g := fun a => Fock.sum_inner_nonneg h fun p => m.c (md p a) m.Ψ
    --> g : ∀ (a : ℕ), 0 ≤ ∑ i ∈ range n, ∑ j ∈ range n, X i j * inner ℝ ((m.c (md i a)) m.Ψ) ((m.c (md j a)) m.Ψ)
    refine (add_nonneg (g 0) (g 1)).trans_eq ?_
    --> ⊢ ∑ i ∈ range n, ∑ j ∈ range n, X i j * inner ℝ ((m.c (md i 0)) m.Ψ) ((m.c (md j 0)) m.Ψ) + ∑ i ∈ range n, ∑ j ∈ range n, X i j * inner ℝ ((m.c (md i 1)) m.Ψ) ((m.c (md j 1)) m.Ψ) = …
    simp only [← sum_add_distrib]; refine S2_congr fun p _ q _ => ?_
    --> p : ℕ;  x✝¹ : p < n;  q : ℕ;  x✝ : q < n
    --> ⊢ X p q * inner ℝ ((m.c (md p 0)) m.Ψ) ((m.c (md q 0)) m.Ψ) + X p q * inner ℝ ((m.c (md p 1)) m.Ψ) ((m.c (md q 1)) m.Ψ) = X p q * (dl p q * 2 - ∑ a ∈ range 2, m.γ (md p a) (md q a))
    simp only [r2, m.inner_c, m.normal, d0, SpinOrbitals.γ, real_inner_comm (m.a (md p _) _)]; /-> ⊢ X p q * (dl p q * 1 - inner ℝ ((m.a (md p 0)) m.Ψ) ((m.a (md q 0)) m.Ψ)) + X p q * (dl p q * 1 - inner ℝ ((m.a (md p 1)) m.Ψ) ((m.a (md q 1)) m.Ψ)) = X p q * (dl p q * 2 - (inner ℝ ((m.a (md p 0)) m.Ψ) ((m.a (md q 0)) m.Ψ) + inner ℝ ((m.a (md p 1)) m.Ψ) ((m.a (md q 1)) m.Ψ))) -/ ring
  --> ⊢ ∀ p < n, ∀ q < n, ∀ r < n, ∀ s < n, … = ∑ a ∈ range 2, ∑ b ∈ range 2, m.Γ (md q a) (md p b) (md s a) (md r b)
  · intro p _ q _ r _ s _
    --> p : ℕ;  a✝³ : p < n;  q : ℕ;  a✝² : q < n;  r : ℕ;  a✝¹ : r < n;  s : ℕ;  a✝ : s < n
    beta_reduce; rw [sum_comm]; /-> ⊢ ∑ y ∈ range 2, ∑ x ∈ range 2, m.Γ (md p x) (md q y) (md r x) (md s y) = … -/ exact sum_congr rfl fun _ _ => sum_congr rfl fun _ _ => by rw [m.Γ_swap_left, m.Γ_swap_right, neg_neg]

theorem conds {ψ : Config 14 → ℝ} {e : ℕ → Space → ℝ} (hP : Pauli 7 ψ) (hψ : Rapid ψ) (normal : ∫ x, ψ x ^ 2 = 1)
    (he : ∀ p < n, Rapid (e p)) (on : ∀ p < n, ∀ q < n, ∫ y, e p y * e q y = if p = q then 1 else 0) : Conds n (gam ψ e) (Gam ψ e) := by
  obtain ⟨m, h1, h2⟩ := exists_spinOrbitals (n := 2 * n) (· % 2) (f := fun p => e (p / 2)) (by norm_num) hP hψ normal (fun p h => he _ (by omega))
    (psd_congr (A := fun _ _ => 0) (fun x => by simp) fun p hp q hq => by
      --> p : ℕ;  hp : p < 2 * n;  q : ℕ;  hq : q < 2 * n
      --> ⊢ 0 = SpinOrbitals.δ p q - SpinOrbitals.δ (p % 2) (q % 2) * ∫ (y : Space), e (p / 2) y * e (q / 2) y
      rw [on _ (by omega) _ (by omega)]; simp only [SpinOrbitals.δ]; /-> ⊢ 0 = (if p = q then 1 else 0) - (if p % 2 = q % 2 then 1 else 0) * if p / 2 = q / 2 then 1 else 0 -/ split_ifs <;> first | omega | simp)
  --> m : SpinOrbitals (fun x => x % 2) (spinCount 14 7)
  --> h1 : ∀ p < 2 * n, ∀ q < 2 * n, p % 2 = q % 2 → m.γ p q = spinRdm₁ 7 ψ (p % 2) (e (p / 2)) (e (q / 2))
  --> h2 : ∀ p < 2 * n, ∀ q < 2 * n, ∀ r < 2 * n, ∀ s < 2 * n, p % 2 = r % 2 → q % 2 = s % 2 → m.Γ p q r s = spinRdm₂ 7 ψ (p % 2) (q % 2) (e (p / 2)) (e (q / 2)) (e (r / 2)) (e (s / 2))
  have C := conds_modes m n
  --> C : Conds n (fun p r => ∑ a ∈ range 2, m.γ (md p a) (md r a)) fun p q r s => ∑ a ∈ range 2, ∑ b ∈ range 2, m.Γ (md p a) (md q b) (md r a) (md s b)
  have k : ∀ p < n, ∀ a ∈ range 2, md p a < 2 * n ∧ md p a % 2 = a ∧ md p a / 2 = p := by simp only [md, mem_range]; /-> ⊢ ∀ p < n, ∀ a < 2, 2 * p + a < 2 * n ∧ (2 * p + a) % 2 = a ∧ (2 * p + a) / 2 = p -/ omega
  have a : ∀ p < n, ∀ r < n, ∑ a ∈ range 2, m.γ (md p a) (md r a) = gam ψ e p r := fun p hp r hr => by
    --> p : ℕ;  hp : p < n;  r : ℕ;  hr : r < n  ⊢ ∑ a ∈ range 2, m.γ (md p a) (md r a) = gam ψ e p r
    rw [gam, sum_by_spin 7]; refine sum_congr rfl fun a ha => ?_
    --> a : ℕ;  ha : a ∈ range 2  ⊢ m.γ (md p a) (md r a) = ∑ i with spin 7 i = a, rdm₁ ψ i (e p) (e r)
    have x := k p hp a ha; have y := k r hr a ha
    --> x : md p a < 2 * n ∧ md p a % 2 = a ∧ md p a / 2 = p
    --> y : md r a < 2 * n ∧ md r a % 2 = a ∧ md r a / 2 = r
    rw [h1 _ x.1 _ y.1 (x.2.1.trans y.2.1.symm)]; /-> ⊢ spinRdm₁ 7 ψ (md p a % 2) (e (md p a / 2)) (e (md r a / 2)) = ∑ i with spin 7 i = a, rdm₁ ψ i (e p) (e r) -/ simp only [x.2, y.2, spinRdm₁]
  have b : ∀ p < n, ∀ q < n, ∀ r < n, ∀ s < n, ∑ a ∈ range 2, ∑ b ∈ range 2, m.Γ (md p a) (md q b) (md r a) (md s b) = Gam ψ e p q r s := fun p hp q hq r hr s hs => by
    --> p : ℕ;  hp : p < n;  q : ℕ;  hq : q < n;  r : ℕ;  hr : r < n;  s : ℕ;  hs : s < n
    --> ⊢ ∑ a ∈ range 2, ∑ b ∈ range 2, m.Γ (md p a) (md q b) (md r a) (md s b) = Gam ψ e p q r s
    rw [Gam, sum_by_spin 7]; refine sum_congr rfl fun a ha => ?_
    --> a : ℕ;  ha : a ∈ range 2
    --> ⊢ … = ∑ i with spin 7 i = a, ∑ j with j ≠ i, rdm₂ ψ i j (fun y => e p (y 0) * e q (y 1)) fun y => e r (y 0) * e s (y 1)
    have : ∀ (i : Fin 14) (f : Fin 14 → ℝ), ∑ j with j ≠ i, f j = ∑ b ∈ range 2, ∑ j with spin 7 j = b ∧ j ≠ i, f j := fun i f => by
      --> i : Fin 14;  f : Fin 14 → ℝ
      --> ⊢ ∑ j with j ≠ i, f j = ∑ b ∈ range 2, ∑ j with spin 7 j = b ∧ j ≠ i, f j
      rw [sum_filter, sum_by_spin 7]; /-> ⊢ (∑ s ∈ range 2, ∑ i_1 with spin 7 i_1 = s, if i_1 ≠ i then f i_1 else 0) = … -/ simp only [← sum_filter, filter_filter]
    simp only [this]; rw [sum_comm]; refine sum_congr rfl fun b hb => ?_
    --> b : ℕ;  hb : b ∈ range 2
    --> ⊢ … = ∑ x with spin 7 x = a, ∑ j with spin 7 j = b ∧ j ≠ x, rdm₂ ψ x j (fun y => e p (y 0) * e q (y 1)) fun y => e r (y 0) * e s (y 1)
    have x := k p hp a ha; have y := k r hr a ha; have u := k q hq b hb; have v := k s hs b hb
    --> x : md p a < 2 * n ∧ md p a % 2 = a ∧ md p a / 2 = p
    --> y : md r a < 2 * n ∧ md r a % 2 = a ∧ md r a / 2 = r
    --> u : md q b < 2 * n ∧ md q b % 2 = b ∧ md q b / 2 = q
    --> v : md s b < 2 * n ∧ md s b % 2 = b ∧ md s b / 2 = s
    rw [h2 _ x.1 _ u.1 _ y.1 _ v.1 (x.2.1.trans y.2.1.symm) (u.2.1.trans v.2.1.symm)]; /-> ⊢ spinRdm₂ 7 ψ (md p a % 2) (md q b % 2) (e (md p a / 2)) (e (md q b / 2)) (e (md r a / 2)) (e (md s b / 2)) = … -/ simp only [x.2, y.2, u.2, v.2, spinRdm₂]
  have c : ∀ p < n, ∀ r < n, _ := fun p hp r hr => sum_congr (s₁ := range n) rfl fun q hq => b p hp q (mem_range.1 hq) r hr q (mem_range.1 hq)
  --> c : ∀ p < n, ∀ r < n, ∑ q ∈ range n, ∑ a ∈ range 2, ∑ b ∈ range 2, m.Γ (md p a) (md q b) (md r a) (md q b) = ∑ q ∈ range n, Gam ψ e p q r q
  have d := sum_congr (s₁ := range n) rfl fun q hq => a q (mem_range.1 hq) q (mem_range.1 hq)
  --> d : ∑ q ∈ range n, ∑ a ∈ range 2, m.γ (md q a) (md q a) = ∑ q ∈ range n, gam ψ e q q
  exact ⟨fun X h => (C.q X h).trans_eq (S4_congr fun p hp q hq r hr s hs => by simp only [a, b, hp, hq, hr, hs]),
    fun X t h => (C.g1 X t h).trans_eq (S4_congr fun p hp q hq r hr s hs => by simp only [a, b, hp, hq, hr, hs]),
    fun X h => (C.g2 X h).trans_eq (S4_congr fun p hp q hq r hr s hs => by simp only [a, b, hp, hq, hr, hs]),
    fun X h => (C.d X h).trans_eq (S2_congr fun p hp q hq => by rw [a p hp q hq, c p hp q hq]),
    fun X h => (C.m X h).trans_eq (S2_congr fun p hp q hq => by rw [a p hp q hq, c p hp q hq, d]),
    fun X h => (C.h X h).trans_eq (S2_congr fun p hp q hq => by rw [a p hp q hq]),
    fun p hp q hq r hr s hs => (b p hp q hq r hr s hs).symm.trans ((C.s p hp q hq r hr s hs).trans (b q hq p hp s hs r hr))⟩

def certW (XQ X1 X2 : T4) (XD XM : ℕ → ℕ → ℝ) (a b c d : ℕ) : ℝ :=
  XQ a b c d + X1 a c d b - 2 * X2 a d c b - X2 a c d b + (XM a c - XD a c) * dl b d
def certH (n : ℕ) (XQ X1 X2 : T4) (XD XM XH t : ℕ → ℕ → ℝ) (a c : ℕ) : ℝ :=
  (∑ k ∈ range n, (XQ k c a k + XQ c k k a - 2 * XQ k c k a - 2 * XQ c k a k + X1 a k c k + 3 * X2 a k c k)) -
  (∑ r ∈ range n, ∑ s ∈ range n, (X1 a c r s + X1 r s a c) * t r s) + 13 * (XD a c - XM a c) - 2 * (∑ k ∈ range n, XM k k) * dl a c - XH a c
def certC (n : ℕ) (XQ X1 : T4) (XM XH t : ℕ → ℕ → ℝ) : ℝ :=
  S2 n (fun p q => 4 * XQ p q p q - 2 * XQ p q q p) + S4 n (fun p q r s => X1 p q r s * (t p q * t r s)) + ∑ k ∈ range n, (28 * XM k k + 2 * XH k k)

theorem Conds.cert0 {γ Γ} (C : Conds n γ Γ) {XQ X1 X2 : T4} {XD XM XH : ℕ → ℕ → ℝ} (t) (hQ : Psd4 n XQ) (h1 : Psd4 n X1) (h2 : Psd4 n X2)
    (hD : psd n XD) (hM : psd n XM) (hH : psd n XH) :
    0 ≤ S4 n (fun p q r s => certW XQ X1 X2 XD XM p q r s * Γ p q r s) + S2 n (fun p r => certH n XQ X1 X2 XD XM XH t p r * γ p r) + certC n XQ X1 XM XH t := by
  have a1 := C.q _ hQ; have a2 := C.g1 _ t h1; have a3 := C.g2 _ h2; have a4 := C.d _ hD; have a5 := C.m _ hM; have a6 := C.h _ hH
  --> a1 : 0 ≤ S4 n fun p q r s => XQ p q r s * (dl p r * dl q s * 4 - dl p s * dl q r * 2 - dl p r * γ s q * 2 - dl q s * γ r p * 2 + dl p s * γ r q + dl q r * γ s p + Γ p q r s)
  --> a2 : 0 ≤ S4 n fun p q r s => X1 p q r s * (dl q s * γ p r + Γ p s q r - t p q * γ r s - t r s * γ p q + t p q * t r s)
  --> a3 : 0 ≤ S4 n fun p q r s => X2 p q r s * (dl q s * γ p r * 3 - Γ p s r q * 2 - Γ p s q r)
  --> a4 : 0 ≤ S2 n fun p r => XD p r * (γ p r * 13 - ∑ q ∈ range n, Γ p q r q)
  --> a5 : 0 ≤ S2 n fun p r => XM p r * (dl p r * (28 - 2 * ∑ q ∈ range n, γ q q) - (γ p r * 13 - ∑ q ∈ range n, Γ p q r q))
  --> a6 : 0 ≤ S2 n fun p r => XH p r * (dl p r * 2 - γ p r)
  have dc : ∀ p q, dl p q = dl q p := by simp [dl, eq_comm]
  have tr : ∀ f : ℕ → ℕ → ℝ, ∑ p ∈ range n, ∑ q ∈ range n, f p q * dl p q = ∑ p ∈ range n, f p p := fun f => sum_congr rfl fun p hp => by simp [dl, mem_range.1 hp]
  have k0 : ∀ (X : ℕ → ℕ → ℝ) (c : ℝ), S2 n (fun p r => X p r * (dl p r * c)) = (∑ k ∈ range n, X k k) * c := fun X c => by
    --> X : ℕ → ℕ → ℝ;  c : ℝ  ⊢ (S2 n fun p r => X p r * (dl p r * c)) = (∑ k ∈ range n, X k k) * c
    simp only [S2, ← mul_assoc, ← sum_mul, tr]
  have k : ∀ X : T4, S4 n (fun a c r s => X a c r s * (dl r s * γ a c)) = S2 n fun a c => (∑ k ∈ range n, X a c k k) * γ a c := fun X =>
    S2_congr fun a _ c _ => k0 _ _
  have b1 : S4 n (fun p q r s => XQ p q r s * (dl p r * γ s q)) = S2 n fun a c => (∑ k ∈ range n, XQ k c k a) * γ a c := by
    rw [s12, s34, s23, s12]; /-> ⊢ (S4 n fun p q r s => XQ r q s p * (dl r s * γ p q)) = S2 n fun a c => (∑ k ∈ range n, XQ k c k a) * γ a c -/ exact k _
  have b2 : S4 n (fun p q r s => XQ p q r s * (dl q s * γ r p)) = S2 n fun a c => (∑ k ∈ range n, XQ c k a k) * γ a c := by
    rw [s23, s12]; /-> ⊢ (S4 n fun p q r s => XQ q r p s * (dl r s * γ p q)) = S2 n fun a c => (∑ k ∈ range n, XQ c k a k) * γ a c -/ exact k _
  have b3 : S4 n (fun p q r s => XQ p q r s * (dl p s * γ r q)) = S2 n fun a c => (∑ k ∈ range n, XQ k c a k) * γ a c := by
    rw [s12, s23, s12]; /-> ⊢ (S4 n fun p q r s => XQ r q p s * (dl r s * γ p q)) = S2 n fun a c => (∑ k ∈ range n, XQ k c a k) * γ a c -/ exact k _
  have b4 : S4 n (fun p q r s => XQ p q r s * (dl q r * γ s p)) = S2 n fun a c => (∑ k ∈ range n, XQ c k k a) * γ a c := by
    rw [s34, s23, s12]; /-> ⊢ (S4 n fun p q r s => XQ q r s p * (dl r s * γ p q)) = S2 n fun a c => (∑ k ∈ range n, XQ c k k a) * γ a c -/ exact k _
  have b5 : ∀ X : T4, S4 n (fun p q r s => X p q r s * (dl q s * γ p r)) = S2 n fun a c => (∑ k ∈ range n, X a k c k) * γ a c := fun X => by
    --> X : T4
    --> ⊢ (S4 n fun p q r s => X p q r s * (dl q s * γ p r)) = S2 n fun a c => (∑ k ∈ range n, X a k c k) * γ a c
    rw [s23]; /-> ⊢ (S4 n fun p q r s => X p r q s * (dl r s * γ p q)) = S2 n fun a c => (∑ k ∈ range n, X a k c k) * γ a c -/ exact k _
  have b6 : ∀ X : T4, S4 n (fun p q r s => X p q r s * Γ p s q r) = S4 n fun a b c d => X a c d b * Γ a b c d := fun X => by rw [s34, s23]
  have b7 : S4 n (fun p q r s => X2 p q r s * Γ p s r q) = S4 n fun a b c d => X2 a d c b * Γ a b c d := by rw [s34, s23, s34]
  have b8 : S4 n (fun p q r s => XQ p q r s * (dl p r * dl q s)) = S2 n fun p q => XQ p q p q := S2_congr fun p hp q hq => by simp [dl, hp, hq]
  have b9 : S4 n (fun p q r s => XQ p q r s * (dl p s * dl q r)) = S2 n fun p q => XQ p q q p := S2_congr fun p hp q hq => by simp [dl, hp, hq]
  have c1 : S4 n (fun p q r s => X1 p q r s * (t r s * γ p q)) = S2 n fun a c => (∑ r ∈ range n, ∑ s ∈ range n, X1 a c r s * t r s) * γ a c := by
    simp only [S2, S4, sum_mul, mul_assoc]
  have c2 : S4 n (fun p q r s => X1 p q r s * (t p q * γ r s)) = S2 n fun a c => (∑ r ∈ range n, ∑ s ∈ range n, X1 r s a c * t r s) * γ a c := by
    rw [s23, s12, s34, s23]; /-> ⊢ (S4 n fun p q r s => X1 r s p q * (t r s * γ p q)) = … -/ simp only [S2, S4, sum_mul, mul_assoc]
  have c3 : ∀ X : ℕ → ℕ → ℝ, S4 n (fun p q r s => X p r * (dl q s * Γ p q r s)) = S2 n fun p r => X p r * ∑ q ∈ range n, Γ p q r q := fun X => by
    --> X : ℕ → ℕ → ℝ
    --> ⊢ (S4 n fun p q r s => X p r * (dl q s * Γ p q r s)) = S2 n fun p r => X p r * ∑ q ∈ range n, Γ p q r q
    rw [s23]; /-> ⊢ (S4 n fun p q r s => X p q * (dl r s * Γ p r q s)) = S2 n fun p r => X p r * ∑ q ∈ range n, Γ p q r q -/ simp only [S2, S4, ← mul_sum, mul_comm (dl _ _), tr]
  have c4 : S2 n (fun p q => dl p q * γ p q) = ∑ k ∈ range n, γ k k := by simp only [S2, mul_comm (dl _ _), tr]
  have m4 : ∀ (X F : T4) (c : ℝ), S4 n (fun p q r s => X p q r s * (F p q r s * c)) = c * S4 n fun p q r s => X p q r s * F p q r s := fun X F c => by
    --> X F : T4;  c : ℝ
    --> ⊢ (S4 n fun p q r s => X p q r s * (F p q r s * c)) = c * S4 n fun p q r s => X p q r s * F p q r s
    rw [← S4_mul]; /-> ⊢ (S4 n fun p q r s => X p q r s * (F p q r s * c)) = S4 n fun p q r s => c * (X p q r s * F p q r s) -/ exact S4_congr (by intros; /-> a✝³ : p✝ < n;  a✝² : q✝ < n;  a✝¹ : r✝ < n;  a✝ : s✝ < n  ⊢ X p✝ q✝ r✝ s✝ * (F p✝ q✝ r✝ s✝ * c) = c * (X p✝ q✝ r✝ s✝ * F p✝ q✝ r✝ s✝) -/ ring)
  have m2 : ∀ X : ℕ → ℕ → ℝ, S2 n (fun p q => X p q * (γ p q * 13)) = 13 * S2 n fun p q => X p q * γ p q := fun X => by
    --> X : ℕ → ℕ → ℝ  ⊢ (S2 n fun p q => X p q * (γ p q * 13)) = 13 * S2 n fun p q => X p q * γ p q
    rw [← S2_mul]; /-> ⊢ (S2 n fun p q => X p q * (γ p q * 13)) = S2 n fun p q => 13 * (X p q * γ p q) -/ exact S2_congr (by intros; /-> a✝¹ : p✝ < n;  a✝ : q✝ < n  ⊢ X p✝ q✝ * (γ p✝ q✝ * 13) = 13 * (X p✝ q✝ * γ p✝ q✝) -/ ring)
  generalize hT : 28 - 2 * ∑ q ∈ range n, γ q q = T at a5
  --> T : ℝ;  hT : 28 - 2 * ∑ q ∈ range n, γ q q = T
  --> a5 : 0 ≤ S2 n fun p r => XM p r * (dl p r * T - (γ p r * 13 - ∑ q ∈ range n, Γ p q r q))
  simp only [mul_add, mul_sub, S4_add, S4_sub, S2_sub, m4, m2, k0] at a1 a2 a3 a4 a5 a6
  --> a1 : 0 ≤ ((((((4 * S4 n fun p q r s => XQ p q r s * (dl p r * dl q s)) - 2 * S4 n fun p q r s => XQ p q r s * (dl p s * dl q r)) - 2 * S4 n fun p q r s => XQ p q r s * (dl p r * γ s q)) - 2 * S4 n fun p q r s => XQ p q r s * (dl q s * γ r p)) + S4 n fun p q r s => XQ p q r s * (dl p s * γ r q)) + S4 n fun p q r s => XQ p q r s * (dl q r * γ s p)) + S4 n fun p q r s => XQ p q r s * Γ p q r s
  --> a2 : 0 ≤ ((((S4 n fun p q r s => X1 p q r s * (dl q s * γ p r)) + S4 n fun p q r s => X1 p q r s * Γ p s q r) - S4 n fun p q r s => X1 p q r s * (t p q * γ r s)) - S4 n fun p q r s => X1 p q r s * (t r s * γ p q)) + S4 n fun p q r s => X1 p q r s * (t p q * t r s)
  --> a3 : 0 ≤ ((3 * S4 n fun p q r s => X2 p q r s * (dl q s * γ p r)) - 2 * S4 n fun p q r s => X2 p q r s * Γ p s r q) - S4 n fun p q r s => X2 p q r s * Γ p s q r
  --> a4 : 0 ≤ (13 * S2 n fun p q => XD p q * γ p q) - S2 n fun p q => XD p q * ∑ q_1 ∈ range n, Γ p q_1 q q_1
  --> a5 : 0 ≤ (∑ k ∈ range n, XM k k) * T - ((13 * S2 n fun p q => XM p q * γ p q) - S2 n fun p q => XM p q * ∑ q_1 ∈ range n, Γ p q_1 q q_1)
  --> a6 : 0 ≤ (∑ k ∈ range n, XH k k) * 2 - S2 n fun p q => XH p q * γ p q
  subst hT
  --> a5 : 0 ≤ (∑ k ∈ range n, XM k k) * (28 - 2 * ∑ q ∈ range n, γ q q) - …
  simp only [certW, certH, certC, sum_add_distrib, sum_sub_distrib, ← mul_sum, add_mul, sub_mul, mul_assoc, S4_add, S4_sub, S4_mul, S2_add, S2_sub, S2_mul, c3, c4]
  linarith [b5 X1, b5 X2, b6 X1, b6 X2]
theorem Conds.cert {γ Γ} (C : Conds n γ Γ) {XQ X1 X2 Z : T4} {XD XM XH : ℕ → ℕ → ℝ} (t) (hQ : Psd4 n XQ) (h1 : Psd4 n X1) (h2 : Psd4 n X2)
    (hD : psd n XD) (hM : psd n XM) (hH : psd n XH) :
    0 ≤ S4 n (fun p q r s => (certW XQ X1 X2 XD XM p q r s + (Z p q r s - Z q p s r)) * Γ p q r s) + S2 n (fun p r => certH n XQ X1 X2 XD XM XH t p r * γ p r) + certC n XQ X1 XM XH t := by
  have e : S4 n (fun p q r s => Z q p s r * Γ p q r s) = S4 n fun p q r s => Z p q r s * Γ p q r s := by
    rw [s12, s34]; /-> ⊢ (S4 n fun p q r s => Z p q r s * Γ q p s r) = S4 n fun p q r s => Z p q r s * Γ p q r s -/ exact S4_congr fun p hp q hq r hr s hs => by rw [C.s p hp q hq r hr s hs]
  simp only [add_mul, sub_mul, S4_add, S4_sub]
  --> ⊢ 0 ≤ ((S4 n fun p q r s => certW XQ X1 X2 XD XM p q r s * Γ p q r s) + ((S4 n fun p q r s => Z p q r s * Γ p q r s) - S4 n fun p q r s => Z q p s r * Γ p q r s) + …) + certC n XQ X1 XM XH t
  linarith only [e, C.cert0 t hQ h1 h2 hD hM hH]
end W
end
end

-- Module Hop
section
noncomputable section
namespace W
open QM Finset Function
open QM.FockSpace (hop rapid_hop)
set_option maxHeartbeats 250000
set_option autoImplicit false
variable {ψ χ : Config 14 → ℝ} {f g f' g' o : Space → ℝ} {i j : Fin 14}

theorem rapid_sl (h : Rapid ψ) (x i) : Rapid fun y : Space => ψ (update x i y) := h.comp (by fun_prop : Proper fun y : Space => update x i y)
theorem imul {E : Type} [NormedAddCommGroup E] [NormedSpace ℝ E] [MeasureSpace E] [BorelSpace E] [FiniteDimensional ℝ E] [(volume : Measure E).IsAddHaarMeasure]
    {f g : E → ℝ} (a : Rapid f) (b : Rapid g) : Integrable fun x => f x * g x := (a.mul_slow b.slow).integrable
theorem hop_adj (hf : Rapid f) (hg : Rapid g) (a : Rapid ψ) (b : Rapid χ) : ∫ x, hop i f g ψ x * χ x = ∫ x, ψ x * hop i g f χ x := by
  rw [integral_insertNth (n := 13) (imul (rapid_hop i hf hg a) b) i, integral_insertNth (n := 13) (imul a (rapid_hop i hg hf b)) i]
  --> ⊢ ∫ (z : Config 13) (y : Space), hop i f g ψ (i.insertNth y z) * χ (i.insertNth y z) = ∫ (z : Config 13) (y : Space), ψ (i.insertNth y z) * hop i g f χ (i.insertNth y z)
  congr 1; funext z
  --> z : Config 13  ⊢ ∫ (y : Space), … = ∫ (y : Space), …
  simp only [hop_ten (n := 13), ten, Fin.insertNth_apply_same, Fin.removeNth_insertNth]
  --> ⊢ ∫ (y : Space), f y * reduce i g ψ z * χ (i.insertNth y z) = ∫ (y : Space), ψ (i.insertNth y z) * (g y * reduce i f χ z)
  trans (∫ y, f y * χ (i.insertNth y z)) * reduce i g ψ z
  --> ⊢ … = (∫ (y : Space), f y * χ (i.insertNth y z)) * reduce i g ψ z
  · rw [← integral_mul_const]; congr 1; funext y; /-> y : Space  ⊢ f y * reduce i g ψ z * χ (i.insertNth y z) = f y * χ (i.insertNth y z) * reduce i g ψ z -/ ring
  --> ⊢ (∫ (y : Space), f y * χ (i.insertNth y z)) * reduce i g ψ z = …
  trans (∫ y, g y * ψ (i.insertNth y z)) * reduce i f χ z
  --> ⊢ … = (∫ (y : Space), g y * ψ (i.insertNth y z)) * reduce i f χ z
  · exact mul_comm _ _
  --> ⊢ (∫ (y : Space), g y * ψ (i.insertNth y z)) * reduce i f χ z = …
  · rw [← integral_mul_const]; congr 1; funext y; /-> y : Space  ⊢ g y * ψ (i.insertNth y z) * reduce i f χ z = ψ (i.insertNth y z) * (g y * reduce i f χ z) -/ ring
theorem hop_same (x) : hop i f g (hop i f' g' ψ) x = (∫ y, g y * f' y) * hop i f g' ψ x := by
  simp only [hop, update_self, update_idem, ← mul_assoc, integral_mul_const]; /-> ⊢ (f (x i) * ∫ (a : Space), g a * f' a) * ∫ (y : Space), g' y * ψ (update x i y) = (∫ (y : Space), g y * f' y) * f (x i) * ∫ (y : Space), g' y * ψ (update x i y) -/ ring
theorem hop_two (h : i ≠ j) (x) : hop i f g (hop j f' g' ψ) x = f (x i) * f' (x j) * ∫ y, ∫ z, g y * g' z * ψ (update (update x i y) j z) := by
  simp only [hop, update_of_ne h.symm, ← integral_const_mul]; congr 1; funext y; congr 1; funext z; /-> y z : Space  ⊢ f (x i) * (g y * (f' (x j) * (g' z * ψ (update (update x i y) j z)))) = f (x i) * f' (x j) * (g y * g' z * ψ (update (update x i y) j z)) -/ ring
theorem swap_two (hg : Rapid g) (hg' : Rapid g') (a : Rapid ψ) (x : Config 14) :
    ∫ y, ∫ z, g y * g' z * ψ (update (update x i y) j z) = ∫ z, ∫ y, g' z * g y * ψ (update (update x i y) j z) := by
  obtain ⟨C, hC⟩ := a.decay 0
  --> C : ℝ;  hC : ∀ (x : Config 14), (1 + ‖x‖) ^ 0 * |ψ x| ≤ C
  rw [integral_integral_swap]; /-> ⊢ ∫ (y : Space) (x_1 : Space), g x_1 * g' y * ψ (update (update x i x_1) j y) = … -/ simp only [mul_comm (g _)]
  --> ⊢ Integrable (uncurry fun y z => g y * g' z * ψ (update (update x i y) j z)) (volume.prod volume)
  exact (hg.integrable.mul_prod hg'.integrable).mul_bdd (c := C)
    (a.1.comp (Continuous.measurable ((continuous_const.update i continuous_fst).update j continuous_snd))).aestronglyMeasurable (.of_forall fun p => by simpa using hC _)
theorem hop_comm (h : i ≠ j) (hg : Rapid g) (hg' : Rapid g') (a : Rapid ψ) : hop i f g (hop j f' g' ψ) = hop j f' g' (hop i f g ψ) := by
  funext x; rw [hop_two h, hop_two h.symm, swap_two hg hg' a, mul_comm (f _)]; /-> x : Config 14  ⊢ f' (x j) * f (x i) * ∫ (z : Space) (y : Space), g' z * g y * ψ (update (update x i y) j z) = f' (x j) * f (x i) * ∫ (y : Space) (z : Space), g' y * g z * ψ (update (update x j y) i z) -/ simp only [update_comm h]
theorem hop_gram (ho : Rapid o) (hg : Rapid g) (hg' : Rapid g') (a : Rapid ψ) (b : Rapid χ) :
    ∫ x, hop i o g ψ x * hop i o g' χ x = (∫ y, o y * o y) * ∫ x, ψ x * hop i g g' χ x := by
  rw [hop_adj ho hg a (rapid_hop i ho hg' b), ← integral_const_mul]; congr 1; funext x; rw [hop_same]; /-> x : Config 14  ⊢ ψ x * ((∫ (y : Space), o y * o y) * hop i g g' χ x) = (∫ (y : Space), o y * o y) * (ψ x * hop i g g' χ x) -/ ring
theorem hop_rdm : ∫ x, ψ x * hop i f g ψ x = rdm₁ ψ i f g := by
  unfold rdm₁ hop; congr 1; funext x; /-> x : Config 14  ⊢ ψ x * (f (x i) * ∫ (y : Space), g y * ψ (update x i y)) = f (x i) * ψ x * ∫ (y : Space), g y * ψ (update x i y) -/ ring

theorem pauli_sub (a : Rapid χ) (hP : PauliBut 7 j χ) (hg : Rapid g) : ∑ i with i ≠ j, rdm₁ χ i g g ≤ 2 * (∫ y, g y * g y) * ∫ x, χ x * χ x := by
  have r := fun i => rapid_hop i hg hg a
  --> r : ∀ (i : Fin 14), Rapid (hop i g g χ)
  have key : ∀ S : Finset (Fin 14), (∀ i ∈ S, ∀ k ∈ S, i ≠ j ∧ (i.val < 7 ↔ k.val < 7)) → ∑ i ∈ S, rdm₁ χ i g g ≤ (∫ y, g y * g y) * ∫ x, χ x * χ x := fun S hS => by
    --> S : Finset (Fin 14);  hS : ∀ i ∈ S, ∀ k ∈ S, i ≠ j ∧ (↑i < 7 ↔ ↑k < 7)
    --> ⊢ ∑ i ∈ S, rdm₁ χ i g g ≤ (∫ (y : Space), g y * g y) * ∫ (x : Config 14), χ x * χ x
    have cs := cauchy_schwarz a.memLp (Rapid.sum S fun i _ => r i).memLp
    --> cs : (∫ (x : Config 14), χ x * ∑ i ∈ S, hop i g g χ x) ^ 2 ≤ (∫ (x : Config 14), χ x ^ 2) * ∫ (x : Config 14), (∑ i ∈ S, hop i g g χ x) ^ 2
    simp only [sq, sum_mul_sum] at cs; simp only [mul_sum] at cs
    --> cs : (∫ (x : Config 14), ∑ i ∈ S, χ x * hop i g g χ x) * ∫ (x : Config 14), ∑ i ∈ S, χ x * hop i g g χ x ≤ (∫ (x : Config 14), χ x * χ x) * ∫ (x : Config 14), ∑ i ∈ S, ∑ j ∈ S, hop i g g χ x * hop j g g χ x
    rw [integral_finsetSum _ fun i _ => imul a (r i), integral_finsetSum _ fun i _ => integrable_finsetSum _ fun k _ => imul (r i) (r k)] at cs
    --> cs : (∑ i ∈ S, ∫ (a : Config 14), χ a * hop i g g χ a) * ∑ i ∈ S, ∫ (a : Config 14), χ a * hop i g g χ a ≤ (∫ (x : Config 14), χ x * χ x) * ∑ i ∈ S, ∫ (a : Config 14), ∑ i_1 ∈ S, hop i g g χ a * hop i_1 g g χ a
    have e : ∀ i ∈ S, ∫ x, ∑ k ∈ S, hop i g g χ x * hop k g g χ x = (∫ y, g y * g y) * rdm₁ χ i g g := fun i hi => by
      --> i : Fin 14;  hi : i ∈ S
      --> ⊢ ∫ (x : Config 14), ∑ k ∈ S, hop i g g χ x * hop k g g χ x = (∫ (y : Space), g y * g y) * rdm₁ χ i g g
      rw [integral_finsetSum _ fun k _ => imul (r i) (r k), sum_eq_single_of_mem i hi fun k hk ne => ?_, hop_gram hg hg hg a a, hop_rdm]
      --> k : Fin 14;  hk : k ∈ S;  ne : k ≠ i  ⊢ ∫ (a : Config 14), hop i g g χ a * hop k g g χ a = 0
      rw [hop_adj hg hg a (r k)]
      --> ⊢ ∫ (x : Config 14), χ x * hop i g g (hop k g g χ) x = 0
      refine integral_eq_zero_of_ae (.of_forall fun x => ?_)
      --> x : Config 14  ⊢ (fun x => χ x * hop i g g (hop k g g χ) x) x = 0 x
      have h1 := swap_two (i := i) (j := k) hg hg a x
      --> h1 : ∫ (y : Space) (z : Space), g y * g z * χ (update (update x i y) k z) = ∫ (z : Space) (y : Space), g z * g y * χ (update (update x i y) k z)
      have h2 : ∀ z y, χ (update (update x i y) k z) = -χ (update (update x i z) k y) := fun z y => by
        --> z y : Space  ⊢ χ (update (update x i y) k z) = -χ (update (update x i z) k y)
        rw [← hP i k (hS i hi k hk).1 (hS k hk k hk).1 ne.symm (hS i hi k hk).2]
        --> ⊢ χ (update (update x i y) k z) = χ (update (update x i z) k y ∘ ⇑(Equiv.swap i k))
        congr 1; funext l; simp only [comp, update_apply, Equiv.swap_apply_def]; /-> l : Fin 14  ⊢ (if l = k then z else if l = i then y else x l) = if (if l = i then k else if l = k then i else l) = k then y else if (if l = i then k else if l = k then i else l) = i then z else x (if l = i then k else if l = k then i else l) -/ grind
      have h3 : ∫ z, ∫ y, g z * g y * χ (update (update x i y) k z) = -∫ z, ∫ y, g z * g y * χ (update (update x i z) k y) := by
        simp only [← integral_neg]; congr 1; funext z; congr 1; funext y; rw [h2]; /-> z y : Space  ⊢ g z * g y * -χ (update (update x i z) k y) = -(g z * g y * χ (update (update x i z) k y)) -/ ring
      simp only [hop_two ne.symm, Pi.zero_apply]
      --> ⊢ χ x * (g (x i) * g (x k) * ∫ (y : Space) (z : Space), g y * g z * χ (update (update x i y) k z)) = 0
      exact mul_eq_zero_of_right _ (mul_eq_zero_of_right _ (by linarith))
    rw [sum_congr rfl e, ← mul_sum] at cs; simp only [hop_rdm] at cs
    --> cs : (∑ x ∈ S, rdm₁ χ x g g) * ∑ x ∈ S, rdm₁ χ x g g ≤ (∫ (x : Config 14), χ x * χ x) * ((∫ (y : Space), g y * g y) * ∑ x ∈ S, rdm₁ χ x g g)
    have : 0 ≤ (∫ y, g y * g y) * ∫ x, χ x * χ x := mul_nonneg (integral_nonneg fun y => mul_self_nonneg (g y)) (integral_nonneg fun y => mul_self_nonneg (χ y))
    by_contra! h; /-> h : (∫ (y : Space), g y * g y) * ∫ (x : Config 14), χ x * χ x < ∑ i ∈ S, rdm₁ χ i g g  ⊢ False -/ nlinarith
  rw [← sum_filter_add_sum_filter_not _ (fun i : Fin 14 => i.val < 7), mul_assoc, two_mul]
  --> ⊢ ∑ x ∈ {i | i ≠ j} with ↑x < 7, rdm₁ χ x g g + ∑ x ∈ {i | i ≠ j} with ¬↑x < 7, rdm₁ χ x g g ≤ ((∫ (y : Space), g y * g y) * ∫ (x : Config 14), χ x * χ x) + (∫ (y : Space), g y * g y) * ∫ (x : Config 14), χ x * χ x
  exact add_le_add (key _ (by simp only [mem_filter]; tauto)) (key _ (by simp only [mem_filter]; /-> ⊢ ∀ (i : Fin 14), (i ∈ univ ∧ i ≠ j) ∧ ¬↑i < 7 → ∀ (k : Fin 14), (k ∈ univ ∧ k ≠ j) ∧ ¬↑k < 7 → i ≠ j ∧ (↑i < 7 ↔ ↑k < 7) -/ tauto))

variable {n : ℕ} {e : ℕ → Space → ℝ}
theorem int_S2 {E : Type} [MeasureSpace E] {F : ℕ → ℕ → E → ℝ} (h : ∀ p q, Integrable (F p q)) :
    Integrable (fun x => S2 n fun p q => F p q x) ∧ ∫ x, (S2 n fun p q => F p q x) = S2 n fun p q => ∫ x, F p q x := by
  refine ⟨integrable_finsetSum _ fun p _ => integrable_finsetSum _ fun q _ => h p q, ?_⟩
  --> ⊢ (∫ (x : E), S2 n fun p q => F p q x) = S2 n fun p q => ∫ (x : E), F p q x
  unfold S2
  --> ⊢ ∫ (x : E), ∑ p ∈ range n, ∑ q ∈ range n, (fun p q => F p q x) p q = ∑ p ∈ range n, ∑ q ∈ range n, (fun p q => ∫ (x : E), F p q x) p q
  rw [integral_finsetSum _ fun p _ => integrable_finsetSum _ fun q _ => h p q]
  --> ⊢ ∑ i ∈ range n, ∫ (a : E), ∑ i_1 ∈ range n, F i i_1 a = …
  exact sum_congr rfl fun p _ => integral_finsetSum _ fun q _ => h p q
theorem int_S4 {E : Type} [MeasureSpace E] {F : ℕ → ℕ → ℕ → ℕ → E → ℝ} (h : ∀ p q r s, Integrable (F p q r s)) :
    Integrable (fun x => S4 n fun p q r s => F p q r s x) ∧ ∫ x, (S4 n fun p q r s => F p q r s x) = S4 n fun p q r s => ∫ x, F p q r s x :=
  have k := int_S2 (n := n) fun p q => (int_S2 (n := n) (h p q)).1
  ⟨k.1, k.2.trans (S2_congr fun p _ q _ => (int_S2 (h p q)).2)⟩
theorem quad_S2 (M : ℕ → ℕ → ℝ) (v : ℕ → ℝ) : quad n M v = S2 n fun p q => M p q * (v p * v q) := S2_congr (by intros; /-> a✝¹ : p✝ < n;  a✝ : q✝ < n  ⊢ v p✝ * M p✝ q✝ * v q✝ = M p✝ q✝ * (v p✝ * v q✝) -/ ring)
theorem rapid_quad {E : Type} [NormedAddCommGroup E] [NormedSpace ℝ E] [MeasureSpace E] [BorelSpace E]
    {M : E → ℕ → ℕ → ℝ} {v : ℕ → E → ℝ} (a : ∀ p q, Slow fun x => M x p q) (b : ∀ p, Rapid (v p)) : Rapid fun x => quad n (M x) fun p => v p x :=
  Rapid.sum _ fun p _ => Rapid.sum _ fun q _ => ((b p).mul_slow (a p q)).mul_slow (b q).slow

variable (hn : 0 < n) (he : ∀ p, Rapid (e p)) (hon : ∀ p < n, ∀ q < n, ∫ y, e p y * e q y = if p = q then 1 else 0)
include hn he hon
theorem int_quad_hop (a : Rapid χ) (M) : ∫ x, quad n M (fun p => hop i (e 0) (e p) χ x) = S2 n fun p q => M p q * rdm₁ χ i (e p) (e q) := by
  simp only [quad_S2]
  --> ⊢ (∫ (x : Config 14), S2 n fun p q => M p q * (hop i (e 0) (e p) χ x * hop i (e 0) (e q) χ x)) = …
  rw [(int_S2 fun p q => (imul (rapid_hop i (he 0) (he p) a) (rapid_hop i (he 0) (he q) a)).const_mul (M p q)).2]
  --> ⊢ (S2 n fun p q => ∫ (x : Config 14), …) = …
  simp only [integral_const_mul, hop_gram (he 0) (he _) (he _) a a, hon 0 hn 0 hn, if_true, one_mul, hop_rdm]

theorem pauli_mat (a : Rapid χ) (hP : PauliBut 7 j χ) {M} (hM : Numerics.psd n M) :
    ∑ i with i ≠ j, ∫ x, quad n M (fun p => hop i (e 0) (e p) χ x) ≤ ∫ x, (2 * ∑ p ∈ range n, M p p) * χ x ^ 2 := by
  have := psd_trace (B := fun p q => (2 * ∫ x, χ x * χ x) * (∫ y, e p y * e q y) - ∑ i with i ≠ j, rdm₁ χ i (e p) (e q)) hM (fun c => by
    --> c : ℕ → ℝ
    have rg : Rapid fun y => ∑ p ∈ range n, c p * e p y := Rapid.sum _ fun p _ => (he p).const_mul _
    have h := pauli_sub a hP rg
    --> h : (∑ i with i ≠ j, rdm₁ χ i (fun y => ∑ p ∈ range n, c p * e p y) fun y => ∑ p ∈ range n, c p * e p y) ≤ (2 * ∫ (y : Space), (∑ p ∈ range n, c p * e p y) * ∑ p ∈ range n, c p * e p y) * ∫ (x : Config 14), χ x * χ x
    rw [integral_sum_mul_sum _ _ _ _ fun p _ q _ => imul (he p) (he q)] at h
    --> h : … ≤ (2 * ∑ i ∈ range n, ∑ j ∈ range n, (c i * ∫ (x : Space), e i x * e j x) * c j) * ∫ (x : Config 14), χ x * χ x
    have : ∀ i, rdm₁ χ i (fun y => ∑ p ∈ range n, c p * e p y) (fun y => ∑ p ∈ range n, c p * e p y) = quad n (fun p q => rdm₁ χ i (e p) (e q)) c := fun i => by
      --> i : Fin 14
      --> ⊢ (rdm₁ χ i (fun y => ∑ p ∈ range n, c p * e p y) fun y => ∑ p ∈ range n, c p * e p y) = quad n (fun p q => rdm₁ χ i (e p) (e q)) c
      simp only [← Slice.one_rdm]
      --> ⊢ ((Slice.one i).rdm χ … fun y => ∑ p ∈ range n, c p * e p y) = quad n (fun p q => (Slice.one i).rdm χ (e p) (e q)) c
      rw [Slice.rdm_sum a (fun p _ => (he p).weight) rg.weight]
      --> ⊢ (∑ a ∈ range n, c a * (Slice.one i).rdm χ (e a) fun y => ∑ p ∈ range n, c p * e p y) = …
      refine sum_congr rfl fun p _ => ?_
      --> p : ℕ;  x✝ : p ∈ range n
      --> ⊢ (c p * (Slice.one i).rdm χ (e p) fun y => ∑ p ∈ range n, c p * e p y) = ∑ j ∈ range n, c p * … p j * c j
      rw [Slice.rdm_comm a (he p).weight rg.weight, Slice.rdm_sum a (fun p _ => (he p).weight) (he p).weight, mul_sum]
      --> ⊢ ∑ i_1 ∈ range n, c p * (c i_1 * (Slice.one i).rdm χ (e i_1) (e p)) = …
      exact sum_congr rfl fun q _ => by rw [Slice.rdm_comm a (he q).weight (he p).weight]; /-> q : ℕ;  x✝ : q ∈ range n  ⊢ c p * (c q * (Slice.one i).rdm χ (e p) (e q)) = c p * (fun p q => (Slice.one i).rdm χ (e p) (e q)) p q * c q -/ ring
    simp only [this] at h
    --> h : ∑ x with x ≠ j, quad n (fun p q => rdm₁ χ x (e p) (e q)) c ≤ …
    show 0 ≤ quad n _ c
    --> ⊢ 0 ≤ quad n … c
    rw [quad_sub, quad_mul, quad_sum, quad]; linarith) fun p _ q _ => by
      --> p : ℕ;  x✝¹ : p < n;  q : ℕ;  x✝ : q < n
      --> ⊢ ((2 * ∫ (x : Config 14), χ x * χ x) * ∫ (y : Space), e p y * e q y) - ∑ i with i ≠ j, rdm₁ χ i (e p) (e q) = ((2 * ∫ (x : Config 14), χ x * χ x) * ∫ (y : Space), e q y * e p y) - ∑ i with i ≠ j, rdm₁ χ i (e q) (e p)
      simp only [← Slice.one_rdm, Slice.rdm_comm a (he p).weight (he q).weight, mul_comm (e p _)]
  --> this : 0 ≤ ∑ i ∈ range n, ∑ j_1 ∈ range n, M i j_1 * (((2 * ∫ (x : Config 14), χ x * χ x) * ∫ (y : Space), e i y * e j_1 y) - ∑ i_1 with i_1 ≠ j, rdm₁ χ i_1 (e i) (e j_1))
  simp only [int_quad_hop hn he hon a, integral_const_mul, S2, sq]
  --> ⊢ ∑ x with x ≠ j, ∑ x_1 ∈ range n, ∑ x_2 ∈ range n, M x_1 x_2 * rdm₁ χ x (e x_1) (e x_2) ≤ (2 * ∑ p ∈ range n, M p p) * ∫ (a : Config 14), χ a * χ a
  rw [sum_comm, mul_sum, sum_mul, ← sub_nonneg, ← sum_sub_distrib]
  --> ⊢ 0 ≤ ∑ x ∈ range n, ((2 * M x x * ∫ (a : Config 14), χ a * χ a) - ∑ x_1 with x_1 ≠ j, ∑ x_2 ∈ range n, M x x_2 * rdm₁ χ x_1 (e x) (e x_2))
  refine this.trans_eq (sum_congr rfl fun p hp => ?_)
  --> p : ℕ;  hp : p ∈ range n
  --> ⊢ ∑ j_1 ∈ range n, M p j_1 * (((2 * ∫ (x : Config 14), χ x * χ x) * ∫ (y : Space), e p y * e j_1 y) - ∑ i with i ≠ j, rdm₁ χ i (e p) (e j_1)) = (2 * M p p * ∫ (a : Config 14), χ a * χ a) - ∑ x with x ≠ j, ∑ x_1 ∈ range n, M p x_1 * rdm₁ χ x (e p) (e x_1)
  simp only [mul_sub, sum_sub_distrib]; congr 1
  --> ⊢ ∑ x ∈ range n, M p x * ((2 * ∫ (x : Config 14), χ x * χ x) * ∫ (y : Space), e p y * e x y) = 2 * M p p * ∫ (a : Config 14), χ a * χ a
  · rw [sum_congr rfl fun q hq => by rw [hon p (mem_range.1 hp) q (mem_range.1 hq)]]; simp [mem_range.1 hp]; /-> ⊢ M p p * (2 * ∫ (x : Config 14), χ x * χ x) = 2 * M p p * ∫ (a : Config 14), χ a * χ a -/ ring
  --> ⊢ ∑ x ∈ range n, M p x * ∑ i with i ≠ j, rdm₁ χ i (e p) (e x) = …
  · simp only [mul_sum]; /-> ⊢ ∑ x ∈ range n, ∑ i with i ≠ j, M p x * rdm₁ χ i (e p) (e x) = … -/ exact sum_comm

def QQ (n : ℕ) (e : ℕ → Space → ℝ) (j : Fin 14) (ψ : Config 14 → ℝ) (x : Config 14) : ℝ := ψ x - ∑ q ∈ range n, hop j (e q) (e q) ψ x
omit hn hon in theorem rapid_QQ (a : Rapid ψ) : Rapid (QQ n e j ψ) := a.sub (Rapid.sum _ fun q _ => rapid_hop j (he q) (he q) a)

theorem pauli_cells (a : Rapid ψ) (hP : Pauli 7 ψ) {ι : Space → ℕ} {L : ℕ} (hι : ∀ y, ι y ≤ L) (sl : ∀ f : ℕ → ℝ, Slow fun y => f (ι y))
    {M : ℕ → ℕ → ℕ → ℝ} (hM : ∀ k ≤ L, Numerics.psd n (M k)) :
    ∑ i with i ≠ j, ∫ x, quad n (M (ι (x j))) (fun p => QQ n e j (hop i (e 0) (e p) ψ) x) ≤ ∫ x, (2 * ∑ p ∈ range n, M (ι (x j)) p p) * QQ n e j ψ x ^ 2 := by
  have r : Rapid (QQ n e j ψ) := rapid_QQ he a
  have rk := fun k => r.slow_mul (slow_at (sl (dl k)) j)
  --> rk : ∀ (k : ℕ), Rapid fun x => dl k (ι (x j)) * QQ n e j ψ x
  have := sum_le_sum (s := range (L + 1)) fun k hk => pauli_mat (j := j) hn he hon (rk k) (fun a b ha hb hab hs x => by
    --> k : ℕ;  hk : k ∈ range (L + 1);  a b : Fin 14;  ha : a ≠ j;  hb : b ≠ j;  hab : a ≠ b
    --> hs : ↑a < 7 ↔ ↑b < 7;  x : Fin 14 → Space
    --> ⊢ (fun x => dl k (ι (x j)) * QQ n e j ψ x) (x ∘ ⇑(Equiv.swap a b)) = -(fun x => dl k (ι (x j)) * QQ n e j ψ x) x
    simp only [QQ, hP a b hab hs, pauliBut_hop hP j _ _ a b ha hb hab hs, sum_neg_distrib, comp_apply, Equiv.swap_apply_of_ne_of_ne ha.symm hb.symm]; ring) (hM k (mem_range_succ_iff.1 hk))
  --> this : (∑ i ∈ range (L + 1), ∑ i_1 with i_1 ≠ j, ∫ (x : Config 14), quad n (M i) fun p => hop i_1 (e 0) (e p) (fun x => dl i (ι (x j)) * QQ n e j ψ x) x) ≤ ∑ i ∈ range (L + 1), ∫ (x : Config 14), (2 * ∑ p ∈ range n, M i p p) * (dl i (ι (x j)) * QQ n e j ψ x) ^ 2
  rw [sum_comm, ← integral_finsetSum _ fun k _ => (rk k).memLp.integrable_sq.const_mul _] at this
  --> this : (∑ y with y ≠ j, ∑ x ∈ range (L + 1), ∫ (x_1 : Config 14), quad n (M x) fun p => hop y (e 0) (e p) (fun x_2 => dl x (ι (x_2 j)) * QQ n e j ψ x_2) x_1) ≤ ∫ (a : Config 14), ∑ i ∈ range (L + 1), (2 * ∑ p ∈ range n, M i p p) * (dl i (ι (a j)) * QQ n e j ψ a) ^ 2
  refine le_of_eq_of_le (sum_congr rfl fun i hi => ?_) (this.trans_eq ?_)
  --> i : Fin 14;  hi : i ∈ {i | i ≠ j}
  --> ⊢ (∫ (x : Config 14), …) = ∑ x ∈ range (L + 1), ∫ (x_1 : Config 14), quad n (M x) fun p => hop i (e 0) (e p) (fun x_2 => dl x (ι (x_2 j)) * QQ n e j ψ x_2) x_1
  · have ne : i ≠ j := (mem_filter.1 hi).2
    rw [← integral_finsetSum _ fun k _ => (rapid_quad (M := fun _ => M k) (fun _ _ => .const _) fun p => rapid_hop i (he 0) (he p) (rk k)).integrable]
    --> ⊢ … = ∫ (a : Config 14), ∑ i_1 ∈ range (L + 1), quad n (M i_1) fun p => hop i (e 0) (e p) (fun x => dl i_1 (ι (x j)) * QQ n e j ψ x) a
    congr 1; funext x
    --> x : Config 14
    --> ⊢ (quad n (M (ι (x j))) …) = ∑ i_1 ∈ range (L + 1), quad n (M i_1) fun p => hop i (e 0) (e p) … x
    have e1 : ∀ k p, hop i (e 0) (e p) (fun x => dl k (ι (x j)) * QQ n e j ψ x) x = dl k (ι (x j)) * QQ n e j (hop i (e 0) (e p) ψ) x := fun k p => by
      --> k p : ℕ
      --> ⊢ hop i (e 0) (e p) (fun x => dl k (ι (x j)) * QQ n e j ψ x) x = dl k (ι (x j)) * QQ n e j (hop i (e 0) (e p) ψ) x
      trans dl k (ι (x j)) * hop i (e 0) (e p) (QQ n e j ψ) x
      --> ⊢ … = dl k (ι (x j)) * hop i (e 0) (e p) (QQ n e j ψ) x
      · simp only [hop, update_of_ne ne.symm, ← integral_const_mul]; congr 1; funext y; /-> y : Space  ⊢ e 0 (x i) * (e p y * (dl k (ι (x j)) * QQ n e j ψ (update x i y))) = dl k (ι (x j)) * (e 0 (x i) * (e p y * QQ n e j ψ (update x i y))) -/ ring
      --> ⊢ dl k (ι (x j)) * hop i (e 0) (e p) (QQ n e j ψ) x = dl k (ι (x j)) * QQ n e j (hop i (e 0) (e p) ψ) x
      congr 1
      --> ⊢ hop i (e 0) (e p) (QQ n e j ψ) x = QQ n e j (hop i (e 0) (e p) ψ) x
      have i1 := fun q (_ : q ∈ range n) => imul (he p) (rapid_sl (rapid_hop j (he q) (he q) a) x i)
      --> i1 : ∀ q ∈ range n, Integrable (fun x_2 => e p x_2 * hop j (e q) (e q) ψ (update x i x_2)) volume
      rw [hop]; simp only [QQ, ← hop_comm ne (he _) (he _) a, mul_sub, mul_sum]
      --> ⊢ e 0 (x i) * ∫ (y : Space), e p y * ψ (update x i y) - ∑ i_1 ∈ range n, e p y * hop j (e i_1) (e i_1) ψ (update x i y) = hop i (e 0) (e p) ψ x - ∑ x_1 ∈ range n, hop i (e 0) (e p) (hop j (e x_1) (e x_1) ψ) x
      rw [integral_sub (imul (he p) (rapid_sl a x i)) (integrable_finsetSum _ i1), integral_finsetSum _ i1, mul_sub, mul_sum]; /-> ⊢ (e 0 (x i) * ∫ (a : Space), e p a * ψ (update x i a)) - ∑ i_1 ∈ range n, e 0 (x i) * ∫ (a : Space), e p a * hop j (e i_1) (e i_1) ψ (update x i a) = … -/ rfl
    simp only [e1]
    --> ⊢ … = ∑ x_1 ∈ range (L + 1), quad n (M x_1) fun p => dl x_1 (ι (x j)) * QQ n e j (hop i (e 0) (e p) ψ) x
    rw [sum_eq_single_of_mem (ι (x j)) (mem_range_succ_iff.2 (hι _)) fun k _ h => by simp [quad, dl, h]]; /-> ⊢ … = quad n (M (ι (x j))) fun p => dl (ι (x j)) (ι (x j)) * QQ n e j (hop i (e 0) (e p) ψ) x -/ simp [dl]
  --> ⊢ ∫ (a : Config 14), ∑ i ∈ range (L + 1), (2 * ∑ p ∈ range n, M i p p) * (dl i (ι (a j)) * QQ n e j ψ a) ^ 2 = …
  · congr 1; funext x
    --> x : Config 14
    --> ⊢ ∑ i ∈ range (L + 1), (2 * ∑ p ∈ range n, M i p p) * (dl i (ι (x j)) * QQ n e j ψ x) ^ 2 = …
    rw [sum_eq_single_of_mem (ι (x j)) (mem_range_succ_iff.2 (hι _)) fun k _ h => by simp [dl, h]]; /-> ⊢ … * (dl (ι (x j)) (ι (x j)) * QQ n e j ψ x) ^ 2 = (2 * ∑ p ∈ range n, M (ι (x j)) p p) * QQ n e j ψ x ^ 2 -/ simp [dl]

theorem pair_bound (a : Rapid ψ) (hP : Pauli 7 ψ) {ι : Space → ℕ} {L : ℕ} (hι : ∀ y, ι y ≤ L) (sl : ∀ f : ℕ → ℝ, Slow fun y => f (ι y))
    {M X : ℕ → ℕ → ℕ → ℝ} {C : ℕ → ℕ → ℝ} {R : T4} (hM : ∀ k ≤ L, Numerics.psd n (M k)) {w : Space → ℝ} {b : ℕ → Space → ℝ} (hw : Slow w) (hb : ∀ p, Rapid (b p))
    (s1 : ∀ z u, Rapid u → quad n (X (ι z)) (fun p => ∫ y, e p y * u y) ≤
      ∫ y, 1 / ‖y - z‖ * ((w y * u y + ∑ p ∈ range n, b p y * ∫ y, e p y * u y) * u y))
    (s2 : ∀ v : ℕ → Space → ℝ, (∀ p, Rapid (v p)) → S4 n (fun p q r s => R p q r s * ((∫ y, e q y * v p y) * ∫ y, e s y * v r y)) ≤
      ∫ y, (quad n (X (ι y)) (fun p => v p y) + quad n C (fun p => v p y) + quad n (M (ι y)) fun p => v p y - ∑ q ∈ range n, e q y * ∫ y, e q y * v p y)) :
    S4 n (fun p q r s => R p q r s * Gam ψ e p q r s) ≤ (∑ i, ∑ j, ∫ x, 1 / ‖x i - x j‖ * (TT n w b e i ψ x * ψ x)) +
      13 * ∑ i, S2 n (fun p q => C p q * rdm₁ ψ i (e p) (e q)) + ∑ j, ∫ x, (2 * ∑ p ∈ range n, M (ι (x j)) p p) * QQ n e j ψ x ^ 2 := by
  have o1 : ∫ y, e 0 y * e 0 y = 1 := by simpa using hon 0 hn 0 hn
  have key : ∀ i j, j ≠ i → S4 n (fun p q r s => R p q r s * rdm₂ ψ i j (fun y => e p (y 0) * e q (y 1)) fun y => e r (y 0) * e s (y 1)) ≤
      (∫ x, 1 / ‖x i - x j‖ * (TT n w b e i ψ x * ψ x)) + S2 n (fun p q => C p q * rdm₁ ψ i (e p) (e q)) +
      ∫ x, quad n (M (ι (x j))) (fun p => QQ n e j (hop i (e 0) (e p) ψ) x) := by
    intro i j ne
    --> i j : Fin 14;  ne : j ≠ i
    have v := fun p => rapid_hop i (he 0) (he p) a
    --> v : ∀ (p : ℕ), Rapid (hop i (e 0) (e p) ψ)
    have i1 := (rapid_quad (n := n) (M := fun x : Config 14 => X (ι (x j))) (fun p q => slow_at (sl fun k => X k p q) j) v).integrable
    --> i1 : Integrable (fun x => quad n (X (ι (x j))) fun p => hop i (e 0) (e p) ψ x) volume
    have i2 := (rapid_quad (n := n) (M := fun x : Config 14 => C) (fun p q => .const _) v).integrable
    --> i2 : Integrable (fun x => quad n C fun p => hop i (e 0) (e p) ψ x) volume
    have i3 := (rapid_quad (n := n) (M := fun x : Config 14 => M (ι (x j))) (fun p q => slow_at (sl fun k => M k p q) j) fun p => rapid_QQ (n := n) (j := j) he (v p)).integrable
    --> i3 : Integrable (fun x => quad n (M (ι (x j))) fun p => QQ n e j (hop i (e 0) (e p) ψ) x) volume
    have k1 := (Slice.one i).integral_le i1 ((weight_rep i j).mul_rapid ((rapid_TT (m := n) hw hb he i a).mul_slow a.slow)).integrable fun x => by
      --> x : Config 14
      --> ⊢ (∫ (y : Space), quad n (X (ι ((Slice.one i).put x y j))) fun p => hop i (e 0) (e p) ψ ((Slice.one i).put x y)) ≤ ∫ (y : Space), 1 / ‖(Slice.one i).put x y i - (Slice.one i).put x y j‖ * (TT n w b e i ψ ((Slice.one i).put x y) * ψ ((Slice.one i).put x y))
      simp only [Slice.one_put, TT, hop, update_self, update_idem, update_of_ne ne]
      --> ⊢ (∫ (y : Space), quad n (X (ι (x j))) fun p => e 0 y * ∫ (y : Space), e p y * ψ (update x i y)) ≤ ∫ (y : Space), 1 / ‖y - x j‖ * ((w y * ψ (update x i y) + ∑ p ∈ range n, b p y * ∫ (y : Space), e p y * ψ (update x i y)) * ψ (update x i y))
      refine le_of_eq_of_le ?_ (s1 (x j) _ (rapid_sl a x i))
      --> ⊢ … = quad n (X (ι (x j))) fun p => …
      refine Eq.trans ?_ (one_mul _)
      --> ⊢ (∫ (y : Space), quad n (X (ι (x j))) fun p => e 0 y * ∫ (y : Space), e p y * ψ (update x i y)) = 1 * quad n (X (ι (x j))) fun p => ∫ (y : Space), e p y * ψ (update x i y)
      rw [← o1, ← integral_mul_const]; congr 1; funext y
      --> y : Space  ⊢ (quad n (X (ι (x j))) …) = e 0 y * e 0 y * …
      rw [quad_S2, quad_S2, ← S2_mul]; /-> ⊢ (S2 n fun p q => X (ι (x j)) p q * ((e 0 y * …) * (e 0 y * ∫ (y : Space), e q y * ψ (update x i y)))) = S2 n fun p q => e 0 y * e 0 y * (X (ι (x j)) p q * ((∫ (y : Space), e p y * ψ (update x i y)) * ∫ (y : Space), e q y * ψ (update x i y))) -/ exact S2_congr (by intros; /-> a✝¹ : p✝ < n;  a✝ : q✝ < n  ⊢ X (ι (x j)) p✝ q✝ * ((e 0 y * ∫ (y : Space), e p✝ y * ψ (update x i y)) * (e 0 y * ∫ (y : Space), e q✝ y * ψ (update x i y))) = e 0 y * e 0 y * (X (ι (x j)) p✝ q✝ * ((∫ (y : Space), e p✝ y * ψ (update x i y)) * ∫ (y : Space), e q✝ y * ψ (update x i y))) -/ ring)
    --> k1 : (∫ (x : Config 14), quad n (X (ι (x j))) fun p => hop i (e 0) (e p) ψ x) ≤ ∫ (x : Config 14), 1 / ‖x i - x j‖ * (TT n w b e i ψ x * ψ x)
    have i4 := int_S4 (n := n) fun p q r s => (imul (rapid_hop j (he 0) (he q) (v p)) (rapid_hop j (he 0) (he s) (v r))).const_mul (R p q r s)
    have k2 := (Slice.one j).integral_le i4.1 ((i1.fun_add i2).fun_add i3) fun x => by
      --> x : Config 14  ⊢ (long)
      have h : ∀ f g (χ : Config 14 → ℝ) y, hop j f g χ (update x j y) = f y * ∫ y, g y * χ (update x j y) := by intros; /-> y✝ : Space  ⊢ hop j f✝ g✝ χ✝ (update x j y✝) = f✝ y✝ * ∫ (y : Space), g✝ y * χ✝ (update x j y) -/ simp [hop]
      simp only [Slice.one_put, QQ, h, update_self]
      refine le_of_eq_of_le ?_ (s2 _ fun p => rapid_sl (v p) x j)
      --> ⊢ (∫ (y : Space), S4 n fun p q r s => R p q r s * ((e 0 y * ∫ (y : Space), e q y * hop i (e 0) (e p) ψ (update x j y)) * (e 0 y * ∫ (y : Space), e s y * hop i (e 0) (e r) ψ (update x j y)))) = S4 n fun p q r s => R p q r s * ((∫ (y : Space), e q y * hop i (e 0) (e p) ψ (update x j y)) * ∫ (y : Space), e s y * hop i (e 0) (e r) ψ (update x j y))
      refine Eq.trans ?_ (one_mul _)
      --> ⊢ (∫ (y : Space), S4 n fun p q r s => R p q r s * ((e 0 y * ∫ (y : Space), e q y * hop i (e 0) (e p) ψ (update x j y)) * (e 0 y * ∫ (y : Space), e s y * hop i (e 0) (e r) ψ (update x j y)))) = 1 * S4 n fun p q r s => R p q r s * ((∫ (y : Space), e q y * hop i (e 0) (e p) ψ (update x j y)) * ∫ (y : Space), e s y * hop i (e 0) (e r) ψ (update x j y))
      rw [← o1, ← integral_mul_const]; congr 1; funext y
      --> y : Space  ⊢ (S4 n …) = e 0 y * e 0 y * …
      rw [← S4_mul]; /-> ⊢ … = S4 n fun p q r s => e 0 y * e 0 y * (R p q r s * …) -/ exact S4_congr (by intros; /-> a✝³ : p✝ < n;  a✝² : q✝ < n;  a✝¹ : r✝ < n;  a✝ : s✝ < n  ⊢ R p✝ q✝ r✝ s✝ * ((e 0 y * ∫ (y : Space), e q✝ y * hop i (e 0) (e p✝) ψ (update x j y)) * (e 0 y * ∫ (y : Space), e s✝ y * hop i (e 0) (e r✝) ψ (update x j y))) = e 0 y * e 0 y * (R p✝ q✝ r✝ s✝ * ((∫ (y : Space), e q✝ y * hop i (e 0) (e p✝) ψ (update x j y)) * ∫ (y : Space), e s✝ y * hop i (e 0) (e r✝) ψ (update x j y))) -/ ring)
    --> k2 : (∫ (x : Config 14), S4 n fun p q r s => R p q r s * (hop j (e 0) (e q) (hop i (e 0) (e p) ψ) x * hop j (e 0) (e s) (hop i (e 0) (e r) ψ) x)) ≤ ∫ (x : Config 14), ((quad n (X (ι (x j))) fun p => hop i (e 0) (e p) ψ x) + quad n C fun p => hop i (e 0) (e p) ψ x) + quad n (M (ι (x j))) fun p => QQ n e j (hop i (e 0) (e p) ψ) x
    rw [i4.2, integral_add (i1.fun_add i2) i3, integral_add i1 i2, int_quad_hop hn he hon a] at k2
    --> k2 : (S4 n fun p q r s => ∫ (x : Config 14), …) ≤ ((∫ (a : Config 14), quad n (X (ι (a j))) fun p => hop i (e 0) (e p) ψ a) + S2 n fun p q => C p q * rdm₁ ψ i (e p) (e q)) + ∫ (a : Config 14), quad n (M (ι (a j))) fun p => QQ n e j (hop i (e 0) (e p) ψ) a
    refine le_of_eq_of_le (S4_congr fun p _ q _ r _ s _ => ?_) (k2.trans (by linarith))
    --> p : ℕ;  x✝³ : p < n;  q : ℕ;  x✝² : q < n;  r : ℕ;  x✝¹ : r < n;  s : ℕ;  x✝ : s < n
    --> ⊢ (R p q r s * …) = ∫ (x : Config 14), R p q r s * (hop j (e 0) (e q) (hop i (e 0) (e p) ψ) x * hop j (e 0) (e s) (hop i (e 0) (e r) ψ) x)
    rw [integral_const_mul, hop_gram (he 0) (he q) (he s) (v p) (v r), hop_comm ne (he s) (he r) a,
      hop_gram (he 0) (he p) (he r) a (rapid_hop j (he q) (he s) a), Fock.integral_hop_hop a (he r) (he s), if_neg ne, o1, one_mul, one_mul]
  have := sum_le_sum (s := univ) fun i _ => sum_le_sum (s := univ.filter (· ≠ i)) fun j hj => key i j (mem_filter.1 hj).2
  --> this : (∑ i, ∑ i_1 with i_1 ≠ i, S4 n fun p q r s => R p q r s * rdm₂ ψ i i_1 (fun y => e p (y 0) * e q (y 1)) fun y => e r (y 0) * e s (y 1)) ≤ ∑ i, ∑ i_1 with i_1 ≠ i, (((∫ (x : Config 14), 1 / ‖x i - x i_1‖ * (TT n w b e i ψ x * ψ x)) + S2 n fun p q => C p q * rdm₁ ψ i (e p) (e q)) + ∫ (x : Config 14), quad n (M (ι (x i_1))) fun p => QQ n e i_1 (hop i (e 0) (e p) ψ) x)
  simp only [sum_add_distrib] at this
  --> this : … ≤ ((∑ x, ∑ x_1 with x_1 ≠ x, ∫ (x_2 : Config 14), 1 / ‖x_2 x - x_2 x_1‖ * (TT n w b e x ψ x_2 * ψ x_2)) + ∑ x, ∑ x_1 with x_1 ≠ x, S2 n fun p q => C p q * rdm₁ ψ x (e p) (e q)) + ∑ x, ∑ x_1 with x_1 ≠ x, ∫ (x_2 : Config 14), quad n (M (ι (x_2 x_1))) fun p => QQ n e x_1 (hop x (e 0) (e p) ψ) x_2
  refine le_of_eq_of_le ?_ (this.trans (add_le_add (le_of_eq ?_) ?_))
  --> ⊢ … = ∑ i, ∑ i_1 with i_1 ≠ i, S4 n fun p q r s => R p q r s * rdm₂ ψ i i_1 (fun y => e p (y 0) * e q (y 1)) fun y => e r (y 0) * e s (y 1)
  · have sw : ∀ (s : Finset (Fin 14)) (f : Fin 14 → ℕ → ℝ), ∑ a ∈ s, ∑ p ∈ range n, f a p = ∑ p ∈ range n, ∑ a ∈ s, f a p := fun _ _ => sum_comm
    simp only [S4, sw, Gam, mul_sum]
  --> ⊢ ((∑ x, ∑ x_1 with x_1 ≠ x, ∫ (x_2 : Config 14), 1 / ‖x_2 x - x_2 x_1‖ * (TT n w b e x ψ x_2 * ψ x_2)) + ∑ x, ∑ x_1 with x_1 ≠ x, S2 n fun p q => C p q * rdm₁ ψ x (e p) (e q)) = … + …
  · congr 1
    --> ⊢ ∑ x, … = ∑ i, …
    · exact sum_congr rfl fun i _ => sum_filter_of_ne fun j _ h e => h (by simp [e])
    --> ⊢ (∑ x, ∑ x_1 with x_1 ≠ x, S2 n fun p q => C p q * rdm₁ ψ x (e p) (e q)) = 13 * ∑ i, S2 n fun p q => C p q * rdm₁ ψ i (e p) (e q)
    · rw [mul_sum]; /-> ⊢ … = ∑ i, 13 * … -/ exact sum_congr rfl fun i _ => by simp [filter_ne']
  --> ⊢ (∑ x, ∑ x_1 with x_1 ≠ x, ∫ (x_2 : Config 14), quad n (M (ι (x_2 x_1))) fun p => QQ n e x_1 (hop x (e 0) (e p) ψ) x_2) ≤ …
  · rw [sum_comm' (t' := univ) (s' := fun j => univ.filter (· ≠ j)) (by simp [eq_comm])]
    --> ⊢ (∑ y, ∑ x with x ≠ y, ∫ (x_1 : Config 14), quad n (M (ι (x_1 y))) fun p => QQ n e y (hop x (e 0) (e p) ψ) x_1) ≤ …
    exact sum_le_sum fun j _ => pauli_cells hn he hon a hP hι sl hM
end W
end
end

-- Module LocPair
section
noncomputable section
namespace W
open QM Finset Numerics Real Filter Topology
set_option maxHeartbeats 500000
set_option autoImplicit false
variable (H : Grid.Facts) {s l k : ℕ} {x : Space} {a r : ℝ}

theorem preE_eq (s m k p r) : preE s m k p r = ∑ l ∈ range k, lwt l m * lE s l p r := by
  induction k with
  --> ⊢ preE s m 0 p r = ∑ l ∈ range 0, lwt l m * lE s l p r
  | zero => rw [preE]; /-> ⊢ (if 0 = 0 then 0 else preE s m (0 - 1) p r + lwt (0 - 1) m * lE s (0 - 1) p r) = ∑ l ∈ range 0, lwt l m * lE s l p r -/ simp
  --> ih : preE s m k p r = ∑ l ∈ range k, lwt l m * lE s l p r
  --> ⊢ preE s m (k + 1) p r = ∑ l ∈ range (k + 1), lwt l m * lE s l p r
  | succ k ih => rw [preE]; /-> ⊢ (if k + 1 = 0 then 0 else preE s m (k + 1 - 1) p r + lwt (k + 1 - 1) m * lE s (k + 1 - 1) p r) = … -/ simp [ih, sum_range_succ]
theorem preA_eq (s m k p r) : preA s m k p r = ∑ l ∈ range k, lwt l m * lA s l p r := by
  induction k with
  --> ⊢ preA s m 0 p r = ∑ l ∈ range 0, lwt l m * lA s l p r
  | zero => rw [preA]; /-> ⊢ (if 0 = 0 then 0 else preA s m (0 - 1) p r + lwt (0 - 1) m * lA s (0 - 1) p r) = ∑ l ∈ range 0, lwt l m * lA s l p r -/ simp
  --> ih : preA s m k p r = ∑ l ∈ range k, lwt l m * lA s l p r
  --> ⊢ preA s m (k + 1) p r = ∑ l ∈ range (k + 1), lwt l m * lA s l p r
  | succ k ih => rw [preA]; /-> ⊢ (if k + 1 = 0 then 0 else preA s m (k + 1 - 1) p r + lwt (k + 1 - 1) m * lA s (k + 1 - 1) p r) = … -/ simp [ih, sum_range_succ]
theorem sum_min (f : ℕ → ℝ) (k L) : ∑ l ∈ range (min k L), f l = ∑ l ∈ range L, if l < k then f l else 0 := by
  rw [← sum_filter]; congr 1; ext; simp [and_comm]
def cut (f : ℕ → ℝ) (l : ℕ) : ℝ := if l < LL then f l else 0
theorem cut_out (f) : ∀ l ≥ LL, cut f l = 0 := fun _ h => if_neg (not_lt.2 h)
theorem quad_lE (c) : quad ln (lE s l) c = 1 / wb s l * lin ln (ee s l) c ^ 2 := by unfold lE; /-> ⊢ quad ln (fun p r => 1 / wb s l * (ee s l p * ee s l r)) c = 1 / wb s l * lin ln (ee s l) c ^ 2 -/ rw [quad_mul, quad_lin, sq]
theorem quad_lA (c) : quad ln (lA s l) c = rho (l + 1) / (4 * wb s l) * lin ln (nv s (l + 1)) c ^ 2 + dh l / rho (l + 1) / (4 * ltt s l) * lin ln (nq s l) c ^ 2 := by
  unfold lA; /-> ⊢ quad ln (fun p r => rho (l + 1) / (4 * wb s l) * (nv s (l + 1) p * nv s (l + 1) r) + dh l / rho (l + 1) / (4 * ltt s l) * (nq s l p * nq s l r)) c = … -/ rw [quad_add, quad_mul, quad_mul, quad_lin, quad_lin, sq, sq]
theorem int_lin {n} {e : ℕ → Space → ℝ} {u : Space → ℝ} (he : ∀ p, Rapid (e p)) (hu : Rapid u) (c) :
    Integrable (fun x => lin n (e · x) c * u x) ∧ ∫ x, lin n (e · x) c * u x = lin n c fun p => ∫ x, e p x * u x := by
  have i := fun p (_ : p ∈ range n) => (imul (he p) hu).const_mul (c p)
  --> i : ∀ p ∈ range n, Integrable (fun x => c p * (e p x * u x)) volume
  have : ∀ x, lin n (e · x) c * u x = ∑ p ∈ range n, c p * (e p x * u x) := fun x => by rw [lin, sum_mul]; /-> x : Space  ⊢ ∑ i ∈ range n, e i x * c i * u x = ∑ p ∈ range n, c p * (e p x * u x) -/ exact sum_congr rfl (by intros; /-> a✝ : x✝ ∈ range n  ⊢ e x✝ x * c x✝ * u x = c x✝ * (e x✝ x * u x) -/ ring)
  simp only [this]
  --> ⊢ Integrable (fun x => ∑ p ∈ range n, c p * (e p x * u x)) volume ∧ ∫ (x : Space), ∑ p ∈ range n, c p * (e p x * u x) = …
  exact ⟨integrable_finsetSum _ i, by rw [integral_finsetSum _ i]; /-> ⊢ ∑ i ∈ range n, ∫ (a : Space), c i * (e i a * u a) = lin n c fun p => ∫ (x : Space), e p x * u x -/ simp only [integral_const_mul, lin]⟩
theorem nrm {ω : Space} (hr : 0 ≤ r) (h : ‖ω‖ = 1) : ‖Li + r • ω - Li‖ = r := by simp [norm_smul, h, hr]
include H
theorem core (hs : s < 2) {D : Space → ℝ} (d0 : ∀ᵐ x, 0 < D x) (w1 : Weight D) (w2 : Weight fun x => 1 / ‖x - Li‖ * (1 / D x))
    (Z : ℕ → ℕ → ℝ) (I J : ℕ → ℝ) (hI : (∀ a p, Z a p = 0) ∨ ∀ l < LL, ∫ x in cell l, D x ≤ I l) (hJ : ∀ l < LL, ∫ x in cell l, 1 / ‖x - Li‖ * (1 / D x) ≤ J l) (c : ℕ → ℝ) :
    ∃ F : Space → ℝ, Integrable F ∧
      (∀ᵐ x, ∀ u, 2 * (lin ln (ef s · x) (fun a => lin ln (Z a) c) * u) - F x ≤ 1 / D x * ((ww a s x * u + lin ln (fnc a s · x) c) * u)) ∧
      quad ln (fun p r => ∑ a ∈ range ln, Z a p * (2 * kd a r + lT s a r) - ∑ a ∈ range ln, ∑ b ∈ range ln, (∑ l ∈ range LL, I l * lE s l a b) * (Z a p * Z b r)
        - ∑ l ∈ range LL, J l * lA s l p r) c ≤ 2 * lin ln (fun a => lin ln (Z a) c) c - ∫ x, F x := by
  obtain ⟨ζ, hζ⟩ : ∃ ζ : ℕ → ℝ, ∀ a, lin ln (Z a) c = ζ a := ⟨_, fun _ => rfl⟩
  have i1 := (rapid_step H (cut_out fun l => lin ln (ee s l) ζ * lin ln (nv s (l + 1)) c / wb s l)).integrable
  --> i1 : Integrable (fun x => cut (fun l => lin ln (ee s l) ζ * lin ln (nv s (l + 1)) c / wb s l) (ix x)) volume
  have i2 := integral_step H (cut_out fun l => quad ln (lE s l) ζ) w1
  --> i2 : Integrable (fun x => cut (fun l => quad ln (lE s l) ζ) (ix x) * D x) volume ∧ ∫ (x : Space), cut (fun l => quad ln (lE s l) ζ) (ix x) * D x = ∑ l ∈ range LL, cut (fun l => quad ln (lE s l) ζ) l * ∫ (x : Space) in cell l, D x
  have i3 := integral_step H (cut_out fun l => quad ln (lA s l) c) w2
  --> i3 : Integrable (fun x => cut (fun l => quad ln (lA s l) c) (ix x) * (1 / ‖x - Li‖ * (1 / D x))) volume ∧ ∫ (x : Space), cut (fun l => quad ln (lA s l) c) (ix x) * (1 / ‖x - Li‖ * (1 / D x)) = ∑ l ∈ range LL, cut (fun l => quad ln (lA s l) c) l * ∫ (x : Space) in cell l, 1 / ‖x - Li‖ * (1 / D x)
  simp only [hζ]
  --> ⊢ ∃ F, Integrable F volume ∧ (∀ᵐ (x : Space), ∀ (u : ℝ), 2 * ((lin ln (fun x_1 => ef s x_1 x) fun a => ζ a) * u) - F x ≤ …) ∧ … ≤ 2 * lin ln (fun a => ζ a) c - ∫ (x : Space), F x
  refine ⟨_, (i2.1.fun_add i3.1).sub i1, ?_, ?_⟩
  --> ⊢ ∀ᵐ (x : Space), ∀ (u : ℝ), … - ((fun i => cut (fun l => quad ln (lE s l) ζ) (ix i) * D i + cut (fun l => quad ln (lA s l) c) (ix i) * (1 / ‖i - Li‖ * (1 / D i))) - fun x => cut (fun l => lin ln (ee s l) ζ * lin ln (nv s (l + 1)) c / wb s l) (ix x)) x ≤ …
  · filter_upwards [d0, volume.ae_ne Li] with x d0 ne u
    --> x : Space;  d0 : 0 < D x;  ne : x ≠ Li;  u : ℝ
    have := winf_pos H
    --> this : 0 < winf
    rcases le_or_gt LL (ix x) with h | h
    --> h : LL ≤ ix x
    · simp only [Pi.sub_apply, cut_out _ _ h, ef, ee_out h, lin_zero, ww, fnc_out H ((le_ix H (LL_le H)).1 h)]
      --> ⊢ 2 * (0 * u) - (0 * D x + 0 * (1 / ‖x - Li‖ * (1 / D x)) - 0) ≤ 1 / D x * (((2 * winf + 0) * u + 0) * u)
      have : 0 ≤ 1 / D x * winf * u ^ 2 := by positivity
      linarith
    --> h : ix x < LL
    have m := (mem_cell H (h.trans_le (LL_le H))).2 rfl
    --> m : x ∈ cell (ix x)
    have p := norm_sub_pos_iff.2 ne
    --> p : 0 < ‖x - Li‖
    obtain ⟨c1, c2, c3, c4⟩ := H.2.2.1 s hs _ h
    --> c1 : 0 < wb s (ix x);  c2 : wb s (ix x) ≤ lW s (ix x);  c3 : 0 < ltt s (ix x)
    --> c4 : (ltt s (ix x) - nq s (ix x) ln) * dh (ix x) ≤ (lW s (ix x) - wb s (ix x)) * (rho (ix x) * rho (ix x + 1))
    have b0 := wb_le (a := a) H hs h p m.1 m.2.le
    --> b0 : wb s (ix x) + ltt s (ix x) * hh a (ix x) ‖x - Li‖ ≤ lW s (ix x) + nq s (ix x) ln * hh a (ix x) ‖x - Li‖
    obtain ⟨b1, b2⟩ := hh_bd (a := a) H h p m.1 m.2.le
    --> b1 : 0 ≤ hh a (ix x) ‖x - Li‖;  b2 : hh a (ix x) ‖x - Li‖ * ‖x - Li‖ ≤ dh (ix x) / rho (ix x + 1)
    simp only [Pi.sub_apply, cut, if_pos h, ef, ww, fnc_in H h m.1 m.2.le, mul_comm (nq _ _ _), lin_add, lin_mul, quad_lE, quad_lA]
    have k : ∀ z B β h r R δ wb t w D : ℝ, 0 < D → 0 < r → r ≤ R → 0 < wb → 0 < t → 0 ≤ h → h * r ≤ δ → wb + t * h ≤ w →
        2 * (z * u) - (1 / wb * z ^ 2 * D + (R / (4 * wb) * B ^ 2 + δ / (4 * t) * β ^ 2) * (1 / r * (1 / D)) - z * B / wb) ≤ 1 / D * ((w * u + (B + h * β)) * u) := by
      intro z B β h r R δ wb t w D _ _ a _ _ _ b c
      --> d0✝ : ∀ᵐ (x : Space), 0 < D✝ x;  w1 : Weight D✝;  w2 : Weight fun x => 1 / ‖x - Li‖ * (1 / D✝ x)
      --> hI : (∀ (a p : ℕ), Z a p = 0) ∨ ∀ l < LL, ∫ (x : Space) in cell l, D✝ x ≤ I l
      --> hJ : ∀ l < LL, ∫ (x : Space) in cell l, 1 / ‖x - Li‖ * (1 / D✝ x) ≤ J l
      --> hζ : ∀ (a : ℕ), lin ln (Z a) c✝ = ζ a
      --> i1 : Integrable (fun x => cut (fun l => lin ln (ee s l) ζ * lin ln (nv s (l + 1)) c✝ / Numerics.wb s l) (ix x)) volume
      --> i2 : Integrable (fun x => … * D✝ x) volume ∧ ∫ (x : Space), … * D✝ x = ∑ l ∈ range LL, cut (fun l => quad ln (lE s l) ζ) l * ∫ (x : Space) in cell l, D✝ x
      --> i3 : Integrable (fun x => cut (fun l => quad ln (lA s l) c✝) (ix x) * (1 / ‖x - Li‖ * (1 / D✝ x))) volume ∧ ∫ (x : Space), cut (fun l => quad ln (lA s l) c✝) (ix x) * (1 / ‖x - Li‖ * (1 / D✝ x)) = ∑ l ∈ range LL, cut (fun l => quad ln (lA s l) c✝) l * ∫ (x : Space) in cell l, 1 / ‖x - Li‖ * (1 / D✝ x)
      --> d0 : 0 < D✝ x
      --> b0 : Numerics.wb s (ix x) + ltt s (ix x) * hh a✝⁵ (ix x) ‖x - Li‖ ≤ lW s (ix x) + nq s (ix x) ln * hh a✝⁵ (ix x) ‖x - Li‖
      --> b1 : 0 ≤ hh a✝⁵ (ix x) ‖x - Li‖;  b2 : hh a✝⁵ (ix x) ‖x - Li‖ * ‖x - Li‖ ≤ dh (ix x) / rho (ix x + 1)
      --> z B β h r R δ wb t w D : ℝ;  a✝⁴ : 0 < D;  a✝³ : 0 < r;  a : r ≤ R;  a✝² : 0 < wb;  a✝¹ : 0 < t
      --> a✝ : 0 ≤ h;  b : h * r ≤ δ;  c : wb + t * h ≤ w
      rw [← sub_nonneg] at a b c ⊢
      --> a : 0 ≤ R - r;  b : 0 ≤ δ - h * r;  c : 0 ≤ w - (wb + t * h)
      --> ⊢ 0 ≤ 1 / D * ((w * u + (B + h * β)) * u) - (2 * (z * u) - …)
      refine le_of_le_of_eq (b := ((2 * wb * u + B - 2 * z * D) ^ 2 / (4 * wb) + h * (2 * t * u + β) ^ 2 / (4 * t) + (w - (wb + t * h)) * u ^ 2 + (R - r) * B ^ 2 / (4 * wb * r) + (δ - h * r) * β ^ 2 / (4 * t * r)) / D) (by positivity) ?_
      --> ⊢ ((2 * wb * u + B - 2 * z * D) ^ 2 / (4 * wb) + h * (2 * t * u + β) ^ 2 / (4 * t) + (w - (wb + t * h)) * u ^ 2 + (R - r) * B ^ 2 / (4 * wb * r) + (δ - h * r) * β ^ 2 / (4 * t * r)) / D = …
      field_simp; /-> ⊢ ((2 * wb * u + B - 2 * z * D) ^ 2 * t + wb * h * (2 * u * t + β) ^ 2 + wb * u ^ 2 * 4 * t * (w - (wb + h * t))) * r + B ^ 2 * t * (R - r) + wb * β ^ 2 * (δ - h * r) = wb * u * 4 * t * r * (u * w + (B + h * β)) - (2 * wb * u * z * D * 4 * t * r - (z ^ 2 * D ^ 2 * 4 * t * r + (B ^ 2 * t * R + wb * β ^ 2 * δ) - B * z * D * 4 * t * r)) -/ ring
    exact k _ _ _ _ _ _ _ _ _ _ _ d0 p m.2.le c1 c3 b1 b2 (by unfold lW at b0; /-> b0 : … ≤ winf + nv s (ix x + 1) ln + …  ⊢ wb s (ix x) + ltt s (ix x) * hh a (ix x) ‖x - Li‖ ≤ 2 * winf + (nv s (ix x + 1) ln + hh a (ix x) ‖x - Li‖ * nq s (ix x) ln) -/ linarith)
  --> ⊢ … ≤ 2 * lin ln (fun a => ζ a) c - ∫ (x : Space), ((fun i => cut (fun l => quad ln (lE s l) ζ) (ix i) * D i + cut (fun l => quad ln (lA s l) c) (ix i) * (1 / ‖i - Li‖ * (1 / D i))) - fun x => cut (fun l => lin ln (ee s l) ζ * lin ln (nv s (l + 1)) c / wb s l) (ix x)) x
  · rw [integral_sub' (i2.1.fun_add i3.1) i1, integral_add i2.1 i3.1, i2.2, i3.2, integral_step1 H (cut_out _)]
    --> ⊢ … ≤ 2 * lin ln (fun a => ζ a) c - (((∑ l ∈ range LL, cut (fun l => quad ln (lE s l) ζ) l * ∫ (x : Space) in cell l, D x) + ∑ l ∈ range LL, cut (fun l => quad ln (lA s l) c) l * ∫ (x : Space) in cell l, 1 / ‖x - Li‖ * (1 / D x)) - ∑ l ∈ range LL, vol l * cut … l)
    simp only [quad_sub, quad_sum, quad_mul, quad_lin, hζ, lin_add, lin_mul]
    --> ⊢ ∑ x ∈ range ln, ζ x * (2 * lin ln (kd x) c + lin ln (lT s x) c) - ∑ x ∈ range ln, ∑ x_1 ∈ range ln, (∑ l ∈ range LL, I l * lE s l x x_1) * (ζ x * ζ x_1) - ∑ x ∈ range LL, J x * quad ln (lA s x) c ≤ …
    have e1 : ∑ a ∈ range ln, ζ a * (2 * lin ln (kd a) c + lin ln (lT s a) c) = 2 * lin ln ζ c + ∑ l ∈ range LL, vol l * cut (fun l => lin ln (ee s l) ζ * lin ln (nv s (l + 1)) c / wb s l) l := by
      simp only [mul_add, sum_add_distrib]; congr 1
      --> ⊢ ∑ x ∈ range ln, ζ x * (2 * lin ln (kd x) c) = 2 * lin ln ζ c
      · rw [lin, mul_sum]; /-> ⊢ ∑ x ∈ range ln, ζ x * (2 * lin ln (kd x) c) = ∑ i ∈ range ln, 2 * (ζ i * c i) -/ exact sum_congr rfl fun a ha => by rw [lin_kd (mem_range.1 ha)]; /-> a : ℕ;  ha : a ∈ range ln  ⊢ ζ a * (2 * c a) = 2 * (ζ a * c a) -/ ring
      --> ⊢ ∑ x ∈ range ln, ζ x * lin ln (lT s x) c = …
      · unfold lT; simp only [lin_sum, lin_mul, mul_sum]; rw [sum_comm]
        --> ⊢ ∑ y ∈ range LL, ∑ x ∈ range ln, ζ x * (vol y / wb s y * ee s y x * lin ln (nv s (y + 1)) c) = …
        refine sum_congr rfl fun l hl => ?_
        --> l : ℕ;  hl : l ∈ range LL
        --> ⊢ ∑ x ∈ range ln, ζ x * (vol l / wb s l * ee s l x * lin ln (nv s (l + 1)) c) = …
        rw [cut, if_pos (mem_range.1 hl)]; generalize lin ln (nv s (l + 1)) c = B
        --> B : ℝ
        --> ⊢ ∑ x ∈ range ln, ζ x * (vol l / wb s l * ee s l x * B) = vol l * (lin ln (ee s l) ζ * B / wb s l)
        simp only [lin, sum_mul, sum_div, mul_sum]; /-> ⊢ ∑ x ∈ range ln, ζ x * (vol l / wb s l * ee s l x * B) = ∑ i ∈ range ln, vol l * (ee s l i * ζ i * B / wb s l) -/ exact sum_congr rfl (by intros; /-> a✝ : x✝ ∈ range ln  ⊢ ζ x✝ * (vol l / wb s l * ee s l x✝ * B) = vol l * (ee s l x✝ * ζ x✝ * B / wb s l) -/ ring)
    have e2 : ∑ l ∈ range LL, cut (fun l => quad ln (lE s l) ζ) l * ∫ x in cell l, D x ≤ ∑ a ∈ range ln, ∑ b ∈ range ln, (∑ l ∈ range LL, I l * lE s l a b) * (ζ a * ζ b) := by
      refine le_of_le_of_eq ?_ (quad_S2 (fun a b => ∑ l ∈ range LL, I l * lE s l a b) ζ)
      --> ⊢ … ≤ quad ln (fun a b => ∑ l ∈ range LL, I l * lE s l a b) ζ
      simp only [quad_sum, quad_mul]
      --> ⊢ … ≤ ∑ x ∈ range LL, I x * quad ln (lE s x) ζ
      refine sum_le_sum fun l hl => ?_
      --> l : ℕ;  hl : l ∈ range LL
      --> ⊢ cut (fun l => quad ln (lE s l) ζ) l * ∫ (x : Space) in cell l, D x ≤ I l * quad ln (lE s l) ζ
      have hl := mem_range.1 hl; have := (H.2.2.1 s hs _ hl).1
      --> hl : l < LL;  this : 0 < wb s l
      rw [cut, if_pos hl, mul_comm]
      --> ⊢ (∫ (x : Space) in cell l, D x) * quad ln (lE s l) ζ ≤ I l * quad ln (lE s l) ζ
      rcases hI with h | h
      --> h : ∀ (a p : ℕ), Z a p = 0
      · simp [quad, ← hζ, lin, h]
      --> h : ∀ l < LL, ∫ (x : Space) in cell l, D x ≤ I l
      · exact mul_le_mul_of_nonneg_right (h l hl) (by rw [quad_lE]; /-> ⊢ 0 ≤ 1 / wb s l * lin ln (ee s l) ζ ^ 2 -/ positivity)
    have e3 : ∑ l ∈ range LL, cut (fun l => quad ln (lA s l) c) l * ∫ x in cell l, 1 / ‖x - Li‖ * (1 / D x) ≤ ∑ l ∈ range LL, J l * quad ln (lA s l) c := sum_le_sum fun l hl => by
      --> l : ℕ;  hl : l ∈ range LL  ⊢ … ≤ J l * quad ln (lA s l) c
      have hl := mem_range.1 hl; obtain ⟨c1, -, c3, -⟩ := H.2.2.1 s hs _ hl
      --> hl : l < LL;  c1 : 0 < wb s l;  c3 : 0 < ltt s l
      have : 0 < dh l := sub_pos.2 (rho_in H hl).2
      have := (rho_in H hl).1.trans_lt (rho_in H hl).2
      --> this : 0 < rho (l + 1)
      rw [cut, if_pos hl, mul_comm]; /-> ⊢ (∫ (x : Space) in cell l, 1 / ‖x - Li‖ * (1 / D x)) * quad ln (lA s l) c ≤ J l * quad ln (lA s l) c -/ exact mul_le_mul_of_nonneg_right (hJ l hl) (by rw [quad_lA]; /-> ⊢ 0 ≤ rho (l + 1) / (4 * wb s l) * lin ln (nv s (l + 1)) c ^ 2 + dh l / rho (l + 1) / (4 * ltt s l) * lin ln (nq s l) c ^ 2 -/ positivity)
    linarith

theorem cell_le (hl : l < LL) {f : Space → ℝ} (hf : Weight f) (K : ℝ) (r0 : ℝ)
    (h : ∀ r, 0 < r → r ≠ r0 → r ≤ rho (l + 1) → ∃ g, Integrable g solidAngle ∧ (∀ ω, ‖ω‖ = 1 → f (Li + r • ω) = g ω) ∧ r ^ 2 * ∫ ω, g ω ∂solidAngle ≤ K) :
    ∫ x in cell l, f x ≤ dh l * K := by
  refine (shell_le (G := fun _ => K) (rho_in H hl).1 (rho_in H hl).2.le hf continuous_const ((volume.ae_ne r0).mono fun r ne a b => ?_)).trans_eq (by simp [dh])
  --> r : ℝ;  ne : r ≠ r0;  a : rho l < r;  b : r < rho (l + 1)
  --> ⊢ Integrable (fun ω => f (Li + r • ω)) solidAngle ∧ r ^ 2 * ∫ (ω : Space), f (Li + r • ω) ∂solidAngle ≤ K
  obtain ⟨g, g1, g2, g3⟩ := h r ((rho_in H hl).1.trans_lt a) ne b.le
  --> g : Space → ℝ;  g1 : Integrable g solidAngle;  g2 : ∀ (ω : Space), ‖ω‖ = 1 → f (Li + r • ω) = g ω
  --> g3 : r ^ 2 * ∫ (ω : Space), g ω ∂solidAngle ≤ K
  exact ⟨g1.congr (Sphere.ae_norm.mono fun ω h => (g2 ω h).symm), by rwa [solidAngle_congr g2]⟩

theorem step_one (hs : s < 2) (ha : 0 < a) (z : Space) (u : Space → ℝ) (hu : Rapid u) : quad ln (lX s (ix z)) (fun p => ∫ y, ef s p y * u y) ≤
    ∫ y, 1 / ‖y - z‖ * ((ww a s y * u y + ∑ p ∈ range ln, fnc a s p y * ∫ y, ef s p y * u y) * u y) := by
  have LLO := LL_le H; have kl := ix_le z
  --> LLO : LL ≤ LO;  kl : ix z ≤ LO
  have z1 := (le_ix H kl).1 le_rfl
  --> z1 : rho (ix z) ≤ ‖z - Li‖
  have e : ∀ (r : ℝ) (ω : Space), Li + r • ω - z = r • ω - (z - Li) := by intros; /-> ⊢ Li + r✝ • ω✝ - z = r✝ • ω✝ - (z - Li) -/ abel
  have newt : ∀ (r : ℝ) (y : Space), 0 < r → r ≠ ‖y‖ → Integrable (fun ω => 1 / ‖r • ω - y‖) solidAngle ∧ ∫ ω, 1 / ‖r • ω - y‖ ∂solidAngle = 4 * π / max r ‖y‖ := fun r y hr ne => by
    --> r : ℝ;  y : Space;  hr : 0 < r;  ne : r ≠ ‖y‖
    --> ⊢ Integrable (fun ω => 1 / ‖r • ω - y‖) solidAngle ∧ ∫ (ω : Space), 1 / ‖r • ω - y‖ ∂solidAngle = 4 * π / max r ‖y‖
    by_cases h : y = 0
    --> h : y = 0
    · have : ∀ ω : Space, ‖ω‖ = 1 → 1 / r = 1 / ‖r • ω - y‖ := fun ω k => by simp [h, norm_smul, k, abs_of_pos hr]
      exact ⟨(integrable_const _).congr (Sphere.ae_norm.mono this), by rw [← solidAngle_congr this, sph_const, h, norm_zero, max_eq_left hr.le]; /-> ⊢ 4 * π * (1 / r) = 4 * π / r -/ ring⟩
    --> h : ¬y = 0
    · exact sph_newton hr (norm_pos_iff.2 h) ne
  obtain ⟨F, f1, f2, f3⟩ := core (a := a) H hs (D := fun y => ‖y - z‖) ((volume.ae_ne z).mono fun _ => norm_sub_pos_iff.2) (by fun_prop)
    (Weight₂.mul (by fun_prop) (by fun_prop)) (lZ s (ix z))
    (fun l => if l < ix z then rho (ix z + 1) * lwt l 2 + 1 / (3 * rho (ix z + 1)) * lwt l 4 else lwt l 3 + rho (ix z + 1) ^ 2 / 3 * lwt l 1)
    (fun l => if l < ix z then 1 / rho (max (ix z) 1) * lwt l 1 else lwt l 0) (by
      --> ⊢ (∀ (a p : ℕ), lZ s (ix z) a p = 0) ∨ ∀ l < LL, ∫ (x : Space) in cell l, ‖x - z‖ ≤ if l < ix z then rho (ix z + 1) * lwt l 2 + 1 / (3 * rho (ix z + 1)) * lwt l 4 else lwt l 3 + rho (ix z + 1) ^ 2 / 3 * lwt l 1
      by_cases h : ix z < LO
      swap; /-> h : ¬ix z < LO -/ exact .inl fun _ _ => if_neg h
      --> h : ix z < LO
      refine .inr fun l hl => ?_
      --> l : ℕ;  hl : l < LL
      have z2 : ‖z - Li‖ ≤ _ := ((mem_cell H h).2 rfl).2.le
      --> z2 : ‖z - Li‖ ≤ rho (ix z + 1)
      have p := rho_pos H (l := l + 1) (by omega) (by omega)
      --> p : 0 < rho (l + 1)
      have k : ∀ A B, A ≤ B → min (rho (l + 1)) (rho (ix z + 1)) ≤ A → max (rho (l + 1)) (rho (ix z + 1)) ≤ B →
          ∫ x in cell l, ‖x - z‖ ≤ dh l * (rho (l + 1) ^ 2 * (4 * π * (B + A ^ 2 / (3 * B)))) := fun A B h1 h2 h3 =>
        cell_le H hl (by fun_prop) _ ‖z - Li‖ fun r hr ne le => ⟨fun ω => ‖r • ω - (z - Li)‖, integrable_solidAngle (by fun_prop), fun ω _ => by rw [e], by
          --> A B : ℝ;  h1 : A ≤ B;  h2 : min (rho (l + 1)) (rho (ix z + 1)) ≤ A
          --> h3 : max (rho (l + 1)) (rho (ix z + 1)) ≤ B;  r : ℝ;  hr : 0 < r;  ne : r ≠ ‖z - Li‖
          --> le : r ≤ rho (l + 1)
          --> ⊢ r ^ 2 * ∫ (ω : Space), (fun ω => ‖r • ω - (z - Li)‖) ω ∂solidAngle ≤ rho (l + 1) ^ 2 * (4 * π * (B + A ^ 2 / (3 * B)))
          have rB := le.trans ((le_max_left _ _).trans h3); have := hr.trans_le rB
          --> rB : r ≤ B;  this : 0 < B
          refine mul_le_mul (pow_le_pow_left₀ hr.le le 2) ?_ (integral_nonneg fun _ => norm_nonneg _) (sq_nonneg _)
          --> ⊢ ∫ (ω : Space), (fun ω => ‖r • ω - (z - Li)‖) ω ∂solidAngle ≤ 4 * π * (B + A ^ 2 / (3 * B))
          by_cases h : z - Li = 0
          --> h : z - Li = 0
          · rw [solidAngle_congr (g := fun _ => r) fun ω k => by simp [h, norm_smul, k, hr.le], sph_const]
            --> ⊢ 4 * π * r ≤ 4 * π * (B + A ^ 2 / (3 * B))
            gcongr; /-> ⊢ r ≤ B + A ^ 2 / (3 * B) -/ exact le_add_of_le_of_nonneg rB (by positivity)
          --> h : ¬z - Li = 0
          · exact sph_far hr (norm_pos_iff.2 h) ne ((min_le_min le z2).trans h2) ((max_le_max le z2).trans h3) h1⟩
      split_ifs with c
      --> c : l < ix z
      --> ⊢ ∫ (x : Space) in cell l, ‖x - z‖ ≤ rho (ix z + 1) * lwt l 2 + 1 / (3 * rho (ix z + 1)) * lwt l 4
      · have m := rho_mono H (l := l + 1) (k := ix z + 1) (by omega) (by omega)
        --> m : rho (l + 1) ≤ rho (ix z + 1)
        exact (k _ _ m (min_le_left _ _) (max_le m le_rfl)).trans_eq (by unfold lwt; /-> ⊢ dh l * (rho (l + 1) ^ 2 * (4 * π * (rho (ix z + 1) + rho (l + 1) ^ 2 / (3 * rho (ix z + 1))))) = rho (ix z + 1) * (4 * π * dh l * rho (l + 1) ^ 2) + 1 / (3 * rho (ix z + 1)) * (4 * π * dh l * rho (l + 1) ^ 4) -/ ring)
      --> c : ¬l < ix z  ⊢ ∫ (x : Space) in cell l, ‖x - z‖ ≤ lwt l 3 + rho (ix z + 1) ^ 2 / 3 * lwt l 1
      · have m := rho_mono H (k := l + 1) (l := ix z + 1) (by omega) (by omega)
        --> m : rho (ix z + 1) ≤ rho (l + 1)
        exact (k _ _ m (min_le_right _ _) (max_le le_rfl m)).trans_eq (by unfold lwt; /-> ⊢ dh l * (rho (l + 1) ^ 2 * (4 * π * (rho (l + 1) + rho (ix z + 1) ^ 2 / (3 * rho (l + 1))))) = 4 * π * dh l * rho (l + 1) ^ 3 + rho (ix z + 1) ^ 2 / 3 * (4 * π * dh l * rho (l + 1) ^ 1) -/ field_simp))
    (fun l hl => by
      --> l : ℕ;  hl : l < LL
      --> ⊢ ∫ (x : Space) in cell l, 1 / ‖x - Li‖ * (1 / ‖x - z‖) ≤ if l < ix z then 1 / rho (max (ix z) 1) * lwt l 1 else lwt l 0
      have k : ∀ K, (∀ r, 0 < r → r ≤ rho (l + 1) → r / max r ‖z - Li‖ ≤ K) → ∫ x in cell l, 1 / ‖x - Li‖ * (1 / ‖x - z‖) ≤ dh l * (4 * π * K) := fun K hK =>
        cell_le H hl (Weight₂.mul (by fun_prop) (by fun_prop)) _ ‖z - Li‖ fun r hr ne le => ⟨_, (newt r _ hr ne).1.const_mul (1 / r), fun ω h => by rw [nrm hr.le h, e], by
          --> K : ℝ;  hK : ∀ (r : ℝ), 0 < r → r ≤ rho (l + 1) → r / max r ‖z - Li‖ ≤ K;  r : ℝ;  hr : 0 < r
          --> ne : r ≠ ‖z - Li‖;  le : r ≤ rho (l + 1)
          --> ⊢ r ^ 2 * ∫ (ω : Space), 1 / r * (1 / ‖r • ω - (z - Li)‖) ∂solidAngle ≤ 4 * π * K
          rw [integral_const_mul, (newt r _ hr ne).2]
          --> ⊢ r ^ 2 * (1 / r * (4 * π / max r ‖z - Li‖)) ≤ 4 * π * K
          exact le_of_eq_of_le (by field_simp) (mul_le_mul_of_nonneg_left (hK r hr le) (by positivity))⟩
      split_ifs with c
      --> c : l < ix z
      --> ⊢ ∫ (x : Space) in cell l, 1 / ‖x - Li‖ * (1 / ‖x - z‖) ≤ 1 / rho (max (ix z) 1) * lwt l 1
      · have p := rho_pos H (l := ix z) (by omega) (by omega)
        --> p : 0 < rho (ix z)
        refine (k (rho (l + 1) / rho (ix z)) fun r hr le => div_le_div₀ (hr.le.trans le) le p (z1.trans (le_max_right _ _))).trans_eq ?_
        --> ⊢ dh l * (4 * π * (rho (l + 1) / rho (ix z))) = 1 / rho (max (ix z) 1) * lwt l 1
        rw [max_eq_left (by omega), lwt]; /-> ⊢ dh l * (4 * π * (rho (l + 1) / rho (ix z))) = 1 / rho (ix z) * (4 * π * dh l * rho (l + 1) ^ 1) -/ ring
      --> c : ¬l < ix z  ⊢ ∫ (x : Space) in cell l, 1 / ‖x - Li‖ * (1 / ‖x - z‖) ≤ lwt l 0
      · exact (k 1 fun r hr _ => div_le_one_of_le₀ (le_max_left _ _) (by positivity)).trans_eq (by rw [lwt]; /-> ⊢ dh l * (4 * π * 1) = 4 * π * dh l * rho (l + 1) ^ 0 -/ ring))
    fun p => ∫ y, ef s p y * u y
  --> F : Space → ℝ;  f1 : Integrable F volume
  --> f2 : ∀ᵐ (x : Space), ∀ (u_1 : ℝ), 2 * ((lin ln (fun x_1 => ef s x_1 x) fun a => lin ln (lZ s (ix z) a) fun p => ∫ (y : Space), ef s p y * u y) * u_1) - F x ≤ 1 / ‖x - z‖ * ((ww a s x * u_1 + lin ln (fun x_1 => fnc a s x_1 x) fun p => ∫ (y : Space), ef s p y * u y) * u_1)
  have i := int_lin (n := ln) (rapid_ef H s) hu fun a => lin ln (lZ s (ix z) a) fun p => ∫ y, ef s p y * u y
  --> i : Integrable (fun x => (lin ln (fun x_1 => ef s x_1 x) fun a => lin ln (lZ s (ix z) a) fun p => ∫ (y : Space), ef s p y * u y) * u x) volume ∧ ∫ (x : Space), (lin ln (fun x_1 => ef s x_1 x) fun a => lin ln (lZ s (ix z) a) fun p => ∫ (y : Space), ef s p y * u y) * u x = lin ln (fun a => lin ln (lZ s (ix z) a) fun p => ∫ (y : Space), ef s p y * u y) fun p => ∫ (x : Space), ef s p x * u x
  rw [← i.2, ← integral_const_mul, ← integral_sub (i.1.const_mul 2) f1] at f3
  refine le_of_eq_of_le (quad_congr (fun p _ r _ => ?_) _) (f3.trans (integral_mono_ae ((i.1.const_mul 2).sub f1) ?_ (f2.mono fun x h => h (u x))))
  --> p : ℕ;  x✝¹ : p < ln;  r : ℕ;  x✝ : r < ln
  --> ⊢ lX s (ix z) p r = ∑ a ∈ range ln, lZ s (ix z) a p * (2 * kd a r + lT s a r) - ∑ a ∈ range ln, ∑ b ∈ range ln, (∑ l ∈ range LL, (if l < ix z then rho (ix z + 1) * lwt l 2 + 1 / (3 * rho (ix z + 1)) * lwt l 4 else lwt l 3 + rho (ix z + 1) ^ 2 / 3 * lwt l 1) * lE s l a b) * (lZ s (ix z) a p * lZ s (ix z) b r) - ∑ l ∈ range LL, (if l < ix z then 1 / rho (max (ix z) 1) * lwt l 1 else lwt l 0) * lA s l p r
  · rw [lX]; refine congrArg₂ (· - ·) (congrArg₂ (· - ·) rfl ?_) ?_
    --> ⊢ ∑ a ∈ range ln, ∑ b ∈ range ln, lI s (ix z) a b * (lZ s (ix z) a p * lZ s (ix z) b r) = …
    · refine sum_congr rfl fun a _ => sum_congr rfl fun b _ => congrArg₂ (· * ·) ?_ rfl
      --> ha : 0 < a✝
      --> f2 : ∀ᵐ (x : Space), ∀ (u_1 : ℝ), … ≤ 1 / ‖x - z‖ * ((ww a✝ s x * u_1 + lin ln (fun x_1 => fnc a✝ s x_1 x) …) * u_1)
      --> a : ℕ;  x✝¹ : a ∈ range ln;  b : ℕ;  x✝ : b ∈ range ln  ⊢ lI s (ix z) a b = ∑ l ∈ range LL, …
      simp only [lI, preE_eq, sum_min, ← sum_sub_distrib, mul_sum, ← sum_add_distrib]
      --> ⊢ ∑ x ∈ range LL, (((rho (ix z + 1) * if x < ix z then lwt x 2 * lE s x a b else 0) + 1 / (3 * rho (ix z + 1)) * if x < ix z then lwt x 4 * lE s x a b else 0) + (lwt x 3 * lE s x a b - if x < ix z then lwt x 3 * lE s x a b else 0) + rho (ix z + 1) ^ 2 / 3 * (lwt x 1 * lE s x a b - if x < ix z then lwt x 1 * lE s x a b else 0)) = …
      exact sum_congr rfl fun l _ => by split_ifs <;> ring
    --> ⊢ lJ s (ix z) p r = …
    · simp only [lJ, preA_eq, sum_min, ← sum_sub_distrib, mul_sum, ← sum_add_distrib]
      --> ⊢ ∑ x ∈ range LL, ((1 / rho (max (ix z) 1) * if x < ix z then lwt x 1 * lA s x p r else 0) + (lwt x 0 * lA s x p r - if x < ix z then lwt x 0 * lA s x p r else 0)) = …
      exact sum_congr rfl fun l _ => by split_ifs <;> ring
  --> ⊢ Integrable (fun y => …) volume
  · have sw : Slow (ww a s) := (Slow.const _).add (trial_fnc H ha s ln).slow
    exact (Weight.mul_rapid (by fun_prop : Weight fun y : Space => 1 / ‖y - z‖) (((hu.slow_mul sw).add
      (Rapid.sum (range ln) fun p _ => (trial_fnc H ha s p).rapid.mul_slow (.const (∫ y, ef s p y * u y)))).mul_slow hu.slow)).integrable

theorem pos_op (hs : s < 2) (ha : 0 < a) : PosOp ln (ww a s) (fnc a s) (ef s) := by
  have wp := fun x => (winf_pos H).trans_le (ww_ge H hs ha x)
  --> wp : ∀ (x : Space), 0 < ww a s x
  have tw : Tempered (ww a s) := (Tempered.const _).add (trial_fnc H ha s ln).tempered
  obtain ⟨t, rt, ht⟩ : ∃ t : ℕ → Space → ℝ, (∀ p, Rapid (t p)) ∧ ∀ p y, fnc a s p y = 2 * ww a s y * t p y + ∑ q ∈ range ln, 2 * lZK s q p * ef s q y :=
    ⟨fun p y => (fnc a s p y - ∑ q ∈ range ln, 2 * lZK s q p * ef s q y) * (ww a s y)⁻¹ / 2,
      fun p => (((trial_fnc H ha s p).rapid.sub (Rapid.sum _ fun q _ => (rapid_ef H s q).const_mul _)).mul_slow (tw.inv (winf_pos H) (ww_ge H hs ha)).slow).div_const 2,
      fun p y => by have := wp y; beta_reduce; generalize ∑ q ∈ range ln, 2 * lZK s q p * ef s q y = z; field_simp; /-> p : ℕ;  y : Space;  this : 0 < ww a s y;  z : ℝ  ⊢ fnc a s p y = fnc a s p y - z + z -/ ring⟩
  refine ⟨fun y => (wp y).le, t, fun q p => 2 * lZK s q p, rt, ht, fun c => ?_⟩
  --> c : ℕ → ℝ
  obtain ⟨F, f1, f2, f3⟩ := core (a := a) H hs (D := fun _ => 1) (by simp) (.const 1) (by simp only [div_one, mul_one]; fun_prop) (lZK s) (lwt · 2) (lwt · 1)
    (.inr fun l hl => (cell_le H hl (.const 1) (rho (l + 1) ^ 2 * (4 * π * 1)) 0 fun r hr _ le => ⟨fun _ => 1, integrable_const _, fun _ _ => rfl, by rw [sph_const]; gcongr⟩).trans_eq (by rw [lwt]; /-> l : ℕ;  hl : l < LL  ⊢ dh l * (rho (l + 1) ^ 2 * (4 * π * 1)) = 4 * π * dh l * rho (l + 1) ^ 2 -/ ring))
    (fun l hl => by
      --> l : ℕ;  hl : l < LL  ⊢ ∫ (x : Space) in cell l, 1 / ‖x - Li‖ * (1 / 1) ≤ lwt l 1
      simp only [div_one, mul_one]
      --> ⊢ ∫ (x : Space) in cell l, 1 / ‖x - Li‖ ≤ lwt l 1
      exact (cell_le H hl (by fun_prop) (4 * π * rho (l + 1)) 0 fun r hr _ le => ⟨fun _ => 1 / r, integrable_const _, fun _ h => by rw [nrm hr.le h], by rw [sph_const]; field_simp; exact le⟩).trans_eq (by rw [lwt]; ring)) c
  --> F : Space → ℝ;  f1 : Integrable F volume
  --> f2 : ∀ᵐ (x : Space), ∀ (u : ℝ), 2 * ((lin ln (fun x_1 => ef s x_1 x) fun a => lin ln (lZK s a) c) * u) - F x ≤ 1 / 1 * ((ww a s x * u + lin ln (fun x_1 => fnc a s x_1 x) c) * u)
  --> f3 : quad ln (fun p r => ∑ a ∈ range ln, lZK s a p * (2 * kd a r + lT s a r) - ∑ a ∈ range ln, ∑ b ∈ range ln, (∑ l ∈ range LL, lwt l 2 * lE s l a b) * (lZK s a p * lZK s b r) - ∑ l ∈ range LL, lwt l 1 * lA s l p r) c ≤ 2 * lin ln (fun a => lin ln (lZK s a) c) c - ∫ (x : Space), F x
  simp only [← preE_eq, ← preA_eq] at f3
  --> f3 : quad ln (fun p r => … - ∑ x ∈ range ln, ∑ x_1 ∈ range ln, preE s 2 LL x x_1 * (lZK s x p * lZK s x_1 r) - preA s 1 LL p r) c ≤ …
  have k := le_trans (H.2.2.2.1 s hs c) f3
  --> k : 0 ≤ 2 * lin ln (fun a => lin ln (lZK s a) c) c - ∫ (x : Space), F x
  have i := int_S2 (n := ln) fun p q => (((rt p).mul_slow (rt q).slow).slow_mul tw.slow).integrable.mul_const (c p * c q)
  --> i : Integrable (fun x => S2 ln fun p q => ww a s x * (t p x * t q x) * (c p * c q)) volume ∧ (∫ (x : Space), S2 ln fun p q => ww a s x * (t p x * t q x) * (c p * c q)) = S2 ln fun p q => ∫ (x : Space), ww a s x * (t p x * t q x) * (c p * c q)
  have m := integral_mono_ae i.1 f1 (f2.mono fun x h => by
    --> x : Space
    --> h : ∀ (u : ℝ), 2 * ((lin ln (fun x_1 => ef s x_1 x) fun a => lin ln (lZK s a) c) * u) - F x ≤ 1 / 1 * ((ww a s x * u + lin ln (fun x_1 => fnc a s x_1 x) c) * u)
    --> ⊢ (fun x => S2 ln fun p q => ww a s x * (t p x * t q x) * (c p * c q)) x ≤ F x
    have := h (-lin ln (t · x) c)
    --> this : 2 * ((lin ln (fun x_1 => ef s x_1 x) fun a => lin ln (lZK s a) c) * -lin ln (fun x_1 => t x_1 x) c) - F x ≤ 1 / 1 * ((ww a s x * -lin ln (fun x_1 => t x_1 x) c + lin ln (fun x_1 => fnc a s x_1 x) c) * -lin ln (fun x_1 => t x_1 x) c)
    have e : lin ln (fun p => ∑ q ∈ range ln, 2 * lZK s q p * ef s q x) c = 2 * lin ln (ef s · x) fun a => lin ln (lZK s a) c := by
      simp only [lin, mul_sum, sum_mul]; rw [sum_comm]; /-> ⊢ ∑ y ∈ range ln, ∑ x_1 ∈ range ln, 2 * lZK s y x_1 * ef s y x * c x_1 = ∑ x_1 ∈ range ln, ∑ i ∈ range ln, 2 * (ef s x_1 x * (lZK s x_1 i * c i)) -/ exact S2_congr (by intros; /-> a✝¹ : p✝ < ln;  a✝ : q✝ < ln  ⊢ 2 * lZK s p✝ q✝ * ef s p✝ x * c q✝ = 2 * (ef s p✝ x * (lZK s p✝ q✝ * c q✝)) -/ ring)
    simp only [ht, lin_add, lin_mul, e] at this
    --> this : … ≤ 1 / 1 * ((… + (2 * ww a s x * lin ln (fun x_1 => t x_1 x) c + 2 * lin ln (fun x_1 => ef s x_1 x) fun a => lin ln (lZK s a) c)) * -lin ln (fun x_1 => t x_1 x) c)
    beta_reduce
    --> ⊢ (S2 ln fun p q => ww a s x * (t p x * t q x) * (c p * c q)) ≤ F x
    rw [← quad_S2, quad_mul, quad_lin]; /-> ⊢ ww a s x * (lin ln (fun p => t p x) c * lin ln (fun q => t q x) c) ≤ F x -/ linarith)
  --> m : (∫ (x : Space), S2 ln fun p q => ww a s x * (t p x * t q x) * (c p * c q)) ≤ ∫ (x : Space), F x
  rw [i.2] at m; simp only [integral_mul_const, ← quad_S2] at m
  --> m : quad ln (fun p q => ∫ (a_1 : Space), ww a s a_1 * (t p a_1 * t q a_1)) c ≤ ∫ (x : Space), F x
  show 0 ≤ quad ln _ c
  --> ⊢ 0 ≤ quad ln (fun p q => (fun q p => 2 * lZK s q p) q p - ∫ (y : Space), ww a s y * (t p y * t q y)) c
  have : quad ln (fun p q => lZK s q p) c = lin ln (fun a => lin ln (lZK s a) c) c := by
    simp only [quad, lin, sum_mul]; rw [sum_comm]; /-> ⊢ ∑ y ∈ range ln, ∑ x ∈ range ln, c x * lZK s y x * c y = ∑ i ∈ range ln, ∑ i_1 ∈ range ln, lZK s i i_1 * c i_1 * c i -/ exact S2_congr (by intros; /-> a✝¹ : p✝ < ln;  a✝ : q✝ < ln  ⊢ c q✝ * lZK s p✝ q✝ * c p✝ = lZK s p✝ q✝ * c q✝ * c p✝ -/ ring)
  rw [quad_sub, quad_mul, this]; /-> ⊢ 0 ≤ 2 * lin ln (fun a => lin ln (lZK s a) c) c - quad ln (fun p q => …) c -/ linarith

theorem step_two (hs : s < 2) (v : ℕ → Space → ℝ) (hv : ∀ p, Rapid (v p)) :
    S4 ln (fun p q r t => lR s p q r t * ((∫ y, ef s q y * v p y) * ∫ y, ef s t y * v r y)) ≤
      ∫ y, (quad ln (lX s (ix y)) (fun p => v p y) + quad ln (lC s) (fun p => v p y) + quad ln (lM s (ix y)) fun p => v p y - ∑ q ∈ range ln, ef s q y * ∫ y, ef s q y * v p y) := by
  obtain ⟨c, hc⟩ : ∃ c : ℕ → ℕ → ℝ, ∀ p q, ∫ y, ef s q y * v p y = c p q := ⟨_, fun _ _ => rfl⟩
  simp only [hc]
  --> ⊢ (S4 ln fun p q r t => lR s p q r t * (c p q * c r t)) ≤ ∫ (y : Space), … + quad ln (lM s (ix y)) fun p => v p y - ∑ x ∈ range ln, ef s x y * c p x
  have re := rapid_ef H s
  --> re : ∀ (p : ℕ), Rapid (ef s p)
  have rd : ∀ p, Rapid fun y => v p y - lin ln (ef s · y) (c p) := fun p => (hv p).sub (Rapid.sum _ fun q _ => (re q).mul_slow (.const _))
  let Λ := fun a t => S2 ln fun p q => lLam s a t p q * c p q
  let P := fun k p => lin ln (ee s k) (c p)
  let R := fun k => quad ln (lY s k) (P k) - ∑ a ∈ range ln, (lin ln (lY s k a) (P k) + lin ln (ee s k) (Λ a)) ^ 2 / leps s k a
  have R0 : ∀ k ≥ LL, R k = 0 := fun k h => by simp [R, P, ee_out h, lin, quad]
  have i := fun a => int_lin (n := ln) re (rd a) (Λ a)
  --> i : ∀ (a : ℕ), Integrable (fun x => lin ln (fun x_1 => ef s x_1 x) (Λ a) * (v a x - lin ln (fun x_1 => ef s x_1 x) (c a))) volume ∧ ∫ (x : Space), lin ln (fun x_1 => ef s x_1 x) (Λ a) * (v a x - lin ln (fun x_1 => ef s x_1 x) (c a)) = lin ln (Λ a) fun p => ∫ (x : Space), ef s p x * (v a x - lin ln (fun x_1 => ef s x_1 x) (c a))
  have i1 := integrable_finsetSum (range ln) fun a _ => (i a).1.const_mul 2
  --> i1 : Integrable (fun a => ∑ i ∈ range ln, 2 * (lin ln (fun x => ef s x a) (Λ i) * (v i a - lin ln (fun x => ef s x a) (c i)))) volume
  have z : ∫ y, ∑ a ∈ range ln, 2 * (lin ln (ef s · y) (Λ a) * (v a y - lin ln (ef s · y) (c a))) = 0 := by
    rw [integral_finsetSum _ fun a _ => (i a).1.const_mul 2]
    --> ⊢ ∑ i ∈ range ln, ∫ (a : Space), 2 * (lin ln (fun x => ef s x a) (Λ i) * (v i a - lin ln (fun x => ef s x a) (c i))) = 0
    refine sum_eq_zero fun a _ => ?_
    --> a : ℕ;  x✝ : a ∈ range ln
    --> ⊢ ∫ (a_1 : Space), 2 * (lin ln (fun x => ef s x a_1) (Λ a) * (v a a_1 - lin ln (fun x => ef s x a_1) (c a))) = 0
    rw [integral_const_mul, (i a).2]
    --> ⊢ (2 * lin ln (Λ a) fun p => ∫ (x : Space), ef s p x * (v a x - lin ln (fun x_1 => ef s x_1 x) (c a))) = 0
    refine mul_eq_zero_of_right _ (sum_eq_zero fun t ht => mul_eq_zero_of_right _ ?_)
    --> t : ℕ;  ht : t ∈ range ln
    --> ⊢ (fun p => ∫ (x : Space), ef s p x * (v a x - lin ln (fun x_1 => ef s x_1 x) (c a))) t = 0
    have j := int_lin (n := ln) re (re t) (c a)
    --> j : Integrable (fun x => lin ln (fun x_1 => ef s x_1 x) (c a) * ef s t x) volume ∧ ∫ (x : Space), lin ln (fun x_1 => ef s x_1 x) (c a) * ef s t x = lin ln (c a) fun p => ∫ (x : Space), ef s p x * ef s t x
    simp only [mul_sub, mul_comm (ef s t _) (lin _ _ _)]
    --> ⊢ ∫ (x : Space), ef s t x * v a x - lin ln (fun x_1 => ef s x_1 x) (c a) * ef s t x = 0
    rw [integral_sub (imul (re t) (hv a)) j.1, j.2, hc, lin, sum_congr rfl fun q hq => by rw [ef_on H hs q (mem_range.1 hq) t (mem_range.1 ht)]]
    --> ⊢ (c a t - ∑ q ∈ range ln, c a q * if q = t then 1 else 0) = 0
    simp [mem_range.1 ht]
  have m := integral_mono ((rapid_step H R0).integrable.sub i1) (((rapid_quad (n := ln) (M := fun y => lX s (ix y)) (fun p q => slow_step (lX s · p q)) hv).add
    (rapid_quad (n := ln) (M := fun _ => lC s) (fun _ _ => .const _) hv)).add (rapid_quad (n := ln) (M := fun y => lM s (ix y)) (fun p q => slow_step (lM s · p q)) rd)).integrable fun y => by
      --> y : Space
      --> ⊢ ((fun x => R (ix x)) - fun a => ∑ i ∈ range ln, 2 * (lin ln (fun x => ef s x a) (Λ i) * (v i a - lin ln (fun x => ef s x a) (c i)))) y ≤ … + quad ln (lM s (ix y)) fun p => v p y - lin ln (fun x => ef s x y) (c p)
      obtain ⟨-, h1, h2⟩ := H.2.2.2.2.1 s hs (ix y) (Nat.lt_succ_of_le (ix_le y))
      --> h1 : ∀ p < ln, 0 < leps s (ix y) p
      --> h2 : psd ln fun p r => lY s (ix y) p r + lM s (ix y) p r - if p = r then leps s (ix y) p else 0
      obtain ⟨d, hd⟩ : ∃ d : ℕ → ℝ, ∀ p, v p y = P (ix y) p + d p := ⟨fun p => v p y - P (ix y) p, by simp⟩
      have e0 : ∀ p, lin ln (ef s · y) (c p) = P (ix y) p := fun _ => rfl
      simp only [Pi.sub_apply, e0, hd, add_sub_cancel_left]; simp only [ef, R]
      --> ⊢ quad ln (lY s (ix y)) (P (ix y)) - ∑ a ∈ range ln, (lin ln (lY s (ix y) a) (P (ix y)) + lin ln (ee s (ix y)) (Λ a)) ^ 2 / leps s (ix y) a - ∑ x ∈ range ln, 2 * (lin ln (fun x => ee s (ix y) x) (Λ x) * d x) ≤ ((quad ln (lX s (ix y)) fun p => P (ix y) p + d p) + quad ln (lC s) fun p => P (ix y) p + d p) + quad ln (lM s (ix y)) fun p => d p
      generalize ix y = k at *; generalize P k = p
      --> k : ℕ;  h1 : ∀ p < ln, 0 < leps s k p
      --> h2 : psd ln fun p r => lY s k p r + lM s k p r - if p = r then leps s k p else 0
      --> hd : ∀ (p : ℕ), v p y = P k p + d p;  e0 : ∀ (p : ℕ), lin ln (fun x => ef s x y) (c p) = P k p
      --> p : ℕ → ℝ
      --> ⊢ quad ln (lY s k) p - ∑ a ∈ range ln, (lin ln (lY s k a) p + lin ln (ee s k) (Λ a)) ^ 2 / leps s k a - ∑ x ∈ range ln, 2 * (lin ln (fun x => ee s k x) (Λ x) * d x) ≤ ((quad ln (lX s k) fun p_1 => p p_1 + d p_1) + quad ln (lC s) fun p_1 => p p_1 + d p_1) + quad ln (lM s k) fun p => d p
      have e1 : ∀ v, quad ln (lX s k) v + quad ln (lC s) v = quad ln (lY s k) v := fun v => by
        --> hv : ∀ (p : ℕ), Rapid (v✝ p);  hc : ∀ (p q : ℕ), ∫ (y : Space), ef s q y * v✝ p y = c p q
        --> rd : ∀ (p : ℕ), Rapid fun y => v✝ p y - lin ln (fun x => ef s x y) (c p)
        --> i : ∀ (a : ℕ), Integrable (fun x => … * (v✝ a x - …)) volume ∧ ∫ (x : Space), … * (v✝ a x - …) = lin ln (Λ a) fun p => ∫ (x : Space), ef s p x * (v✝ a x - …)
        --> i1 : Integrable (fun a => ∑ i ∈ range ln, 2 * (lin ln (fun x => ef s x a) (Λ i) * (v✝ i a - lin ln (fun x => ef s x a) (c i)))) volume
        --> z : ∫ (y : Space), ∑ a ∈ range ln, 2 * (lin ln (fun x => ef s x y) (Λ a) * (v✝ a y - lin ln (fun x => ef s x y) (c a))) = 0
        --> hd : ∀ (p : ℕ), v✝ p y = P k p + d p;  v : ℕ → ℝ
        --> ⊢ quad ln (lX s k) v + quad ln (lC s) v = quad ln (lY s k) v
        unfold lY; simp only [quad_mul, quad_add]; rw [quad_transpose (A := lX s k), quad_transpose (A := lC s)]; /-> ⊢ … = 1 / 2 * (quad ln (lX s k) v + quad ln (lC s) v + (quad ln (lX s k) v + quad ln (lC s) v)) -/ ring
      have sy : ∀ a b, lY s k a b = lY s k b a := fun a b => by unfold lY; /-> a b : ℕ  ⊢ 1 / 2 * (lX s k a b + lC s a b + (lX s k b a + lC s b a)) = 1 / 2 * (lX s k b a + lC s b a + (lX s k a b + lC s a b)) -/ ring
      have e2 : quad ln (lY s k) (fun a => p a + d a) = quad ln (lY s k) p + quad ln (lY s k) d + S2 ln (fun a b => d a * (lY s k a b * p b)) + S2 ln (fun b a => d a * (lY s k a b * p b)) := by
        simp only [quad_S2, ← S2_add]; /-> ⊢ (S2 ln fun p_1 q => lY s k p_1 q * ((p p_1 + d p_1) * (p q + d q))) = S2 ln fun p_1 q => lY s k p_1 q * (p p_1 * p q) + lY s k p_1 q * (d p_1 * d q) + d p_1 * (lY s k p_1 q * p q) + d q * (lY s k q p_1 * p p_1) -/ exact S2_congr fun a _ b _ => by rw [sy b a]; /-> a : ℕ;  x✝¹ : a < ln;  b : ℕ;  x✝ : b < ln  ⊢ lY s k a b * ((p a + d a) * (p b + d b)) = lY s k a b * (p a * p b) + lY s k a b * (d a * d b) + d a * (lY s k a b * p b) + d b * (lY s k a b * p a) -/ ring
      rw [show S2 ln (fun b a => d a * (lY s k a b * p b)) = S2 ln (fun a b => d a * (lY s k a b * p b)) from sum_comm,
        show S2 ln (fun a b => d a * (lY s k a b * p b)) = ∑ a ∈ range ln, d a * lin ln (lY s k a) p by simp only [S2, lin, mul_sum]] at e2
      --> e2 : … = … + ∑ a ∈ range ln, d a * lin ln (lY s k a) p + ∑ a ∈ range ln, d a * lin ln (lY s k a) p
      have h3 : 0 ≤ quad ln _ d := h2 d
      --> h3 : 0 ≤ quad ln (fun p r => lY s k p r + lM s k p r - if p = r then leps s k p else 0) d
      rw [quad_sub, quad_add, quad_diagonal] at h3
      --> h3 : 0 ≤ quad ln (lY s k) d + quad ln (lM s k) d - ∑ i ∈ range ln, leps s k i * d i ^ 2
      have h4 := sum_nonneg (s := range ln) (f := fun a => leps s k a * d a ^ 2 + 2 * (d a * lin ln (lY s k a) p) + 2 * (lin ln (ee s k) (Λ a) * d a) + (lin ln (lY s k a) p + lin ln (ee s k) (Λ a)) ^ 2 / leps s k a) fun a ha => by
        --> a : ℕ;  ha : a ∈ range ln
        --> ⊢ 0 ≤ leps s k a * d a ^ 2 + 2 * (d a * lin ln (lY s k a) p) + 2 * (lin ln (ee s k) (Λ a) * d a) + …
        have := h1 a (mem_range.1 ha)
        --> this : 0 < leps s k a
        exact le_of_le_of_eq (b := (leps s k a * d a + lin ln (lY s k a) p + lin ln (ee s k) (Λ a)) ^ 2 / leps s k a) (by positivity) (by field_simp; /-> ⊢ (leps s k a * d a + lin ln (lY s k a) p + lin ln (ee s k) (Λ a)) ^ 2 = leps s k a * d a * (leps s k a * d a + lin ln (lY s k a) p * 2 + lin ln (ee s k) (Λ a) * 2) + … -/ ring)
      --> h4 : 0 ≤ ∑ i ∈ range ln, (leps s k i * d i ^ 2 + 2 * (d i * lin ln (lY s k i) p) + 2 * (lin ln (ee s k) (Λ i) * d i) + (lin ln (lY s k i) p + lin ln (ee s k) (Λ i)) ^ 2 / leps s k i)
      simp only [sum_add_distrib, ← mul_sum] at h4 ⊢
      --> h4 : 0 ≤ ∑ x ∈ range ln, leps s k x * d x ^ 2 + 2 * ∑ i ∈ range ln, d i * lin ln (lY s k i) p + 2 * ∑ i ∈ range ln, lin ln (ee s k) (Λ i) * d i + ∑ x ∈ range ln, (lin ln (lY s k x) p + lin ln (ee s k) (Λ x)) ^ 2 / leps s k x
      --> ⊢ … - 2 * ∑ i ∈ range ln, lin ln (fun x => ee s k x) (Λ i) * d i ≤ …
      rw [e1]; /-> ⊢ … ≤ (quad ln (lY s k) fun p_1 => p p_1 + d p_1) + quad ln (lM s k) fun p => d p -/ linarith
  --> m : ∫ (x : Space), ((fun x => R (ix x)) - fun a => ∑ i ∈ range ln, 2 * (lin ln (fun x => ef s x a) (Λ i) * (v i a - lin ln (fun x => ef s x a) (c i)))) x ≤ ∫ (x : Space), ((quad ln (lX s (ix x)) fun p => v p x) + quad ln (lC s) fun p => v p x) + quad ln (lM s (ix x)) fun p => v p x - lin ln (fun x_1 => ef s x_1 x) (c p)
  rw [integral_sub' (rapid_step H R0).integrable i1, z, sub_zero, integral_step1 H R0] at m
  --> m : ∑ l ∈ range LL, vol l * R l ≤ …
  refine le_of_eq_of_le ?_ m
  --> ⊢ (S4 ln fun p q r t => lR s p q r t * (c p q * c r t)) = ∑ l ∈ range LL, vol l * R l
  have sw : ∀ (t : Finset ℕ) (F : ℕ → T4), S4 ln (fun p q r s => ∑ k ∈ t, F k p q r s) = ∑ k ∈ t, S4 ln (F k) := fun t F => by
    --> t : Finset ℕ;  F : ℕ → T4  ⊢ (S4 ln fun p q r s => ∑ k ∈ t, F k p q r s) = ∑ k ∈ t, S4 ln (F k)
    induction t using Finset.induction with
    --> ⊢ (S4 ln fun p q r s => ∑ k ∈ ∅, F k p q r s) = ∑ k ∈ ∅, S4 ln (F k)
    | empty => simp [S4]
    --> a : ℕ;  h : a ∉ t;  ih : (S4 ln fun p q r s => ∑ k ∈ t, F k p q r s) = ∑ k ∈ t, S4 ln (F k)
    --> ⊢ (S4 ln fun p q r s => ∑ k ∈ insert a t, F k p q r s) = ∑ k ∈ insert a t, S4 ln (F k)
    | insert a t h ih => simp only [sum_insert h, S4_add, ih]
  simp only [lR, sum_mul, mul_assoc (vol _), sub_mul, sw, S4_mul, S4_sub]
  --> ⊢ ∑ x ∈ range LL, vol x * ((S4 ln fun p q r s_1 => lY s x p r * (ee s x q * ee s x s_1) * (c p q * c r s_1)) - ∑ k ∈ range ln, S4 ln fun p q r s_1 => lg s x k p q * lg s x k r s_1 / leps s x k * (c p q * c r s_1)) = ∑ l ∈ range LL, vol l * R l
  refine sum_congr rfl fun k _ => ?_
  --> k : ℕ;  x✝ : k ∈ range LL
  --> ⊢ vol k * ((S4 ln fun p q r s_1 => lY s k p r * (ee s k q * ee s k s_1) * (c p q * c r s_1)) - ∑ k_1 ∈ range ln, S4 ln fun p q r s_1 => lg s k k_1 p q * lg s k k_1 r s_1 / leps s k k_1 * (c p q * c r s_1)) = vol k * R k
  simp only [R]; congr 2
  --> ⊢ (S4 ln fun p q r s_1 => lY s k p r * (ee s k q * ee s k s_1) * (c p q * c r s_1)) = quad ln (lY s k) (P k)
  · rw [s23, quad_S2]; refine S2_congr fun p _ r _ => ?_
    --> p : ℕ;  x✝¹ : p < ln;  r : ℕ;  x✝ : r < ln
    --> ⊢ ∑ r_1 ∈ range ln, ∑ s_1 ∈ range ln, (fun p q r s_2 => lY s k p q * (ee s k r * ee s k s_2) * (c p r * c q s_2)) p r r_1 s_1 = lY s k p r * (P k p * P k r)
    simp only [P, lin]; rw [sum_mul_sum]; simp only [mul_sum]; /-> ⊢ ∑ x ∈ range ln, ∑ x_1 ∈ range ln, lY s k p r * (ee s k x * ee s k x_1) * (c p x * c r x_1) = ∑ x ∈ range ln, ∑ i ∈ range ln, lY s k p r * (ee s k x * c p x * (ee s k i * c r i)) -/ exact S2_congr (by intros; /-> a✝¹ : p✝ < ln;  a✝ : q✝ < ln  ⊢ lY s k p r * (ee s k p✝ * ee s k q✝) * (c p p✝ * c r q✝) = lY s k p r * (ee s k p✝ * c p p✝ * (ee s k q✝ * c r q✝)) -/ ring)
  --> ⊢ (∑ k_1 ∈ range ln, …) = ∑ a ∈ range ln, (lin ln (lY s k a) (P k) + lin ln (ee s k) (Λ a)) ^ 2 / leps s k a
  · refine sum_congr rfl fun a _ => ?_
    --> a : ℕ;  x✝ : a ∈ range ln
    --> ⊢ (S4 ln fun p q r s_1 => lg s k a p q * lg s k a r s_1 / leps s k a * (c p q * c r s_1)) = …
    have : lin ln (lY s k a) (P k) + lin ln (ee s k) (Λ a) = S2 ln fun p q => lg s k a p q * c p q := by
      simp only [lg, add_mul, S2_add]; simp only [lin, P, Λ, S2, mul_sum, sum_mul, mul_assoc]; congr 1
      --> ⊢ ∑ x ∈ range ln, ∑ x_1 ∈ range ln, ∑ i ∈ range ln, ee s k x * (lLam s a x x_1 i * c x_1 i) = ∑ x ∈ range ln, ∑ x_1 ∈ range ln, ∑ x_2 ∈ range ln, ee s k x_2 * (lLam s a x_2 x x_1 * c x x_1)
      rw [sum_comm]; /-> ⊢ ∑ y ∈ range ln, ∑ x ∈ range ln, ∑ i ∈ range ln, ee s k x * (lLam s a x y i * c y i) = … -/ exact sum_congr rfl fun _ _ => sum_comm
    rw [this, sq]; simp only [S2, S4, sum_mul]; simp only [mul_sum, sum_div]
    --> ⊢ ∑ x ∈ range ln, ∑ x_1 ∈ range ln, ∑ x_2 ∈ range ln, ∑ x_3 ∈ range ln, lg s k a x x_1 * lg s k a x_2 x_3 / leps s k a * (c x x_1 * c x_2 x_3) = ∑ x ∈ range ln, ∑ x_1 ∈ range ln, ∑ x_2 ∈ range ln, ∑ i ∈ range ln, lg s k a x x_1 * c x x_1 * (lg s k a x_2 i * c x_2 i) / leps s k a
    exact S4_congr (by intros; /-> a✝³ : p✝ < ln;  a✝² : q✝ < ln;  a✝¹ : r✝ < ln;  a✝ : s✝ < ln  ⊢ lg s k a p✝ q✝ * lg s k a r✝ s✝ / leps s k a * (c p✝ q✝ * c r✝ s✝) = lg s k a p✝ q✝ * c p✝ q✝ * (lg s k a r✝ s✝ * c r✝ s✝) / leps s k a -/ ring)
end W
end
end

-- Module Kd
section
namespace W
open Numerics Finset
theorem S4_kd {n : ℕ} (h : 0 < n) (F : T4) : S4 n (fun p q r t => kd4 p q r t * F p q r t) = F 0 0 0 0 := by
  have k : ∀ f : ℕ → ℝ, ∑ p ∈ range n, kd p 0 * f p = f 0 := fun f => by simp [kd, h]
  simp only [S4, kd4, mul_assoc, ← mul_sum, k]
end W
end

-- Module Local
section
noncomputable section
namespace W
open QM Finset Numerics Real Filter Topology
set_option maxHeartbeats 400000
set_option autoImplicit false
variable (H : Grid.Facts) (C : Com.Facts) {s : ℕ} {a : ℝ} {u : Space → ℝ}

theorem crude (hu : Test u) : 0 ≤ (∫ x, gradSq u x) / 2 + 2 * (∫ x, vnuc nuclei x * u x ^ 2) + 338 * ∫ x, u x ^ 2 := by
  have : ∫ x, vnuc nuclei x * u x ^ 2 = -∑ a ∈ range 6, nZ a * ∫ x, 1 / ‖x - nR a‖ * u x ^ 2 := by
    simp only [← integral_const_mul]
    --> ⊢ ∫ (x : Space), vnuc nuclei x * u x ^ 2 = -∑ x ∈ range 6, ∫ (a : Space), nZ x * (1 / ‖a - nR x‖ * u a ^ 2)
    rw [← integral_finsetSum _ fun a _ => by fun_prop, ← integral_neg]
    --> ⊢ ∫ (x : Space), vnuc nuclei x * u x ^ 2 = ∫ (a : Space), -∑ i ∈ range 6, nZ i * (1 / ‖a - nR i‖ * u a ^ 2)
    simp only [vnuc_eq, neg_mul, sum_mul, ← mul_assoc, mul_one_div]
  have k := fun a => coulomb_le hu (nR a) 26
  --> k : ∀ (a : ℕ), 2 * 26 * ∫ (x : Space), 1 / ‖x - nR a‖ * u x ^ 2 ≤ (∫ (x : Space), gradSq u x) + 26 ^ 2 * ∫ (x : Space), u x ^ 2
  rw [this]; simp only [sum_range_succ, sum_range_zero, nZ, reduceIte, Nat.reduceEqDiff, one_ne_zero, OfNat.ofNat_ne_zero, OfNat.ofNat_ne_one]
  --> ⊢ 0 ≤ (∫ (x : Space), gradSq u x) / 2 + 2 * -((((((0 + 6 * ∫ (x : Space), 1 / ‖x - nR 0‖ * u x ^ 2) + 3 * ∫ (x : Space), 1 / ‖x - nR 1‖ * u x ^ 2) + 1 * ∫ (x : Space), 1 / ‖x - nR 2‖ * u x ^ 2) + 1 * ∫ (x : Space), 1 / ‖x - nR 3‖ * u x ^ 2) + 1 * ∫ (x : Space), 1 / ‖x - nR 4‖ * u x ^ 2) + 1 * ∫ (x : Space), 1 / ‖x - nR 5‖ * u x ^ 2) + 338 * ∫ (x : Space), u x ^ 2
  linarith [k 0, k 1, k 2, k 3, k 4, k 5]
theorem spike_le {r z : ℝ} (hz : 0 < z) (h : z ^ 2 ≤ r ^ 2 + a ^ 2) : |spike a r| ≤ 3 * a ^ 2 / (4 * π * z ^ 5) := by
  unfold spike; rw [abs_of_nonneg (by positivity)]; have := le_sqrt_of_sq_le h; /-> this : z ≤ √(r ^ 2 + a ^ 2)  ⊢ 3 * a ^ 2 / (4 * π * √(r ^ 2 + a ^ 2) ^ 5) ≤ 3 * a ^ 2 / (4 * π * z ^ 5) -/ gcongr
theorem slow_spike (ha : 0 < a) : Slow fun x : Space => spike a ‖x - Li‖ :=
  .of_bounded (by unfold spike; fun_prop) _ fun x => spike_le ha (le_add_of_nonneg_left (sq_nonneg _))
def ONE (a : ℝ) (s : ℕ) (u : Space → ℝ) (c : ℕ → ℝ) (x : Space) : ℝ :=
  ∑ k, (pd (unit k) (ww a s) x * u x + lin ln (fun p => pd (unit k) (fnc a s p) x) c + ww a s x * pd (unit k) u x) * pd (unit k) u x / 2 +
    vnuc nuclei x * ((ww a s x * u x + lin ln (fnc a s · x) c) * u x) - lm s (ix x) * (u x - lin ln (ef s · x) c) ^ 2
def Small (a : ℝ) : Prop := 0 < a ∧ 0.99999 ≤ ph a 0 (rho 1) ∧ 3 * a ^ 2 / (4 * π * rho 1 ^ 5) ≤ 0.000001
theorem rapid_lin {n} {f : ℕ → Space → ℝ} (h : ∀ p, Rapid (f p)) (c) : Rapid fun x => lin n (f · x) c := Rapid.sum _ fun p _ => (h p).mul_slow (.const _)
theorem rapid_sq {E : Type} [NormedAddCommGroup E] [NormedSpace ℝ E] [MeasureSpace E] [BorelSpace E] {f : E → ℝ} (h : Rapid f) : Rapid fun x => f x ^ 2 := by
  simpa only [sq] using h.mul_slow h.slow
include H C
theorem one_body (hs : s < 2) (sa : Small a) (hu : Test u) :
    lsg s * ∫ x, spike a ‖x - Li‖ * u x ^ 2 ≤ (∫ x, ONE a s u (fun p => ∫ y, ef s p y * u y) x) + llam s * Oform s u +
      ∑ p ∈ range ln, ∑ r ∈ range ln, lFc s p r * ((∫ y, ef s p y * u y) * ∫ y, ef s r y * u y) + (lnu s + 338 * winf + 0.000001) * ∫ x, u x ^ 2 := by
  obtain ⟨ha, mass, tail⟩ := sa
  --> ha : 0 < a;  mass : 0.99999 ≤ ph a 0 (rho 1);  tail : 3 * a ^ 2 / (4 * π * rho 1 ^ 5) ≤ 1e-6
  have nx : ln + ngf ≤ nxi := H.1.2.2.2.1
  have LLO := LL_le H; have L0 := LL_pos H; have w0 := winf_pos H
  --> LLO : LL ≤ LO;  L0 : 0 < LL;  w0 : 0 < winf
  have x0 : 0 < lex := H.1.2.2.2.2.2.1
  have a0 : 0 < la0 := H.1.2.2.2.2.2.2.1
  obtain ⟨ξ, ξ1, ξ2⟩ : ∃ ξ : ℕ → ℝ, (∀ j < ln + ngf, ∫ y, fJ s j y * u y = ξ j) ∧ ∀ j ≥ ln + ngf, ξ j = xU u (lpos j) :=
    ⟨fun j => if j < ln + ngf then ∫ y, fJ s j y * u y else xU u (lpos j), fun j h => (if_pos h).symm, fun j h => if_neg (not_lt.2 h)⟩
  have ξc : ∀ p ∈ range ln, ∫ y, ef s p y * u y = ξ p := fun p h => by have h := mem_range.1 h; /-> p : ℕ;  h✝ : p ∈ range ln;  h : p < ln  ⊢ ∫ (y : Space), ef s p y * u y = ξ p -/ simpa [fJ, h] using ξ1 p (by omega)
  have ξg : ∀ p ∈ range ngf, ∫ y, Gf p y * u y = ξ (ln + p) := fun p h => by have h := mem_range.1 h; /-> p : ℕ;  h✝ : p ∈ range ngf;  h : p < ngf  ⊢ ∫ (y : Space), Gf p y * u y = ξ (ln + p) -/ simpa [fJ] using ξ1 (ln + p) (by omega)
  have : ONE a s u (fun p => ∫ y, ef s p y * u y) = ONE a s u ξ := by
    have : ∀ f, lin ln f (fun p => ∫ y, ef s p y * u y) = lin ln f ξ := fun f => sum_congr rfl fun p h => by simp only [ξc p h]
    funext x; /-> x : Space  ⊢ ONE a s u (fun p => ∫ (y : Space), ef s p y * u y) x = ONE a s u ξ x -/ simp only [ONE, this]
  rw [this]
  --> ⊢ … ≤ (∫ (x : Space), ONE a s u ξ x) + llam s * Oform s u + … + …
  have tf := trial_fnc H ha s
  --> tf : ∀ (j : ℕ), Trial (fnc a s j)
  have tw : Tempered (ww a s) := (Tempered.const _).add (tf ln).tempered
  have r2 := rapid_sq hu.rapid
  --> r2 : Rapid fun x => u x ^ 2
  have rJ : ∀ j, Rapid (fJ s j) := fun j => (rapid_ef H s j).ite (trial_gsum C.1.2 _).rapid
  have i1 : Integrable (ONE a s u ξ) :=
    ((integrable_finsetSum _ fun k _ => (imul (((hu.rapid.slow_mul (Slow.pd tw _)).add (rapid_lin (fun p => Rapid.pd (tf p) _) ξ)).add ((hu.pd _).rapid.slow_mul tw.slow)) (hu.pd _).rapid).div_const 2).add
      (weight_vnuc.mul_rapid (((hu.rapid.slow_mul tw.slow).add (rapid_lin (fun p => (tf p).rapid) ξ)).mul_slow hu.slow)).integrable).sub
      ((rapid_sq (hu.rapid.sub (rapid_lin (rapid_ef H s) ξ))).slow_mul (slow_step (lm s))).integrable
  have i2 : Integrable (gradSq u) := hu.gradSq.integrable
  have i3 : Integrable fun x => vnuc nuclei x * u x ^ 2 := (weight_vnuc.mul_rapid r2).integrable
  have i4 : Integrable fun x => Ug s x * u x ^ 2 := imul (trial_gsum C.1.1 _).rapid r2
  have i5 : Integrable fun x => spike a ‖x - Li‖ * u x ^ 2 := (r2.slow_mul (slow_spike ha)).integrable
  have sp : ∀ x, spike (aa a (ix x)) ‖x - Li‖ = kd (ix x) 0 * spike a ‖x - Li‖ := fun x => by unfold aa kd; /-> x : Space  ⊢ spike (if ix x = 0 then a else 0) ‖x - Li‖ = (if ix x = 0 then 1 else 0) * spike a ‖x - Li‖ -/ split_ifs <;> simp [spike]
  have i6 : Integrable fun x => kd (ix x) 0 * (spike a ‖x - Li‖ * u x ^ 2) := ((r2.slow_mul (slow_spike ha)).slow_mul (slow_step (kd · 0))).integrable
  have i7 := int_lin (n := ln + ngf) rJ hu.rapid fun j => lin nxi (lN s j) ξ
  --> i7 : Integrable (fun x => (lin (ln + ngf) (fun x_1 => fJ s x_1 x) fun j => lin nxi (lN s j) ξ) * u x) volume ∧ ∫ (x : Space), (lin (ln + ngf) (fun x_1 => fJ s x_1 x) fun j => lin nxi (lN s j) ξ) * u x = lin (ln + ngf) (fun j => lin nxi (lN s j) ξ) fun p => ∫ (x : Space), fJ s p x * u x
  have LIN : ∀ {f g : Space → ℝ} {A : ℝ} (c : ℝ), (Integrable f ∧ ∫ x, f x = A) → Integrable g → (Integrable (fun x => f x + c * g x) ∧ ∫ x, (f x + c * g x) = A + c * ∫ x, g x) :=
    fun c h g => ⟨h.1.add (g.const_mul c), by rw [integral_add h.1 (g.const_mul c), h.2, integral_const_mul]⟩
  have I := LIN (-2) (LIN (-lsg s) (LIN (lnu s) (LIN (llam s) (LIN (-winf) (LIN (-winf / 2) ⟨i1, rfl⟩ i2) i3) i4) r2.integrable) i6) i7.1
  have eF : ∀ x, ONE a s u ξ x + -winf / 2 * gradSq u x + -winf * (vnuc nuclei x * u x ^ 2) + llam s * (Ug s x * u x ^ 2) + lnu s * u x ^ 2 +
      -lsg s * (kd (ix x) 0 * (spike a ‖x - Li‖ * u x ^ 2)) + -2 * (lin (ln + ngf) (fJ s · x) (fun j => lin nxi (lN s j) ξ) * u x) = FF a s u ξ x := fun x => by
    --> x : Space
    --> ⊢ ONE a s u ξ x + -winf / 2 * gradSq u x + -winf * (vnuc nuclei x * u x ^ 2) + llam s * (Ug s x * u x ^ 2) + lnu s * u x ^ 2 + -lsg s * (kd (ix x) 0 * (spike a ‖x - Li‖ * u x ^ 2)) + -2 * ((lin (ln + ngf) (fun x_1 => fJ s x_1 x) fun j => lin nxi (lN s j) ξ) * u x) = FF a s u ξ x
    have : ∀ v, pd v (ww a s) x = pd v (fnc a s ln) x := fun v => by unfold ww pd; /-> v : Space  ⊢ (fderiv ℝ (fun x => 2 * winf + fnc a s ln x) x) v = (fderiv ℝ (fnc a s ln) x) v -/ rw [fderiv_const_add]
    simp only [ONE, FF, this, sp, gradSq, Fin.sum_univ_three]; simp only [ww]; ring
  simp only [eF] at I
  rw [i7.2, show lin (ln + ngf) (fun j => lin nxi (lN s j) ξ) (fun p => ∫ x, fJ s p x * u x) = ∑ j ∈ range (ln + ngf), ξ j * lin nxi (lN s j) ξ from
    sum_congr rfl fun j h => by simp only [ξ1 j (mem_range.1 h)]; ring] at I
  --> I : Integrable (fun x => FF a s u ξ x) volume ∧ ∫ (x : Space), FF a s u ξ x = ((((((∫ (x : Space), ONE a s u ξ x) + -winf / 2 * ∫ (x : Space), gradSq u x) + -winf * ∫ (x : Space), vnuc nuclei x * u x ^ 2) + llam s * ∫ (x : Space), Ug s x * u x ^ 2) + lnu s * ∫ (x : Space), u x ^ 2) + -lsg s * ∫ (x : Space), kd (ix x) 0 * (spike a ‖x - Li‖ * u x ^ 2)) + -2 * ∑ j ∈ range (ln + ngf), ξ j * lin nxi (lN s j) ξ
  have wF : Weight (FF a s u ξ) := .of_integrable I.1
  have k1 := integral_mono (i5.const_mul (lsg s)) ((i6.const_mul (lsg s)).add (r2.integrable.const_mul 0.000001)) fun x => by
    --> x : Space
    --> ⊢ lsg s * (spike a ‖x - Li‖ * u x ^ 2) ≤ ((fun x => lsg s * (kd (ix x) 0 * (spike a ‖x - Li‖ * u x ^ 2))) + fun x => 1e-6 * u x ^ 2) x
    simp only [Pi.add_apply, kd]; split_ifs with h
    --> h : ix x = 0
    --> ⊢ lsg s * (spike a ‖x - Li‖ * u x ^ 2) ≤ lsg s * (1 * (spike a ‖x - Li‖ * u x ^ 2)) + 1e-6 * u x ^ 2
    · linarith only [sq_nonneg (u x)]
    --> h : ¬ix x = 0
    --> ⊢ lsg s * (spike a ‖x - Li‖ * u x ^ 2) ≤ lsg s * (0 * (spike a ‖x - Li‖ * u x ^ 2)) + 1e-6 * u x ^ 2
    have p := rho_pos H one_ne_zero (by omega)
    --> p : 0 < rho 1
    have := abs_le.1 ((spike_le (a := a) p ((pow_le_pow_left₀ p.le ((le_ix H (l := 1) (x := x) (by omega)).1 (by omega)) 2).trans (le_add_of_nonneg_right (sq_nonneg _)))).trans tail)
    --> this : -1e-6 ≤ spike a ‖x - Li‖ ∧ spike a ‖x - Li‖ ≤ 1e-6
    unfold lsg; /-> ⊢ (if s = 0 then 1 else -1) * (spike a ‖x - Li‖ * u x ^ 2) ≤ (if s = 0 then 1 else -1) * (0 * (spike a ‖x - Li‖ * u x ^ 2)) + 1e-6 * u x ^ 2 -/ split_ifs <;> linarith only [mul_le_mul_of_nonneg_right this.1 (sq_nonneg (u x)), mul_le_mul_of_nonneg_right this.2 (sq_nonneg (u x))]
  --> k1 : ∫ (x : Space), lsg s * (spike a ‖x - Li‖ * u x ^ 2) ≤ ∫ (x : Space), ((fun x => lsg s * (kd (ix x) 0 * (spike a ‖x - Li‖ * u x ^ 2))) + fun x => 1e-6 * u x ^ 2) x
  rw [integral_add' (i6.const_mul _) (r2.integrable.const_mul _)] at k1; simp only [integral_const_mul] at k1
  --> k1 : lsg s * ∫ (a_1 : Space), spike a ‖a_1 - Li‖ * u a_1 ^ 2 ≤ (lsg s * ∫ (a_1 : Space), kd (ix a_1) 0 * (spike a ‖a_1 - Li‖ * u a_1 ^ 2)) + 1e-6 * ∫ (a : Space), u a ^ 2
  have IS := integral_step H (cut_out fun _ => 1) wF
  --> IS : Integrable (fun x => cut (fun x => 1) (ix x) * FF a s u ξ x) volume ∧ ∫ (x : Space), cut (fun x => 1) (ix x) * FF a s u ξ x = ∑ l ∈ range LL, cut (fun x => 1) l * ∫ (x : Space) in cell l, FF a s u ξ x
  obtain ⟨c1, -, c2, c3, c4⟩ := H.2.2.2.2.2.2.1 s hs
  --> c1 : 0 ≤ llam s;  c2 : 0 < ld s LL;  c3 : 0 ≤ lgN s LL
  --> c4 : ∀ k < LO + 1, k < LL ∨ lm s k + ↑(ln + ngf) * lex ≤ llam s * ∑ i ∈ range nug, min (ugc s i) 0 * rexp (-uga i * rho LL ^ 2) + lnu s
  have ig : Integrable fun x : Space => exp (-(2 * la0) * ‖x - Li‖ ^ 2) := Trial.integrable (by fun_prop (disch := positivity))
  have J := LIN (-∑ j ∈ range (ln + ngf), lCx j ^ 2 / lex * lin nxi (lN s j) ξ ^ 2) (LIN winf IS i3) ig
  have k2 := integral_mono_ae J.1 I.1 (by
    --> ⊢ (fun x => cut (fun x => 1) (ix x) * FF a s u ξ x + winf * (vnuc nuclei x * u x ^ 2) + (-∑ j ∈ range (ln + ngf), lCx j ^ 2 / lex * lin nxi (lN s j) ξ ^ 2) * rexp (-(2 * la0) * ‖x - Li‖ ^ 2)) ≤ᵐ[volume] fun x => FF a s u ξ x
    filter_upwards [measure_eq_zero_iff_ae_notMem.1 (Measure.addHaar_sphere volume Li (rho LL))] with x hx
    --> x : Space;  hx : x ∉ Metric.sphere Li (rho LL)  ⊢ … ≤ FF a s u ξ x
    have v0 : winf * (vnuc nuclei x * u x ^ 2) ≤ 0 := mul_nonpos_of_nonneg_of_nonpos w0.le (mul_nonpos_of_nonpos_of_nonneg (vnuc_le x) (sq_nonneg _))
    rw [cut]; split_ifs with h
    --> h : ix x < LL  ⊢ 1 * FF a s u ξ x + winf * (vnuc nuclei x * u x ^ 2) + … ≤ FF a s u ξ x
    · have : 0 ≤ (∑ j ∈ range (ln + ngf), lCx j ^ 2 / lex * lin nxi (lN s j) ξ ^ 2) * exp (-(2 * la0) * ‖x - Li‖ ^ 2) := by positivity
      linarith only [this, v0]
    --> h : ¬ix x < LL  ⊢ 0 * FF a s u ξ x + winf * (vnuc nuclei x * u x ^ 2) + … ≤ FF a s u ξ x
    have m := (c4 (ix x) (Nat.lt_succ_of_le (ix_le x))).resolve_left h
    --> m : lm s (ix x) + ↑(ln + ngf) * lex ≤ llam s * ∑ i ∈ range nug, min (ugc s i) 0 * rexp (-uga i * rho LL ^ 2) + lnu s
    have h := not_lt.1 h
    --> h : LL ≤ ix x
    have R := (le_ix H LLO).1 h
    --> R : rho LL ≤ ‖x - Li‖
    have R2 := pow_le_pow_left₀ (rho_nn H (by omega)) R 2
    --> R2 : rho LL ^ 2 ≤ ‖x - Li‖ ^ 2
    have d : ∀ j v, pd v (fnc a s j) x = 0 := fun j v => by
      --> j : ℕ;  v : Space  ⊢ pd v (fnc a s j) x = 0
      have e : fnc a s j =ᶠ[𝓝 x] fun _ => 0 := by
        filter_upwards [(Continuous.continuousAt (x := x) (by fun_prop : Continuous fun x : Space => ‖x - Li‖)).eventually (Ioi_mem_nhds (R.lt_of_ne' (by simpa [dist_eq_norm] using hx)))] with y h
        --> y : Space;  h : rho LL < ‖y - Li‖  ⊢ fnc a s j y = 0
        exact fnc_out H (le_of_lt h) j
      --> e : fnc a s j =ᶠ[𝓝 x] fun x => 0
      simp [pd, e.fderiv_eq]
    have ug : ∑ i ∈ range nug, min (ugc s i) 0 * exp (-uga i * rho LL ^ 2) ≤ Ug s x := sum_le_sum fun i hi => by
      --> i : ℕ;  hi : i ∈ range nug
      --> ⊢ min (ugc s i) 0 * rexp (-uga i * rho LL ^ 2) ≤ ugc s i * rexp (-uga i * ‖x - nR 1‖ ^ 2)
      have := C.1.1 i (mem_range.1 hi)
      --> this : 0 < uga i
      rw [nR1]
      --> ⊢ min (ugc s i) 0 * rexp (-uga i * rho LL ^ 2) ≤ ugc s i * rexp (-uga i * ‖x - Li‖ ^ 2)
      exact (mul_le_mul_of_nonpos_left (exp_le_exp.2 (mul_le_mul_of_nonpos_left R2 (neg_nonpos.2 this.le))) (min_le_right _ _)).trans (mul_le_mul_of_nonneg_right (min_le_left _ _) (exp_nonneg _))
    have t := sum_le_sum (s := range (ln + ngf)) (f := fun j => 2 * u x * (fJ s j x * lin nxi (lN s j) ξ))
      (g := fun j => lex * u x ^ 2 + lCx j ^ 2 / lex * lin nxi (lN s j) ξ ^ 2 * exp (-(2 * la0) * ‖x - Li‖ ^ 2)) fun j _ => by
        --> j : ℕ;  x✝ : j ∈ range (ln + ngf)
        --> ⊢ 2 * u x * (fJ s j x * lin nxi (lN s j) ξ) ≤ lex * u x ^ 2 + … * rexp (-(2 * la0) * ‖x - Li‖ ^ 2)
        have : |fJ s j x| ≤ lCx j * exp (-la0 * ‖x - Li‖ ^ 2) := by
          unfold fJ lCx; split_ifs
          --> h✝ : j < ln  ⊢ |ef s j x| ≤ 0 * rexp (-la0 * ‖x - Li‖ ^ 2)
          · simp [ef, ee_out h]
          --> h✝ : ¬j < ln
          --> ⊢ |Gf (j - ln) x| ≤ (∑ i ∈ range ngp, |gfc (j - ln) i| * rexp (-(gfa i - la0) * rho LL ^ 2)) * rexp (-la0 * ‖x - Li‖ ^ 2)
          rw [sum_mul, Gf, gsum]; refine (abs_sum_le_sum_abs _ _).trans (sum_le_sum fun i hi => ?_)
          --> i : ℕ;  hi : i ∈ range ngp
          --> ⊢ |gfc (j - ln) i * rexp (-gfa i * ‖x - nR 1‖ ^ 2)| ≤ … * rexp (-la0 * ‖x - Li‖ ^ 2)
          rw [abs_mul, abs_exp, mul_assoc, ← exp_add, nR1]
          --> ⊢ |gfc (j - ln) i| * rexp (-gfa i * ‖x - Li‖ ^ 2) ≤ |gfc (j - ln) i| * rexp (-(gfa i - la0) * rho LL ^ 2 + -la0 * ‖x - Li‖ ^ 2)
          exact mul_le_mul_of_nonneg_left (exp_le_exp.2 (by linarith only [mul_le_mul_of_nonneg_left R2 (sub_nonneg.2 (H.1.2.2.2.2.2.2.2.2.2.2 i (mem_range.1 hi)))])) (abs_nonneg _)
        have := sub_nonneg.2 (sq_le_sq' (abs_le.1 this).1 (abs_le.1 this).2)
        --> this : 0 ≤ (lCx j * rexp (-la0 * ‖x - Li‖ ^ 2)) ^ 2 - fJ s j x ^ 2
        rw [show exp (-(2 * la0) * ‖x - Li‖ ^ 2) = exp (-la0 * ‖x - Li‖ ^ 2) ^ 2 by rw [← exp_nat_mul]; congr 1; push_cast; ring, ← sub_nonneg]
        --> ⊢ 0 ≤ lex * u x ^ 2 + … * rexp (-la0 * ‖x - Li‖ ^ 2) ^ 2 - 2 * u x * (fJ s j x * lin nxi (lN s j) ξ)
        generalize exp (-la0 * ‖x - Li‖ ^ 2) = E at this ⊢; generalize lin nxi (lN s j) ξ = ν
        --> E : ℝ;  this : 0 ≤ (lCx j * E) ^ 2 - fJ s j x ^ 2;  ν : ℝ
        --> ⊢ 0 ≤ lex * u x ^ 2 + lCx j ^ 2 / lex * ν ^ 2 * E ^ 2 - 2 * u x * (fJ s j x * ν)
        exact le_of_le_of_eq (b := ((lex * u x - fJ s j x * ν) ^ 2 + ((lCx j * E) ^ 2 - fJ s j x ^ 2) * ν ^ 2) / lex) (by positivity) (by field_simp; /-> ⊢ (lex * u x - fJ s j x * ν) ^ 2 + ν ^ 2 * (lCx j ^ 2 * E ^ 2 - fJ s j x ^ 2) = lex ^ 2 * u x ^ 2 + ν ^ 2 * lCx j ^ 2 * E ^ 2 - lex * u x * fJ s j x * ν * 2 -/ ring)
    --> t : ∑ i ∈ range (ln + ngf), 2 * u x * (fJ s i x * lin nxi (lN s i) ξ) ≤ ∑ i ∈ range (ln + ngf), (lex * u x ^ 2 + lCx i ^ 2 / lex * lin nxi (lN s i) ξ ^ 2 * rexp (-(2 * la0) * ‖x - Li‖ ^ 2))
    rw [← mul_sum, sum_add_distrib, sum_const, card_range, nsmul_eq_mul, ← sum_mul] at t
    --> t : 2 * u x * ∑ i ∈ range (ln + ngf), fJ s i x * lin nxi (lN s i) ξ ≤ ↑(ln + ngf) * (lex * u x ^ 2) + (∑ i ∈ range (ln + ngf), …) * rexp (-(2 * la0) * ‖x - Li‖ ^ 2)
    have g0 : 0 ≤ winf * gradSq u x := by unfold gradSq; /-> ⊢ 0 ≤ winf * ∑ k, pd (unit k) u x ^ 2 -/ positivity
    simp only [FF, d, fnc_out H R, ef, ee_out h, lin_zero, sp, kd, if_neg (show ix x ≠ 0 by omega), Fin.sum_univ_three]
    rw [lin.eq_1 (ln + ngf)]
    linarith only [t, g0, mul_le_mul_of_nonneg_right m (sq_nonneg (u x)), mul_le_mul_of_nonneg_right (mul_le_mul_of_nonneg_left ug c1) (sq_nonneg (u x))])
  --> k2 : ∫ (x : Space), cut (fun x => 1) (ix x) * FF a s u ξ x + winf * (vnuc nuclei x * u x ^ 2) + (-∑ j ∈ range (ln + ngf), lCx j ^ 2 / lex * lin nxi (lN s j) ξ ^ 2) * rexp (-(2 * la0) * ‖x - Li‖ ^ 2) ∂volume ≤ ∫ (x : Space), FF a s u ξ x ∂volume
  have eg : ∫ x : Space, exp (-(2 * la0) * ‖x - Li‖ ^ 2) = √(π / (2 * la0)) ^ 3 := by
    rw [integral_sub_right_eq_self (fun x : Space => exp (-(2 * la0) * ‖x‖ ^ 2)), GaussianFourier.integral_rexp_neg_mul_sq_norm (by positivity), sqrt_eq_rpow, ← rpow_natCast, ← rpow_mul (by positivity)]; /-> ⊢ (π / (2 * la0)) ^ (↑(Module.finrank ℝ Space) / 2) = (π / (2 * la0)) ^ (1 / 2 * ↑3) -/ norm_num
  rw [J.2, I.2, eg, sum_congr (s₁ := range LL) rfl fun l hl => by rw [cut, if_pos (mem_range.1 hl), one_mul]] at k2
  have k3 := sum_le_sum (s := range LL) fun l hl => on_cell H C hs ha (mem_range.1 hl) hu ξ wF mass (by
    --> l : ℕ;  hl : l ∈ range LL  ⊢ lpin l * (xU u l - ξ (lpi l)) ^ 2 = 0
    unfold lpin; split_ifs with h
    --> h : ln + ngf ≤ lpi l ∧ lpi l < nxi ∧ lpos (lpi l) = l  ⊢ lpar 7 * (xU u l - ξ (lpi l)) ^ 2 = 0
    · simp [ξ2 _ h.1, h.2.2]
    --> h : ¬(ln + ngf ≤ lpi l ∧ lpi l < nxi ∧ lpos (lpi l) = l)  ⊢ 0 * (xU u l - ξ (lpi l)) ^ 2 = 0
    · simp)
  --> k3 : ∑ i ∈ range LL, 4 * π * (Phi s u ξ (i + 1) - Phi s u ξ i + quad nxi (lG s i) ξ - dh i * ∑ j ∈ range (ln + ngf), lfd s i j / lft s i j * lin nxi (lN s j) ξ ^ 2) ≤ ∑ i ∈ range LL, ∫ (x : Space) in cell i, FF a s u ξ x
  rw [← mul_sum, sum_sub_distrib, sum_add_distrib, sum_range_sub (Phi s u ξ), show Phi s u ξ 0 = 0 by rw [Phi, lgN]; simp [xU]] at k3
  --> k3 : 4 * π * (Phi s u ξ LL - 0 + ∑ x ∈ range LL, quad nxi (lG s x) ξ - ∑ x ∈ range LL, dh x * ∑ j ∈ range (ln + ngf), lfd s x j / lft s x j * lin nxi (lN s j) ξ ^ 2) ≤ …
  have k4 : 0 ≤ 4 * π * (Phi s u ξ LL + 1 / ld s LL * lin nxi (lf s LL) ξ ^ 2) := by
    have N0 : 0 ≤ mN u (rho LL) := by simpa using mK_psd hu _ 0 1
    exact le_of_le_of_eq (b := 4 * π * ((ld s LL * xU u LL + lin nxi (lf s LL) ξ) ^ 2 / ld s LL + lgN s LL * mN u (rho LL))) (by positivity) (by unfold Phi; field_simp; /-> ⊢ (ld s LL * xU u LL + lin nxi (lf s LL) ξ) ^ 2 + ld s LL * lgN s LL * mN u (rho LL) = ld s LL * (xU u LL * (ld s LL * xU u LL + lin nxi (lf s LL) ξ * 2) + lgN s LL * mN u (rho LL)) + lin nxi (lf s LL) ξ ^ 2 -/ ring)
  have k5 : 0 ≤ quad nxi _ ξ := H.2.2.2.2.2.2.2.2.1 s hs ξ
  --> k5 : 0 ≤ quad nxi (fun i j => lGS s i j + ∑ a ∈ range (ln + ngf), (2 * (kd a i * lN s a j) - lcJ s a * (lN s a i * lN s a j)) + ∑ p ∈ range ln, ∑ r ∈ range ln, lFc s p r * (kd p i * kd r j) + llam s * ∑ a ∈ range ngf, ∑ b ∈ range ngf, gF s a b * (kd (ln + a) i * kd (ln + b) j)) ξ
  simp only [lGS, quad_add, quad_sub, quad_sum, quad_mul, quad_lin] at k5
  have e1 : ∑ a ∈ range (ln + ngf), (2 * (lin nxi (kd a) ξ * lin nxi (lN s a) ξ) - lcJ s a * (lin nxi (lN s a) ξ * lin nxi (lN s a) ξ)) =
      2 * ∑ j ∈ range (ln + ngf), ξ j * lin nxi (lN s j) ξ - 4 * π * ∑ l ∈ range LL, dh l * ∑ j ∈ range (ln + ngf), lfd s l j / lft s l j * lin nxi (lN s j) ξ ^ 2 -
      (∑ j ∈ range (ln + ngf), lCx j ^ 2 / lex * lin nxi (lN s j) ξ ^ 2) * √(π / (2 * la0)) ^ 3 := by
    simp only [mul_sum, sum_mul]; rw [sum_comm]; simp only [← sum_sub_distrib]
    --> ⊢ … = ∑ x ∈ range (ln + ngf), (2 * (ξ x * lin nxi (lN s x) ξ) - ∑ x_1 ∈ range LL, 4 * π * (dh x_1 * (lfd s x_1 x / lft s x_1 x * lin nxi (lN s x) ξ ^ 2)) - lCx x ^ 2 / lex * lin nxi (lN s x) ξ ^ 2 * √(π / (2 * la0)) ^ 3)
    refine sum_congr rfl fun j hj => ?_
    --> j : ℕ;  hj : j ∈ range (ln + ngf)
    --> ⊢ 2 * (lin nxi (kd j) ξ * lin nxi (lN s j) ξ) - lcJ s j * (lin nxi (lN s j) ξ * lin nxi (lN s j) ξ) = 2 * (ξ j * lin nxi (lN s j) ξ) - ∑ x ∈ range LL, 4 * π * (dh x * (lfd s x j / lft s x j * lin nxi (lN s j) ξ ^ 2)) - lCx j ^ 2 / lex * lin nxi (lN s j) ξ ^ 2 * √(π / (2 * la0)) ^ 3
    rw [lin_kd ((mem_range.1 hj).trans_le nx), lcJ]; simp only [← mul_sum, ← mul_assoc (dh _), ← sum_mul]; /-> ⊢ 2 * (ξ j * lin nxi (lN s j) ξ) - (4 * π * ∑ l ∈ range LL, dh l * (lfd s l j / lft s l j) + lCx j ^ 2 / lex * √(π / (2 * la0)) ^ 3) * … = 2 * (ξ j * lin nxi (lN s j) ξ) - 4 * π * ((∑ i ∈ range LL, dh i * (lfd s i j / lft s i j)) * lin nxi (lN s j) ξ ^ 2) - … -/ ring
  have e2 : ∑ p ∈ range ln, ∑ r ∈ range ln, lFc s p r * ((∫ y, ef s p y * u y) * ∫ y, ef s r y * u y) = ∑ p ∈ range ln, ∑ r ∈ range ln, lFc s p r * (lin nxi (kd p) ξ * lin nxi (kd r) ξ) :=
    sum_congr rfl fun p hp => sum_congr rfl fun r hr => by rw [ξc p hp, ξc r hr, lin_kd (by simp at hp; omega), lin_kd (by simp at hr; /-> p : ℕ;  hp : p ∈ range ln;  r : ℕ;  hr : r < ln  ⊢ r < nxi -/ omega)]
  have e3 : Oform s u = (∫ y, Ug s y * u y ^ 2) + ∑ p ∈ range ngf, ∑ r ∈ range ngf, gF s p r * (lin nxi (kd (ln + p)) ξ * lin nxi (kd (ln + r)) ξ) :=
    congrArg _ (sum_congr rfl fun p hp => sum_congr rfl fun r hr => by rw [ξg p hp, ξg r hr, lin_kd (by simp at hp; omega), lin_kd (by simp at hr; /-> p : ℕ;  hp : p ∈ range ngf;  r : ℕ;  hr : r < ngf  ⊢ ln + r < nxi -/ omega)])
  rw [e2, e3]; rw [e1] at k5
  --> ⊢ … ≤ (∫ (x : Space), ONE a s u ξ x) + llam s * ((∫ (y : Space), Ug s y * u y ^ 2) + ∑ p ∈ range ngf, ∑ r ∈ range ngf, gF s p r * (lin nxi (kd (ln + p)) ξ * lin nxi (kd (ln + r)) ξ)) + ∑ p ∈ range ln, ∑ r ∈ range ln, lFc s p r * (lin nxi (kd p) ξ * lin nxi (kd r) ξ) + …
  linear_combination k1 + k2 + k3 + k4 + k5 + mul_nonneg w0.le (crude hu)

theorem local_bound (hs : s < 2) (sa : Small a) (G : ∀ᶠ ψ in nearGround (molecule 14 7 nuclei), ∑ i, Omean s ψ i + g2l s * Gam ψ (ef s) 0 0 0 0 ≤ Obound s) :
    ∀ᶠ ψ in nearGround (molecule 14 7 nuclei), lsg s * mean (fun x => ∑ i, spike a ‖x i - Li‖) ψ ≤ lbound s := by
  have ha := sa.1
  --> ha : 0 < a
  have tf := trial_fnc H ha s
  --> tf : ∀ (j : ℕ), Trial (fnc a s j)
  have tw : Tempered (ww a s) := (Tempered.const _).add (tf ln).tempered
  have re := rapid_ef H s
  --> re : ∀ (p : ℕ), Rapid (ef s p)
  filter_upwards [G, nearGround_state (lt_add_one _), master (n := 13) (up := 7) (w := ww a s) (w0 := 2 * winf) vnuc_le (by simpa [ww] using tf ln) tf re (pos_op H hs ha) (δ := 0.000001) (by norm_num)] with ψ G st M
  --> ψ : Config 14 → ℝ;  G : ∑ i, Omean s ψ i + g2l s * Gam ψ (ef s) 0 0 0 0 ≤ Obound s
  --> st : (molecule 14 7 nuclei).IsState ψ ∧ (molecule 14 7 nuclei).energy ψ < (molecule 14 7 nuclei).groundEnergy + 1
  --> M : ∑ i, ((∫ (x : Config (13 + 1)), oneG nuclei ln (ww a s) (fnc a s) (ef s) i ψ x) + ∑ j, ∫ (x : Config (13 + 1)), 1 / ‖x i - x j‖ * (TT ln (ww a s) (fnc a s) (ef s) i ψ x * ψ x)) ≤ 1e-6
  have t : Test ψ := ⟨st.1.1, st.1.2.1⟩
  have hP : Pauli 7 ψ := st.1.2.2.1
  have n1 := st.1.2.2.2
  --> n1 : ∫ (x : Fin 14 → Space), ψ x ^ 2 = 1
  have k1 := pair_bound (n := ln) H.1.1 re (ef_on H hs) t.rapid hP ix_le slow_step (M := lM s) (X := lX s) (C := lC s) (R := fun p q r t => lxW s p q r t - llam s * g2l s * kd4 p q r t) (fun k h => (H.2.2.2.2.1 s hs k (by omega)).1)
    tw.slow (fun p => (tf p).rapid) (step_one H hs ha) fun v hv => le_trans (by
      --> v : ℕ → Space → ℝ;  hv : ∀ (p : ℕ), Rapid (v p)
      --> ⊢ (S4 ln fun p q r s_1 => (lxW s p q r s_1 - llam s * g2l s * kd4 p q r s_1) * ((∫ (y : Space), ef s q y * v p y) * ∫ (y : Space), ef s s_1 y * v r y)) ≤ S4 ln fun p q r t => lR s p q r t * ((∫ (y : Space), ef s q y * v p y) * ∫ (y : Space), ef s t y * v r y)
      have := Psd4.real (n := ln) (X := fun p q r t => lR s p q r t - (lxW s p q r t - llam s * g2l s * kd4 p q r t)) (H.2.2.2.2.2.2.2.2.2.1 s hs) fun p q => ∫ y, ef s q y * v p y
      --> this : 0 ≤ S4 ln fun p q r s_1 => (lR s p q r s_1 - (lxW s p q r s_1 - llam s * g2l s * kd4 p q r s_1)) * ((∫ (y : Space), ef s q y * v p y) * ∫ (y : Space), ef s s_1 y * v r y)
      simpa only [sub_mul, S4_sub, sub_nonneg] using this) (step_two H hs v hv)
  --> k1 : (S4 ln fun p q r s_1 => (lxW s p q r s_1 - llam s * g2l s * kd4 p q r s_1) * Gam ψ (ef s) p q r s_1) ≤ ((∑ i, ∑ j, ∫ (x : Config 14), 1 / ‖x i - x j‖ * (TT ln (ww a s) (fnc a s) (ef s) i ψ x * ψ x)) + 13 * ∑ i, S2 ln fun p q => lC s p q * rdm₁ ψ i (ef s p) (ef s q)) + ∑ j, ∫ (x : Config 14), (2 * ∑ p ∈ range ln, lM s (ix (x j)) p p) * QQ ln (ef s) j ψ x ^ 2
  obtain ⟨p1, p2, p3, p4, p5, p6⟩ := H.2.2.2.2.2.2.2.1 s hs
  --> p1 : psd (ln * ln) fun i j => lxQ s (i / ln) (i % ln) (j / ln) (j % ln)
  --> p2 : psd (ln * ln) fun i j => lx1 s (i / ln) (i % ln) (j / ln) (j % ln)
  --> p3 : psd (ln * ln) fun i j => lx2 s (i / ln) (i % ln) (j / ln) (j % ln)
  --> p4 : psd ln fun i j => lxD s i j;  p5 : psd ln fun i j => lxM s i j;  p6 : psd ln fun i j => lxH s i j
  have k2 : 0 ≤ S4 ln (fun p q r t => lxW s p q r t * Gam ψ (ef s) p q r t) + S2 ln (fun p r => lxh s p r * gam ψ (ef s) p r) + lxc s :=
    (conds hP t.rapid n1 (fun p _ => re p) (ef_on H hs)).cert (Z := lxZ s) (XQ := lxQ s) (X1 := lx1 s) (X2 := lx2 s) (lxT s) p1 p2 p3 p4 p5 p6
  have k3 := sum_le_sum (s := univ) fun (i : Fin 14) _ => show lsg s * (∫ x, spike a ‖x i - Li‖ * ψ x ^ 2) ≤
      (∫ x, oneG nuclei ln (ww a s) (fnc a s) (ef s) i ψ x) - (∫ x, lm s (ix (x i)) * QQ ln (ef s) i ψ x ^ 2) + llam s * Omean s ψ i +
      S2 ln (fun p r => lFc s p r * rdm₁ ψ i (ef s p) (ef s r)) + (lnu s + 338 * winf + 0.000001) by
    have i1 := integrable_oneG (nuc := nuclei) (m := ln) tw tf re i t
    --> i1 : Integrable (oneG nuclei ln (ww a s) (fnc a s) (ef s) i ψ) volume
    have i2 := ((rapid_sq (rapid_QQ (n := ln) (j := i) re t.rapid)).slow_mul (slow_at (slow_step (lm s)) i)).integrable
    --> i2 : Integrable (fun x => lm s (ix (x i)) * QQ ln (ef s) i ψ x ^ 2) volume
    have L := (Slice.one i).lifts_of_integrable (ψ := ψ) (q := fun u => ∫ x, ONE a s u (fun p => ∫ y, ef s p y * u y) x) (i1.sub i2) fun x => by
      --> x : Config 14
      --> ⊢ ∫ (x_1 : Space), ONE a s (fun y => ψ ((Slice.one i).put x y)) (fun p => ∫ (y : Space), ef s p y * (fun y => ψ ((Slice.one i).put x y)) y) x_1 = ∫ (y : Space), (oneG nuclei ln (ww a s) (fnc a s) (ef s) i ψ - fun x => …) ((Slice.one i).put x y)
      have d : ∀ k y, pd (unit k) (fun y => ψ (Function.update x i y)) y = pd (unitOf i k) ψ (Function.update x i y) := fun k y => by
        --> k : Fin 3;  y : Space
        --> ⊢ pd (unit k) (fun y => ψ (Function.update x i y)) y = pd (unitOf i k) ψ (Function.update x i y)
        have : HasFDerivAt (fun y => ψ (Function.update x i y)) _ y := (t.differentiable _).hasFDerivAt.comp y (hasFDerivAt_update (𝕜 := ℝ) x (i := i) y)
        --> this : HasFDerivAt (fun y => ψ (Function.update x i y)) (fderiv ℝ ψ (Function.update x i y) ∘SL ContinuousLinearMap.pi (Pi.single i (ContinuousLinearMap.id ℝ Space))) y
        rw [pd, this.fderiv, pd, ContinuousLinearMap.comp_apply]; congr 1; funext j
        --> j : Fin 14
        --> ⊢ (ContinuousLinearMap.pi (Pi.single i (ContinuousLinearMap.id ℝ Space))) (unit k) j = unitOf i k j
        by_cases h : j = i
        --> h : j = i
        · subst h; simp [unitOf]
        --> h : ¬j = i
        · simp [unitOf, h]
      simp only [Slice.one_put, ONE, d, lin, Pi.sub_apply, oneG, TT, QQ, FockSpace.hop, Function.update_self, Function.update_idem]
    --> L : (Slice.one i).Lifts ψ (fun u => ∫ (x : Space), ONE a s u (fun p => ∫ (y : Space), ef s p y * u y) x) (∫ (x : Config 14), (oneG nuclei ln (ww a s) (fnc a s) (ef s) i ψ - fun x => lm s (ix (x i)) * QQ ln (ef s) i ψ x ^ 2) x)
    have := (((Slice.one i).lifts_mean t.rapid (slow_spike ha).weight).const_mul (lsg s)).le (((L.add ((lifts_O (s := s) C t i).const_mul (llam s))).add
      ((Slice.one i).lifts_matrix (t := range ln) t.rapid (fun p _ => (re p).weight) (lFc s))).add (((Slice.one i).lifts_sq t.rapid).const_mul (lnu s + 338 * winf + 0.000001)))
      fun x => one_body H C hs sa ((Slice.one i).test t x)
    --> this : lsg s * ∫ (x : Config 14), spike a ‖(Slice.one i).get x - Li‖ * ψ x ^ 2 ≤ (∫ (x : Config 14), (oneG nuclei ln (ww a s) (fnc a s) (ef s) i ψ - fun x => lm s (ix (x i)) * QQ ln (ef s) i ψ x ^ 2) x) + llam s * Omean s ψ i + ∑ a ∈ range ln, ∑ b ∈ range ln, lFc s a b * (Slice.one i).rdm ψ (ef s a) (ef s b) + (lnu s + 338 * winf + 1e-6) * ∫ (x : Config 14), ψ x ^ 2
    rw [integral_sub' i1 i2, n1, mul_one] at this
    --> this : … ≤ ((∫ (a_1 : Config 14), oneG nuclei ln (ww a s) (fnc a s) (ef s) i ψ a_1) - ∫ (a : Config 14), lm s (ix (a i)) * QQ ln (ef s) i ψ a ^ 2) + llam s * Omean s ψ i + … + (lnu s + 338 * winf + 1e-6)
    simp only [Slice.one_rdm, Slice.one_get] at this; /-> this : lsg s * ∫ (x : Config 14), spike a ‖x i - Li‖ * ψ x ^ 2 ≤ … + ∑ x ∈ range ln, ∑ x_1 ∈ range ln, lFc s x x_1 * rdm₁ ψ i (ef s x) (ef s x_1) + (lnu s + 338 * winf + 1e-6) -/ exact this
  --> k3 : ∑ i, lsg s * ∫ (x : Config 14), spike a ‖x i - Li‖ * ψ x ^ 2 ≤ ∑ i, ((((∫ (x : Config 14), oneG nuclei ln (ww a s) (fnc a s) (ef s) i ψ x) - ∫ (x : Config 14), lm s (ix (x i)) * QQ ln (ef s) i ψ x ^ 2) + llam s * Omean s ψ i + S2 ln fun p r => lFc s p r * rdm₁ ψ i (ef s p) (ef s r)) + (lnu s + 338 * winf + 1e-6))
  have e1 : mean (fun x => ∑ i, spike a ‖x i - Li‖) ψ = ∑ i, ∫ x, spike a ‖x i - Li‖ * ψ x ^ 2 := by
    simp only [mean, sum_mul]; /-> ⊢ ∫ (x : Fin 14 → Space), ∑ i, spike a ‖x i - Li‖ * ψ x ^ 2 = … -/ exact integral_finsetSum _ fun i _ => ((rapid_sq t.rapid).slow_mul (slow_at (slow_spike ha) i)).integrable
  have e2 : ∀ F : ℕ → ℕ → ℝ, ∑ i, S2 ln (fun p r => F p r * rdm₁ ψ i (ef s p) (ef s r)) = S2 ln fun p r => F p r * gam ψ (ef s) p r := fun F => by
    --> F : ℕ → ℕ → ℝ
    --> ⊢ (∑ i, S2 ln fun p r => F p r * rdm₁ ψ i (ef s p) (ef s r)) = S2 ln fun p r => F p r * gam ψ (ef s) p r
    simp only [S2, gam, mul_sum]; rw [sum_comm]; /-> ⊢ ∑ y ∈ range ln, ∑ x, ∑ x_1 ∈ range ln, F y x_1 * rdm₁ ψ x (ef s y) (ef s x_1) = ∑ x ∈ range ln, ∑ q ∈ range ln, ∑ i, F x q * rdm₁ ψ i (ef s x) (ef s q) -/ exact sum_congr rfl fun _ _ => sum_comm
  have e3 : S2 ln (fun p r => lFc s p r * gam ψ (ef s) p r) = -13 * S2 ln (fun p r => lC s p r * gam ψ (ef s) p r) - S2 ln fun p r => lxh s p r * gam ψ (ef s) p r := by
    rw [← S2_mul, ← S2_sub]; /-> ⊢ … = S2 ln fun p q => -13 * (lC s p q * gam ψ (ef s) p q) - lxh s p q * gam ψ (ef s) p q -/ exact S2_congr (by intros; unfold lFc; /-> a✝¹ : p✝ < ln;  a✝ : q✝ < ln  ⊢ -(13 * lC s p✝ q✝ + lxh s p✝ q✝) * gam ψ (ef s) p✝ q✝ = -13 * (lC s p✝ q✝ * gam ψ (ef s) p✝ q✝) - lxh s p✝ q✝ * gam ψ (ef s) p✝ q✝ -/ ring)
  rw [sum_add_distrib, sum_const, sum_add_distrib, sum_add_distrib, sum_sub_distrib, e2, e3, ← mul_sum, ← mul_sum] at k3
  --> k3 : lsg s * ∑ i, … ≤ ((∑ x, ∫ (x_1 : Config 14), oneG nuclei ln (ww a s) (fnc a s) (ef s) x ψ x_1) - ∑ x, ∫ (x_1 : Config 14), lm s (ix (x_1 x)) * QQ ln (ef s) x ψ x_1 ^ 2) + llam s * ∑ i, Omean s ψ i + ((-13 * S2 ln fun p r => lC s p r * gam ψ (ef s) p r) - S2 ln fun p r => lxh s p r * gam ψ (ef s) p r) + #univ • (lnu s + 338 * winf + 1e-6)
  simp only [card_univ, Fintype.card_fin, nsmul_eq_mul, Nat.cast_ofNat, lm] at k3
  --> k3 : … ≤ (… - ∑ x, ∫ (x_1 : Config 14), (2 * ∑ p ∈ range ln, lM s (ix (x_1 x)) p p) * QQ ln (ef s) x ψ x_1 ^ 2) + llam s * ∑ i, Omean s ψ i + … + 14 * (lnu s + 338 * winf + 1e-6)
  rw [e2] at k1
  --> k1 : … ≤ (… + 13 * S2 ln fun p r => lC s p r * gam ψ (ef s) p r) + …
  simp only [sub_mul (lxW _ _ _ _ _), S4_sub, mul_assoc (llam s * g2l s), S4_mul, S4_kd H.1.1] at k1
  --> k1 : (S4 ln fun p q r s_1 => lxW s p q r s_1 * Gam ψ (ef s) p q r s_1) - llam s * g2l s * Gam ψ (ef s) 0 0 0 0 ≤ …
  have M : (∑ i : Fin 14, ∫ x, oneG nuclei ln (ww a s) (fnc a s) (ef s) i ψ x) + ∑ i : Fin 14, ∑ j : Fin 14, ∫ x : Config 14, 1 / ‖x i - x j‖ * (TT ln (ww a s) (fnc a s) (ef s) i ψ x * ψ x) ≤ 0.000001 := by
    rw [← sum_add_distrib]; /-> ⊢ ∑ x, ((∫ (x_1 : Config 14), oneG nuclei ln (ww a s) (fnc a s) (ef s) x ψ x_1) + ∑ j, ∫ (x_1 : Config 14), 1 / ‖x_1 x - x_1 j‖ * (TT ln (ww a s) (fnc a s) (ef s) x ψ x_1 * ψ x_1)) ≤ 1e-6 -/ exact M
  rw [e1, lbound]
  --> ⊢ lsg s * ∑ i, ∫ (x : Config 14), spike a ‖x i - Li‖ * ψ x ^ 2 ≤ 1e-6 + lxc s + llam s * Obound s + 14 * (lnu s + 338 * winf + 1e-6)
  linarith [mul_le_mul_of_nonneg_left G (H.2.2.2.2.2.2.1 s hs).1]

theorem quantity_mem (G : ∀ s < 2, ∀ᶠ ψ in nearGround (molecule 14 7 nuclei), ∑ i, Omean s ψ i + g2l s * Gam ψ (ef s) 0 0 0 0 ≤ Obound s) : quantity ∈ Set.Icc (-lbound 1) (lbound 0) := by
  have p := rho_pos H one_ne_zero (by omega)
  --> p : 0 < rho 1
  have s1 : ∀ᶠ a in 𝓝 (0 : ℝ), 0.99999 ≤ ph a 0 (rho 1) := by
    have c : Continuous fun a => ph a 0 (rho 1) := by
      simp only [ph, Hh, if_true]; /-> ⊢ Continuous fun a => (rho 1 * (√(rho 1 ^ 2 + a ^ 2))⁻¹) ^ 3 -/ exact (continuous_const.mul (Continuous.inv₀ (by fun_prop) fun _ => by positivity)).pow 3
    exact (c.tendsto 0).eventually_const_le (by norm_num [ph, Hh, sqrt_sq p.le, p.ne'])
  have s2 : ∀ᶠ a in 𝓝 (0 : ℝ), 3 * a ^ 2 / (4 * π * rho 1 ^ 5) ≤ 0.000001 :=
    (Continuous.tendsto (by fun_prop) 0).eventually_le_const (by norm_num)
  have : ∀ᶠ a in 𝓝[>] (0 : ℝ), (molecule 14 7 nuclei).groundValue (mean fun x => ∑ i, spike a ‖x i - Li‖) ∈ Set.Icc (-lbound 1) (lbound 0) := by
    filter_upwards [self_mem_nhdsWithin, (s1.and s2).filter_mono nhdsWithin_le_nhds] with a h0 h
    --> a : ℝ;  h0 : a ∈ Set.Ioi 0;  h : 0.99999 ≤ ph a 0 (rho 1) ∧ 3 * a ^ 2 / (4 * π * rho 1 ^ 5) ≤ 1e-6
    apply (regular_molecule _ _ _).groundValue_mem
    --> ⊢ ∀ᶠ (ψ : Config 14 → ℝ) in nearGround (molecule 14 7 nuclei), mean (fun x => ∑ i, spike a ‖x i - Li‖) ψ ∈ Set.Icc (-lbound 1) (lbound 0)
    filter_upwards [local_bound H C two_pos ⟨h0, h⟩ (G 0 two_pos), local_bound H C one_lt_two ⟨h0, h⟩ (G 1 one_lt_two)] with ψ a b
    --> h0 : a✝ ∈ Set.Ioi 0;  h : 0.99999 ≤ ph a✝ 0 (rho 1) ∧ 3 * a✝ ^ 2 / (4 * π * rho 1 ^ 5) ≤ 1e-6
    --> ψ : Config 14 → ℝ;  a : lsg 0 * mean (fun x => ∑ i, spike a✝ ‖x i - Li‖) ψ ≤ lbound 0
    --> b : lsg 1 * mean (fun x => ∑ i, spike a✝ ‖x i - Li‖) ψ ≤ lbound 1
    --> ⊢ mean (fun x => ∑ i, spike a✝ ‖x i - Li‖) ψ ∈ Set.Icc (-lbound 1) (lbound 0)
    simp [lsg] at a b
    --> a : mean (fun x => ∑ i, spike a✝ ‖x i - Li‖) ψ ≤ lbound 0
    --> b : -mean (fun x => ∑ i, spike a✝ ‖x i - Li‖) ψ ≤ lbound 1
    exact ⟨by linarith, a⟩
  exact liminf_mem (this.mono fun _ h => h.1) (this.mono fun _ h => h.2).frequently
end W
end
end

-- Module Dual
section
noncomputable section
namespace W
open QM Real Filter Topology Finset FourierTransform
open scoped ComplexConjugate

def gram (γ : ℝ) (f g : Space → ℝ) : ℝ := ∫ x, f x * ∫ y, exp (-γ * ‖x - y‖ ^ 2) * g y

def toS {f : Space → ℝ} (h : Test f) : SchwartzMap Space ℂ :=
  HasCompactSupport.toSchwartzMap (f := fun x => (f x : ℂ)) (h.compact.comp_left Complex.ofReal_zero) (Complex.ofRealCLM.contDiff.comp h.smooth)
theorem toS_apply {f : Space → ℝ} (h : Test f) (x) : toS h x = f x := rfl

theorem planch {f : Space → ℝ} (h : Test f) : ∫ x, ‖𝓕 (toS h) x‖ ^ 2 = ∫ x, f x ^ 2 := by
  rw [SchwartzMap.integral_norm_sq_fourier]; /-> ⊢ ∫ (x : Space), ‖(toS h) x‖ ^ 2 = ∫ (x : Space), f x ^ 2 -/ simp [toS_apply]
theorem int_sq (f : SchwartzMap Space ℂ) : Integrable fun x => ‖f x‖ ^ 2 := (f.memLp 2 volume).norm.integrable_sq

theorem four_pd {f : Space → ℝ} (h : Test f) (k) (x : Space) :
    ‖𝓕 (toS (h.pd (unit k))) x‖ ^ 2 = 4 * π ^ 2 * x k ^ 2 * ‖𝓕 (toS h) x‖ ^ 2 := by
  have : toS (h.pd (unit k)) = LineDeriv.lineDerivOp (unit k) (toS h) := by
    ext y
    --> y : Space  ⊢ (toS ⋯) y = (LineDeriv.lineDerivOp (unit k) (toS h)) y
    rw [SchwartzMap.lineDerivOp_apply_eq_fderiv]
    --> ⊢ (toS ⋯) y = (fderiv ℝ (⇑(toS h)) y) (unit k)
    have : HasFDerivAt (toS h) _ y := Complex.ofRealCLM.hasFDerivAt.comp y (h.differentiable y).hasFDerivAt
    --> this : HasFDerivAt (⇑(toS h)) (Complex.ofRealCLM ∘SL fderiv ℝ f y) y
    rw [this.fderiv]; /-> ⊢ (toS ⋯) y = (Complex.ofRealCLM ∘SL fderiv ℝ f y) (unit k) -/ rfl
  rw [this, SchwartzMap.fourier_lineDerivOp_eq]
  --> ⊢ ‖((2 * ↑π * Complex.I) • (SchwartzMap.smulLeftCLM ℂ fun x => inner ℝ x (unit k)) (𝓕 (toS h))) x‖ ^ 2 = …
  have t : (inner ℝ · (unit k) : Space → ℝ).HasTemperateGrowth := by fun_prop
  simp only [SchwartzMap.smul_apply, SchwartzMap.smulLeftCLM_apply_apply t, norm_smul]
  --> ⊢ (‖2 * ↑π * Complex.I‖ * (‖inner ℝ x (unit k)‖ * ‖(𝓕 (toS h)) x‖)) ^ 2 = …
  simp [mul_pow, unit, EuclideanSpace.inner_single_right]; /-> ⊢ 2 ^ 2 * π ^ 2 * (x.ofLp k ^ 2 * ‖(𝓕 (toS h)) x‖ ^ 2) = 4 * π ^ 2 * x.ofLp k ^ 2 * ‖(𝓕 (toS h)) x‖ ^ 2 -/ ring

theorem four_gram {f : Space → ℝ} (h : Test f) {t : ℝ} (ht : 0 < t) :
    ∫ x : Space, exp (-t * ‖x‖ ^ 2) * ‖𝓕 (toS h) x‖ ^ 2 = √(π / t) ^ 3 * gram (π ^ 2 / t) f f := by
  let m : Space → ℂ := fun x => Complex.exp (-t * ‖x‖ ^ 2)
  have im : Integrable m := by simpa [m] using GaussianFourier.integrable_cexp_neg_mul_sq_norm_add (V := Space) (b := t) (by simpa) 0 0
  have fm : ∀ x, 𝓕 m x = (√(π / t) ^ 3 * exp (-(π ^ 2 / t) * ‖x‖ ^ 2) : ℝ) := fun x => by
    --> x : Space  ⊢ 𝓕 m x = ↑(√(π / t) ^ 3 * rexp (-(π ^ 2 / t) * ‖x‖ ^ 2))
    rw [fourier_gaussian_innerProductSpace (by simpa), sqrt_eq_rpow, ← rpow_natCast, ← rpow_mul (by positivity), Complex.ofReal_mul, Complex.ofReal_cpow (by positivity)]
    --> ⊢ (↑π / ↑t) ^ (↑(Module.finrank ℝ Space) / 2) * Complex.exp (-↑π ^ 2 * ↑‖x‖ ^ 2 / ↑t) = ↑(π / t) ^ ↑(1 / 2 * ↑3) * ↑(rexp (-(π ^ 2 / t) * ‖x‖ ^ 2))
    simp; /-> ⊢ (↑π / ↑t) ^ (3 / 2) * Complex.exp (-(↑π ^ 2 * ↑‖x‖ ^ 2) / ↑t) = (↑π / ↑t) ^ (2⁻¹ * 3) * Complex.exp (-(↑π ^ 2 / ↑t * ↑‖x‖ ^ 2)) -/ congr 2 <;> ring
  have flip : ∀ f g : Space → ℂ, Integrable f → Integrable g → ∫ x, 𝓕 f x * g x = ∫ x, f x * 𝓕 g x := fun f g a b => by
    --> h : Test f✝;  f g : Space → ℂ;  a : Integrable f volume;  b : Integrable g volume
    --> ⊢ ∫ (x : Space), 𝓕 f x * g x = ∫ (x : Space), f x * 𝓕 g x
    have := VectorFourier.integral_fourierIntegral_smul_eq_flip (L := innerₗ Space) Real.continuous_fourierChar continuous_inner a b
    --> this : ∫ (ξ : Space), VectorFourier.fourierIntegral 𝐞 volume (innerₗ Space) f ξ • g ξ ∂volume = ∫ (x : Space), f x • VectorFourier.fourierIntegral 𝐞 volume (innerₗ Space).flip g x ∂volume
    rw [flip_innerₗ] at this; /-> this : … = ∫ (x : Space), f x • VectorFourier.fourierIntegral 𝐞 volume (innerₗ Space) g x ∂volume -/ exact this
  have i1 : Integrable fun x => m x * 𝓕 (toS h) (-x) := im.mul_bdd ((𝓕 (toS h)).continuous.comp continuous_neg).aestronglyMeasurable
    (.of_forall fun x => SchwartzMap.norm_le_seminorm ℝ _ _)
  have cj : ∀ x, 𝓕 (toS h) (-x) = conj (𝓕 (toS h) x) := fun x => by
    --> x : Space  ⊢ (𝓕 (toS h)) (-x) = (starRingEnd ℂ) ((𝓕 (toS h)) x)
    simp only [SchwartzMap.fourier_coe, Real.fourier_eq', ← integral_conj]
    --> ⊢ ∫ (v : Space), Complex.exp (↑(-2 * π * inner ℝ v (-x)) * Complex.I) • (toS h) v = ∫ (x_1 : Space), (starRingEnd ℂ) (Complex.exp (↑(-2 * π * inner ℝ x_1 x) * Complex.I) • (toS h) x_1)
    simp [toS_apply, ← Complex.exp_conj, map_ofNat]
  have st : ∀ y, 𝓕 (fun x => m x * 𝓕 (toS h) (-x)) y = ∫ z, toS h z * 𝓕 m (y - z) := fun y => by
    --> y : Space  ⊢ 𝓕 (fun x => m x * (𝓕 (toS h)) (-x)) y = ∫ (z : Space), (toS h) z * 𝓕 m (y - z)
    have i2 : Integrable fun x => m x * Complex.exp ((2 * π * inner ℝ x y : ℝ) * Complex.I) :=
      im.mul_bdd (Continuous.aestronglyMeasurable (by fun_prop)) (.of_forall fun x => (Complex.norm_exp_ofReal_mul_I _).le)
    refine Eq.trans ?_ ((flip _ _ (toS h).integrable i2).trans ?_)
    --> ⊢ … = ∫ (x : Space), 𝓕 (⇑(toS h)) x * (m x * Complex.exp (↑(2 * π * inner ℝ x y) * Complex.I))
    · rw [Real.fourier_eq', ← integral_neg_eq_self]; congr 1; funext x
      --> x : Space  ⊢ Complex.exp (↑(-2 * π * inner ℝ (-x) y) * Complex.I) • (m (-x) * (𝓕 (toS h)) (- -x)) = …
      simp [m, SchwartzMap.fourier_coe]; /-> ⊢ Complex.exp (2 * ↑π * ↑(inner ℝ x y) * Complex.I) * (Complex.exp (-(↑t * ↑‖x‖ ^ 2)) * 𝓕 (⇑(toS h)) x) = 𝓕 (⇑(toS h)) x * (Complex.exp (-(↑t * ↑‖x‖ ^ 2)) * Complex.exp (2 * ↑π * ↑(inner ℝ x y) * Complex.I)) -/ ring
    --> ⊢ ∫ (x : Space), (toS h) x * 𝓕 (fun x => m x * Complex.exp (↑(2 * π * inner ℝ x y) * Complex.I)) x = …
    · congr 1; funext z; congr 1
      --> z : Space  ⊢ 𝓕 (fun x => m x * Complex.exp (↑(2 * π * inner ℝ x y) * Complex.I)) z = 𝓕 m (y - z)
      rw [fm, norm_sub_rev, ← fm, Real.fourier_eq', Real.fourier_eq']; congr 1; funext x
      --> x : Space
      --> ⊢ Complex.exp (↑(-2 * π * inner ℝ x z) * Complex.I) • (m x * …) = Complex.exp (↑(-2 * π * inner ℝ x (z - y)) * Complex.I) • m x
      simp only [smul_eq_mul, m, ← Complex.exp_add, inner_sub_right]; push_cast; congr 1; /-> ⊢ -2 * ↑π * ↑(inner ℝ x z) * Complex.I + (-↑t * ↑‖x‖ ^ 2 + 2 * ↑π * ↑(inner ℝ x y) * Complex.I) = -2 * ↑π * (↑(inner ℝ x z) - ↑(inner ℝ x y)) * Complex.I + -↑t * ↑‖x‖ ^ 2 -/ ring
  have := flip _ _ (toS h).integrable i1
  --> this : ∫ (x : Space), 𝓕 (⇑(toS h)) x * (m x * (𝓕 (toS h)) (-x)) = ∫ (x : Space), (toS h) x * 𝓕 (fun x => m x * (𝓕 (toS h)) (-x)) x
  simp only [st, fm, toS_apply, ← Complex.ofReal_mul, integral_complex_ofReal] at this
  --> this : … = ↑(∫ (x : Space), f x * ∫ (x_1 : Space), f x_1 * (√(π / t) ^ 3 * rexp (-(π ^ 2 / t) * ‖x - x_1‖ ^ 2)))
  simp only [gram]
  --> ⊢ … = √(π / t) ^ 3 * ∫ (x : Space), f x * ∫ (y : Space), rexp (-(π ^ 2 / t) * ‖x - y‖ ^ 2) * f y
  apply Complex.ofReal_injective
  --> ⊢ ↑(∫ (x : Space), …) = ↑(√(π / t) ^ 3 * …)
  rw [← integral_complex_ofReal]
  --> ⊢ ∫ (x : Space), ↑(rexp (-t * ‖x‖ ^ 2) * ‖(𝓕 (toS h)) x‖ ^ 2) = …
  refine Eq.trans ?_ (this.trans ?_)
  --> ⊢ … = ∫ (x : Space), 𝓕 (⇑(toS h)) x * (m x * (𝓕 (toS h)) (-x))
  · congr 1; funext x; rw [cj, ← SchwartzMap.fourier_coe, mul_left_comm, Complex.mul_conj']; /-> x : Space  ⊢ ↑(rexp (-t * ‖x‖ ^ 2) * ‖(𝓕 (toS h)) x‖ ^ 2) = m x * ↑‖(𝓕 (toS h)) x‖ ^ 2 -/ simp [m]
  --> ⊢ ↑(∫ (x : Space), f x * ∫ (x_1 : Space), f x_1 * (√(π / t) ^ 3 * rexp (-(π ^ 2 / t) * ‖x - x_1‖ ^ 2))) = …
  · simp only [← integral_const_mul]; congr 2; funext x; congr 1; funext y; /-> x y : Space  ⊢ f x * (f y * (√(π / t) ^ 3 * rexp (-(π ^ 2 / t) * ‖x - y‖ ^ 2))) = √(π / t) ^ 3 * (f x * (rexp (-(π ^ 2 / t) * ‖x - y‖ ^ 2) * f y)) -/ ring

theorem gram_prod {f g : Space → ℝ} {γ : ℝ} (hγ : 0 ≤ γ) (hf : Integrable f) (hg : Integrable g) :
    Integrable (fun p : Space × Space => exp (-γ * ‖p.1 - p.2‖ ^ 2) * (f p.1 * g p.2)) ∧
    gram γ f g = ∫ p : Space × Space, exp (-γ * ‖p.1 - p.2‖ ^ 2) * (f p.1 * g p.2) := by
  have i : Integrable (fun p : Space × Space => exp (-γ * ‖p.1 - p.2‖ ^ 2) * (f p.1 * g p.2)) :=
    (hf.mul_prod hg).bdd_mul (c := 1) (Continuous.aestronglyMeasurable (by fun_prop)) (.of_forall fun p => by simp; /-> p : Space × Space  ⊢ 0 ≤ γ * ‖p.1 - p.2‖ ^ 2 -/ positivity)
  refine ⟨i, Eq.trans ?_ (integral_prod _ i).symm⟩
  --> ⊢ gram γ f g = ∫ (x : Space) (y : Space), rexp (-γ * ‖(x, y).1 - (x, y).2‖ ^ 2) * (f (x, y).1 * g (x, y).2)
  simp only [gram, ← integral_const_mul, mul_left_comm]

theorem gram_lim {F : ℕ → Space → ℝ} {f} (h : Approximates F f) {γ : ℝ} (hγ : 0 ≤ γ) :
    Tendsto (fun n => gram γ (F n) (F n)) atTop (𝓝 (gram γ f f)) := by
  simp only [(gram_prod hγ (h.test _).integrable (h.test _).integrable).2, (gram_prod hγ h.trial.integrable h.trial.integrable).2]
  --> ⊢ Tendsto (fun n => ∫ (p : Space × Space), rexp (-γ * ‖p.1 - p.2‖ ^ 2) * (F n p.1 * F n p.2)) atTop (𝓝 (∫ (p : Space × Space), rexp (-γ * ‖p.1 - p.2‖ ^ 2) * (f p.1 * f p.2)))
  obtain ⟨C, hC⟩ := h.value.decay 4
  --> C : ℝ;  hC : ∀ (n : ℕ) (x : Space), (1 + ‖x‖) ^ 4 * |F n x| ≤ C
  have i : Integrable fun x : Space => C * (1 + ‖x‖) ^ (-(4 : ℝ)) := (integrable_one_add_norm (by simp; norm_num)).const_mul C
  have b : ∀ n x, |F n x| ≤ C * (1 + ‖x‖) ^ (-(4 : ℝ)) := fun n x => by
    --> n : ℕ;  x : Space  ⊢ |F n x| ≤ C * (1 + ‖x‖) ^ (-4)
    rw [rpow_neg (by positivity), le_mul_inv_iff₀ (by positivity)]; /-> ⊢ |F n x| * (1 + ‖x‖) ^ 4 ≤ C -/ simpa [mul_comm] using hC n x
  refine tendsto_integral_of_dominated_convergence _ (fun n => (gram_prod hγ (h.test _).integrable (h.test _).integrable).1.1) (i.mul_prod i) (fun n => .of_forall fun p => ?_) ?_
  --> n : ℕ;  p : Space × Space
  --> ⊢ ‖rexp (-γ * ‖p.1 - p.2‖ ^ 2) * (F n p.1 * F n p.2)‖ ≤ C * (1 + ‖p.1‖) ^ (-4) * (C * (1 + ‖p.2‖) ^ (-4))
  · rw [norm_mul, norm_mul]
    --> ⊢ ‖rexp (-γ * ‖p.1 - p.2‖ ^ 2)‖ * (‖F n p.1‖ * ‖F n p.2‖) ≤ C * (1 + ‖p.1‖) ^ (-4) * (C * (1 + ‖p.2‖) ^ (-4))
    exact (mul_le_of_le_one_left (by positivity) (by simp; positivity)).trans (mul_le_mul (b _ _) (b _ _) (norm_nonneg _) ((abs_nonneg _).trans (b n _)))
  --> ⊢ ∀ᵐ (a : Space × Space), Tendsto (fun n => rexp (-γ * ‖a.1 - a.2‖ ^ 2) * (F n a.1 * F n a.2)) atTop (𝓝 (rexp (-γ * ‖a.1 - a.2‖ ^ 2) * (f a.1 * f a.2)))
  · filter_upwards [Measure.quasiMeasurePreserving_fst.ae h.value.tendsto, Measure.quasiMeasurePreserving_snd.ae h.value.tendsto] with p a b
    --> p : Space × Space;  a : Tendsto (fun x => F x p.1) atTop (𝓝 (f p.1))
    --> b : Tendsto (fun x => F x p.2) atTop (𝓝 (f p.2))
    --> ⊢ Tendsto (fun n => rexp (-γ * ‖p.1 - p.2‖ ^ 2) * (F n p.1 * F n p.2)) atTop (𝓝 (rexp (-γ * ‖p.1 - p.2‖ ^ 2) * (f p.1 * f p.2)))
    exact (a.mul b).const_mul _

theorem dual {n : ℕ} {w t : ℕ → ℝ} {w0 κ e : ℝ} (ht : ∀ m < n, 0 < t m) (hκ : 0 ≤ κ) (he : 0 < e)
    (H : ∀ r ≥ 0, 1 ≤ (κ * (4 * π ^ 2) * r ^ 2 + e) * (w0 + ∑ m ∈ range n, w m * exp (-t m * r ^ 2)))
    {z d : Space → ℝ} (hz : Trial z) (hd : Trial d) :
    2 * ∫ x, z x * d x ≤ κ * (∫ x, gradSq d x) + e * (∫ x, d x ^ 2) +
      (w0 * (∫ x, z x ^ 2) + ∑ m ∈ range n, w m * (√(π / t m) ^ 3 * gram (π ^ 2 / t m) z z)) := by
  obtain ⟨Z, hZ⟩ := hz.exists_approximates
  --> Z : ℕ → Space → ℝ;  hZ : Approximates Z z
  obtain ⟨D, hD⟩ := hd.exists_approximates
  --> D : ℕ → Space → ℝ;  hD : Approximates D d
  simp only [← mem_range] at ht
  --> ht : ∀ m ∈ range n, 0 < t m
  refine le_of_tendsto_of_tendsto' ((hZ.value.mul hD.value).integral.const_mul 2)
    (((hD.gradSq.integral.const_mul _).add (hD.value.sq.integral.const_mul _)).add ((hZ.value.sq.integral.const_mul _).add
      (tendsto_finset_sum _ fun m hm => ((gram_lim hZ (by have := ht m hm; positivity)).const_mul _).const_mul _))) fun k => ?_
  --> k : ℕ
  --> ⊢ 2 * ∫ (x : Space), Z k x * D k x ≤ ((κ * ∫ (x : Space), gradSq (D k) x) + e * ∫ (x : Space), D k x ^ 2) + ((w0 * ∫ (x : Space), Z k x ^ 2) + ∑ c ∈ range n, w c * (√(π / t c) ^ 3 * gram (π ^ 2 / t c) (Z k) (Z k)))
  have tz := hZ.test k; have td := hD.test k
  --> tz : Test (Z k);  td : Test (D k)
  clear hZ hD hz hd
  generalize Z k = z at *; generalize D k = d at *
  --> tz : Test z;  td : Test d
  --> ⊢ 2 * ∫ (x : Space), z x * d x ≤ ((κ * ∫ (x : Space), gradSq d x) + e * ∫ (x : Space), d x ^ 2) + ((w0 * ∫ (x : Space), z x ^ 2) + ∑ c ∈ range n, w c * (√(π / t c) ^ 3 * gram (π ^ 2 / t c) z z))
  have e0 : 2 * ∫ x, z x * d x = (∫ x, (z x + d x) ^ 2) - ((∫ x, z x ^ 2) + ∫ x, d x ^ 2) := by
    rw [← integral_add tz.memLp.integrable_sq td.memLp.integrable_sq, ← integral_sub (tz.add td).memLp.integrable_sq (tz.memLp.integrable_sq.fun_add td.memLp.integrable_sq), ← integral_const_mul]
    --> ⊢ ∫ (a : Space), 2 * (z a * d a) = ∫ (a : Space), (z a + d a) ^ 2 - (z a ^ 2 + d a ^ 2)
    congr 1; funext x; /-> x : Space  ⊢ 2 * (z x * d x) = (z x + d x) ^ 2 - (z x ^ 2 + d x ^ 2) -/ ring
  have e1 : ∫ x, gradSq d x = ∫ x, ∑ k, ‖𝓕 (toS (td.pd (unit k))) x‖ ^ 2 := by
    unfold gradSq
    --> ⊢ ∫ (x : Space), ∑ k, pd (unit k) d x ^ 2 = ∫ (x : Space), ∑ k, ‖(𝓕 (toS ⋯)) x‖ ^ 2
    rw [integral_finsetSum _ fun k _ => int_sq _, integral_finsetSum _ fun k _ => (td.pd _).memLp.integrable_sq]; /-> ⊢ ∑ i, ∫ (a : Space), pd (unit i) d a ^ 2 = ∑ i, ∫ (a : Space), ‖(𝓕 (toS ⋯)) a‖ ^ 2 -/ simp only [planch]
  have i3 : ∀ m ∈ range n, Integrable fun x : Space => w m * (exp (-t m * ‖x‖ ^ 2) * ‖𝓕 (toS tz) x‖ ^ 2) := fun m hm =>
    ((int_sq _).bdd_mul (c := 1) (Continuous.aestronglyMeasurable (by fun_prop)) (.of_forall fun p => by have := ht m hm; simp; positivity)).const_mul _
  have e2 : ∑ m ∈ range n, w m * (√(π / t m) ^ 3 * gram (π ^ 2 / t m) z z) = ∫ x : Space, ∑ m ∈ range n, w m * (exp (-t m * ‖x‖ ^ 2) * ‖𝓕 (toS tz) x‖ ^ 2) := by
    rw [integral_finsetSum _ i3]; /-> ⊢ … = ∑ i ∈ range n, ∫ (a : Space), w i * (rexp (-t i * ‖a‖ ^ 2) * ‖(𝓕 (toS tz)) a‖ ^ 2) ∂volume -/ exact sum_congr rfl fun m hm => by rw [integral_const_mul, four_gram tz (ht m hm)]
  have iz := int_sq (𝓕 (toS tz)); have id := int_sq (𝓕 (toS td))
  --> iz : Integrable (fun x => ‖(𝓕 (toS tz)) x‖ ^ 2) volume
  --> id : Integrable (fun x => ‖(𝓕 (toS td)) x‖ ^ 2) volume
  have ig := (integrable_finsetSum univ fun k _ => int_sq (𝓕 (toS (td.pd (unit k))))).const_mul κ
  --> ig : Integrable (fun x => κ * ∑ i, ‖(𝓕 (toS ⋯)) x‖ ^ 2) volume
  have j1 := ig.fun_add (id.const_mul e); have j2 := (iz.const_mul w0).fun_add (integrable_finsetSum _ i3)
  --> j1 : Integrable (fun i => κ * ∑ i_1, ‖(𝓕 (toS ⋯)) i‖ ^ 2 + e * ‖(𝓕 (toS td)) i‖ ^ 2) volume
  --> j2 : Integrable (fun i => w0 * ‖(𝓕 (toS tz)) i‖ ^ 2 + ∑ i_1 ∈ range n, w i_1 * (rexp (-t i_1 * ‖i‖ ^ 2) * ‖(𝓕 (toS tz)) i‖ ^ 2)) volume
  rw [e0, e1, e2, ← planch (tz.add td), ← planch tz, ← planch td]
  --> ⊢ (∫ (x : Space), ‖(𝓕 (toS ⋯)) x‖ ^ 2) - ((∫ (x : Space), ‖(𝓕 (toS tz)) x‖ ^ 2) + ∫ (x : Space), ‖(𝓕 (toS td)) x‖ ^ 2) ≤ ((κ * ∫ (x : Space), ∑ k, ‖(𝓕 (toS ⋯)) x‖ ^ 2) + e * ∫ (x : Space), ‖(𝓕 (toS td)) x‖ ^ 2) + ((w0 * ∫ (x : Space), ‖(𝓕 (toS tz)) x‖ ^ 2) + ∫ (x : Space), ∑ m ∈ range n, w m * (rexp (-t m * ‖x‖ ^ 2) * ‖(𝓕 (toS tz)) x‖ ^ 2))
  simp only [← integral_const_mul]
  --> ⊢ … ≤ ((∫ (a : Space), κ * ∑ k, ‖(𝓕 (toS ⋯)) a‖ ^ 2) + ∫ (a : Space), e * ‖(𝓕 (toS td)) a‖ ^ 2) + ((∫ (a : Space), w0 * ‖(𝓕 (toS tz)) a‖ ^ 2) + …)
  rw [← integral_add iz id, ← integral_sub (int_sq _) (iz.fun_add id), ← integral_add ig (id.const_mul e), ← integral_add (iz.const_mul w0) (integrable_finsetSum _ i3), ← integral_add j1 j2]
  --> ⊢ ∫ (a : Space), ‖(𝓕 (toS ⋯)) a‖ ^ 2 - (‖(𝓕 (toS tz)) a‖ ^ 2 + ‖(𝓕 (toS td)) a‖ ^ 2) ≤ ∫ (a : Space), κ * ∑ i, ‖(𝓕 (toS ⋯)) a‖ ^ 2 + e * ‖(𝓕 (toS td)) a‖ ^ 2 + (w0 * ‖(𝓕 (toS tz)) a‖ ^ 2 + ∑ i ∈ range n, w i * (rexp (-t i * ‖a‖ ^ 2) * ‖(𝓕 (toS tz)) a‖ ^ 2))
  refine integral_mono ((int_sq _).sub (iz.fun_add id)) (j1.add j2) fun x => ?_
  --> x : Space
  --> ⊢ ‖(𝓕 (toS ⋯)) x‖ ^ 2 - (‖(𝓕 (toS tz)) x‖ ^ 2 + ‖(𝓕 (toS td)) x‖ ^ 2) ≤ κ * ∑ i, ‖(𝓕 (toS ⋯)) x‖ ^ 2 + e * ‖(𝓕 (toS td)) x‖ ^ 2 + (w0 * ‖(𝓕 (toS tz)) x‖ ^ 2 + ∑ i ∈ range n, w i * (rexp (-t i * ‖x‖ ^ 2) * ‖(𝓕 (toS tz)) x‖ ^ 2))
  have : 𝓕 (toS (tz.add td)) x = 𝓕 (toS tz) x + 𝓕 (toS td) x := by
    rw [show toS (tz.add td) = toS tz + toS td by ext; simp [toS_apply], FourierTransform.fourier_add]; /-> ⊢ (𝓕 (toS tz) + 𝓕 (toS td)) x = (𝓕 (toS tz)) x + (𝓕 (toS td)) x -/ rfl
  simp only [this, four_pd td, ← mul_assoc, ← sum_mul, ← mul_sum, ← EuclideanSpace.real_norm_sq_eq]
  --> ⊢ ‖(𝓕 (toS tz)) x + (𝓕 (toS td)) x‖ ^ 2 - … ≤ κ * 4 * π ^ 2 * ‖x‖ ^ 2 * ‖(𝓕 (toS td)) x‖ ^ 2 + e * ‖(𝓕 (toS td)) x‖ ^ 2 + (w0 * ‖(𝓕 (toS tz)) x‖ ^ 2 + (∑ i ∈ range n, w i * rexp (-t i * ‖x‖ ^ 2)) * ‖(𝓕 (toS tz)) x‖ ^ 2)
  have a := pow_le_pow_left₀ (norm_nonneg _) (norm_add_le (𝓕 (toS tz) x) (𝓕 (toS td) x)) 2
  --> a : ‖(𝓕 (toS tz)) x + (𝓕 (toS td)) x‖ ^ 2 ≤ (‖(𝓕 (toS tz)) x‖ + ‖(𝓕 (toS td)) x‖) ^ 2
  have k : ∀ A B u v : ℝ, 0 < A → 1 ≤ A * B → 2 * u * v ≤ A * v ^ 2 + B * u ^ 2 := fun A B u v a b =>
    le_of_mul_le_mul_left (by nlinarith [sq_nonneg (A * v - u), mul_nonneg (sub_nonneg.2 b) (sq_nonneg u)]) a
  have b := k _ _ ‖𝓕 (toS tz) x‖ ‖𝓕 (toS td) x‖ (by positivity) (H ‖x‖ (norm_nonneg _))
  --> b : 2 * ‖(𝓕 (toS tz)) x‖ * ‖(𝓕 (toS td)) x‖ ≤ (κ * (4 * π ^ 2) * ‖x‖ ^ 2 + e) * ‖(𝓕 (toS td)) x‖ ^ 2 + (w0 + ∑ m ∈ range n, w m * rexp (-t m * ‖x‖ ^ 2)) * ‖(𝓕 (toS tz)) x‖ ^ 2
  linarith
end W
end
end

-- Module Gs
def Gs.Facts : Prop :=
  ((Numerics.«n2» ≤ Numerics.«n1») ∧ (∀ «c» : ℕ, «c» < Numerics.«ncl» → ((0 : ℝ) < (Numerics.«clp» «c»)))) ∧
  (∀ «i» : ℕ, «i» < Numerics.«n1» → (∀ «k» : ℕ, «k» < (3 : ℕ) → (((Numerics.«pl» «i» «k») < Numerics.«npl») ∧ (((0 : ℝ) < (Numerics.«za» (Numerics.«pl» «i» «k»))) ∧ … (the rest restates the numerics in Lean)
section
noncomputable section
namespace W
open QM Finset Numerics Real
open QM.HermiteGaussian QM.Gaussian
set_option maxHeartbeats 300000
set_option autoImplicit false

def In (v i : ℕ) (r : ℝ) : Prop := i < rn v + 1 ∧ rg v i ≤ r ∧ (i < rn v → r ≤ rg v (i + 1))
theorem rg_nn (v i) : 0 ≤ rg v i := by unfold rg; /-> ⊢ 0 ≤ if i = 0 then 0 else rexp (rpar v 0 + ↑i * rpar v 1) -/ split_ifs <;> positivity
theorem ex_in (v) {r : ℝ} (h : 0 ≤ r) : ∃ i, In v i r := by
  unfold In
  --> ⊢ ∃ i < rn v + 1, rg v i ≤ r ∧ (i < rn v → r ≤ rg v (i + 1))
  induction rn v with
  --> ⊢ ∃ i < 0 + 1, rg v i ≤ r ∧ (i < 0 → r ≤ rg v (i + 1))
  | zero => exact ⟨0, by simp [rg, h]⟩
  | succ n ih =>
    --> n : ℕ;  ih : ∃ i < n + 1, rg v i ≤ r ∧ (i < n → r ≤ rg v (i + 1))
    --> ⊢ ∃ i < n + 1 + 1, rg v i ≤ r ∧ (i < n + 1 → r ≤ rg v (i + 1))
    obtain ⟨i, a, b, c⟩ := ih
    --> i : ℕ;  a : i < n + 1;  b : rg v i ≤ r;  c : i < n → r ≤ rg v (i + 1)
    by_cases k : r ≤ rg v (i + 1)
    --> k : r ≤ rg v (i + 1)
    · exact ⟨i, by omega, b, fun _ => k⟩
    --> k : ¬r ≤ rg v (i + 1)
    · exact ⟨i + 1, by omega, le_of_not_ge k, fun _ => (k (c (by omega))).elim⟩
section
variable {v i : ℕ} {r : ℝ}
theorem In.gl (h : In v i r) (c) {a : ℝ} (ha : 0 < a) : gl c a v i (rg v i) (rg v (i + 1)) ≤ c * exp (-a * r ^ 2) := by
  unfold Numerics.gl; split_ifs with k
  --> k : i < rn v  ⊢ glo c a (rg v i) (rg v (i + 1)) ≤ c * rexp (-a * r ^ 2)
  · exact glo_le ha.le (rg_nn _ _) h.2.1 (h.2.2 k)
  --> k : ¬i < rn v  ⊢ min c 0 * rexp (-a * rg v i ^ 2) ≤ c * rexp (-a * r ^ 2)
  · exact (mul_le_mul_of_nonpos_left (exp_le_exp.2 (mul_le_mul_of_nonpos_left (pow_le_pow_left₀ (rg_nn _ _) h.2.1 2) (neg_nonpos.2 ha.le))) (min_le_right _ _)).trans (mul_le_mul_of_nonneg_right (min_le_left _ _) (exp_nonneg _))
theorem In.sum (h : In v i r) {n} (c) {a : ℕ → ℝ} (ha : ∀ m < n, 0 < a m) : ∑ m ∈ range n, Numerics.gl (c m) (a m) v i (rg v i) (rg v (i + 1)) ≤ gsum n c a r :=
  sum_le_sum fun m hm => h.gl _ (ha m (mem_range.1 hm))
theorem In.inv (h : In v i r) (p : 0 < r) : rinv v i ≤ 1 / r := by
  unfold rinv; split_ifs with k
  --> k : i < rn v  ⊢ 1 / rg v (i + 1) ≤ 1 / r
  · exact one_div_le_one_div_of_le p (h.2.2 k)
  --> k : ¬i < rn v  ⊢ 0 ≤ 1 / r
  · positivity
theorem In.cub (h : In v i r) (p : 0 < r) {z e : ℝ} (he : 0 ≤ e) (h0 : z ≤ e * rinv v 0) : z / r - e * (1 / r ^ 2) ≤ cub z e v i := by
  have a := mul_le_mul_of_nonneg_left (h.inv p) he
  --> a : e * rinv v i ≤ e * (1 / r)
  rw [show z / r - e * (1 / r ^ 2) = (z - e * (1 / r)) / r by ring, Numerics.cub]
  --> ⊢ (z - e * (1 / r)) / r ≤ max 0 (z - e * rinv v i) / rg v (max i 1)
  by_cases k : i = 0
  --> k : i = 0
  · subst k; /-> h : In v 0 r;  a : e * rinv v 0 ≤ e * (1 / r)  ⊢ (z - e * (1 / r)) / r ≤ max 0 (z - e * rinv v 0) / rg v (max 0 1) -/ exact (div_nonpos_of_nonpos_of_nonneg (by linarith) p.le).trans (div_nonneg (le_max_left _ _) (rg_nn _ _))
  --> k : ¬i = 0
  · rw [show max i 1 = i by omega]
    --> ⊢ (z - e * (1 / r)) / r ≤ max 0 (z - e * rinv v i) / rg v i
    exact div_le_div₀ (le_max_left _ _) (le_max_of_le_right (by linarith)) (by rw [rg, if_neg k]; positivity) h.2.1
end
theorem gsum_neg (n c a r) : gsum n (fun m => -c m) a r = -gsum n c a r := by simp [gsum]

theorem fold_eq {F : ℕ → ℕ → ℝ} {n i j : ℕ} (hi : i < n) (hj : j < n) (h : F j i = F i j) :
    F (fdi n (fda n i j) (fdb n i j)) (fdj (fda n i j) (fdb n i j)) = F i j := by
  have : fdi n (fda n i j) (fdb n i j) = max i j ∧ fdj (fda n i j) (fdb n i j) = min i j := by unfold fdi fdj fda fdb; split_ifs <;> omega
  rw [this.1, this.2]; /-> ⊢ F (max i j) (min i j) = F i j -/ rcases le_total i j with k | k <;> simp [k, h]

def hf (a b d : ℕ) (x : ℝ) : ℝ := ∑ t ∈ range (zl a + zl b + 1), qm_product (za a) (zc a) (zl a) (za b) (zc b) (zl b) t *
  D (t + d) (za a + za b) ((za a * zc a + za b * zc b) / (za a + za b) - x)
def cf (c : ℕ) : ℝ → ℝ := hf (cla c) (clb c) (cld c)
def lnf (a : ℕ) : ℝ → ℝ := line (za a) (zc a) (zl a)
theorem cf_eq (c x) : cf c x = ∑ t ∈ range (cln c), clE c t * D (t + cld c) (clp c) (clP c - x) := rfl
theorem trial_hf {a b} (h : 0 < za a + za b) (d) : Trial (hf a b d) :=
  Trial.sum _ fun _ _ => ((trial_D h _).comp (by fun_prop : Proper fun x : ℝ => (za a * zc a + za b * zc b) / (za a + za b) - x)).const_mul _
theorem hf_zero {a b} (h : 0 < za a + za b) (x) : hf a b 0 x = lnf a x * lnf b x := (line_mul h.ne' x).symm
theorem der_hf (a b d x) : HasDerivAt (hf a b d) (-hf a b (d + 1) x) x := by
  rw [hf, ← sum_neg_distrib]
  --> ⊢ HasDerivAt (hf a b d) (∑ x_1 ∈ range (zl a + zl b + 1), -(qm_product (za a) (zc a) (zl a) (za b) (zc b) (zl b) x_1 * D (x_1 + (d + 1)) (za a + za b) ((za a * zc a + za b * zc b) / (za a + za b) - x))) x
  exact HasDerivAt.fun_sum fun t _ => (((hasDerivAt_D _ _ _).comp_const_sub _ x).const_mul _).congr_deriv (by rw [add_assoc]; /-> t : ℕ;  x✝ : t ∈ range (zl a + zl b + 1)  ⊢ qm_product (za a) (zc a) (zl a) (za b) (zc b) (zl b) t * -D (t + (d + 1)) (za a + za b) … = -(qm_product (za a) (zc a) (zl a) (za b) (zc b) (zl b) t * D (t + (d + 1)) (za a + za b) ((za a * zc a + za b * zc b) / (za a + za b) - x)) -/ ring)
theorem I1_eq (c d u) : I1 c d u = ∑ t ∈ range (cln c), ∑ s ∈ range (cln d), clE c t * (clE d s * (-1) ^ (s + cld d)) *
    (√(π / (clp c + clp d + u * (clp c * clp d))) * D (t + cld c + (s + cld d)) (clp c * clp d / (clp c + clp d + u * (clp c * clp d))) (clP c - clP d)) := by
  simp only [I1, mul_sum, D]
  refine sum_congr rfl fun t _ => sum_congr rfl fun s _ => ?_
  --> t : ℕ;  x✝¹ : t ∈ range (cln c);  s : ℕ;  x✝ : s ∈ range (cln d)  ⊢ (long)
  rw [neg_one_pow_eq_pow_mod_two]
  rcases Nat.mod_two_eq_zero_or_one (s + cld d) with h | h <;> simp only [h, if_true, one_ne_zero, if_false] <;> ring
theorem I1_comm (c d u) : I1 c d u = I1 d c u := by
  rw [I1_eq, I1_eq, sum_comm]
  refine sum_congr rfl fun s _ => sum_congr rfl fun t _ => ?_
  --> s : ℕ;  x✝¹ : s ∈ range (cln d);  t : ℕ;  x✝ : t ∈ range (cln c)
  --> ⊢ clE c t * (clE d s * (-1) ^ (s + cld d)) * (√(π / (clp c + clp d + u * (clp c * clp d))) * D (t + cld c + (s + cld d)) (clp c * clp d / (clp c + clp d + u * (clp c * clp d))) (clP c - clP d)) = clE d s * (clE c t * (-1) ^ (t + cld c)) * (√(π / (clp d + clp c + u * (clp d * clp c))) * D (s + cld d + (t + cld c)) (clp d * clp c / (clp d + clp c + u * (clp d * clp c))) (clP d - clP c))
  rw [← neg_sub (clP d), D_neg, add_comm (clp c), mul_comm (clp c), add_comm (t + _), pow_add _ (s + cld d)]
  --> ⊢ … * (… * ((-1) ^ (s + cld d) * (-1) ^ (t + cld c) * …)) = clE d s * (clE c t * (-1) ^ (t + cld c)) * (√(π / (clp d + clp c + u * (clp d * clp c))) * D (s + cld d + (t + cld c)) (clp d * clp c / (clp d + clp c + u * (clp d * clp c))) (clP d - clP c))
  rcases neg_one_pow_eq_or ℝ (s + cld d) with h | h <;> rw [h] <;> ring
theorem cf_against {c} (hc : 0 < clp c) {q : ℝ} (hq : 0 ≤ q) (n e : ℕ) (w : ℕ → ℝ) (C : ℝ) :
    ∫ x, cf c x * ∑ s ∈ range n, w s * D (s + e) q (x - C) =
      ∑ t ∈ range (cln c), ∑ s ∈ range n, clE c t * w s * (√(π / (clp c + q)) * D (t + cld c + (s + e)) (clp c * q / (clp c + q)) (clP c - C)) := by
  simp only [cf_eq]
  --> ⊢ ∫ (x : ℝ), (∑ t ∈ range (cln c), clE c t * D (t + cld c) (clp c) (clP c - x)) * … = …
  rw [integral_sum_mul_sum (u := fun t x => D (t + cld c) (clp c) (clP c - x)) (w := fun s x => D (s + e) q (x - C)) _ _ _ _ fun t _ s _ =>
    (((trial_D hc _).comp (by fun_prop : Proper fun x : ℝ => clP c - x)).mul_tempered ((tempered_D hq _).comp (by fun_prop : Tempered fun x : ℝ => x - C))).integrable]
  --> ⊢ ∑ i ∈ range (cln c), ∑ j ∈ range n, (clE c i * ∫ (x : ℝ), D (i + cld c) (clp c) (clP c - x) * D (j + e) q (x - C)) * w j = …
  simp only [integral_D_mul_D hc hq]; /-> ⊢ ∑ x ∈ range (cln c), ∑ x_1 ∈ range n, clE c x * (√(π / (clp c + q)) * D (x + cld c + (x_1 + e)) (clp c * q / (clp c + q)) (clP c - C)) * w x_1 = … -/ exact sum_congr rfl fun _ _ => sum_congr rfl fun _ _ => by ring
theorem cf_ov {c d} (hc : 0 < clp c) (hd : 0 < clp d) : ∫ x, cf c x * cf d x = I1 c d 0 := by
  have : ∀ x, cf d x = ∑ s ∈ range (cln d), clE d s * (-1) ^ (s + cld d) * D (s + cld d) (clp d) (x - clP d) := fun x => by
    --> x : ℝ
    --> ⊢ cf d x = ∑ s ∈ range (cln d), clE d s * (-1) ^ (s + cld d) * D (s + cld d) (clp d) (x - clP d)
    rw [cf_eq, ← neg_sub x]; /-> ⊢ ∑ t ∈ range (cln d), clE d t * D (t + cld d) (clp d) (-(x - clP d)) = … -/ simp only [D_neg, mul_assoc]
  simp only [this, cf_against hc hd.le, I1_eq, zero_mul, add_zero]
theorem cf_gram {c d} (hc : 0 < clp c) (hd : 0 < clp d) {γ : ℝ} (h : 0 < γ) :
    ∫ x, cf c x * ∫ y, exp (-γ * (x - y) ^ 2) * cf d y = √(π / γ) * I1 c d (1 / γ) := by
  have : ∀ x, ∫ y, exp (-γ * (x - y) ^ 2) * cf d y = ∑ s ∈ range (cln d), clE d s * (-1) ^ (s + cld d) * √(π / (clp d + γ)) * D (s + cld d) (clp d * γ / (clp d + γ)) (x - clP d) := fun x => by
    --> x : ℝ
    --> ⊢ … = ∑ s ∈ range (cln d), clE d s * (-1) ^ (s + cld d) * √(π / (clp d + γ)) * D (s + cld d) (clp d * γ / (clp d + γ)) (x - clP d)
    have := cf_against hd h.le 1 0 (fun _ => 1) x
    --> this : ∫ (x_1 : ℝ), cf d x_1 * ∑ s ∈ range 1, 1 * D (s + 0) γ (x_1 - x) = ∑ t ∈ range (cln d), ∑ s ∈ range 1, clE d t * 1 * (√(π / (clp d + γ)) * D (t + cld d + (s + 0)) (clp d * γ / (clp d + γ)) (clP d - x))
    simp only [sum_range_one, add_zero, D_zero] at this
    --> this : ∫ (x_1 : ℝ), cf d x_1 * (1 * rexp (-γ * (x_1 - x) ^ 2)) = ∑ x_1 ∈ range (cln d), clE d x_1 * 1 * (√(π / (clp d + γ)) * D (x_1 + cld d) (clp d * γ / (clp d + γ)) (clP d - x))
    refine Eq.trans ?_ (this.trans (sum_congr rfl fun s _ => by rw [← neg_sub x, D_neg]; /-> s : ℕ;  x✝ : s ∈ range (cln d)  ⊢ clE d s * 1 * (√(π / (clp d + γ)) * ((-1) ^ (s + cld d) * …)) = clE d s * (-1) ^ (s + cld d) * √(π / (clp d + γ)) * D (s + cld d) (clp d * γ / (clp d + γ)) (x - clP d) -/ ring))
    --> ⊢ ∫ (y : ℝ), rexp (-γ * (x - y) ^ 2) * cf d y = ∫ (x_1 : ℝ), cf d x_1 * (1 * rexp (-γ * (x_1 - x) ^ 2))
    congr 1; funext y; rw [sub_sq_comm]; /-> y : ℝ  ⊢ rexp (-γ * (y - x) ^ 2) * cf d y = cf d y * (1 * rexp (-γ * (y - x) ^ 2)) -/ ring
  simp only [this]
  --> ⊢ ∫ (x : ℝ), cf c x * ∑ s ∈ range (cln d), clE d s * (-1) ^ (s + cld d) * √(π / (clp d + γ)) * D (s + cld d) (clp d * γ / (clp d + γ)) (x - clP d) = √(π / γ) * I1 c d (1 / γ)
  rw [cf_against hc (by positivity), I1_eq]; simp only [mul_sum]
  have e : √(π / (clp d + γ)) * √(π / (clp c + clp d * γ / (clp d + γ))) = √(π / γ) * √(π / (clp c + clp d + 1 / γ * (clp c * clp d))) := by
    rw [← sqrt_mul (by positivity), ← sqrt_mul (by positivity)]; congr 1; field_simp; /-> ⊢ γ * (clp c + clp d) + clp d * clp c = (clp d + γ) * clp c + clp d * γ -/ ring
  rw [show clp c * (clp d * γ / (clp d + γ)) / (clp c + clp d * γ / (clp d + γ)) = clp c * clp d / (clp c + clp d + 1 / γ * (clp c * clp d)) by field_simp; /-> ⊢ γ * (clp c + clp d) + clp c * clp d = clp c * (clp d + γ) + clp d * γ -/ ring]
  refine sum_congr rfl fun t _ => sum_congr rfl fun s _ => ?_
  --> t : ℕ;  x✝¹ : t ∈ range (cln c);  s : ℕ;  x✝ : s ∈ range (cln d)  ⊢ (long)
  generalize D _ _ _ = z
  --> z : ℝ
  --> ⊢ clE c t * (clE d s * (-1) ^ (s + cld d) * √(π / (clp d + γ))) * (√(π / (clp c + clp d * γ / (clp d + γ))) * z) = √(π / γ) * (clE c t * (clE d s * (-1) ^ (s + cld d)) * (√(π / (clp c + clp d + 1 / γ * (clp c * clp d))) * z))
  linear_combination clE c t * clE d s * (-1) ^ (s + cld d) * z * e

def sp3 (f g h : ℝ → ℝ) (x : Space) : ℝ := f (x 0) * g (x 1) * h (x 2)
theorem int_sp3 (f g h) : ∫ x, sp3 f g h x = (∫ x, f x) * (∫ x, g x) * ∫ x, h x := by
  rw [← (PiLp.volume_preserving_toLp (Fin 3)).integral_comp (MeasurableEquiv.toLp 2 _).measurableEmbedding]
  simpa [Fin.prod_univ_three, sp3] using integral_fintype_prod_volume_eq_prod ![f, g, h]
theorem trial_sp3 {f g h} (a : Trial f) (b : Trial g) (c : Trial h) : Trial (sp3 f g h) := by
  have := (Trial.prod (u := ![f, g, h]) (by intro i; fin_cases i <;> assumption)).comp (Proper.equiv (EuclideanSpace.equiv (Fin 3) ℝ))
  simp only [Fin.prod_univ_three] at this; exact this
theorem gauss_sp (γ : ℝ) (x y : Space) : exp (-γ * ‖x - y‖ ^ 2) = exp (-γ * (x 0 - y 0) ^ 2) * exp (-γ * (x 1 - y 1) ^ 2) * exp (-γ * (x 2 - y 2) ^ 2) := by
  simp only [EuclideanSpace.real_norm_sq_eq, Fin.sum_univ_three, mul_add, exp_add, PiLp.sub_apply]
def sep (c : ℕ → ℕ) : Space → ℝ := sp3 (cf (c 0)) (cf (c 1)) (cf (c 2))
def OK (c : ℕ → ℕ) : Prop := ∀ k < 3, 0 < clp (c k)
theorem l0 : 0 < 3 := by omega
theorem l1 : 1 < 3 := by omega
theorem l2 : 2 < 3 := by omega
theorem trial_sep {c} (h : OK c) : Trial (sep c) := trial_sp3 (trial_hf (h 0 l0) _) (trial_hf (h 1 l1) _) (trial_hf (h 2 l2) _)
theorem sep_ov {c d} (a : OK c) (b : OK d) : ∫ x, sep c x * sep d x = I1 (c 0) (d 0) 0 * I1 (c 1) (d 1) 0 * I1 (c 2) (d 2) 0 := by
  rw [← cf_ov (a 0 l0) (b 0 l0), ← cf_ov (a 1 l1) (b 1 l1), ← cf_ov (a 2 l2) (b 2 l2), ← int_sp3]
  --> ⊢ ∫ (x : Space), sep c x * sep d x = ∫ (x : Space), sp3 (fun x => cf (c 0) x * cf (d 0) x) (fun x => cf (c 1) x * cf (d 1) x) (fun x => cf (c 2) x * cf (d 2) x) x
  congr 1; funext x; simp only [sep, sp3]; /-> x : Space  ⊢ cf (c 0) (x.ofLp 0) * cf (c 1) (x.ofLp 1) * cf (c 2) (x.ofLp 2) * (cf (d 0) (x.ofLp 0) * cf (d 1) (x.ofLp 1) * cf (d 2) (x.ofLp 2)) = cf (c 0) (x.ofLp 0) * cf (d 0) (x.ofLp 0) * (cf (c 1) (x.ofLp 1) * cf (d 1) (x.ofLp 1)) * (cf (c 2) (x.ofLp 2) * cf (d 2) (x.ofLp 2)) -/ ring
theorem sep_gram {c d} (a : OK c) (b : OK d) {γ : ℝ} (h : 0 < γ) : gram γ (sep c) (sep d) =
    √(π / γ) * I1 (c 0) (d 0) (1 / γ) * (√(π / γ) * I1 (c 1) (d 1) (1 / γ)) * (√(π / γ) * I1 (c 2) (d 2) (1 / γ)) := by
  rw [← cf_gram (a 0 l0) (b 0 l0) h, ← cf_gram (a 1 l1) (b 1 l1) h, ← cf_gram (a 2 l2) (b 2 l2) h, ← int_sp3, gram]
  --> ⊢ ∫ (x : Space), sep c x * ∫ (y : Space), rexp (-γ * ‖x - y‖ ^ 2) * sep d y = ∫ (x : Space), sp3 (fun x => cf (c 0) x * ∫ (y : ℝ), rexp (-γ * (x - y) ^ 2) * cf (d 0) y) (fun x => cf (c 1) x * ∫ (y : ℝ), rexp (-γ * (x - y) ^ 2) * cf (d 1) y) (fun x => cf (c 2) x * ∫ (y : ℝ), rexp (-γ * (x - y) ^ 2) * cf (d 2) y) x
  congr 1; funext x
  --> x : Space
  --> ⊢ sep c x * ∫ (y : Space), rexp (-γ * ‖x - y‖ ^ 2) * sep d y = sp3 (fun x => cf (c 0) x * ∫ (y : ℝ), rexp (-γ * (x - y) ^ 2) * cf (d 0) y) (fun x => cf (c 1) x * ∫ (y : ℝ), rexp (-γ * (x - y) ^ 2) * cf (d 1) y) (fun x => cf (c 2) x * ∫ (y : ℝ), rexp (-γ * (x - y) ^ 2) * cf (d 2) y) x
  have : ∫ y, exp (-γ * ‖x - y‖ ^ 2) * sep d y = (∫ y, exp (-γ * (x 0 - y) ^ 2) * cf (d 0) y) * (∫ y, exp (-γ * (x 1 - y) ^ 2) * cf (d 1) y) * ∫ y, exp (-γ * (x 2 - y) ^ 2) * cf (d 2) y := by
    rw [← int_sp3]; congr 1; funext y; simp only [gauss_sp, sep, sp3]; /-> y : Space  ⊢ rexp (-γ * (x.ofLp 0 - y.ofLp 0) ^ 2) * rexp (-γ * (x.ofLp 1 - y.ofLp 1) ^ 2) * rexp (-γ * (x.ofLp 2 - y.ofLp 2) ^ 2) * (cf (d 0) (y.ofLp 0) * cf (d 1) (y.ofLp 1) * cf (d 2) (y.ofLp 2)) = rexp (-γ * (x.ofLp 0 - y.ofLp 0) ^ 2) * cf (d 0) (y.ofLp 0) * (rexp (-γ * (x.ofLp 1 - y.ofLp 1) ^ 2) * cf (d 1) (y.ofLp 1)) * (rexp (-γ * (x.ofLp 2 - y.ofLp 2) ^ 2) * cf (d 2) (y.ofLp 2)) -/ ring
  rw [this]; simp only [sep, sp3]; ring

/-- A symmetric bilinear form on trial functions. -/
structure Bil (B : (Space → ℝ) → (Space → ℝ) → ℝ) : Prop where
  symm : ∀ {f g}, Trial f → Trial g → B f g = B g f
  sum : ∀ {f} {n : ℕ} (c : ℕ → ℝ) {u : ℕ → Space → ℝ}, Trial f → (∀ i < n, Trial (u i)) → B f (fun x => ∑ i ∈ range n, c i * u i x) = ∑ i ∈ range n, c i * B f (u i)
theorem trial_comb {n : ℕ} (c : ℕ → ℝ) {u : ℕ → Space → ℝ} (h : ∀ i < n, Trial (u i)) : Trial fun x => ∑ i ∈ range n, c i * u i x :=
  Trial.sum _ fun i hi => (h i (mem_range.1 hi)).const_mul _
theorem Bil.two {B} (b : Bil B) {n m : ℕ} (c d : ℕ → ℝ) {u v : ℕ → Space → ℝ} (hu : ∀ i < n, Trial (u i)) (hv : ∀ i < m, Trial (v i)) :
    B (fun x => ∑ i ∈ range n, c i * u i x) (fun x => ∑ i ∈ range m, d i * v i x) = ∑ i ∈ range n, c i * ∑ j ∈ range m, d j * B (u i) (v j) := by
  rw [b.symm (trial_comb c hu) (trial_comb d hv), b.sum c (trial_comb d hv) hu]
  --> ⊢ ∑ i ∈ range n, c i * B (fun x => ∑ i ∈ range m, d i * v i x) (u i) = …
  exact sum_congr rfl fun i hi => by rw [b.symm (trial_comb d hv) (hu i (mem_range.1 hi)), b.sum d (hu i (mem_range.1 hi)) hv]
theorem Bil.comb {k : ℕ} {B : ℕ → (Space → ℝ) → (Space → ℝ) → ℝ} (h : ∀ m < k, Bil (B m)) (w : ℕ → ℝ) : Bil fun f g => ∑ m ∈ range k, w m * B m f g := by
  refine ⟨fun a b => sum_congr rfl fun m hm => by rw [(h m (mem_range.1 hm)).symm a b], fun c u a b => ?_⟩
  --> f✝ : Space → ℝ;  c : ℕ → ℝ;  u : ℕ → Space → ℝ;  a : Trial f✝;  b : ∀ i < n✝, Trial (u i)
  --> ⊢ (∑ m ∈ range k, w m * B m f✝ fun x => ∑ i ∈ range n✝, c i * u i x) = ∑ i ∈ range n✝, c i * ∑ m ∈ range k, w m * B m f✝ (u i)
  simp only [mul_sum]; rw [sum_comm]
  --> ⊢ … = ∑ y ∈ range k, ∑ x ∈ range n✝, c x * (w y * B y f✝ (u x))
  exact sum_congr rfl fun m hm => by simp only [(h m (mem_range.1 hm)).sum c a b, mul_sum, mul_left_comm]
theorem bil_pot {V : Space → ℝ} (h : Weight V) : Bil fun f g => ∫ x, V x * (f x * g x) := by
  refine ⟨fun _ _ => by simp only [mul_comm], fun c u a b => ?_⟩
  --> n✝ : ℕ;  c : ℕ → ℝ;  u : ℕ → Space → ℝ;  a : Trial f✝;  b : ∀ i < n✝, Trial (u i)
  --> ⊢ ∫ (x : Space), V x * (f✝ x * (fun x => ∑ i ∈ range n✝, c i * u i x) x) = ∑ i ∈ range n✝, c i * ∫ (x : Space), V x * (f✝ x * u i x)
  simp only [← integral_const_mul]
  --> ⊢ ∫ (x : Space), V x * (f✝ x * ∑ i ∈ range n✝, c i * u i x) = ∑ x ∈ range n✝, ∫ (a : Space), c x * (V a * (f✝ a * u x a))
  rw [← integral_finsetSum _ fun i hi => (h.mul_rapid (a.rapid.mul_slow (b i (mem_range.1 hi)).slow)).integrable.const_mul _]
  --> ⊢ … = ∫ (a : Space), ∑ i ∈ range n✝, c i * (V a * (f✝ a * u i a))
  congr 1; funext x; simp only [mul_sum]; /-> x : Space  ⊢ ∑ i ∈ range n✝, V x * (f✝ x * (c i * u i x)) = ∑ i ∈ range n✝, c i * (V x * (f✝ x * u i x)) -/ exact sum_congr rfl (by intros; /-> a✝ : x✝ ∈ range n✝  ⊢ V x * (f✝ x * (c x✝ * u x✝ x)) = c x✝ * (V x * (f✝ x * u x✝ x)) -/ ring)
theorem bil_ov : Bil fun f g => ∫ x, f x * g x := by simpa only [one_mul] using bil_pot (.const 1)
theorem bil_gram {γ : ℝ} (h : 0 ≤ γ) : Bil (gram γ) := by
  refine ⟨fun a b => ?_, fun c u a b => ?_⟩
  --> f✝ g✝ : Space → ℝ;  a : Trial f✝;  b : Trial g✝  ⊢ gram γ f✝ g✝ = gram γ g✝ f✝
  · rw [(gram_prod h a.integrable b.integrable).2, (gram_prod h b.integrable a.integrable).2]
    --> ⊢ ∫ (p : Space × Space), rexp (-γ * ‖p.1 - p.2‖ ^ 2) * (f✝ p.1 * g✝ p.2) = ∫ (p : Space × Space), rexp (-γ * ‖p.1 - p.2‖ ^ 2) * (g✝ p.1 * f✝ p.2)
    refine (integral_prod_swap _).symm.trans (integral_congr_ae (.of_forall fun p => ?_))
    --> p : Space × Space
    --> ⊢ (fun z => rexp (-γ * ‖z.swap.1 - z.swap.2‖ ^ 2) * (f✝ z.swap.1 * g✝ z.swap.2)) p = (fun p => …) p
    simp only [Prod.swap, norm_sub_rev p.2]; /-> ⊢ rexp (-γ * ‖p.1 - p.2‖ ^ 2) * (f✝ p.2 * g✝ p.1) = rexp (-γ * ‖p.1 - p.2‖ ^ 2) * (g✝ p.1 * f✝ p.2) -/ ring
  --> f✝ : Space → ℝ;  n✝ : ℕ;  c : ℕ → ℝ;  u : ℕ → Space → ℝ;  a : Trial f✝;  b : ∀ i < n✝, Trial (u i)
  --> ⊢ (gram γ f✝ fun x => ∑ i ∈ range n✝, c i * u i x) = ∑ i ∈ range n✝, c i * gram γ f✝ (u i)
  · rw [(gram_prod h a.integrable (trial_comb c b).integrable).2, sum_congr rfl fun i hi => by rw [(gram_prod h a.integrable (b i (mem_range.1 hi)).integrable).2, ← integral_const_mul],
      ← integral_finsetSum _ fun i hi => (gram_prod h a.integrable (b i (mem_range.1 hi)).integrable).1.const_mul _]
    --> ⊢ ∫ (p : Space × Space), rexp (-γ * ‖p.1 - p.2‖ ^ 2) * (f✝ p.1 * ∑ i ∈ range n✝, c i * u i p.2) = ∫ (a : Space × Space), ∑ i ∈ range n✝, c i * (rexp (-γ * ‖a.1 - a.2‖ ^ 2) * (f✝ a.1 * u i a.2))
    congr 1; funext x; simp only [mul_sum]; /-> x : Space × Space  ⊢ ∑ i ∈ range n✝, rexp (-γ * ‖x.1 - x.2‖ ^ 2) * (f✝ x.1 * (c i * u i x.2)) = ∑ i ∈ range n✝, c i * (rexp (-γ * ‖x.1 - x.2‖ ^ 2) * (f✝ x.1 * u i x.2)) -/ exact sum_congr rfl (by intros; /-> a✝ : x✝ ∈ range n✝  ⊢ rexp (-γ * ‖x.1 - x.2‖ ^ 2) * (f✝ x.1 * (c x✝ * u x✝ x.2)) = c x✝ * (rexp (-γ * ‖x.1 - x.2‖ ^ 2) * (f✝ x.1 * u x✝ x.2)) -/ ring)
def kin (f g : Space → ℝ) : ℝ := ∑ k, ∫ x, pd (unit k) f x * pd (unit k) g x
theorem kin_eq {f g} (a : Trial f) (b : Trial g) : kin f g = 2 * form₁ (fun _ => 0) f g := by
  rw [kin, ← integral_finsetSum _ fun k _ => ((Rapid.pd a _).mul_slow (Rapid.pd b _).slow).integrable]
  --> ⊢ ∫ (a : Space), ∑ i, pd (unit i) f a * pd (unit i) g a = 2 * form₁ (fun x => 0) f g
  simp only [form₁, zero_mul, add_zero, ← sum_div, integral_div]; /-> ⊢ … = 2 * ((∫ (a : Space), ∑ i, pd (unit i) f a * pd (unit i) g a) / 2) -/ ring
theorem bil_kin : Bil kin := by
  refine ⟨fun _ _ => by simp only [kin, mul_comm], fun {f n} c u a b => ?_⟩
  --> f : Space → ℝ;  n : ℕ;  c : ℕ → ℝ;  u : ℕ → Space → ℝ;  a : Trial f;  b : ∀ i < n, Trial (u i)
  --> ⊢ (kin f fun x => ∑ i ∈ range n, c i * u i x) = ∑ i ∈ range n, c i * kin f (u i)
  have := form₁_sum_sum (u := fun _ : ℕ => f) (w := u) (Weight.const 0) (range 1) (range n) (fun _ => 1) c (fun _ _ => a) fun i hi => b i (mem_range.1 hi)
  --> this : (form₁ (fun x => 0) (fun x => ∑ i ∈ range 1, 1 * f x) fun x => ∑ j ∈ range n, c j * u j x) = ∑ i ∈ range 1, ∑ j ∈ range n, 1 * form₁ (fun x => 0) f (u j) * c j
  simp only [sum_range_one, one_mul] at this
  --> this : (form₁ (fun x => 0) (fun x => f x) fun x => ∑ j ∈ range n, c j * u j x) = ∑ x ∈ range n, form₁ (fun x => 0) f (u x) * c x
  rw [kin_eq a (trial_comb c b), this, mul_sum]
  --> ⊢ ∑ i ∈ range n, 2 * (form₁ (fun x => 0) f (u i) * c i) = ∑ i ∈ range n, c i * kin f (u i)
  exact sum_congr rfl fun i hi => by rw [kin_eq a (b i (mem_range.1 hi))]; /-> i : ℕ;  hi : i ∈ range n  ⊢ 2 * (form₁ (fun x => 0) f (u i) * c i) = c i * (2 * form₁ (fun x => 0) f (u i)) -/ ring

theorem pd_sp3 {f g h f' g' h' : ℝ → ℝ} (a : ∀ x, HasDerivAt f (-f' x) x) (b : ∀ x, HasDerivAt g (-g' x) x) (c : ∀ x, HasDerivAt h (-h' x) x) :
    pd (unit 0) (sp3 f g h) = (fun x => -sp3 f' g h x) ∧ pd (unit 1) (sp3 f g h) = (fun x => -sp3 f g' h x) ∧ pd (unit 2) (sp3 f g h) = fun x => -sp3 f g h' x := by
  have p := fun (k : Fin 3) (x : Space) => (EuclideanSpace.proj (𝕜 := ℝ) k).hasFDerivAt (x := x)
  --> p : ∀ (k : Fin 3) (x : Space), HasFDerivAt (⇑(EuclideanSpace.proj k)) (EuclideanSpace.proj k) x
  have d := fun x : Space => (show HasFDerivAt (sp3 f g h) _ x from (((a _).comp_hasFDerivAt x (p 0 x)).mul ((b _).comp_hasFDerivAt x (p 1 x))).mul ((c _).comp_hasFDerivAt x (p 2 x))).fderiv
  --> d : ∀ (x : Space), fderiv ℝ (sp3 f g h) x = (f ∘ ⇑(EuclideanSpace.proj 0) * g ∘ ⇑(EuclideanSpace.proj 1)) x • -h' (x.ofLp 2) • EuclideanSpace.proj 2 + h (x.ofLp 2) • ((f ∘ ⇑(EuclideanSpace.proj 0)) x • -g' ((EuclideanSpace.proj 1) x) • EuclideanSpace.proj 1 + (g ∘ ⇑(EuclideanSpace.proj 1)) x • -f' ((EuclideanSpace.proj 0) x) • EuclideanSpace.proj 0)
  refine ⟨?_, ?_, ?_⟩ <;> funext x <;> rw [pd, d] <;> simp [unit, sp3] <;> ring

def phi (i : ℕ) : Space → ℝ := sep (tc i 0)
def cR (a : ℕ) : Space := !₂[coord (cI a 0), coord (cI a 1), coord (cI a 2)]
theorem cR_eq {a} (h : a < 6) : cR a = nR a := by interval_cases a <;> simp [cR, nR, cI, coord, nX]
variable (G : Gs.Facts) {i j : ℕ}
include G
theorem lnf0 (x) : lnf 0 x = 1 := by simp [lnf, line, G.2.2.1.1, G.2.2.1.2]
theorem pl_pos (h : i < n1) {k} (hk : k < 3) : 0 < za (pl i k) := (G.2.1 i h k hk).2.1
theorem pl_pos0 (h : i < n1) {k} (hk : k < 3) : 0 < za (pl i k) + za 0 := by rw [G.2.2.1.1, add_zero]; /-> ⊢ 0 < za (pl i k) -/ exact pl_pos G h hk
theorem ok_phi (h : i < n1) : OK (tc i 0) := fun k hk => by obtain ⟨-, -, a, b, -⟩ := G.2.1 i h k hk; rw [clp, a, b]; /-> a : cla (tc i 0 k) = pl i k;  b : clb (tc i 0 k) = 0  ⊢ 0 < za (pl i k) + za 0 -/ exact pl_pos0 G h hk
theorem ok_lap (h : i < n1) {s} (hs : s < 3) : OK (tc (n1 + i) s) := fun k hk => by obtain ⟨a, b, -⟩ := (G.2.1 i h k hk).2.2.2.2.2 s hs; rw [clp, a, b]; /-> a : cla (tc (n1 + i) s k) = pl i k;  b : clb (tc (n1 + i) s k) = 0  ⊢ 0 < za (pl i k) + za 0 -/ exact pl_pos0 G h hk
theorem trial_phi (i) (h : i < n1) : Trial (phi i) := trial_sep (ok_phi G h)
theorem cf_phi (h : i < n1) {k} (hk : k < 3) : cf (tc i 0 k) = hf (pl i k) 0 0 := by obtain ⟨-, -, a, b, c, -⟩ := G.2.1 i h k hk; /-> a : cla (tc i 0 k) = pl i k;  b : clb (tc i 0 k) = 0;  c : cld (tc i 0 k) = 0 -/ rw [cf, a, b, c]
theorem phi_eq (h : i < n1) (x) : phi i x = lnf (pl i 0) (x 0) * lnf (pl i 1) (x 1) * lnf (pl i 2) (x 2) := by
  have : ∀ k < 3, ∀ x, cf (tc i 0 k) x = lnf (pl i k) x := fun k hk x => by rw [cf_phi G h hk, hf_zero (pl_pos0 G h hk), lnf0 G, mul_one]
  simp only [phi, sep, sp3, this 0 l0, this 1 l1, this 2 l2]
theorem pS_eq (a : i < n1) (b : j < n1) : ∫ x, phi i x * phi j x = pS i j := sep_ov (ok_phi G a) (ok_phi G b)
theorem kin_phi (h : i < n1) {d} (hd : Trial d) : kin (phi i) d = -∑ s ∈ range 3, ∫ x, sep (tc (n1 + i) s) x * d x := by
  have e : ∀ s k, s < 3 → k < 3 → cf (tc (n1 + i) s k) = hf (pl i k) 0 (if k = s then 2 else 0) := fun s k hs hk => by
    --> s k : ℕ;  hs : s < 3;  hk : k < 3  ⊢ cf (tc (n1 + i) s k) = hf (pl i k) 0 (if k = s then 2 else 0)
    obtain ⟨a, b, c⟩ := (G.2.1 i h k hk).2.2.2.2.2 s hs; /-> a : cla (tc (n1 + i) s k) = pl i k;  b : clb (tc (n1 + i) s k) = 0;  c : cld (tc (n1 + i) s k) = if k = s then 2 else 0 -/ rw [cf, a, b, c]
  have p := fun a b c => pd_sp3 (der_hf (pl i 0) 0 a) (der_hf (pl i 1) 0 b) (der_hf (pl i 2) 0 c)
  have t := fun a b c => by_parts (trial_sp3 (trial_hf (pl_pos0 G h l0) a) (trial_hf (pl_pos0 G h l1) b) (trial_hf (pl_pos0 G h l2) c)).tempered hd
  --> t : ∀ (a b c : ℕ) (v : Space), ∫ (x : Space), sp3 (hf (pl i 0) 0 a) (hf (pl i 1) 0 b) (hf (pl i 2) 0 c) x * pd v d x = -∫ (x : Space), pd v (sp3 (hf (pl i 0) 0 a) (hf (pl i 1) 0 b) (hf (pl i 2) 0 c)) x * d x
  simp only [kin, Fin.sum_univ_three, phi, sep, cf_phi G h l0, cf_phi G h l1, cf_phi G h l2, p, neg_mul, integral_neg, t]
  --> ⊢ ((- - -∫ (a : Space), sp3 (hf (pl i 0) 0 (0 + 1 + 1)) (hf (pl i 1) 0 0) (hf (pl i 2) 0 0) a * d a) + - - -∫ (a : Space), sp3 (hf (pl i 0) 0 0) (hf (pl i 1) 0 (0 + 1 + 1)) (hf (pl i 2) 0 0) a * d a) + - - -∫ (a : Space), sp3 (hf (pl i 0) 0 0) (hf (pl i 1) 0 0) (hf (pl i 2) 0 (0 + 1 + 1)) a * d a = -∑ s ∈ range 3, ∫ (x : Space), sp3 (cf (tc (n1 + i) s 0)) (cf (tc (n1 + i) s 1)) (cf (tc (n1 + i) s 2)) x * d x
  simp [sum_range_succ, e]; ring
theorem pK_eq (a : i < n1) (b : j < n1) : kin (phi i) (phi j) = pK i j := by
  rw [kin_phi G a (trial_phi G j b)]; /-> ⊢ -∑ s ∈ range 3, ∫ (x : Space), sep (tc (n1 + i) s) x * phi j x = pK i j -/ exact congrArg _ (sum_congr rfl fun s hs => sep_ov (ok_lap G a (mem_range.1 hs)) (ok_phi G b))
def tri (a b : ℕ) (γ c : ℝ) : ℝ := qm_triple (za a) (zc a) (zl a) (za b) (zc b) (zl b) γ c 0
theorem pot_phi (a : i < n1) (b : j < n1) {γ : ℝ} (h : 0 < γ) (C : Space) : ∫ x, exp (-γ * ‖x - C‖ ^ 2) * (phi i x * phi j x) =
    tri (pl i 0) (pl j 0) γ (C 0) * tri (pl i 1) (pl j 1) γ (C 1) * tri (pl i 2) (pl j 2) γ (C 2) := by
  have p := fun k (hk : k < 3) => add_pos (add_pos (pl_pos G a hk) (pl_pos G b hk)) h
  --> p : ∀ k < 3, 0 < za (pl i k) + za (pl j k) + γ
  unfold tri
  --> ⊢ … = qm_triple (za (pl i 0)) (zc (pl i 0)) (zl (pl i 0)) (za (pl j 0)) (zc (pl j 0)) (zl (pl j 0)) γ (C.ofLp 0) 0 * qm_triple (za (pl i 1)) (zc (pl i 1)) (zl (pl i 1)) (za (pl j 1)) (zc (pl j 1)) (zl (pl j 1)) γ (C.ofLp 1) 0 * qm_triple (za (pl i 2)) (zc (pl i 2)) (zl (pl i 2)) (za (pl j 2)) (zc (pl j 2)) (zl (pl j 2)) γ (C.ofLp 2) 0
  rw [← line_triple (p 0 l0), ← line_triple (p 1 l1), ← line_triple (p 2 l2), ← int_sp3]
  congr 1; funext x; simp only [gauss_sp, phi_eq G a, phi_eq G b, sp3, lnf, line]; ring

theorem eri_eq {M nk nn np : ℕ} (hn : nn ≤ n2 ∧ np ≤ npair ∧ ∀ c < nn, ∀ d < nn, pk c d < np) {k0 : ℝ} {kc ka : ℕ → ℝ} {U G0 GG T2 T4 : ℕ → ℕ → ℝ} {L T1 T3 : ℕ → ℕ → ℕ → ℝ} (hM : M ≤ nn) (hk : ∀ m < nk, 0 < ka m)
    (ho : Orbitals M (combine nn phi U))
    (hL : ∀ a b m, L a b m = √(π / ka m) * I1 (gint 6 + fdi nce a b) (gint 6 + fdj a b) (1 / ka m))
    (h0 : ∀ i j, G0 i j = ∑ m ∈ range nk, kc m * (L (fda nce (pc i 0) (pc j 0)) (fdb nce (pc i 0) (pc j 0)) m * L (fda nce (pc i 1) (pc j 1)) (fdb nce (pc i 1) (pc j 1)) m * L (fda nce (pc i 2) (pc j 2)) (fdb nce (pc i 2) (pc j 2)) m))
    (hG : ∀ a b, GG a b = G0 (fdi np a b) (fdj a b))
    (h1 : ∀ i c p, T1 i c p = ∑ d ∈ range nn, U p d * GG (fda np i (pk c d)) (fdb np i (pk c d)))
    (h2 : ∀ i j, T2 i j = ∑ c ∈ range nn, U (pa j) c * T1 i c (pb j))
    (h3 : ∀ j c p, T3 j c p = ∑ d ∈ range nn, U p d * T2 (pk c d) j)
    (h4 : ∀ i j, T4 i j = ∑ c ∈ range nn, U (pa j) c * T3 i c (pb j)) {p q r s : ℕ} (hp : p < M) (hq : q < M) (hr : r < M) (hs : s < M) :
    ∫ y, ∫ z, combine nn phi U p y * combine nn phi U q y * (combine nn phi U r z * combine nn phi U s z) * (k0 + gsum nk kc ka ‖y - z‖) =
      k0 * (kd p q * kd r s) + T4 (pk p q) (pk r s) := by
  have n21 := G.1.1
  --> n21 : n2 ≤ n1
  obtain ⟨B, eB⟩ : ∃ B : (Space → ℝ) → (Space → ℝ) → ℝ, B = fun f g => ∑ m ∈ range nk, kc m * gram (ka m) f g := ⟨_, rfl⟩
  have b : Bil B := eB ▸ Bil.comb (fun m h => bil_gram (hk m h).le) kc
  have tp : ∀ a < nn, Trial (phi a) := fun a h => trial_phi G a (by omega)
  have te : ∀ p, Trial (combine nn phi U p) := fun p => trial_comb _ tp
  have tm : ∀ {f g : Space → ℝ}, Trial f → Trial g → Trial (f * g) := fun a b => a.mul_tempered b.tempered
  have pr : ∀ i < np, OK (fun k => gint 6 + pc i k) ∧ phi (pa i) * phi (pb i) = sep fun k => gint 6 + pc i k := fun i hi => by
    --> i : ℕ;  hi : i < np
    --> ⊢ (OK fun k => gint 6 + pc i k) ∧ phi (pa i) * phi (pb i) = sep fun k => gint 6 + pc i k
    obtain ⟨a, b, c⟩ := G.2.2.2.1 i (hi.trans_le hn.2.1)
    --> a : pa i < n2;  b : pb i < n2
    --> c : ∀ k < 3, pc i k < nce ∧ cld (gint 6 + pc i k) = 0 ∧ (cla (gint 6 + pc i k) = pl (pa i) k ∧ clb (gint 6 + pc i k) = pl (pb i) k ∨ cla (gint 6 + pc i k) = pl (pb i) k ∧ clb (gint 6 + pc i k) = pl (pa i) k)
    have a := a.trans_le n21; have b := b.trans_le n21
    --> a : pa i < n1;  b : pb i < n1
    have : ∀ k < 3, 0 < clp (gint 6 + pc i k) ∧ ∀ x, cf (gint 6 + pc i k) x = lnf (pl (pa i) k) x * lnf (pl (pb i) k) x := fun k hk => by
      --> k : ℕ;  hk : k < 3
      --> ⊢ 0 < clp (gint 6 + pc i k) ∧ ∀ (x : ℝ), cf (gint 6 + pc i k) x = lnf (pl (pa i) k) x * lnf (pl (pb i) k) x
      obtain ⟨-, d, ⟨e, f⟩ | ⟨e, f⟩⟩ := c k hk <;> simp only [clp, cf, d, e, f]
      --> d : cld (gint 6 + pc i k) = 0;  e : cla (gint 6 + pc i k) = pl (pa i) k
      --> f : clb (gint 6 + pc i k) = pl (pb i) k
      --> ⊢ 0 < za (pl (pa i) k) + za (pl (pb i) k) ∧ ∀ (x : ℝ), hf (pl (pa i) k) (pl (pb i) k) 0 x = …
      · exact ⟨add_pos (pl_pos G a hk) (pl_pos G b hk), hf_zero (add_pos (pl_pos G a hk) (pl_pos G b hk))⟩
      --> d : cld (gint 6 + pc i k) = 0;  e : cla (gint 6 + pc i k) = pl (pb i) k
      --> f : clb (gint 6 + pc i k) = pl (pa i) k
      --> ⊢ 0 < za (pl (pb i) k) + za (pl (pa i) k) ∧ ∀ (x : ℝ), hf (pl (pb i) k) (pl (pa i) k) 0 x = …
      · exact ⟨add_pos (pl_pos G b hk) (pl_pos G a hk), fun x => (hf_zero (add_pos (pl_pos G b hk) (pl_pos G a hk)) x).trans (mul_comm _ _)⟩
    refine ⟨fun k h => (this k h).1, funext fun x => ?_⟩
    --> x : Space  ⊢ (phi (pa i) * phi (pb i)) x = sep (fun k => gint 6 + pc i k) x
    simp only [Pi.mul_apply, phi_eq G a, phi_eq G b, sep, sp3, (this 0 l0).2, (this 1 l1).2, (this 2 l2).2]; /-> ⊢ lnf (pl (pa i) 0) (x.ofLp 0) * lnf (pl (pa i) 1) (x.ofLp 1) * lnf (pl (pa i) 2) (x.ofLp 2) * (lnf (pl (pb i) 0) (x.ofLp 0) * lnf (pl (pb i) 1) (x.ofLp 1) * lnf (pl (pb i) 2) (x.ofLp 2)) = lnf (pl (pa i) 0) (x.ofLp 0) * lnf (pl (pb i) 0) (x.ofLp 0) * (lnf (pl (pa i) 1) (x.ofLp 1) * lnf (pl (pb i) 1) (x.ofLp 1)) * (lnf (pl (pa i) 2) (x.ofLp 2) * lnf (pl (pb i) 2) (x.ofLp 2)) -/ ring
  have tr : ∀ i < np, Trial (phi (pa i) * phi (pb i)) := fun i h => (pr i h).2 ▸ trial_sep (pr i h).1
  have e0 : ∀ i < np, ∀ j < np, G0 i j = B (phi (pa i) * phi (pb i)) (phi (pa j) * phi (pb j)) := fun i hi j hj => by
    --> i : ℕ;  hi : i < np;  j : ℕ;  hj : j < np
    --> ⊢ G0 i j = B (phi (pa i) * phi (pb i)) (phi (pa j) * phi (pb j))
    rw [h0, eB, (pr i hi).2, (pr j hj).2]; refine sum_congr rfl fun m hm => ?_
    --> m : ℕ;  hm : m ∈ range nk
    --> ⊢ kc m * (L (fda nce (pc i 0) (pc j 0)) (fdb nce (pc i 0) (pc j 0)) m * L (fda nce (pc i 1) (pc j 1)) (fdb nce (pc i 1) (pc j 1)) m * L (fda nce (pc i 2) (pc j 2)) (fdb nce (pc i 2) (pc j 2)) m) = kc m * gram (ka m) (sep fun k => gint 6 + pc i k) (sep fun k => gint 6 + pc j k)
    have := fun k (hk : k < 3) => fold_eq (F := fun a b => I1 (gint 6 + a) (gint 6 + b) (1 / ka m)) ((G.2.2.2.1 i (hi.trans_le hn.2.1)).2.2 k hk).1 ((G.2.2.2.1 j (hj.trans_le hn.2.1)).2.2 k hk).1 (I1_comm _ _ _)
    --> this : ∀ k < 3, I1 (gint 6 + fdi nce (fda nce (pc i k) (pc j k)) (fdb nce (pc i k) (pc j k))) (gint 6 + fdj (fda nce (pc i k) (pc j k)) (fdb nce (pc i k) (pc j k))) (1 / ka m) = I1 (gint 6 + pc i k) (gint 6 + pc j k) (1 / ka m)
    rw [sep_gram (pr i hi).1 (pr j hj).1 (hk m (mem_range.1 hm))]; /-> ⊢ … = kc m * (√(π / ka m) * I1 (gint 6 + pc i 0) (gint 6 + pc j 0) (1 / ka m) * (√(π / ka m) * I1 (gint 6 + pc i 1) (gint 6 + pc j 1) (1 / ka m)) * (√(π / ka m) * I1 (gint 6 + pc i 2) (gint 6 + pc j 2) (1 / ka m))) -/ simp only [hL, this 0 l0, this 1 l1, this 2 l2]
  have un : ∀ (f : ℕ → Space → ℝ), ∀ c < nn, ∀ d < nn, f (pa (pk c d)) * f (pb (pk c d)) = f c * f d := fun f c hc d hd => by
    --> f : ℕ → Space → ℝ;  c : ℕ;  hc : c < nn;  d : ℕ;  hd : d < nn
    --> ⊢ f (pa (pk c d)) * f (pb (pk c d)) = f c * f d
    obtain ⟨-, ⟨a, b⟩ | ⟨a, b⟩⟩ := G.2.2.2.2.1 c (by omega) d (by omega) <;> rw [a, b]; /-> a : pa (pk c d) = d;  b : pb (pk c d) = c  ⊢ f d * f c = f c * f d -/ exact mul_comm _ _
  have ex : ∀ f, Trial f → ∀ p q, B f (combine nn phi U p * combine nn phi U q) = ∑ c ∈ range nn, U p c * ∑ d ∈ range nn, U q d * B f (phi c * phi d) := fun f h p q => by
    --> hp : p✝ < M;  hq : q✝ < M;  f : Space → ℝ;  h : Trial f
    --> ⊢ B f (combine nn phi U p * combine nn phi U q) = ∑ c ∈ range nn, U p c * ∑ d ∈ range nn, U q d * B f (phi c * phi d)
    rw [sum_congr rfl fun c hc => by rw [← b.sum (U q) h fun d hd => tm (tp c (mem_range.1 hc)) (tp d hd)], ← b.sum (U p) h fun c hc => trial_comb _ fun d hd => tm (tp c hc) (tp d hd)]
    --> ⊢ … = B f fun x => ∑ i ∈ range nn, U p i * ∑ i_1 ∈ range nn, U q i_1 * (phi i * phi i_1) x
    congr 1; funext x; simp only [Pi.mul_apply, combine]; rw [sum_mul_sum]; simp only [mul_sum]; /-> x : Space  ⊢ ∑ i ∈ range nn, ∑ j ∈ range nn, U p i * phi i x * (U q j * phi j x) = ∑ x_1 ∈ range nn, ∑ i ∈ range nn, U p x_1 * (U q i * (phi x_1 x * phi i x)) -/ exact sum_congr rfl fun _ _ => sum_congr rfl fun _ _ => by ring
  have e2 : ∀ i < np, ∀ j, T2 i j = B (phi (pa i) * phi (pb i)) (combine nn phi U (pa j) * combine nn phi U (pb j)) := fun i hi j => by
    --> i : ℕ;  hi : i < np;  j : ℕ
    --> ⊢ T2 i j = B (phi (pa i) * phi (pb i)) (combine nn phi U (pa j) * combine nn phi U (pb j))
    rw [ex _ (tr i hi), h2]; simp only [h1]
    --> ⊢ ∑ x ∈ range nn, U (pa j) x * ∑ d ∈ range nn, U (pb j) d * GG (fda np i (pk x d)) (fdb np i (pk x d)) = ∑ c ∈ range nn, U (pa j) c * ∑ d ∈ range nn, U (pb j) d * B (phi (pa i) * phi (pb i)) (phi c * phi d)
    refine sum_congr rfl fun c hc => congrArg _ (sum_congr rfl fun d hd => ?_)
    --> c : ℕ;  hc : c ∈ range nn;  d : ℕ;  hd : d ∈ range nn
    --> ⊢ U (pb j) d * GG (fda np i (pk c d)) (fdb np i (pk c d)) = …
    rw [mem_range] at hc hd
    --> hc : c < nn;  hd : d < nn
    have l := (hn.2.2 c hc d hd)
    --> l : pk c d < np
    rw [hG, fold_eq (F := G0) hi l (by rw [e0 _ hi _ l, e0 _ l _ hi, b.symm (tr _ l) (tr _ hi)]), e0 _ hi _ l, un phi c hc d hd]
  have e4 : ∀ i j, T4 i j = B (combine nn phi U (pa i) * combine nn phi U (pb i)) (combine nn phi U (pa j) * combine nn phi U (pb j)) := fun i j => by
    --> i j : ℕ
    --> ⊢ T4 i j = B (combine nn phi U (pa i) * combine nn phi U (pb i)) (combine nn phi U (pa j) * combine nn phi U (pb j))
    rw [ex _ (tm (te _) (te _)), h4]; simp only [h3]
    --> ⊢ ∑ x ∈ range nn, U (pa j) x * ∑ d ∈ range nn, U (pb j) d * T2 (pk x d) i = ∑ c ∈ range nn, U (pa j) c * ∑ d ∈ range nn, U (pb j) d * B … (phi c * phi d)
    refine sum_congr rfl fun c hc => congrArg _ (sum_congr rfl fun d hd => ?_)
    --> c : ℕ;  hc : c ∈ range nn;  d : ℕ;  hd : d ∈ range nn  ⊢ U (pb j) d * T2 (pk c d) i = …
    rw [mem_range] at hc hd
    --> hc : c < nn;  hd : d < nn
    rw [e2 _ (hn.2.2 c hc d hd), un phi c hc d hd, b.symm (tm (tp c hc) (tp d hd)) (tm (te _) (te _))]
  rw [e4, un (combine nn phi U) p (by omega) q (by omega), un (combine nn phi U) r (by omega) s (by omega), kd, kd, ← ho.overlap p hp q hq, ← ho.overlap r hr s hs, eB]
  --> ⊢ … = k0 * ((∫ (y : Space), combine nn phi U p y * combine nn phi U q y) * ∫ (y : Space), combine nn phi U r y * combine nn phi U s y) + (fun f g => ∑ m ∈ range nk, kc m * gram (ka m) f g) (combine nn phi U p * combine nn phi U q) (combine nn phi U r * combine nn phi U s)
  suffices ∀ f g : Space → ℝ, Integrable f → Integrable g → ∫ y, ∫ z, f y * g z * (k0 + gsum nk kc ka ‖y - z‖) = k0 * ((∫ y, f y) * ∫ y, g y) + ∑ m ∈ range nk, kc m * gram (ka m) f g from
    this _ _ (tm (te p) (te q)).integrable (tm (te r) (te s)).integrable
  --> ⊢ ∀ (f g : Space → ℝ), Integrable f volume → Integrable g volume → ∫ (y : Space) (z : Space), f y * g z * (k0 + gsum nk kc ka ‖y - z‖) = k0 * ((∫ (y : Space), f y) * ∫ (y : Space), g y) + …
  intro f g a b
  --> f g : Space → ℝ;  a : Integrable f volume;  b : Integrable g volume
  have k := fun m (hm : m ∈ range nk) => gram_prod (hk m (mem_range.1 hm)).le a b
  --> k : ∀ m ∈ range nk, Integrable (fun p => rexp (-ka m * ‖p.1 - p.2‖ ^ 2) * (f p.1 * g p.2)) volume ∧ gram (ka m) f g = ∫ (p : Space × Space), rexp (-ka m * ‖p.1 - p.2‖ ^ 2) * (f p.1 * g p.2)
  have i1 : Integrable fun p : Space × Space => k0 * (f p.1 * g p.2) := (a.mul_prod b).const_mul k0
  have i2 := fun m hm => (k m hm).1.const_mul (kc m)
  --> i2 : ∀ m ∈ range nk, Integrable (fun x => kc m * (rexp (-ka m * ‖x.1 - x.2‖ ^ 2) * (f x.1 * g x.2))) volume
  rw [sum_congr rfl fun m hm => by rw [(k m hm).2, ← integral_const_mul], ← integral_finsetSum _ i2, ← integral_prod_mul, ← integral_const_mul]
  --> ⊢ … = ∫ (a : Space × Space), k0 * (f a.1 * g a.2) ∂volume.prod volume + ∫ (a : Space × Space), ∑ i ∈ range nk, kc i * (rexp (-ka i * ‖a.1 - a.2‖ ^ 2) * (f a.1 * g a.2))
  refine Eq.trans ?_ ((integral_prod _ (i1.fun_add (integrable_finsetSum _ i2))).symm.trans (integral_add i1 (integrable_finsetSum _ i2)))
  --> ⊢ … = ∫ (x : Space) (y : Space), k0 * (f (x, y).1 * g (x, y).2) + ∑ i ∈ range nk, kc i * (rexp (-ka i * ‖(x, y).1 - (x, y).2‖ ^ 2) * (f (x, y).1 * g (x, y).2))
  congr 1; funext y; congr 1; funext z
  --> y z : Space
  --> ⊢ … = k0 * (f (y, z).1 * g (y, z).2) + ∑ i ∈ range nk, kc i * (rexp (-ka i * ‖(y, z).1 - (y, z).2‖ ^ 2) * (f (y, z).1 * g (y, z).2))
  simp only [gsum, ← mul_assoc (kc _), ← sum_mul]; /-> ⊢ f y * g z * (k0 + ∑ i ∈ range nk, kc i * rexp (-ka i * ‖y - z‖ ^ 2)) = k0 * (f y * g z) + (∑ i ∈ range nk, kc i * rexp (-ka i * ‖y - z‖ ^ 2)) * (f y * g z) -/ ring
end W
end
end

-- Module One
def One.Facts : Prop :=
  (∀ «j» : ℕ, «j» < Numerics.«nF» → (((0 : ℝ) ≤ (Numerics.«fc» «j»)) ∧ (((0 : ℝ) < (Numerics.«fa» «j»)) ∧ (∀ «k» : ℕ, «k» < (3 : ℕ) → (((Numerics.«za» (Numerics.«fl» «j» «k»)) = (Numerics.«fa» «j»)) ∧ (((Numerics.«zl» (Numerics.«fl» «j» «k»)) = (0 : ℕ)) ∧ (((Numerics.«cla» … (the rest restates the numerics in Lean)
section
noncomputable section
namespace W
open QM Finset Numerics Real
set_option maxHeartbeats 400000
set_option autoImplicit false
variable (G : Gs.Facts) (H : One.Facts) {sd : ℕ}

def fC (j : ℕ) : Space := !₂[zc (fl j 0), zc (fl j 1), zc (fl j 2)]
def fr (j : ℕ) (x : Space) : ℝ := exp (-fa j * ‖x - fC j‖ ^ 2)
def pot (j : ℕ) (f g : Space → ℝ) : ℝ := ∫ x, fr j x * (f x * g x)
theorem ex_box (x : ℝ) : ∃ i < nbr + 1, ∃ j < nbr + 1, ∃ p q : ℝ, 0 ≤ p ∧ 0 ≤ q ∧ p + q = 1 ∧ ∀ a, 0 ≤ za a → 0 ≤ p * bb 0 i a + q * bb 0 j a ∧
    p * bb 0 i a + q * bb 0 j a ≤ exp (-za a * (x - zc a) ^ 2) ∧ exp (-za a * (x - zc a) ^ 2) ≤ p * bb 1 i a + q * bb 1 j a := by
  have b1 : ∀ a i, 0 ≤ za a → (i ≠ 0 → min (gbr (i - 1)) (gbr i) ≤ x) → (i ≠ nbr → x ≤ max (gbr i) (gbr (i + 1))) → exp (-za a * (x - zc a) ^ 2) ≤ bh1 a i := fun a i ha h1 h2 => by
    --> a i : ℕ;  ha : 0 ≤ za a;  h1 : i ≠ 0 → min (gbr (i - 1)) (gbr i) ≤ x
    --> h2 : i ≠ nbr → x ≤ max (gbr i) (gbr (i + 1))  ⊢ rexp (-za a * (x - zc a) ^ 2) ≤ bh1 a i
    refine exp_le_exp.2 (mul_le_mul_of_nonpos_left ?_ (neg_nonpos.2 ha))
    --> ⊢ max 0 (max (if i = 0 then 0 else min (gbr (i - 1)) (gbr i) - zc a) (if i = nbr then 0 else zc a - max (gbr i) (gbr (i + 1)))) ^ 2 ≤ (x - zc a) ^ 2
    rw [← sq_abs (x - _)]
    --> ⊢ … ≤ |x - zc a| ^ 2
    refine pow_le_pow_left₀ (le_max_left _ _) (max_le (abs_nonneg _) (max_le ?_ ?_)) 2 <;> split_ifs with h
    --> h : i = 0  ⊢ 0 ≤ |x - zc a|
    exacts [abs_nonneg _, by linarith [h1 h, le_abs_self (x - zc a)], abs_nonneg _, by linarith [h2 h, neg_abs_le (x - zc a)]]
  simp only [bb, if_true, one_ne_zero, if_false]
  --> ⊢ ∃ i < nbr + 1, ∃ j < nbr + 1, ∃ p q, 0 ≤ p ∧ 0 ≤ q ∧ p + q = 1 ∧ ∀ (a : ℕ), 0 ≤ za a → 0 ≤ p * blo a i + q * blo a j ∧ p * blo a i + q * blo a j ≤ rexp (-za a * (x - zc a) ^ 2) ∧ rexp (-za a * (x - zc a) ^ 2) ≤ p * bhi a i + q * bhi a j
  by_cases e : ∃ i, (i = 0 ∨ i = nbr) ∧ (i ≠ 0 → gbr i ≤ x) ∧ (i ≠ nbr → x ≤ gbr i)
  --> e : ∃ i, (i = 0 ∨ i = nbr) ∧ (i ≠ 0 → gbr i ≤ x) ∧ (i ≠ nbr → x ≤ gbr i)
  · obtain ⟨i, h, h1, h2⟩ := e
    --> i : ℕ;  h : i = 0 ∨ i = nbr;  h1 : i ≠ 0 → gbr i ≤ x;  h2 : i ≠ nbr → x ≤ gbr i
    refine ⟨i, by omega, i, by omega, 1, 0, zero_le_one, le_rfl, add_zero _, fun a ha => ?_⟩
    --> a : ℕ;  ha : 0 ≤ za a
    --> ⊢ 0 ≤ 1 * blo a i + 0 * blo a i ∧ 1 * blo a i + 0 * blo a i ≤ rexp (-za a * (x - zc a) ^ 2) ∧ rexp (-za a * (x - zc a) ^ 2) ≤ 1 * bhi a i + 0 * bhi a i
    have := b1 a i ha (fun h => min_le_of_right_le (h1 h)) fun h => le_max_of_le_left (h2 h)
    --> this : rexp (-za a * (x - zc a) ^ 2) ≤ bh1 a i
    simp only [blo, bhi, if_pos h, one_mul, zero_mul, add_zero]
    --> ⊢ 0 ≤ 0 ∧ 0 ≤ rexp (-za a * (x - zc a) ^ 2) ∧ rexp (-za a * (x - zc a) ^ 2) ≤ if gpar 6 < za a then bh1 a i else max (bh1 a i) (bh2 a i)
    exact ⟨le_rfl, exp_nonneg _, by split_ifs; /-> h✝ : gpar 6 < za a  ⊢ rexp (-za a * (x - zc a) ^ 2) ≤ bh1 a i -/ exacts [this, le_max_of_le_left this]⟩
  --> e : ¬∃ i, (i = 0 ∨ i = nbr) ∧ (i ≠ 0 → gbr i ≤ x) ∧ (i ≠ nbr → x ≤ gbr i)
  obtain ⟨i, h, h1, h2⟩ : ∃ i < nbr, gbr i ≤ x ∧ x ≤ gbr (i + 1) := by
    have h0 : gbr 0 < x := not_le.1 fun h => e ⟨0, by simp [h]⟩
    have h1 : x < gbr nbr := not_le.1 fun h => e ⟨nbr, by simp [h]⟩
    clear e b1; revert h1
    --> ⊢ x < gbr nbr → ∃ i < nbr, gbr i ≤ x ∧ x ≤ gbr (i + 1)
    induction nbr with
    --> ⊢ x < gbr 0 → ∃ i < 0, gbr i ≤ x ∧ x ≤ gbr (i + 1)
    | zero => intro h; /-> h : x < gbr 0 -/ linarith
    | succ n ih =>
      --> n : ℕ;  ih : x < gbr n → ∃ i < n, gbr i ≤ x ∧ x ≤ gbr (i + 1)
      --> ⊢ x < gbr (n + 1) → ∃ i < n + 1, gbr i ≤ x ∧ x ≤ gbr (i + 1)
      intro h
      --> h : x < gbr (n + 1)
      rcases lt_or_ge x (gbr n) with k | k
      --> k : x < gbr n
      · obtain ⟨i, a, b⟩ := ih k; /-> i : ℕ;  a : i < n;  b : gbr i ≤ x ∧ x ≤ gbr (i + 1) -/ exact ⟨i, by omega, b⟩
      --> k : gbr n ≤ x
      · exact ⟨n, by omega, k, h.le⟩
  obtain ⟨p, q, hp, hq, pq, ex⟩ := Icc_subset_segment ⟨h1, h2⟩
  --> p q : ℝ;  hp : 0 ≤ p;  hq : 0 ≤ q;  pq : p + q = 1;  ex : p • gbr i + q • gbr (i + 1) = x
  refine ⟨i, by omega, i + 1, by omega, p, q, hp, hq, pq, fun a ha => ?_⟩
  --> a : ℕ;  ha : 0 ≤ za a
  --> ⊢ 0 ≤ p * blo a i + q * blo a (i + 1) ∧ p * blo a i + q * blo a (i + 1) ≤ rexp (-za a * (x - zc a) ^ 2) ∧ rexp (-za a * (x - zc a) ^ 2) ≤ p * bhi a i + q * bhi a (i + 1)
  have ey : -za a * (x - zc a) ^ 2 = p * byy a i + q * byy a (i + 1) + za a * (p * q) * (gbr (i + 1) - gbr i) ^ 2 := by
    rw [← ex, show p = 1 - q by linarith]; simp only [byy, smul_eq_mul]; /-> ⊢ -za a * ((1 - q) * gbr i + q * gbr (i + 1) - zc a) ^ 2 = (1 - q) * (-za a * (gbr i - zc a) ^ 2) + q * (-za a * (gbr (i + 1) - zc a) ^ 2) + za a * ((1 - q) * q) * (gbr (i + 1) - gbr i) ^ 2 -/ ring
  refine ⟨by unfold blo; split_ifs <;> positivity, ?_, ?_⟩
  --> ⊢ p * blo a i + q * blo a (i + 1) ≤ rexp (-za a * (x - zc a) ^ 2)
  · have l1 : blo a i ≤ exp (byy a i) * max 0 (1 - (byy a (i + 1) - byy a i) ^ 2 / 4) := by
      unfold blo; split_ifs; positivity; gcongr; /-> h✝ : ¬(i = 0 ∨ i = nbr)  ⊢ (byy a (i + 1) - byy a i) ^ 2 ≤ max ((byy a (i + 1) - byy a i) ^ 2) ((byy a i - byy a (i - 1)) ^ 2) -/ exact le_max_left _ _
    have l2 : blo a (i + 1) ≤ exp (byy a (i + 1)) * max 0 (1 - (byy a (i + 1) - byy a i) ^ 2 / 4) := by
      rw [blo]; by_cases k : i + 1 = 0 ∨ i + 1 = nbr
      --> k : i + 1 = 0 ∨ i + 1 = nbr
      --> ⊢ (if i + 1 = 0 ∨ i + 1 = nbr then 0 else rexp (byy a (i + 1)) * max 0 (1 - max ((byy a (i + 1 + 1) - byy a (i + 1)) ^ 2) ((byy a (i + 1) - byy a (i + 1 - 1)) ^ 2) / 4)) ≤ …
      · rw [if_pos k]; /-> ⊢ 0 ≤ rexp (byy a (i + 1)) * max 0 (1 - (byy a (i + 1) - byy a i) ^ 2 / 4) -/ positivity
      --> k : ¬(i + 1 = 0 ∨ i + 1 = nbr)
      --> ⊢ (if i + 1 = 0 ∨ i + 1 = nbr then 0 else rexp (byy a (i + 1)) * max 0 (1 - max ((byy a (i + 1 + 1) - byy a (i + 1)) ^ 2) ((byy a (i + 1) - byy a (i + 1 - 1)) ^ 2) / 4)) ≤ …
      rw [if_neg k]; gcongr; /-> ⊢ (byy a (i + 1) - byy a i) ^ 2 ≤ … -/ exact le_max_right _ _
    refine (add_le_add (mul_le_mul_of_nonneg_left l1 hp) (mul_le_mul_of_nonneg_left l2 hq)).trans (le_trans (b := exp (p * byy a i + q * byy a (i + 1))) ?_ (exp_le_exp.2 (by rw [ey]; /-> ⊢ p * byy a i + q * byy a (i + 1) ≤ p * byy a i + q * byy a (i + 1) + za a * (p * q) * (gbr (i + 1) - gbr i) ^ 2 -/ exact le_add_of_nonneg_right (by positivity))))
    --> ⊢ p * (rexp (byy a i) * max 0 (1 - (byy a (i + 1) - byy a i) ^ 2 / 4)) + q * (rexp (byy a (i + 1)) * max 0 (1 - (byy a (i + 1) - byy a i) ^ 2 / 4)) ≤ rexp (p * byy a i + q * byy a (i + 1))
    generalize byy a i = u; generalize byy a (i + 1) = v
    --> u v : ℝ
    --> ⊢ p * (rexp u * max 0 (1 - (v - u) ^ 2 / 4)) + q * (rexp v * max 0 (1 - (v - u) ^ 2 / 4)) ≤ rexp (p * u + q * v)
    rcases le_total (1 - (v - u) ^ 2 / 4) 0 with k | k
    --> k : 1 - (v - u) ^ 2 / 4 ≤ 0
    · rw [max_eq_left k]; /-> ⊢ p * (rexp u * 0) + q * (rexp v * 0) ≤ rexp (p * u + q * v) -/ simp [exp_nonneg]
    --> k : 0 ≤ 1 - (v - u) ^ 2 / 4
    have t : ∀ u v : ℝ, 0 ≤ 1 - (v - u) ^ 2 / 4 → exp u * (1 - (v - u) ^ 2 / 4) ≤ exp ((u + v) / 2) * (1 + (u - v) / 2) := fun u v k => by
      --> k✝ : 0 ≤ 1 - (v✝ - u✝) ^ 2 / 4
      --> ⊢ rexp u * (1 - (v - u) ^ 2 / 4) ≤ rexp ((u + v) / 2) * (1 + (u - v) / 2)
      rw [show (u + v) / 2 = u + (v - u) / 2 by ring, exp_add]
      --> ⊢ rexp u * (1 - (v - u) ^ 2 / 4) ≤ rexp u * rexp ((v - u) / 2) * (1 + (u - v) / 2)
      linarith only [mul_le_mul_of_nonneg_left (add_one_le_exp ((v - u) / 2)) (mul_nonneg (exp_nonneg u) (show 0 ≤ 1 + (u - v) / 2 by linarith only [k, sq_nonneg (v - u - 2)]))]
    have t2 := t v u (by linarith only [k])
    --> t2 : rexp v * (1 - (u - v) ^ 2 / 4) ≤ rexp ((v + u) / 2) * (1 + (v - u) / 2)
    have t3 := mul_le_mul_of_nonneg_left (add_one_le_exp (p * u + q * v - (u + v) / 2)) (exp_nonneg ((u + v) / 2))
    --> t3 : rexp ((u + v) / 2) * (p * u + q * v - (u + v) / 2 + 1) ≤ rexp ((u + v) / 2) * rexp (p * u + q * v - (u + v) / 2)
    rw [← exp_add, add_sub_cancel] at t3; rw [add_comm v u] at t2
    --> t2 : rexp v * (1 - (u - v) ^ 2 / 4) ≤ rexp ((u + v) / 2) * (1 + (v - u) / 2)
    --> t3 : rexp ((u + v) / 2) * (p * u + q * v - (u + v) / 2 + 1) ≤ rexp (p * u + q * v)
    rw [max_eq_right k]; /-> ⊢ p * (rexp u * (1 - (v - u) ^ 2 / 4)) + q * (rexp v * (1 - (v - u) ^ 2 / 4)) ≤ rexp (p * u + q * v) -/ linear_combination p * t u v k + q * t2 + t3 + exp ((u + v) / 2) * (1 - (u + v) / 2) * pq
  --> ⊢ rexp (-za a * (x - zc a) ^ 2) ≤ p * bhi a i + q * bhi a (i + 1)
  · by_cases k : gpar 6 < za a
    --> k : gpar 6 < za a
    · simp only [bhi, if_pos k]
      --> ⊢ rexp (-za a * (x - zc a) ^ 2) ≤ p * bh1 a i + q * bh1 a (i + 1)
      linear_combination p * b1 a i ha (fun _ => min_le_of_right_le h1) (fun _ => le_max_of_le_right h2) + q * b1 a (i + 1) ha (fun _ => min_le_of_left_le h1) (fun _ => le_max_of_le_left h2) - exp (-za a * (x - zc a) ^ 2) * pq
    --> k : ¬gpar 6 < za a
    have b2 : ∀ i, bh2 a i ≤ bhi a i := fun i => by rw [bhi, if_neg k]; /-> h : i✝ < nbr;  h1 : gbr i✝ ≤ x;  h2 : x ≤ gbr (i✝ + 1);  ex : p • gbr i✝ + q • gbr (i✝ + 1) = x;  ey : -za a * (x - zc a) ^ 2 = p * byy a i✝ + q * byy a (i✝ + 1) + za a * (p * q) * (gbr (i✝ + 1) - gbr i✝) ^ 2  ⊢ bh2 a i ≤ if i = 0 ∨ i = nbr then max (bh1 a i) (bh2 a i) else bh2 a i -/ split_ifs <;> simp
    refine le_trans (exp_le_exp.2 ?_) ((convexOn_exp.2 (Set.mem_univ _) (Set.mem_univ _) hp hq pq).trans (add_le_add (mul_le_mul_of_nonneg_left (b2 i) hp) (mul_le_mul_of_nonneg_left (b2 (i + 1)) hq)))
    --> ⊢ -za a * (x - zc a) ^ 2 ≤ p • (byy a i + za a * max ((gbr (i + 1) - gbr i) ^ 2) ((gbr i - gbr (i - 1)) ^ 2) / 4) + q • (byy a (i + 1) + za a * max ((gbr (i + 1 + 1) - gbr (i + 1)) ^ 2) ((gbr (i + 1) - gbr (i + 1 - 1)) ^ 2) / 4)
    simp only [ey, smul_eq_mul, Nat.add_sub_cancel]
    --> ⊢ p * byy a i + q * byy a (i + 1) + za a * (p * q) * (gbr (i + 1) - gbr i) ^ 2 ≤ p * … + q * (byy a (i + 1) + za a * max … ((gbr (i + 1) - gbr i) ^ 2) / 4)
    have m : p * q ≤ (p + q) / 4 := by rw [show p = 1 - q by linarith]; /-> ⊢ (1 - q) * q ≤ (1 - q + q) / 4 -/ linarith only [sq_nonneg (q - 1 / 2)]
    linear_combination (p * za a / 4) * le_max_left ((gbr (i + 1) - gbr i) ^ 2) ((gbr i - gbr (i - 1)) ^ 2) + (q * za a / 4) * le_max_right ((gbr (i + 1 + 1) - gbr (i + 1)) ^ 2) ((gbr (i + 1) - gbr i) ^ 2) + (za a * (gbr (i + 1) - gbr i) ^ 2) * m
theorem kin_self {f} (a : Trial f) : ∫ x, gradSq f x = kin f f := by
  simp only [gradSq, sq]; exact integral_finsetSum _ fun k _ => ((Rapid.pd a _).mul_slow (Rapid.pd a _).slow).integrable
theorem Bil.add {B} (b : Bil B) {f g h} (tf : Trial f) (tg : Trial g) (th : Trial h) : B f (fun x => g x + h x) = B f g + B f h := by
  simpa [sum_range_succ] using b.sum (n := 2) (u := fun i => if i = 0 then g else h) (fun _ => 1) tf fun i _ => by split_ifs <;> assumption
theorem Bil.sq {B} (b : Bil B) {g h} (tg : Trial g) (th : Trial h) : B (fun x => g x + h x) (fun x => g x + h x) = B g g + 2 * B g h + B h h := by
  rw [b.add (tg.add th) tg th, b.symm (tg.add th) tg, b.symm (tg.add th) th, b.add tg tg th, b.add th tg th, b.symm th tg]; /-> ⊢ B g g + B g h + (B g h + B h h) = B g g + 2 * B g h + B h h -/ ring
theorem Bil.left {B} (b : Bil B) {f} {n : ℕ} (c : ℕ → ℝ) {u : ℕ → Space → ℝ} (a : Trial f) (h : ∀ i < n, Trial (u i)) :
    B (fun x => ∑ i ∈ range n, c i * u i x) f = ∑ i ∈ range n, c i * B (u i) f := by
  rw [b.symm (trial_comb c h) a, b.sum c a h]; /-> ⊢ ∑ i ∈ range n, c i * B f (u i) = ∑ i ∈ range n, c i * B (u i) f -/ exact sum_congr rfl fun i hi => by rw [b.symm a (h i (mem_range.1 hi))]
theorem Bil.quad {B} (b : Bil B) {n : ℕ} (c : ℕ → ℝ) {u : ℕ → Space → ℝ} (h : ∀ i < n, Trial (u i)) :
    B (fun x => ∑ i ∈ range n, c i * u i x) (fun x => ∑ i ∈ range n, c i * u i x) = quad n (fun i j => B (u i) (u j)) c := by
  rw [b.two c c h h]; simp only [mul_sum]; /-> ⊢ ∑ x ∈ range n, ∑ i ∈ range n, c x * (c i * B (u x) (u i)) = QM.quad n (fun i j => B (u i) (u j)) c -/ exact sum_congr rfl fun _ _ => sum_congr rfl fun _ _ => by ring
def oG1 (sd i j : ℕ) : ℝ := ∑ s ∈ range (tn i), tw sd i s * ∑ t ∈ range (tn j), tw sd j t * oG0 i s j t
theorem oG2_eq (a b) : oG2 sd a b = oG1 sd (fdi nJ a b) (fdj a b) := by
  have e : ∀ i s, ots i s = 0 → tw 0 i s = tw sd i s := fun i s => by unfold ots tw uc; /-> i s : ℕ  ⊢ (if n1 ≤ i ∧ i < n1 + n1 ∧ 3 ≤ s ∧ s < 3 + nug then 1 else 0) = 0 → (if n1 ≤ i ∧ i < n1 + n1 then if s < 3 then okap else if s - 3 < nug then ugc 0 (s - 3) else uc0 (s - 3) else 1) = if n1 ≤ i ∧ i < n1 + n1 then if s < 3 then okap else if s - 3 < nug then ugc sd (s - 3) else uc0 (s - 3) else 1 -/ split_ifs <;> first | omega | simp
  simp only [oG2, oGb, oG1, mul_sum, ← sum_add_distrib]
  refine sum_congr rfl fun s _ => sum_congr rfl fun t _ => ?_
  --> s : ℕ;  x✝¹ : s ∈ range (tn (fdi nJ a b));  t : ℕ;  x✝ : t ∈ range (tn (fdj a b))
  --> ⊢ ((if ots (fdi nJ a b) s + ots (fdj a b) t = 0 then tw 0 (fdi nJ a b) s * (tw 0 (fdj a b) t * oG0 (fdi nJ a b) s (fdj a b) t) else 0) + if ots (fdi nJ a b) s + ots (fdj a b) t = 0 then 0 else tw sd (fdi nJ a b) s * (tw sd (fdj a b) t * oG0 (fdi nJ a b) s (fdj a b) t)) = tw sd (fdi nJ a b) s * (tw sd (fdj a b) t * oG0 (fdi nJ a b) s (fdj a b) t)
  split_ifs with h
  --> h : ots (fdi nJ a b) s + ots (fdj a b) t = 0
  --> ⊢ tw 0 (fdi nJ a b) s * (tw 0 (fdj a b) t * oG0 (fdi nJ a b) s (fdj a b) t) + 0 = tw sd (fdi nJ a b) s * (tw sd (fdj a b) t * oG0 (fdi nJ a b) s (fdj a b) t)
  · rw [e _ s (by omega), e _ t (by omega), add_zero]
  --> h : ¬ots (fdi nJ a b) s + ots (fdj a b) t = 0
  --> ⊢ 0 + tw sd (fdi nJ a b) s * (tw sd (fdj a b) t * oG0 (fdi nJ a b) s (fdj a b) t) = tw sd (fdi nJ a b) s * (tw sd (fdj a b) t * oG0 (fdi nJ a b) s (fdj a b) t)
  · rw [zero_add]
def fn (sd j : ℕ) (x : Space) : ℝ := ∑ t ∈ range (tn j), tw sd j t * sep (tc j t) x

include H in
theorem cover (v) (hv : v < 2) (x : Space) : 0 ≤ (if v = 0 then oe1 else oth) + ∑ j ∈ range nF, fsc v j * fr j x := by
  obtain ⟨g0, g1, g2, g3, g4, g5⟩ := H.2.2.1
  --> g0 : goff 0 = 0;  g1 : goff ngr = nF
  --> g2 : ∀ g < ngr, goff g ≤ goff (g + 1) ∧ ∀ m < goff (g + 1) - goff g, fl (goff g + m) 2 = fl (goff g) 2
  --> g3 : ∀ v < 2, ∀ i < nbr + 1, ∀ j < i + 1, bcol v i j = 0
  --> g4 : ∀ w < 2, ∀ j < nF, fsw w j < nF ∧ fsw w (fsw w j) = j ∧ fsc 0 (fsw w j) = fsc 0 j ∧ fc (fsw w j) = fc j ∧ fa (fsw w j) = fa j
  --> g5 : ∀ j < nF, fl (fsw 0 j) 0 = fl j 1 ∧ fl (fsw 0 j) 1 = fl j 0 ∧ fl (fsw 0 j) 2 = fl j 2 ∧ fl (fsw 1 j) 0 = fl j 0 ∧ fl (fsw 1 j) 1 = fl j 2 ∧ fl (fsw 1 j) 2 = fl j 1
  have r : ∀ (f : ℕ → ℝ) (T : ℕ → ℝ), ∀ n ≤ ngr, ∑ g ∈ range n, (∑ m ∈ range (goff (g + 1) - goff g), f (goff g + m)) * T (fl (goff g) 2) = ∑ j ∈ range (goff n), f j * T (fl j 2) := fun f T n => by
    --> f T : ℕ → ℝ;  n : ℕ
    --> ⊢ n ≤ ngr → ∑ g ∈ range n, (∑ m ∈ range (goff (g + 1) - goff g), f (goff g + m)) * T (fl (goff g) 2) = ∑ j ∈ range (goff n), f j * T (fl j 2)
    induction n with
    --> ⊢ 0 ≤ ngr → ∑ g ∈ range 0, … = ∑ j ∈ range (goff 0), f j * T (fl j 2)
    | zero => simp [g0]
    | succ n ih =>
      --> ih : n ≤ ngr → ∑ g ∈ range n, (∑ m ∈ range (goff (g + 1) - goff g), f (goff g + m)) * T (fl (goff g) 2) = ∑ j ∈ range (goff n), f j * T (fl j 2)
      --> ⊢ n + 1 ≤ ngr → ∑ g ∈ range (n + 1), … = ∑ j ∈ range (goff (n + 1)), f j * T (fl j 2)
      intro h
      --> h : n + 1 ≤ ngr
      rw [sum_range_succ, ih (by omega)]
      --> ⊢ ∑ j ∈ range (goff n), f j * T (fl j 2) + (∑ m ∈ range (goff (n + 1) - goff n), f (goff n + m)) * T (fl (goff n) 2) = …
      conv_rhs => rw [← Nat.add_sub_cancel' (g2 n h).1, sum_range_add]
      --> ⊢ … = ∑ x ∈ range (goff n), f x * T (fl x 2) + ∑ x ∈ range (goff (n + 1) - goff n), f (goff n + x) * T (fl (goff n + x) 2)
      rw [sum_mul]; /-> ⊢ … + ∑ i ∈ range (goff (n + 1) - goff n), f (goff n + i) * T (fl (goff n) 2) = … -/ exact congrArg _ (sum_congr rfl fun m hm => by rw [(g2 n h).2 m (mem_range.1 hm)])
  let P := fun f g h : ℕ → ℕ → ℝ => 0 ≤ (if v = 0 then oe1 else oth) + ∑ j ∈ range nF,
    (max (fsc v j) 0 * f 0 (fl j 0) * g 0 (fl j 1) * h 0 (fl j 2) + min (fsc v j) 0 * f 1 (fl j 0) * g 1 (fl j 1) * h 1 (fl j 2))
  have Ps : ∀ i0 < nbr + 1, ∀ i1 < i0 + 1, ∀ i2 < i1 + 1, P (bb · i0) (bb · i1) (bb · i2) := fun i0 a0 i1 a1 i2 a2 => by
    --> i0 : ℕ;  a0 : i0 < nbr + 1;  i1 : ℕ;  a1 : i1 < i0 + 1;  i2 : ℕ;  a2 : i2 < i1 + 1
    --> ⊢ P (fun x => bb x i0) (fun x => bb x i1) fun x => bb x i2
    have k := g3 v hv i0 a0 i1 a1
    --> k : bcol v i0 i1 = 0
    simp only [bcol] at k
    --> k : (∑ x ∈ range (i1 + 1), if 0 ≤ (if v = 0 then oe1 else oth) + ∑ x_1 ∈ range 2, ∑ x_2 ∈ range ngr, (∑ m ∈ range (goff (x_2 + 1) - goff x_2), bx v x_1 i0 (goff x_2 + m) * bb x_1 i1 (fl (goff x_2 + m) 1)) * bb x_1 x (fl (goff x_2) 2) then 0 else 1) = 0
    have k := sum_eq_zero_iff.1 k i2 (mem_range.2 a2)
    --> k : (if 0 ≤ (if v = 0 then oe1 else oth) + ∑ x ∈ range 2, ∑ x_1 ∈ range ngr, (∑ m ∈ range (goff (x_1 + 1) - goff x_1), bx v x i0 (goff x_1 + m) * bb x i1 (fl (goff x_1 + m) 1)) * bb x i2 (fl (goff x_1) 2) then 0 else 1) = 0
    rw [Ne.ite_eq_left_iff zero_ne_one, sum_congr rfl fun s _ => r (fun j => bx v s i0 j * bb s i1 (fl j 1)) (bb s i2) ngr le_rfl, g1, sum_comm] at k
    --> k : 0 ≤ (if v = 0 then oe1 else oth) + ∑ y ∈ range nF, ∑ x ∈ range 2, bx v x i0 y * bb x i1 (fl y 1) * bb x i2 (fl y 2)
    simpa only [sum_range_succ, sum_range_zero, bx, if_true, one_ne_zero, if_false, zero_add] using k
  have fe : ∀ w < 2, ∀ j < nF, fsc v (fsw w j) = fsc v j := fun w a j b => by
    --> w : ℕ;  a : w < 2;  j : ℕ;  b : j < nF  ⊢ fsc v (fsw w j) = fsc v j
    obtain ⟨-, -, c, d, e⟩ := g4 w a j b
    --> c : fsc 0 (fsw w j) = fsc 0 j;  d : fc (fsw w j) = fc j;  e : fa (fsw w j) = fa j
    by_cases h : v = 0
    --> h : v = 0
    · rw [h, c]
    --> h : ¬v = 0
    · simp only [fsc, if_neg h, d, e]
  have re : ∀ w < 2, ∀ A B : ℕ → ℝ, (∀ j < nF, A j = B (fsw w j)) → ∑ j ∈ range nF, A j = ∑ j ∈ range nF, B j := fun w a A B h =>
    sum_nbij' (fsw w) (fsw w) (fun j b => mem_range.2 (g4 w a j (mem_range.1 b)).1) (fun j b => mem_range.2 (g4 w a j (mem_range.1 b)).1)
      (fun j b => (g4 w a j (mem_range.1 b)).2.1) (fun j b => (g4 w a j (mem_range.1 b)).2.1) fun j b => h j (mem_range.1 b)
  have s0 : ∀ f g h, P f g h → P g f h := fun f g h p => le_of_le_of_eq p (congrArg _ (re 0 two_pos _ _ fun j b => by simp only [fe 0 two_pos j b, g5 j b]; /-> f g h : ℕ → ℕ → ℝ;  p : P f g h;  j : ℕ;  b : j < nF  ⊢ max (fsc v j) 0 * f 0 (fl j 0) * g 0 (fl j 1) * h 0 (fl j 2) + min (fsc v j) 0 * f 1 (fl j 0) * g 1 (fl j 1) * h 1 (fl j 2) = max (fsc v j) 0 * g 0 (fl j 1) * f 0 (fl j 0) * h 0 (fl j 2) + min (fsc v j) 0 * g 1 (fl j 1) * f 1 (fl j 0) * h 1 (fl j 2) -/ ring))
  have s1 : ∀ f g h, P f g h → P f h g := fun f g h p => le_of_le_of_eq p (congrArg _ (re 1 one_lt_two _ _ fun j b => by simp only [fe 1 one_lt_two j b, g5 j b]; /-> f g h : ℕ → ℕ → ℝ;  p : P f g h;  j : ℕ;  b : j < nF  ⊢ max (fsc v j) 0 * f 0 (fl j 0) * g 0 (fl j 1) * h 0 (fl j 2) + min (fsc v j) 0 * f 1 (fl j 0) * g 1 (fl j 1) * h 1 (fl j 2) = max (fsc v j) 0 * f 0 (fl j 0) * h 0 (fl j 2) * g 0 (fl j 1) + min (fsc v j) 0 * f 1 (fl j 0) * h 1 (fl j 2) * g 1 (fl j 1) -/ ring))
  have srt : ∀ Q : ℕ → ℕ → ℕ → Prop, (∀ {i j k}, Q i j k → Q j i k) → (∀ {i j k}, Q i j k → Q i k j) → (∀ i < nbr + 1, ∀ j < i + 1, ∀ k < j + 1, Q i j k) →
      ∀ i < nbr + 1, ∀ j < nbr + 1, ∀ k < nbr + 1, Q i j k := fun Q s0 s1 q i a j b k c => by
    --> Q : ℕ → ℕ → ℕ → Prop;  s0 : ∀ {i j k : ℕ}, Q i j k → Q j i k;  s1 : ∀ {i j k : ℕ}, Q i j k → Q i k j
    --> q : ∀ i < nbr + 1, ∀ j < i + 1, ∀ k < j + 1, Q i j k;  i : ℕ;  a : i < nbr + 1;  j : ℕ
    --> b : j < nbr + 1;  k : ℕ;  c : k < nbr + 1  ⊢ Q i j k
    have q : ∀ {i j k}, i < nbr + 1 ∧ j ≤ i ∧ k ≤ j → Q i j k := fun h => q _ h.1 _ (by omega) _ (by omega)
    have : (j ≤ i ∧ k ≤ j) ∨ (i ≤ j ∧ k ≤ i) ∨ (k ≤ i ∧ j ≤ k) ∨ (k ≤ j ∧ i ≤ k) ∨ (i ≤ k ∧ j ≤ i) ∨ (j ≤ k ∧ i ≤ j) := by omega
    rcases this with h | h | h | h | h | h
    --> h : j ≤ i ∧ k ≤ j
    exacts [q ⟨a, h⟩, s0 (q ⟨b, h⟩), s1 (q ⟨a, h⟩), s0 (s1 (q ⟨b, h⟩)), s1 (s0 (q ⟨c, h⟩)), s0 (s1 (s0 (q ⟨c, h⟩)))]
  have P0 : ∀ i0 < nbr + 1, ∀ i1 < nbr + 1, ∀ i2 < nbr + 1, P (bb · i0) (bb · i1) (bb · i2) := by
    clear_value P
    exact srt (fun i j k => P (bb · i) (bb · j) (bb · k)) (fun h => s0 _ _ _ h) (fun h => s1 _ _ _ h) Ps
  have mix : ∀ {e p q : ℝ} {A B C : ℕ → ℝ}, 0 ≤ p → 0 ≤ q → p + q = 1 → 0 ≤ e + ∑ j ∈ range nF, A j → 0 ≤ e + ∑ j ∈ range nF, B j → (∀ j, C j = p * A j + q * B j) → 0 ≤ e + ∑ j ∈ range nF, C j := by
    intro e p q A B C hp hq pq a b c; simp only [c, sum_add_distrib, ← mul_sum]; /-> e p q : ℝ;  A B C : ℕ → ℝ;  hp : 0 ≤ p;  hq : 0 ≤ q;  pq : p + q = 1;  a : 0 ≤ e + ∑ j ∈ range nF, A j;  b : 0 ≤ e + ∑ j ∈ range nF, B j;  c : ∀ (j : ℕ), C j = p * A j + q * B j  ⊢ 0 ≤ e + (p * ∑ i ∈ range nF, A i + q * ∑ i ∈ range nF, B i) -/ linear_combination p * a + q * b + e * pq
  obtain ⟨i0, a0, j0, a0', p0, q0, hp0, hq0, pq0, b0⟩ := ex_box (x 0)
  --> i0 : ℕ;  a0 : i0 < nbr + 1;  j0 : ℕ;  a0' : j0 < nbr + 1;  p0 q0 : ℝ;  hp0 : 0 ≤ p0;  hq0 : 0 ≤ q0
  --> pq0 : p0 + q0 = 1
  --> b0 : ∀ (a : ℕ), 0 ≤ za a → 0 ≤ p0 * bb 0 i0 a + q0 * bb 0 j0 a ∧ p0 * bb 0 i0 a + q0 * bb 0 j0 a ≤ rexp (-za a * (x.ofLp 0 - zc a) ^ 2) ∧ rexp (-za a * (x.ofLp 0 - zc a) ^ 2) ≤ p0 * bb 1 i0 a + q0 * bb 1 j0 a
  obtain ⟨i1, a1, j1, a1', p1, q1, hp1, hq1, pq1, b1⟩ := ex_box (x 1)
  --> i1 : ℕ;  a1 : i1 < nbr + 1;  j1 : ℕ;  a1' : j1 < nbr + 1;  p1 q1 : ℝ;  hp1 : 0 ≤ p1;  hq1 : 0 ≤ q1
  --> pq1 : p1 + q1 = 1
  --> b1 : ∀ (a : ℕ), 0 ≤ za a → 0 ≤ p1 * bb 0 i1 a + q1 * bb 0 j1 a ∧ p1 * bb 0 i1 a + q1 * bb 0 j1 a ≤ rexp (-za a * (x.ofLp 1 - zc a) ^ 2) ∧ rexp (-za a * (x.ofLp 1 - zc a) ^ 2) ≤ p1 * bb 1 i1 a + q1 * bb 1 j1 a
  obtain ⟨i2, a2, j2, a2', p2, q2, hp2, hq2, pq2, b2⟩ := ex_box (x 2)
  --> i2 : ℕ;  a2 : i2 < nbr + 1;  j2 : ℕ;  a2' : j2 < nbr + 1;  p2 q2 : ℝ;  hp2 : 0 ≤ p2;  hq2 : 0 ≤ q2
  --> pq2 : p2 + q2 = 1
  --> b2 : ∀ (a : ℕ), 0 ≤ za a → 0 ≤ p2 * bb 0 i2 a + q2 * bb 0 j2 a ∧ p2 * bb 0 i2 a + q2 * bb 0 j2 a ≤ rexp (-za a * (x.ofLp 2 - zc a) ^ 2) ∧ rexp (-za a * (x.ofLp 2 - zc a) ^ 2) ≤ p2 * bb 1 i2 a + q2 * bb 1 j2 a
  have P1 : ∀ i1 < nbr + 1, ∀ i2 < nbr + 1, P (fun s a => p0 * bb s i0 a + q0 * bb s j0 a) (bb · i1) (bb · i2) := fun i a j b =>
    mix hp0 hq0 pq0 (P0 _ a0 i a j b) (P0 _ a0' i a j b) fun _ => by beta_reduce; /-> i : ℕ;  a : i < nbr + 1;  j : ℕ;  b : j < nbr + 1  ⊢ (long) -/ ring
  have P2 : ∀ i2 < nbr + 1, P (fun s a => p0 * bb s i0 a + q0 * bb s j0 a) (fun s a => p1 * bb s i1 a + q1 * bb s j1 a) (bb · i2) := fun j b =>
    mix hp1 hq1 pq1 (P1 _ a1 j b) (P1 _ a1' j b) fun _ => by beta_reduce; /-> j : ℕ;  b : j < nbr + 1  ⊢ (long) -/ ring
  have P3 : P (fun s a => p0 * bb s i0 a + q0 * bb s j0 a) (fun s a => p1 * bb s i1 a + q1 * bb s j1 a) (fun s a => p2 * bb s i2 a + q2 * bb s j2 a) :=
    mix hp2 hq2 pq2 (P2 _ a2) (P2 _ a2') fun _ => by beta_reduce; ring
  refine le_trans P3 (add_le_add le_rfl (sum_le_sum fun j hj => ?_))
  --> j : ℕ;  hj : j ∈ range nF
  --> ⊢ max (fsc v j) 0 * (fun s a => p0 * bb s i0 a + q0 * bb s j0 a) 0 (fl j 0) * (fun s a => p1 * bb s i1 a + q1 * bb s j1 a) 0 (fl j 1) * (fun s a => p2 * bb s i2 a + q2 * bb s j2 a) 0 (fl j 2) + min (fsc v j) 0 * (fun s a => p0 * bb s i0 a + q0 * bb s j0 a) 1 (fl j 0) * (fun s a => p1 * bb s i1 a + q1 * bb s j1 a) 1 (fl j 1) * (fun s a => p2 * bb s i2 a + q2 * bb s j2 a) 1 (fl j 2) ≤ fsc v j * fr j x
  obtain ⟨-, p, e⟩ := H.1 j (mem_range.1 hj)
  --> p : 0 < fa j
  --> e : ∀ k < 3, za (fl j k) = fa j ∧ zl (fl j k) = 0 ∧ cla (tc (n1 + (n1 + j)) 0 k) = fl j k ∧ clb (tc (n1 + (n1 + j)) 0 k) = 0 ∧ cld (tc (n1 + (n1 + j)) 0 k) = 0
  have e0 := (e 0 l0).1; have e1 := (e 1 l1).1; have e2 := (e 2 l2).1
  --> e0 : za (fl j 0) = fa j;  e1 : za (fl j 1) = fa j;  e2 : za (fl j 2) = fa j
  obtain ⟨c0, c1, c2⟩ := b0 _ (e0 ▸ p.le); obtain ⟨d0, d1, d2⟩ := b1 (fl j 1) (e1 ▸ p.le); obtain ⟨f0, f1, f2⟩ := b2 (fl j 2) (e2 ▸ p.le)
  --> c0 : 0 ≤ p0 * bb 0 i0 (fl j 0) + q0 * bb 0 j0 (fl j 0)
  --> c1 : p0 * bb 0 i0 (fl j 0) + q0 * bb 0 j0 (fl j 0) ≤ rexp (-za (fl j 0) * (x.ofLp 0 - zc (fl j 0)) ^ 2)
  --> c2 : rexp (-za (fl j 0) * (x.ofLp 0 - zc (fl j 0)) ^ 2) ≤ p0 * bb 1 i0 (fl j 0) + q0 * bb 1 j0 (fl j 0)
  --> d0 : 0 ≤ p1 * bb 0 i1 (fl j 1) + q1 * bb 0 j1 (fl j 1)
  --> d1 : p1 * bb 0 i1 (fl j 1) + q1 * bb 0 j1 (fl j 1) ≤ rexp (-za (fl j 1) * (x.ofLp 1 - zc (fl j 1)) ^ 2)
  --> d2 : rexp (-za (fl j 1) * (x.ofLp 1 - zc (fl j 1)) ^ 2) ≤ p1 * bb 1 i1 (fl j 1) + q1 * bb 1 j1 (fl j 1)
  --> f0 : 0 ≤ p2 * bb 0 i2 (fl j 2) + q2 * bb 0 j2 (fl j 2)
  --> f1 : p2 * bb 0 i2 (fl j 2) + q2 * bb 0 j2 (fl j 2) ≤ rexp (-za (fl j 2) * (x.ofLp 2 - zc (fl j 2)) ^ 2)
  --> f2 : rexp (-za (fl j 2) * (x.ofLp 2 - zc (fl j 2)) ^ 2) ≤ p2 * bb 1 i2 (fl j 2) + q2 * bb 1 j2 (fl j 2)
  have E : fr j x = exp (-za (fl j 0) * (x 0 - zc (fl j 0)) ^ 2) * exp (-za (fl j 1) * (x 1 - zc (fl j 1)) ^ 2) * exp (-za (fl j 2) * (x 2 - zc (fl j 2)) ^ 2) := by
    rw [e0, e1, e2, fr, gauss_sp]; /-> ⊢ rexp (-fa j * (x.ofLp 0 - (fC j).ofLp 0) ^ 2) * rexp (-fa j * (x.ofLp 1 - (fC j).ofLp 1) ^ 2) * rexp (-fa j * (x.ofLp 2 - (fC j).ofLp 2) ^ 2) = rexp (-fa j * (x.ofLp 0 - zc (fl j 0)) ^ 2) * rexp (-fa j * (x.ofLp 1 - zc (fl j 1)) ^ 2) * rexp (-fa j * (x.ofLp 2 - zc (fl j 2)) ^ 2) -/ rfl
  have lo := mul_le_mul (mul_le_mul c1 d1 d0 (by positivity)) f1 f0 (by positivity)
  --> lo : (p0 * bb 0 i0 (fl j 0) + q0 * bb 0 j0 (fl j 0)) * (p1 * bb 0 i1 (fl j 1) + q1 * bb 0 j1 (fl j 1)) * (p2 * bb 0 i2 (fl j 2) + q2 * bb 0 j2 (fl j 2)) ≤ rexp (-za (fl j 0) * (x.ofLp 0 - zc (fl j 0)) ^ 2) * rexp (-za (fl j 1) * (x.ofLp 1 - zc (fl j 1)) ^ 2) * rexp (-za (fl j 2) * (x.ofLp 2 - zc (fl j 2)) ^ 2)
  have hi := mul_le_mul (mul_le_mul c2 d2 (by positivity) (c0.trans (c1.trans c2))) f2 (by positivity) (mul_nonneg (c0.trans (c1.trans c2)) (d0.trans (d1.trans d2)))
  --> hi : rexp (-za (fl j 0) * (x.ofLp 0 - zc (fl j 0)) ^ 2) * rexp (-za (fl j 1) * (x.ofLp 1 - zc (fl j 1)) ^ 2) * rexp (-za (fl j 2) * (x.ofLp 2 - zc (fl j 2)) ^ 2) ≤ (p0 * bb 1 i0 (fl j 0) + q0 * bb 1 j0 (fl j 0)) * (p1 * bb 1 i1 (fl j 1) + q1 * bb 1 j1 (fl j 1)) * (p2 * bb 1 i2 (fl j 2) + q2 * bb 1 j2 (fl j 2))
  rw [← E] at lo hi
  --> lo : (p0 * bb 0 i0 (fl j 0) + q0 * bb 0 j0 (fl j 0)) * (p1 * bb 0 i1 (fl j 1) + q1 * bb 0 j1 (fl j 1)) * (p2 * bb 0 i2 (fl j 2) + q2 * bb 0 j2 (fl j 2)) ≤ fr j x
  --> hi : fr j x ≤ (p0 * bb 1 i0 (fl j 0) + q0 * bb 1 j0 (fl j 0)) * (p1 * bb 1 i1 (fl j 1) + q1 * bb 1 j1 (fl j 1)) * (p2 * bb 1 i2 (fl j 2) + q2 * bb 1 j2 (fl j 2))
  beta_reduce
  --> ⊢ max (fsc v j) 0 * (p0 * bb 0 i0 (fl j 0) + q0 * bb 0 j0 (fl j 0)) * (p1 * bb 0 i1 (fl j 1) + q1 * bb 0 j1 (fl j 1)) * (p2 * bb 0 i2 (fl j 2) + q2 * bb 0 j2 (fl j 2)) + min (fsc v j) 0 * (p0 * bb 1 i0 (fl j 0) + q0 * bb 1 j0 (fl j 0)) * (p1 * bb 1 i1 (fl j 1) + q1 * bb 1 j1 (fl j 1)) * (p2 * bb 1 i2 (fl j 2) + q2 * bb 1 j2 (fl j 2)) ≤ fsc v j * fr j x
  linear_combination mul_le_mul_of_nonneg_left lo (le_max_right (fsc v j) 0) + mul_le_mul_of_nonpos_left hi (min_le_right (fsc v j) 0) + fr j x * max_add_min (fsc v j) 0

include H in
theorem trial_fr (j) (h : j < nF) : Trial (fr j) := by have := (H.1 j h).2.1; unfold fr; /-> this : 0 < fa j  ⊢ Trial fun x => rexp (-fa j * ‖x - fC j‖ ^ 2) -/ fun_prop (disch := positivity)

include H in
theorem crude_frames (hs : sd < 2) {d} (hd : Trial d) : ∑ t ∈ range (nU1 + nU2), ucc sd t * pot (uf t) d d ≤
    oe1 * (∫ x, d x * d x) + oth * kin d d + ∑ j ∈ range nF, osc (n1 + j) * (∫ x, fr j x * d x) ^ 2 := by
  refine le_trans (b := ∑ t ∈ range (nU1 + nU2), ucc 0 t * pot (uf t) d d) (sum_le_sum fun t _ => mul_le_mul_of_nonneg_right (by
    --> t : ℕ;  x✝ : t ∈ range (nU1 + nU2)  ⊢ ucc sd t ≤ ucc 0 t
    have : uc sd t ≤ uc 0 t := by unfold uc; split_ifs with h; /-> h : t < nug  ⊢ ugc sd t ≤ ugc 0 t -/ exacts [H.2.1.2.2.2 sd hs t h, le_rfl]
    unfold ucc; split_ifs <;> linarith only [this]) (integral_nonneg fun y => mul_nonneg (exp_nonneg _) (mul_self_nonneg _))) ?_
  --> ⊢ ∑ t ∈ range (nU1 + nU2), ucc 0 t * pot (uf t) d d ≤ …
  have k : ∀ v < 2, ∀ f : Space → ℝ, Rapid f → (∀ x, 0 ≤ f x) → 0 ≤ (if v = 0 then oe1 else oth) * (∫ x, f x) + ∑ j ∈ range nF, fsc v j * ∫ x, fr j x * f x := fun v hv f r p => by
    --> v : ℕ;  hv : v < 2;  f : Space → ℝ;  r : Rapid f;  p : ∀ (x : Space), 0 ≤ f x
    --> ⊢ 0 ≤ ((if v = 0 then oe1 else oth) * ∫ (x : Space), f x) + ∑ j ∈ range nF, fsc v j * ∫ (x : Space), fr j x * f x
    have i := fun j (h : j ∈ range nF) => ((trial_fr H j (mem_range.1 h)).rapid.mul_slow r.slow).integrable.const_mul (fsc v j)
    --> i : ∀ j ∈ range nF, Integrable (fun x => fsc v j * (fr j x * f x)) volume
    simp only [← integral_const_mul]
    --> ⊢ 0 ≤ (∫ (a : Space), (if v = 0 then oe1 else oth) * f a) + ∑ x ∈ range nF, ∫ (a : Space), fsc v x * (fr x a * f a)
    rw [← integral_finsetSum _ i, ← integral_add (r.integrable.const_mul _) (integrable_finsetSum _ i)]
    --> ⊢ 0 ≤ ∫ (a : Space), (if v = 0 then oe1 else oth) * f a + ∑ i ∈ range nF, fsc v i * (fr i a * f a)
    exact integral_nonneg fun x => by simpa only [add_mul, sum_mul, mul_assoc, Pi.zero_apply] using mul_nonneg (cover H v hv x) (p x)
  have k0 := k 0 two_pos _ (hd.rapid.mul_slow hd.slow) fun _ => mul_self_nonneg _
  --> k0 : 0 ≤ ((if 0 = 0 then oe1 else oth) * ∫ (x : Space), d x * d x) + ∑ j ∈ range nF, fsc 0 j * ∫ (x : Space), fr j x * (d x * d x)
  have k1 := k 1 one_lt_two (gradSq d) (Rapid.gradSq hd) fun _ => by unfold gradSq; /-> x✝ : Space  ⊢ 0 ≤ ∑ k, pd (unit k) d x✝ ^ 2 -/ positivity
  --> k1 : 0 ≤ ((if 1 = 0 then oe1 else oth) * ∫ (x : Space), gradSq d x) + ∑ j ∈ range nF, fsc 1 j * ∫ (x : Space), fr j x * gradSq d x
  simp only [fsc, if_true, one_ne_zero, if_false, sub_mul, sum_sub_distrib, sum_mul, neg_mul, sum_neg_distrib, kin_self hd] at k0 k1
  --> k0 : 0 ≤ (oe1 * ∫ (x : Space), d x * d x) + ((∑ x ∈ range nF, fc x * ∫ (x_1 : Space), fr x x_1 * (d x_1 * d x_1)) - ∑ x ∈ range nF, ∑ i ∈ range (nU1 + nU2), (if uf i = x then ucc 0 i else 0) * ∫ (x_1 : Space), fr x x_1 * (d x_1 * d x_1))
  --> k1 : 0 ≤ oth * kin d d + -∑ x ∈ range nF, fc x / (2 * fa x) * ∫ (x_1 : Space), fr x x_1 * gradSq d x_1
  rw [sum_comm, sum_congr (s₁ := range (nU1 + nU2)) (g := fun t => ucc 0 t * pot (uf t) d d) rfl fun t ht => by simp [H.2.1.1 t (mem_range.1 ht), pot]] at k0
  --> k0 : 0 ≤ (oe1 * ∫ (x : Space), d x * d x) + (… - ∑ t ∈ range (nU1 + nU2), ucc 0 t * pot (uf t) d d)
  have k2 := sum_le_sum (s := range nF) fun j hj => show fc j * ∫ x, fr j x * (d x * d x) ≤ fc j / (2 * fa j) * (∫ x, fr j x * gradSq d x) + osc (n1 + j) * (∫ x, fr j x * d x) ^ 2 by
    obtain ⟨c, p, -⟩ := H.1 j (mem_range.1 hj)
    --> c : 0 ≤ fc j;  p : 0 < fa j
    have := gaussian_poincare p (fC j) 1 hd
    --> this : (2 * fa j * ↑1 * ∫ (x : Space), rexp (-fa j * ‖x - fC j‖ ^ 2) * d x ^ 2) - ∑ m ∈ shellsBelow 1, 2 * fa j * (↑1 - ↑(m 0) - ↑(m 1) - ↑(m 2)) * (∫ (x : Space), oscillatorState (fun x => fa j) (fC j) m x * rexp (-(fa j / 2) * ‖x - fC j‖ ^ 2) * d x) ^ 2 ≤ ∫ (x : Space), rexp (-fa j * ‖x - fC j‖ ^ 2) * gradSq d x
    have e : ∀ x, oscillatorState (fun _ => fa j) (fC j) ![0, 0, 0] x * exp (-(fa j / 2) * ‖x - fC j‖ ^ 2) * d x = √√(fa j / π) ^ 3 * (fr j x * d x) := fun x => by
      --> x : Space
      --> ⊢ oscillatorState (fun x => fa j) (fC j) ![0, 0, 0] x * rexp (-(fa j / 2) * ‖x - fC j‖ ^ 2) * d x = √√(fa j / π) ^ 3 * (fr j x * d x)
      rw [fr, show -fa j * ‖x - fC j‖ ^ 2 = -(fa j / 2) * ‖x - fC j‖ ^ 2 + -(fa j / 2) * ‖x - fC j‖ ^ 2 by ring, exp_add, gauss_sp]
      simp only [oscillatorState, Fin.prod_univ_three, oscillatorMode, Matrix.cons_val, Polynomial.hermite_zero, map_one, Nat.factorial_zero, Nat.cast_one, div_one]; ring
    --> e : ∀ (x : Space), oscillatorState (fun x => fa j) (fC j) ![0, 0, 0] x * rexp (-(fa j / 2) * ‖x - fC j‖ ^ 2) * d x = √√(fa j / π) ^ 3 * (fr j x * d x)
    rw [sum_shellsBelow] at this
    --> this : … - ∑ i ∈ range 1, ∑ j_1 ∈ range (1 - i), ∑ k ∈ range (1 - i - j_1), 2 * fa j * (↑1 - ↑(![i, j_1, k] 0) - ↑(![i, j_1, k] 1) - ↑(![i, j_1, k] 2)) * (∫ (x : Space), oscillatorState (fun x => fa j) (fC j) ![i, j_1, k] x * rexp (-(fa j / 2) * ‖x - fC j‖ ^ 2) * d x) ^ 2 ≤ …
    simp only [sum_range_one, Nat.sub_zero, e, integral_const_mul, Matrix.cons_val, Nat.cast_one, Nat.cast_zero] at this
    --> this : (2 * fa j * 1 * …) - 2 * fa j * (1 - 0 - 0 - 0) * (√√(fa j / π) ^ 3 * ∫ (a : Space), fr j a * d a) ^ 2 ≤ …
    rw [mul_pow, pow_right_comm, sq_sqrt (sqrt_nonneg _)] at this
    --> this : … - 2 * fa j * (1 - 0 - 0 - 0) * (√(fa j / π) ^ 3 * (∫ (a : Space), fr j a * d a) ^ 2) ≤ …
    simp only [sq (d _), ← fr.eq_1] at this
    --> this : (2 * fa j * 1 * ∫ (x : Space), fr j x * (d x * d x)) - … ≤ ∫ (x : Space), fr j x * gradSq d x
    rw [osc, if_neg (by omega), Nat.add_sub_cancel_left, ← sub_le_iff_le_add]
    --> ⊢ (fc j * ∫ (x : Space), fr j x * (d x * d x)) - fc j * √(fa j / π) ^ 3 * (∫ (x : Space), fr j x * d x) ^ 2 ≤ fc j / (2 * fa j) * ∫ (x : Space), fr j x * gradSq d x
    exact le_of_eq_of_le (by generalize ∫ x, fr j x * (d x * d x) = A; generalize ∫ x, fr j x * d x = B; field_simp; ring) (mul_le_mul_of_nonneg_left this (by positivity))
  --> k2 : ∑ i ∈ range nF, fc i * ∫ (x : Space), fr i x * (d x * d x) ≤ ∑ i ∈ range nF, ((fc i / (2 * fa i) * ∫ (x : Space), fr i x * gradSq d x) + osc (n1 + i) * (∫ (x : Space), fr i x * d x) ^ 2)
  rw [sum_add_distrib] at k2; /-> k2 : … ≤ (∑ x ∈ range nF, fc x / (2 * fa x) * ∫ (x_1 : Space), fr x x_1 * gradSq d x_1) + ∑ x ∈ range nF, osc (n1 + x) * (∫ (x_1 : Space), fr x x_1 * d x_1) ^ 2 -/ linarith

include G H
theorem ok_tc {j t} (hj : j < nJ) (ht : t < tn j) : OK (tc j t) := fun k hk => G.1.2 _ ((H.2.2.2.2.1.1 j hj t ht k hk).trans_le H.2.2.2.2.1.2.1)
theorem trial_fn (j) (hj : j < nJ) : Trial (fn sd j) := trial_comb _ fun _ ht => trial_sep (ok_tc G H hj ht)
theorem dual_form : ∃ B, Bil B ∧ (∀ i < nJ, ∀ j < nJ, B (fn sd i) (fn sd j) = oG sd i j) ∧
    ∀ z d, Trial z → Trial d → 2 * ∫ x, z x * d x ≤ (okap - oth) * kin d d + oe2 * (∫ x, d x * d x) + B z z := by
  obtain ⟨t0, tp, k0, e0, c⟩ := H.2.2.2.1
  --> t0 : ht 0 = 0;  tp : ∀ m < nh, 0 < ht (m + 1);  k0 : oth ≤ okap;  e0 : 0 < oe2
  --> c : ∀ i < rn 9 + 1, 1 ≤ ((okap - oth) * (4 * π ^ 2) * rg 9 i ^ 2 + oe2) * hlo i
  have b := Bil.comb (k := nh + 1) (B := fun m => if m = 0 then fun f g => ∫ x, f x * g x else gram (1 / ht m)) (fun m hm => by
    --> m : ℕ;  hm : m < nh + 1
    --> ⊢ Bil (if m = 0 then fun f g => ∫ (x : Space), f x * g x else gram (1 / ht m))
    rcases m with _ | m
    --> hm : 0 < nh + 1  ⊢ Bil (if 0 = 0 then fun f g => ∫ (x : Space), f x * g x else gram (1 / ht 0))
    · exact bil_ov
    --> hm : m + 1 < nh + 1
    --> ⊢ Bil (if m + 1 = 0 then fun f g => ∫ (x : Space), f x * g x else gram (1 / ht (m + 1)))
    · have := tp m (by omega); exact bil_gram (by positivity)) fun m => hw m * if m = 0 then 1 else √(π / (π ^ 2 * ht m)) ^ 3
  --> b : Bil fun f g => ∑ m ∈ range (nh + 1), (hw m * if m = 0 then 1 else √(π / (π ^ 2 * ht m)) ^ 3) * (if m = 0 then fun f g => ∫ (x : Space), f x * g x else gram (1 / ht m)) f g
  refine ⟨_, b, ?_, fun z d hz hd => ?_⟩
  --> ⊢ ∀ i < nJ, ∀ j < nJ, ∑ m ∈ range (nh + 1), (hw m * if m = 0 then 1 else √(π / (π ^ 2 * ht m)) ^ 3) * (if m = 0 then fun f g => ∫ (x : Space), f x * g x else gram (1 / ht m)) (fn sd i) (fn sd j) = oG sd i j
  · suffices e : ∀ sd, ∀ i < nJ, ∀ j < nJ, ∑ m ∈ range (nh + 1), (hw m * if m = 0 then 1 else √(π / (π ^ 2 * ht m)) ^ 3) * (if m = 0 then fun f g : Space → ℝ => ∫ x, f x * g x else gram (1 / ht m)) (fn sd i) (fn sd j) = oG1 sd i j by
      --> e : ∀ (sd i : ℕ), i < nJ → ∀ j < nJ, ∑ m ∈ range (nh + 1), (hw m * if m = 0 then 1 else √(π / (π ^ 2 * ht m)) ^ 3) * (if m = 0 then fun f g => ∫ (x : Space), f x * g x else gram (1 / ht m)) (fn sd i) (fn sd j) = oG1 sd i j
      intro i hi j hj
      --> i : ℕ;  hi : i < nJ;  j : ℕ;  hj : j < nJ
      have k := fun sd => (e sd i hi j hj).trans ((oG2_eq _ _).trans <| fold_eq (F := oG1 sd) hi hj ((e sd j hj i hi).symm.trans ((b.symm (trial_fn (sd := sd) G H j hj) (trial_fn (sd := sd) G H i hi)).trans (e sd i hi j hj)))).symm
      --> k : ∀ (sd : ℕ), ∑ m ∈ range (nh + 1), (hw m * if m = 0 then 1 else √(π / (π ^ 2 * ht m)) ^ 3) * (if m = 0 then fun f g => ∫ (x : Space), f x * g x else gram (1 / ht m)) (fn sd i) (fn sd j) = oG2 sd (fda nJ i j) (fdb nJ i j)
      have f : ∀ i, (i < n1 ∨ n1 + n1 ≤ i) → fn sd i = fn 0 i := fun i h => by
        --> hi : i✝ < nJ
        --> k : ∀ (sd : ℕ), ∑ m ∈ range (nh + 1), … * … (fn sd i✝) (fn sd j) = oG2 sd (fda nJ i✝ j) (fdb nJ i✝ j)
        --> h : i < n1 ∨ n1 + n1 ≤ i  ⊢ fn sd i = fn 0 i
        unfold fn; /-> ⊢ (fun x => ∑ t ∈ range (tn i), tw sd i t * sep (tc i t) x) = fun x => ∑ t ∈ range (tn i), tw 0 i t * sep (tc i t) x -/ simp only [tw, if_neg (show ¬(n1 ≤ i ∧ i < n1 + n1) by omega)]
      by_cases h : (i < n1 ∨ n1 + n1 ≤ i) ∧ (j < n1 ∨ n1 + n1 ≤ j)
      --> h : (i < n1 ∨ n1 + n1 ≤ i) ∧ (j < n1 ∨ n1 + n1 ≤ j)
      · rw [oG, if_pos h, f i h.1, f j h.2]; /-> ⊢ ∑ m ∈ range (nh + 1), … * … (fn 0 i) (fn 0 j) = oG2 0 (fda nJ i j) (fdb nJ i j) -/ exact k 0
      --> h : ¬((i < n1 ∨ n1 + n1 ≤ i) ∧ (j < n1 ∨ n1 + n1 ≤ j))
      · rw [oG, if_neg h]; /-> ⊢ … = oG2 sd (fda nJ i j) (fdb nJ i j) -/ exact k sd
    intro sd i hi j hj
    --> i : ℕ;  hi : i < nJ;  j : ℕ;  hj : j < nJ
    refine (b.two (tw sd i) (tw sd j) (fun _ h => trial_sep (ok_tc G H hi h)) fun _ h => trial_sep (ok_tc G H hj h)).trans
      (sum_congr rfl fun s hs => congrArg _ (sum_congr rfl fun t ht' => congrArg _ (sum_congr rfl fun m hm => ?_)))
    --> s : ℕ;  hs : s ∈ range (tn i);  t : ℕ;  ht' : t ∈ range (tn j);  m : ℕ;  hm : m ∈ range (nh + 1)
    --> ⊢ … * … (sep (tc i s)) (sep (tc j t)) = hw m * (oL (fda ncr (tc i s 0) (tc j t 0)) (fdb ncr (tc i s 0) (tc j t 0)) m * oL (fda ncr (tc i s 1) (tc j t 1)) (fdb ncr (tc i s 1) (tc j t 1)) m * oL (fda ncr (tc i s 2) (tc j t 2)) (fdb ncr (tc i s 2) (tc j t 2)) m)
    rw [mem_range] at hs ht' hm
    --> hs : s < tn i;  ht' : t < tn j;  hm : m < nh + 1
    have := fun k (hk : k < 3) => fold_eq (F := fun a b => I1 a b (ht m)) (H.2.2.2.2.1.1 i hi s hs k hk) (H.2.2.2.2.1.1 j hj t ht' k hk) (I1_comm _ _ _)
    --> this : ∀ k < 3, I1 (fdi ncr (fda ncr (tc i s k) (tc j t k)) (fdb ncr (tc i s k) (tc j t k))) (fdj (fda ncr (tc i s k) (tc j t k)) (fdb ncr (tc i s k) (tc j t k))) (ht m) = I1 (tc i s k) (tc j t k) (ht m)
    simp only [oL, this 0 l0, this 1 l1, this 2 l2]
    --> ⊢ … = hw m * (I1 (tc i s 0) (tc j t 0) (ht m) * I1 (tc i s 1) (tc j t 1) (ht m) * I1 (tc i s 2) (tc j t 2) (ht m))
    rcases m with _ | m
    --> hm : 0 < nh + 1;  this : ∀ k < 3, I1 … … (ht 0) = I1 (tc i s k) (tc j t k) (ht 0)
    --> ⊢ (hw 0 * if 0 = 0 then 1 else √(π / (π ^ 2 * ht 0)) ^ 3) * (if 0 = 0 then fun f g => ∫ (x : Space), f x * g x else gram (1 / ht 0)) (sep (tc i s)) (sep (tc j t)) = hw 0 * (I1 (tc i s 0) (tc j t 0) (ht 0) * I1 (tc i s 1) (tc j t 1) (ht 0) * I1 (tc i s 2) (tc j t 2) (ht 0))
    · simp only [if_true, sep_ov (ok_tc G H hi hs) (ok_tc G H hj ht'), t0, mul_one]
    --> hm : m + 1 < nh + 1;  this : ∀ k < 3, I1 … … (ht (m + 1)) = I1 (tc i s k) (tc j t k) (ht (m + 1))
    --> ⊢ (hw (m + 1) * if m + 1 = 0 then 1 else √(π / (π ^ 2 * ht (m + 1))) ^ 3) * (if m + 1 = 0 then fun f g => ∫ (x : Space), f x * g x else gram (1 / ht (m + 1))) (sep (tc i s)) (sep (tc j t)) = hw (m + 1) * (I1 (tc i s 0) (tc j t 0) (ht (m + 1)) * I1 (tc i s 1) (tc j t 1) (ht (m + 1)) * I1 (tc i s 2) (tc j t 2) (ht (m + 1)))
    have p := tp m (by omega)
    --> p : 0 < ht (m + 1)
    simp only [Nat.add_one_ne_zero, if_false]
    --> ⊢ hw (m + 1) * √(π / (π ^ 2 * ht (m + 1))) ^ 3 * gram (1 / ht (m + 1)) (sep (tc i s)) (sep (tc j t)) = …
    rw [sep_gram (ok_tc G H hi hs) (ok_tc G H hj ht') (by positivity), one_div_one_div, show π / (π ^ 2 * ht (m + 1)) = (π / (1 / ht (m + 1)))⁻¹ by field_simp, sqrt_inv]
    --> ⊢ hw (m + 1) * (√(π / (1 / ht (m + 1))))⁻¹ ^ 3 * (√(π / (1 / ht (m + 1))) * … * (√(π / (1 / ht (m + 1))) * …) * (√(π / (1 / ht (m + 1))) * …)) = hw (m + 1) * (I1 (tc i s 0) (tc j t 0) (ht (m + 1)) * I1 (tc i s 1) (tc j t 1) (ht (m + 1)) * I1 (tc i s 2) (tc j t 2) (ht (m + 1)))
    have q : 0 < √(π / (1 / ht (m + 1))) := by positivity
    generalize √(π / (1 / ht (m + 1))) = z at q; /-> z : ℝ;  q : 0 < z  ⊢ hw (m + 1) * z⁻¹ ^ 3 * (z * … * (z * …) * (z * …)) = … -/ field_simp
  --> z d : Space → ℝ;  hz : Trial z;  hd : Trial d
  --> ⊢ 2 * ∫ (x : Space), z x * d x ≤ … + ∑ m ∈ range (nh + 1), (hw m * if m = 0 then 1 else √(π / (π ^ 2 * ht m)) ^ 3) * (if m = 0 then fun f g => ∫ (x : Space), f x * g x else gram (1 / ht m)) z z
  · have := dual (n := nh) (w := fun m => hw (m + 1)) (t := fun m => π ^ 2 * ht (m + 1)) (w0 := hw 0) (fun m h => by have := tp m h; positivity) (sub_nonneg.2 k0) e0 (fun r hr => by
      --> r : ℝ;  hr : r ≥ 0
      --> ⊢ 1 ≤ ((okap - oth) * (4 * π ^ 2) * r ^ 2 + oe2) * (hw 0 + ∑ m ∈ range nh, hw (m + 1) * rexp (-(π ^ 2 * ht (m + 1)) * r ^ 2))
      obtain ⟨i, h⟩ := ex_in 9 hr
      --> i : ℕ;  h : In 9 i r
      have := sub_nonneg.2 k0; have := rg_nn 9 i; have := h.2.1
      --> this✝¹ : 0 ≤ okap - oth;  this✝ : 0 ≤ rg 9 i;  this : rg 9 i ≤ r
      have c := c i h.1
      --> c : 1 ≤ ((okap - oth) * (4 * π ^ 2) * rg 9 i ^ 2 + oe2) * hlo i
      exact c.trans (mul_le_mul (by gcongr) (add_le_add le_rfl (h.sum (fun m => hw (m + 1)) fun m h => by have := tp m h; /-> m : ℕ;  h : m < nh;  this : 0 < ht (m + 1)  ⊢ 0 < π ^ 2 * ht (m + 1) -/ positivity))
        (pos_of_mul_pos_right (one_pos.trans_le c) (by positivity)).le (by positivity))) hz hd
    --> this : 2 * ∫ (x : Space), z x * d x ≤ (((okap - oth) * ∫ (x : Space), gradSq d x) + oe2 * ∫ (x : Space), d x ^ 2) + ((hw 0 * ∫ (x : Space), z x ^ 2) + ∑ m ∈ range nh, hw (m + 1) * (√(π / (π ^ 2 * ht (m + 1))) ^ 3 * gram (π ^ 2 / (π ^ 2 * ht (m + 1))) z z))
    rw [kin_self hd] at this; simp only [sq (d _), sq (z _), div_mul_cancel_left₀ (pow_ne_zero 2 pi_ne_zero)] at this
    --> this : 2 * ∫ (x : Space), z x * d x ≤ ((okap - oth) * kin d d + oe2 * ∫ (x : Space), d x * d x) + ((hw 0 * ∫ (x : Space), z x * z x) + ∑ x ∈ range nh, hw (x + 1) * (√(π / (π ^ 2 * ht (x + 1))) ^ 3 * gram (ht (x + 1))⁻¹ z z))
    simp only [sum_range_succ', if_true, Nat.add_one_ne_zero, if_false, one_div, mul_assoc]; /-> ⊢ 2 * ∫ (x : Space), z x * d x ≤ … + (∑ x ∈ range nh, hw (x + 1) * (√(π / (π ^ 2 * ht (x + 1))) ^ 3 * gram (ht (x + 1))⁻¹ z z) + hw 0 * (1 * ∫ (x : Space), z x * z x)) -/ linarith

theorem one_low (hs : sd < 2) {u} (hu : Trial u) : ∃ x x0 : ℕ → ℝ, (∀ i ∈ range n1, lin n1 (oP sd i) x0 = x i) ∧ (∀ j, x (n1 + nF + j) = x0 j) ∧ (∀ i < n1, ∫ y, phi i y * u y = lin n1 (pS i) x0) ∧
    2 * ∑ i ∈ range n1, (lin (n1 + nF) (fun a => oN sd a i) x + (oe1 + oe2) * x i) * (lin n1 (pS i) x0 - lin n1 (pS i) x) +
    quad n1 (oA sd) x + ∑ j ∈ range nF, osc (n1 + j) * x (n1 + j) ^ 2 - quad (n1 + nF) (oB sd) x ≤
      okap * kin u u + (oe1 + oe2) * (∫ y, u y * u y) - ∑ t ∈ range (nU1 + nU2), uc sd t * pot (uf t) u u := by
  have tp := trial_phi G
  --> tp : ∀ i < n1, Trial (phi i)
  obtain ⟨x0, hx0⟩ : ∃ x : ℕ → ℝ, ∀ i < n1, ∫ y, phi i y * u y = lin n1 (pS i) x := by
    let v : Fin n1 → Lp ℝ 2 (volume : Measure Space) := fun i => (tp i i.2).memLp.toLp _
    have ip : ∀ {f g : Space → ℝ} (a : MemLp f 2) (b : MemLp g 2), inner ℝ (a.toLp _) (b.toLp _) = ∫ y, f y * g y := fun a b => by
      --> a : MemLp f✝ 2 volume;  b : MemLp g✝ 2 volume
      --> ⊢ inner ℝ (MemLp.toLp f✝ a) (MemLp.toLp g✝ b) = ∫ (y : Space), f✝ y * g✝ y
      rw [L2.inner_def]; refine integral_congr_ae ?_
      --> ⊢ (fun a_1 => inner ℝ (↑↑(MemLp.toLp f✝ a) a_1) (↑↑(MemLp.toLp g✝ b) a_1)) =ᵐ[volume] fun y => f✝ y * g✝ y
      filter_upwards [a.coeFn_toLp, b.coeFn_toLp] with y p q; /-> y : Space;  p : ↑↑(MemLp.toLp f✝ a) y = f✝ y;  q : ↑↑(MemLp.toLp g✝ b) y = g✝ y  ⊢ inner ℝ (↑↑(MemLp.toLp f✝ a) y) (↑↑(MemLp.toLp g✝ b) y) = f✝ y * g✝ y -/ simp [p, q, mul_comm]
    --> ip : ∀ {f g : Space → ℝ} (a : MemLp f 2 volume) (b : MemLp g 2 volume), inner ℝ (MemLp.toLp f a) (MemLp.toLp g b) = ∫ (y : Space), f y * g y
    have : FiniteDimensional ℝ (Submodule.span ℝ (Set.range v)) := .span_of_finite _ (Set.finite_range _)
    obtain ⟨b, hb, d, hd, e⟩ := (Submodule.span ℝ (Set.range v)).exists_add_mem_mem_orthogonal (hu.memLp.toLp _)
    --> b : ↥(Lp ℝ 2 volume);  hb : b ∈ Submodule.span ℝ (Set.range v);  d : ↥(Lp ℝ 2 volume)
    --> hd : d ∈ (Submodule.span ℝ (Set.range v))ᗮ;  e : MemLp.toLp u ⋯ = b + d
    obtain ⟨c, rfl⟩ := (Submodule.mem_span_range_iff_exists_fun ℝ).1 hb
    --> c : Fin n1 → ℝ;  hb : ∑ i, c i • v i ∈ Submodule.span ℝ (Set.range v)
    --> e : MemLp.toLp u ⋯ = ∑ i, c i • v i + d
    refine ⟨fun i => if h : i < n1 then c ⟨i, h⟩ else 0, fun i hi => ?_⟩
    --> i : ℕ;  hi : i < n1
    --> ⊢ ∫ (y : Space), phi i y * u y = lin n1 (pS i) fun i => if h : i < n1 then c ⟨i, h⟩ else 0
    rw [← ip (tp i hi).memLp hu.memLp, e, inner_add_right, hd _ (Submodule.subset_span ⟨⟨i, hi⟩, rfl⟩), add_zero, inner_sum, lin, sum_range]
    --> ⊢ ∑ i_1, inner ℝ (MemLp.toLp (phi i) ⋯) (c i_1 • v i_1) = ∑ i_1, pS i ↑i_1 * if h : ↑i_1 < n1 then c ⟨↑i_1, h⟩ else 0
    exact sum_congr rfl fun j _ => by rw [real_inner_smul_right, ip, pS_eq G hi j.2]; /-> j : Fin n1;  x✝ : j ∈ univ  ⊢ c j * pS i ↑j = pS i ↑j * if h : ↑j < n1 then c ⟨↑j, h⟩ else 0 -/ simp [mul_comm]
  obtain ⟨d, td, ed⟩ : ∃ d, Trial d ∧ ∀ y, u y = (∑ i ∈ range n1, lin n1 (oP sd i) x0 * phi i y) + d y := ⟨_, hu.sub (trial_comb (fun i => lin n1 (oP sd i) x0) tp), by simp⟩
  obtain ⟨x, x1, x2, x3⟩ : ∃ x : ℕ → ℝ, (∀ i ∈ range n1, lin n1 (oP sd i) x0 = x i) ∧ (∀ j < nF, ∫ y, fr j y * d y = x (n1 + j)) ∧ ∀ j, x (n1 + nF + j) = x0 j :=
    ⟨fun i => if i < n1 then lin n1 (oP sd i) x0 else if i < n1 + nF then ∫ y, fr (i - n1) y * d y else x0 (i - (n1 + nF)), fun i h => (if_pos (mem_range.1 h)).symm, fun j h => by simp [h],
      fun j => by beta_reduce; /-> j : ℕ  ⊢ (if n1 + nF + j < n1 then lin n1 (oP sd (n1 + nF + j)) x0 else if n1 + nF + j < n1 + nF then ∫ (y : Space), fr (n1 + nF + j - n1) y * d y else x0 (n1 + nF + j - (n1 + nF))) = x0 j -/ rw [if_neg (by omega), if_neg (by omega), Nat.add_sub_cancel_left]⟩
  have eu : u = fun y => (∑ i ∈ range n1, x i * phi i y) + d y := funext fun y => by rw [ed, sum_congr rfl fun j h => by rw [x1 j h]]
  refine ⟨x, x0, x1, x3, hx0, ?_⟩
  --> ⊢ 2 * ∑ i ∈ range n1, (lin (n1 + nF) (fun a => oN sd a i) x + (oe1 + oe2) * x i) * (lin n1 (pS i) x0 - lin n1 (pS i) x) + quad n1 (oA sd) x + ∑ j ∈ range nF, osc (n1 + j) * x (n1 + j) ^ 2 - quad (n1 + nF) (oB sd) x ≤ (okap * kin u u + (oe1 + oe2) * ∫ (y : Space), u y * u y) - ∑ t ∈ range (nU1 + nU2), uc sd t * pot (uf t) u u
  clear ed x1 x3
  have tb := trial_comb x tp
  --> tb : Trial fun x_1 => ∑ i ∈ range n1, x i * phi i x_1
  obtain ⟨η, hη⟩ : ∃ η : ℕ → ℝ, ∀ i, lin n1 (pS i) x0 - lin n1 (pS i) x = η i := ⟨_, fun _ => rfl⟩
  have orth : ∀ i ∈ range n1, ∫ y, phi i y * d y = η i := fun i hi => by
    --> i : ℕ;  hi : i ∈ range n1  ⊢ ∫ (y : Space), phi i y * d y = η i
    have hi := mem_range.1 hi
    --> hi : i < n1
    have := hx0 i hi
    --> this : ∫ (y : Space), phi i y * u y = lin n1 (pS i) x0
    rw [eu, bil_ov.add (tp i hi) tb td, bil_ov.sum x (tp i hi) tp, sum_congr rfl fun j h => by rw [pS_eq G hi (mem_range.1 h), mul_comm]] at this
    --> this : ∑ j ∈ range n1, pS i j * x j + ∫ (x : Space), phi i x * d x = lin n1 (pS i) x0
    rw [← hη, ← this, lin]; /-> ⊢ ∫ (y : Space), phi i y * d y = (∑ j ∈ range n1, pS i j * x j + ∫ (x : Space), phi i x * d x) - ∑ i_1 ∈ range n1, pS i i_1 * x i_1 -/ ring
  have bp : ∀ t ∈ range (nU1 + nU2), Bil (pot (uf t)) := fun t h => bil_pot (trial_fr H _ (H.2.1.1 t (mem_range.1 h))).weight
  have fe : ∀ j < nF, ∀ y, fr j y = lnf (fl j 0) (y 0) * lnf (fl j 1) (y 1) * lnf (fl j 2) (y 2) := fun j h y => by
    --> j : ℕ;  h : j < nF;  y : Space
    --> ⊢ fr j y = lnf (fl j 0) (y.ofLp 0) * lnf (fl j 1) (y.ofLp 1) * lnf (fl j 2) (y.ofLp 2)
    have e := (H.1 j h).2.2
    --> e : ∀ k < 3, za (fl j k) = fa j ∧ zl (fl j k) = 0 ∧ cla (tc (n1 + (n1 + j)) 0 k) = fl j k ∧ clb (tc (n1 + (n1 + j)) 0 k) = 0 ∧ cld (tc (n1 + (n1 + j)) 0 k) = 0
    simp only [lnf, Gaussian.line, (e 0 l0).1, (e 1 l1).1, (e 2 l2).1, (e 0 l0).2.1, (e 1 l1).2.1, (e 2 l2).2.1, pow_zero, one_mul]; rw [fr, gauss_sp]; /-> ⊢ rexp (-fa j * (y.ofLp 0 - (fC j).ofLp 0) ^ 2) * rexp (-fa j * (y.ofLp 1 - (fC j).ofLp 1) ^ 2) * rexp (-fa j * (y.ofLp 2 - (fC j).ofLp 2) ^ 2) = rexp (-fa j * (y.ofLp 0 - zc (fl j 0)) ^ 2) * rexp (-fa j * (y.ofLp 1 - zc (fl j 1)) ^ 2) * rexp (-fa j * (y.ofLp 2 - zc (fl j 2)) ^ 2) -/ rfl
  have f0 : ∀ i ∈ range n1, ∫ y, fn sd i y * d y = η i := fun i h => by
    --> i : ℕ;  h : i ∈ range n1  ⊢ ∫ (y : Space), fn sd i y * d y = η i
    have : ¬n1 ≤ i := not_le.2 (mem_range.1 h)
    simpa [fn, tn, tw, this, phi] using orth i h
  have f2 : ∀ j ∈ range nF, ∫ y, fn sd (n1 + (n1 + j)) y * d y = x (n1 + j) := fun j h => by
    --> j : ℕ;  h : j ∈ range nF  ⊢ ∫ (y : Space), fn sd (n1 + (n1 + j)) y * d y = x (n1 + j)
    have h := mem_range.1 h
    --> h : j < nF
    have : ∀ k < 3, ∀ y, cf (tc (n1 + (n1 + j)) 0 k) y = lnf (fl j k) y := fun k hk y => by
      --> k : ℕ;  hk : k < 3;  y : ℝ  ⊢ cf (tc (n1 + (n1 + j)) 0 k) y = lnf (fl j k) y
      obtain ⟨z, -, a, b, c⟩ := (H.1 j h).2.2 k hk
      --> z : za (fl j k) = fa j;  a : cla (tc (n1 + (n1 + j)) 0 k) = fl j k
      --> b : clb (tc (n1 + (n1 + j)) 0 k) = 0;  c : cld (tc (n1 + (n1 + j)) 0 k) = 0
      rw [cf, a, b, c, hf_zero (by rw [z, G.2.2.1.1, add_zero]; exact (H.1 j h).2.1), lnf0 G, mul_one]
    simp [← x2 j h, fn, tn, tw, fe j h, sep, sp3, this]
  have f1 : ∀ i ∈ range n1, ∫ y, fn sd (n1 + i) y * d y = -okap * kin (phi i) d + ∑ t ∈ range nU1, uc sd t * pot (uf t) (phi i) d := fun i h => by
    --> i : ℕ;  h : i ∈ range n1
    --> ⊢ ∫ (y : Space), fn sd (n1 + i) y * d y = -okap * kin (phi i) d + ∑ t ∈ range nU1, uc sd t * pot (uf t) (phi i) d
    have h := mem_range.1 h
    --> h : i < n1
    have c : n1 ≤ n1 + i ∧ n1 + i < n1 + n1 := by omega
    refine (bil_ov.left (tw sd (n1 + i)) td fun t ht => trial_sep (ok_tc G H (j := n1 + i) (by unfold nJ; omega) ht)).trans ?_
    --> ⊢ ∑ i_1 ∈ range (tn (n1 + i)), tw sd (n1 + i) i_1 * ∫ (x : Space), sep (tc (n1 + i) i_1) x * d x = …
    simp only [tn, tw, if_pos c]
    --> ⊢ ∑ x ∈ range (3 + nU1), (if x < 3 then okap else uc sd (x - 3)) * ∫ (x_1 : Space), sep (tc (n1 + i) x) x_1 * d x_1 = …
    rw [sum_range_add, kin_phi G h td, neg_mul_neg, mul_sum]; congr 1
    --> ⊢ ∑ x ∈ range nU1, (if 3 + x < 3 then okap else uc sd (3 + x - 3)) * ∫ (x_1 : Space), sep (tc (n1 + i) (3 + x)) x_1 * d x_1 = …
    refine sum_congr rfl fun t ht => ?_
    --> t : ℕ;  ht : t ∈ range nU1
    --> ⊢ (if 3 + t < 3 then okap else uc sd (3 + t - 3)) * ∫ (x : Space), sep (tc (n1 + i) (3 + t)) x * d x = uc sd t * pot (uf t) (phi i) d
    have ht := mem_range.1 ht
    --> ht : t < nU1
    have uf' := H.2.1.1 t (by omega)
    --> uf' : uf t < nF
    have : ∀ k < 3, ∀ y, cf (tc (n1 + i) (3 + t) k) y = lnf (pl i k) y * lnf (fl (uf t) k) y := fun k hk y => by
      --> k : ℕ;  hk : k < 3;  y : ℝ  ⊢ cf (tc (n1 + i) (3 + t) k) y = lnf (pl i k) y * lnf (fl (uf t) k) y
      obtain ⟨a, b, c⟩ := H.2.2.2.2.1.2.2 i h t ht k hk
      --> a : cla (tc (n1 + i) (3 + t) k) = pl i k;  b : clb (tc (n1 + i) (3 + t) k) = fl (uf t) k
      --> c : cld (tc (n1 + i) (3 + t) k) = 0
      rw [cf, a, b, c, hf_zero (add_pos (pl_pos G h hk) (((H.1 _ uf').2.2 k hk).1 ▸ (H.1 _ uf').2.1))]
    rw [if_neg (by omega), Nat.add_sub_cancel_left, pot]; congr 2; funext y
    --> y : Space  ⊢ sep (tc (n1 + i) (3 + t)) y * d y = fr (uf t) y * (phi i y * d y)
    simp only [fe _ uf', phi_eq G h, sep, sp3, this 0 l0, this 1 l1, this 2 l2]; /-> ⊢ lnf (pl i 0) (y.ofLp 0) * lnf (fl (uf t) 0) (y.ofLp 0) * (lnf (pl i 1) (y.ofLp 1) * lnf (fl (uf t) 1) (y.ofLp 1)) * (lnf (pl i 2) (y.ofLp 2) * lnf (fl (uf t) 2) (y.ofLp 2)) * d y = lnf (fl (uf t) 0) (y.ofLp 0) * lnf (fl (uf t) 1) (y.ofLp 1) * lnf (fl (uf t) 2) (y.ofLp 2) * (lnf (pl i 0) (y.ofLp 0) * lnf (pl i 1) (y.ofLp 1) * lnf (pl i 2) (y.ofLp 2) * d y) -/ ring
  obtain ⟨B, b, eB, du⟩ := dual_form (sd := sd) G H
  --> B : (Space → ℝ) → (Space → ℝ) → ℝ;  b : Bil B
  --> eB : ∀ i < nJ, ∀ j < nJ, B (fn sd i) (fn sd j) = oG sd i j
  --> du : ∀ (z d : Space → ℝ), Trial z → Trial d → 2 * ∫ (x : Space), z x * d x ≤ ((okap - oth) * kin d d + oe2 * ∫ (x : Space), d x * d x) + B z z
  have t1 : ∀ i < n1, Trial (fn sd i) := fun i h => trial_fn G H i (by unfold nJ; /-> i : ℕ;  h : i < n1  ⊢ i < n1 + (n1 + nF) -/ omega)
  have t2 : ∀ i < n1 + nF, Trial (fn sd (n1 + i)) := fun i h => trial_fn G H _ (by unfold nJ; /-> i : ℕ;  h : i < n1 + nF  ⊢ n1 + i < n1 + (n1 + nF) -/ omega)
  obtain ⟨ν, hν⟩ : ∃ ν : ℕ → ℝ, ∀ i, lin (n1 + nF) (fun a => oN sd a i) x = ν i := ⟨_, fun _ => rfl⟩
  have z1 := trial_comb ν t1
  --> z1 : Trial fun x => ∑ i ∈ range n1, ν i * fn sd i x
  have z2 := trial_comb (fun a => osc a * x a) t2
  --> z2 : Trial fun x_1 => ∑ i ∈ range (n1 + nF), osc i * x i * fn sd (n1 + i) x_1
  have k1 := du _ d (z1.add z2) td
  --> k1 : 2 * ∫ (x_1 : Space), (∑ i ∈ range n1, ν i * fn sd i x_1 + ∑ i ∈ range (n1 + nF), osc i * x i * fn sd (n1 + i) x_1) * d x_1 ≤ ((okap - oth) * kin d d + oe2 * ∫ (x : Space), d x * d x) + B (fun x_1 => ∑ i ∈ range n1, ν i * fn sd i x_1 + ∑ i ∈ range (n1 + nF), osc i * x i * fn sd (n1 + i) x_1) fun x_1 => ∑ i ∈ range n1, ν i * fn sd i x_1 + ∑ i ∈ range (n1 + nF), osc i * x i * fn sd (n1 + i) x_1
  have e1 : B (fun y => ∑ i ∈ range n1, ν i * fn sd i y + ∑ i ∈ range (n1 + nF), osc i * x i * fn sd (n1 + i) y) (fun y => ∑ i ∈ range n1, ν i * fn sd i y + ∑ i ∈ range (n1 + nF), osc i * x i * fn sd (n1 + i) y) = quad (n1 + nF) (oB sd) x := by
    rw [b.sq z1 z2, b.two _ _ t1 t1, b.two _ _ t1 t2, b.quad _ t2, add_comm]
    --> ⊢ (quad (n1 + nF) (fun i j => B (fn sd (n1 + i)) (fn sd (n1 + j))) fun i => osc i * x i) + (∑ i ∈ range n1, ν i * ∑ j ∈ range n1, ν j * B (fn sd i) (fn sd j) + 2 * ∑ i ∈ range n1, ν i * ∑ j ∈ range (n1 + nF), osc j * x j * B (fn sd i) (fn sd (n1 + j))) = quad (n1 + nF) (oB sd) x
    unfold oB oY; simp only [quad_add, quad_sum, quad_lin, lin_add, lin_mul, lin_sum, hν]
    --> ⊢ … = quad (n1 + nF) (fun i j => osc i * oG sd (n1 + i) (n1 + j) * osc j) x + ∑ x_1 ∈ range n1, ν x_1 * (2 * lin (n1 + nF) (fun i => oG sd x_1 (n1 + i) * osc i) x + ∑ x ∈ range n1, oG sd x_1 x * ν x)
    refine congrArg₂ _ (sum_congr rfl fun i hi => sum_congr rfl fun j hj => ?_) ?_
    --> i : ℕ;  hi : i ∈ range (n1 + nF);  j : ℕ;  hj : j ∈ range (n1 + nF)
    --> ⊢ (fun i => osc i * x i) i * … i j * (fun i => osc i * x i) j = x i * … i j * x j
    · rw [mem_range] at hi hj; beta_reduce; rw [eB _ (by unfold nJ; omega) _ (by unfold nJ; omega)]; /-> hi : i < n1 + nF;  hj : j < n1 + nF  ⊢ osc i * x i * oG sd (n1 + i) (n1 + j) * (osc j * x j) = x i * (osc i * oG sd (n1 + i) (n1 + j) * osc j) * x j -/ ring
    --> ⊢ ∑ i ∈ range n1, ν i * ∑ j ∈ range n1, ν j * B (fn sd i) (fn sd j) + 2 * ∑ i ∈ range n1, ν i * ∑ j ∈ range (n1 + nF), osc j * x j * B (fn sd i) (fn sd (n1 + j)) = ∑ x_1 ∈ range n1, ν x_1 * (2 * lin (n1 + nF) (fun i => oG sd x_1 (n1 + i) * osc i) x + ∑ x ∈ range n1, oG sd x_1 x * ν x)
    rw [mul_sum, ← sum_add_distrib]; refine sum_congr rfl fun i hi => ?_
    --> i : ℕ;  hi : i ∈ range n1
    --> ⊢ … + 2 * (ν i * …) = ν i * (2 * lin (n1 + nF) (fun i_1 => oG sd i (n1 + i_1) * osc i_1) x + ∑ x ∈ range n1, oG sd i x * ν x)
    rw [mem_range] at hi
    --> hi : i < n1
    rw [mul_left_comm, ← mul_add, add_comm, lin]
    --> ⊢ ν i * (2 * … + ∑ j ∈ range n1, ν j * B (fn sd i) (fn sd j)) = ν i * (2 * ∑ i_1 ∈ range (n1 + nF), oG sd i (n1 + i_1) * osc i_1 * x i_1 + ∑ x ∈ range n1, oG sd i x * ν x)
    refine congrArg _ (congrArg₂ _ (congrArg _ (sum_congr rfl fun j hj => ?_)) (sum_congr rfl fun j hj => ?_)) <;> rw [mem_range] at hj <;> rw [eB _ (by unfold nJ; omega) _ (by unfold nJ; omega)] <;> ring
  have e2 : ∫ y, (∑ i ∈ range n1, ν i * fn sd i y + ∑ i ∈ range (n1 + nF), osc i * x i * fn sd (n1 + i) y) * d y =
      ∑ i ∈ range n1, ν i * η i + (-okap * kin (fun y => ∑ i ∈ range n1, x i * phi i y) d + ∑ t ∈ range nU1, uc sd t * pot (uf t) (fun y => ∑ i ∈ range n1, x i * phi i y) d + ∑ j ∈ range nF, osc (n1 + j) * x (n1 + j) ^ 2) := by
    rw [bil_ov.symm (z1.add z2) td, bil_ov.add td z1 z2, bil_ov.symm td z1, bil_ov.symm td z2, bil_ov.left ν td t1, bil_ov.left (fun a => osc a * x a) td t2,
      sum_range_add]
    --> ⊢ (∑ i ∈ range n1, ν i * ∫ (x : Space), fn sd i x * d x) + ((∑ x_1 ∈ range n1, osc x_1 * x x_1 * ∫ (x : Space), fn sd (n1 + x_1) x * d x) + ∑ x_1 ∈ range nF, osc (n1 + x_1) * x (n1 + x_1) * ∫ (x : Space), fn sd (n1 + (n1 + x_1)) x * d x) = …
    refine congrArg₂ _ (sum_congr rfl fun i h => by rw [f0 i h]) ?_
    --> ⊢ (∑ x_1 ∈ range n1, osc x_1 * x x_1 * ∫ (x : Space), fn sd (n1 + x_1) x * d x) + ∑ x_1 ∈ range nF, osc (n1 + x_1) * x (n1 + x_1) * ∫ (x : Space), fn sd (n1 + (n1 + x_1)) x * d x = -okap * kin (fun y => ∑ i ∈ range n1, x i * phi i y) d + ∑ t ∈ range nU1, uc sd t * pot (uf t) (fun y => ∑ i ∈ range n1, x i * phi i y) d + ∑ j ∈ range nF, osc (n1 + j) * x (n1 + j) ^ 2
    refine congrArg₂ _ ?_ (sum_congr rfl fun j h => by rw [f2 j h]; /-> j : ℕ;  h : j ∈ range nF  ⊢ osc (n1 + j) * x (n1 + j) * x (n1 + j) = osc (n1 + j) * x (n1 + j) ^ 2 -/ ring)
    --> ⊢ ∑ x_1 ∈ range n1, … = …
    rw [bil_kin.left x td tp, sum_congr (s₁ := range nU1) rfl fun t h => by rw [(bp t (by rw [mem_range] at h ⊢; omega)).left x td tp, mul_sum], sum_comm, mul_sum, ← sum_add_distrib]
    --> ⊢ … = ∑ x_1 ∈ range n1, (-okap * (x x_1 * kin (phi x_1) d) + ∑ x_2 ∈ range nU1, uc sd x_2 * (x x_1 * pot (uf x_2) (phi x_1) d))
    refine sum_congr rfl fun i h => ?_
    --> i : ℕ;  h : i ∈ range n1
    --> ⊢ osc i * x i * ∫ (x : Space), fn sd (n1 + i) x * d x = -okap * (x i * kin (phi i) d) + ∑ x_1 ∈ range nU1, uc sd x_1 * (x i * pot (uf x_1) (phi i) d)
    rw [f1 i h, osc, if_pos (mem_range.1 h), one_mul, mul_add, mul_sum]; /-> ⊢ x i * (-okap * kin (phi i) d) + ∑ i_1 ∈ range nU1, x i * (uc sd i_1 * pot (uf i_1) (phi i) d) = … -/ simp only [mul_left_comm (x i)]
  rw [e1, e2] at k1
  --> k1 : 2 * (∑ i ∈ range n1, ν i * η i + (-okap * kin (fun y => ∑ i ∈ range n1, x i * phi i y) d + ∑ t ∈ range nU1, uc sd t * pot (uf t) (fun y => ∑ i ∈ range n1, x i * phi i y) d + ∑ j ∈ range nF, osc (n1 + j) * x (n1 + j) ^ 2)) ≤ … + quad (n1 + nF) (oB sd) x
  have k2 := crude_frames H hs td
  --> k2 : ∑ t ∈ range (nU1 + nU2), ucc sd t * pot (uf t) d d ≤ (oe1 * ∫ (x : Space), d x * d x) + oth * kin d d + ∑ j ∈ range nF, osc (n1 + j) * (∫ (x : Space), fr j x * d x) ^ 2
  rw [sum_congr (s₁ := range nF) rfl fun j h => by rw [x2 j (mem_range.1 h)]] at k2
  --> k2 : … ≤ … + ∑ j ∈ range nF, osc (n1 + j) * x (n1 + j) ^ 2
  have e3 : quad n1 (oA sd) x = okap * kin (fun y => ∑ i ∈ range n1, x i * phi i y) (fun y => ∑ i ∈ range n1, x i * phi i y) +
      (oe1 + oe2) * (∫ y, (∑ i ∈ range n1, x i * phi i y) * ∑ i ∈ range n1, x i * phi i y) - ∑ t ∈ range (nU1 + nU2), ucc sd t * pot (uf t) (fun y => ∑ i ∈ range n1, x i * phi i y) fun y => ∑ i ∈ range n1, x i * phi i y := by
    rw [bil_kin.quad x tp, bil_ov.quad x tp, sum_congr rfl fun t h => by rw [(bp t h).quad x tp]]
    --> ⊢ quad n1 (oA sd) x = okap * quad n1 (fun i j => kin (phi i) (phi j)) x + (oe1 + oe2) * quad n1 (fun i j => ∫ (x : Space), phi i x * phi j x) x - ∑ t ∈ range (nU1 + nU2), ucc sd t * quad n1 (fun i j => pot (uf t) (phi i) (phi j)) x
    simp only [← quad_mul, ← quad_sum, ← quad_add, ← quad_sub]
    --> ⊢ quad n1 (oA sd) x = quad n1 (fun i j => (okap * kin (phi i) (phi j) + (oe1 + oe2) * ∫ (x : Space), phi i x * phi j x) - ∑ a ∈ range (nU1 + nU2), ucc sd a * pot (uf a) (phi i) (phi j)) x
    refine quad_congr (fun i hi j hj => ?_) x
    --> i : ℕ;  hi : i < n1;  j : ℕ;  hj : j < n1  ⊢ oA sd i j = …
    rw [pK_eq G hi hj, pS_eq G hi hj, oA]
    --> ⊢ okap * pK i j + (oe1 + oe2) * pS i j - ∑ t ∈ range (nU1 + nU2), ucc sd t * (otri (pl i 0) (pl j 0) t 0 * otri (pl i 1) (pl j 1) t 1 * otri (pl i 2) (pl j 2) t 2) = okap * pK i j + (oe1 + oe2) * pS i j - …
    exact congrArg _ (sum_congr rfl fun t h => congrArg _ (pot_phi G hi hj (H.1 _ (H.2.1.1 t (mem_range.1 h))).2.1 (fC (uf t))).symm)
  have e4 : ∫ y, (∑ i ∈ range n1, x i * phi i y) * d y = ∑ i ∈ range n1, x i * η i := (bil_ov.left x td tp).trans (sum_congr rfl fun i h => by rw [orth i h])
  rw [show ∑ i ∈ range n1, (lin (n1 + nF) (fun a => oN sd a i) x + (oe1 + oe2) * x i) * (lin n1 (pS i) x0 - lin n1 (pS i) x) = ∑ i ∈ range n1, ν i * η i + (oe1 + oe2) * ∑ i ∈ range n1, x i * η i by
    rw [mul_sum, ← sum_add_distrib]; /-> ⊢ … = ∑ x_1 ∈ range n1, (ν x_1 * η x_1 + (oe1 + oe2) * (x x_1 * η x_1)) -/ exact sum_congr rfl fun i _ => by rw [hν, hη]; /-> i : ℕ;  x✝ : i ∈ range n1  ⊢ (ν i + (oe1 + oe2) * x i) * η i = ν i * η i + (oe1 + oe2) * (x i * η i) -/ ring]
  --> ⊢ 2 * (∑ i ∈ range n1, ν i * η i + (oe1 + oe2) * ∑ i ∈ range n1, x i * η i) + quad n1 (oA sd) x + … - quad (n1 + nF) (oB sd) x ≤ …
  have e5 := bil_ov.sq tb td
  --> e5 : ∫ (x_1 : Space), (fun x_2 => ∑ i ∈ range n1, x i * phi i x_2 + d x_2) x_1 * (fun x_2 => ∑ i ∈ range n1, x i * phi i x_2 + d x_2) x_1 = ((∫ (x_1 : Space), (∑ i ∈ range n1, x i * phi i x_1) * ∑ i ∈ range n1, x i * phi i x_1) + 2 * ∫ (x_1 : Space), (∑ i ∈ range n1, x i * phi i x_1) * d x_1) + ∫ (x : Space), d x * d x
  rw [e4] at e5
  --> e5 : … = … + 2 * ∑ i ∈ range n1, x i * η i + ∫ (x : Space), d x * d x
  rw [eu, e3, e5, bil_kin.sq tb td, sum_congr (f := fun t => uc sd t * _) rfl fun t h => by rw [(bp t h).sq tb td]]
  generalize (fun y => ∑ i ∈ range n1, x i * phi i y) = p at k1 tb ⊢
  --> p : Space → ℝ
  --> k1 : 2 * (∑ i ∈ range n1, ν i * η i + (-okap * kin p d + ∑ t ∈ range nU1, uc sd t * pot (uf t) p d + …)) ≤ …
  --> tb : Trial p  ⊢ (long)
  have k3 : ∑ t ∈ range (nU1 + nU2), uc sd t * (pot (uf t) p p + 2 * pot (uf t) p d + pot (uf t) d d) ≤
      ∑ t ∈ range (nU1 + nU2), (ucc sd t * pot (uf t) p p + ucc sd t * pot (uf t) d d) + 2 * ∑ t ∈ range nU1, uc sd t * pot (uf t) p d := by
    rw [sum_range_add, sum_range_add, add_right_comm, mul_sum, ← sum_add_distrib]
    --> ⊢ ∑ x ∈ range nU1, uc sd x * (pot (uf x) p p + 2 * pot (uf x) p d + pot (uf x) d d) + ∑ x ∈ range nU2, uc sd (nU1 + x) * (pot (uf (nU1 + x)) p p + 2 * pot (uf (nU1 + x)) p d + pot (uf (nU1 + x)) d d) ≤ ∑ x ∈ range nU1, (ucc sd x * pot (uf x) p p + ucc sd x * pot (uf x) d d + 2 * (uc sd x * pot (uf x) p d)) + ∑ x ∈ range nU2, (ucc sd (nU1 + x) * pot (uf (nU1 + x)) p p + ucc sd (nU1 + x) * pot (uf (nU1 + x)) d d)
    refine add_le_add (sum_le_sum fun t h => by rw [ucc, if_pos (mem_range.1 h)]; linarith only) (sum_le_sum fun t h => ?_)
    --> t : ℕ;  h : t ∈ range nU2
    --> ⊢ uc sd (nU1 + t) * (pot (uf (nU1 + t)) p p + 2 * pot (uf (nU1 + t)) p d + pot (uf (nU1 + t)) d d) ≤ ucc sd (nU1 + t) * pot (uf (nU1 + t)) p p + ucc sd (nU1 + t) * pot (uf (nU1 + t)) d d
    have h := mem_range.1 h
    --> h : t < nU2
    have q := (bp (nU1 + t) (by simpa)).quad (n := 2) (fun i => if i = 0 then 1 else -1) (u := fun i => if i = 0 then p else d) fun i _ => by split_ifs <;> assumption
    --> q : (pot (uf (nU1 + t)) (fun x => ∑ i ∈ range 2, (if i = 0 then 1 else -1) * (if i = 0 then p else d) x) fun x => ∑ i ∈ range 2, (if i = 0 then 1 else -1) * (if i = 0 then p else d) x) = quad 2 (fun i j => pot (uf (nU1 + t)) (if i = 0 then p else d) (if j = 0 then p else d)) fun i => if i = 0 then 1 else -1
    have nn : ∀ f, 0 ≤ pot (uf (nU1 + t)) f f := fun f => integral_nonneg fun y => mul_nonneg (exp_nonneg _) (mul_self_nonneg _)
    have := mul_nonneg (show 0 ≤ uc sd (nU1 + t) by rw [uc, if_neg (by have := H.2.1.2.2.1; omega)]; exact H.2.1.2.1 t h) ((nn _).trans_eq q)
    --> this : 0 ≤ uc sd (nU1 + t) * quad 2 (fun i j => pot (uf (nU1 + t)) (if i = 0 then p else d) (if j = 0 then p else d)) fun i => if i = 0 then 1 else -1
    simp only [quad, sum_range_succ, sum_range_zero, if_true, one_ne_zero, if_false, (bp (nU1 + t) (by simpa)).symm td tb] at this
    --> this : 0 ≤ uc sd (nU1 + t) * (0 + (0 + 1 * pot (uf (nU1 + t)) p p * 1 + 1 * pot (uf (nU1 + t)) p d * -1) + (0 + -1 * pot (uf (nU1 + t)) p d * 1 + -1 * pot (uf (nU1 + t)) d d * -1))
    rw [ucc, if_neg (by omega)]; /-> ⊢ … ≤ 2 * uc sd (nU1 + t) * pot (uf (nU1 + t)) p p + 2 * uc sd (nU1 + t) * pot (uf (nU1 + t)) d d -/ linarith only [this]
  rw [sum_add_distrib] at k3
  --> k3 : … ≤ ∑ x ∈ range (nU1 + nU2), ucc sd x * pot (uf x) p p + ∑ x ∈ range (nU1 + nU2), ucc sd x * pot (uf x) d d + …
  --> ⊢ (long)
  linarith only [k1, k2, k3]
end W
end
end

-- Module Up
def Up.Facts : Prop :=
  ((Numerics.«uM» ≤ Numerics.«un2») ∧ ((∀ «i» : ℕ, «i» < Numerics.«uM» → ((0 : ℝ) < (Numerics.«uW» «i» «i»))) ∧ ((∀ «m» : ℕ, «m» < Numerics.«unk» → ((0 : ℝ) < (Numerics.«uka» «m»))) ∧ ((Numerics.«un2» ≤ Numerics.«n2») ∧ ((Numerics.«unp» ≤ Numerics.«npair») ∧ (∀ «c» : ℕ, «c» < … (the rest restates the numerics in Lean)
section
noncomputable section
namespace W
open QM Finset Numerics Real QM.CI
set_option maxHeartbeats 400000
set_option autoImplicit false

def dA (i : ℕ) : Finset ℕ := {p ∈ range uS | occ i p = 1}
theorem mem_dA {i p} : p ∈ dA i ↔ p < uS ∧ occ i p = 1 := by simp [dA]
theorem dA_sub (i) : dA i ⊆ range uS := filter_subset _ _
theorem uph_eq (i p) : phase p (dA i) = uph i p := by rw [phase, dA, prod_filter]; /-> ⊢ (∏ a ∈ range uS, if occ i a = 1 then if a < p then -1 else 1 else 1) = uph i p -/ rfl
theorem ph_erase {A : Finset ℕ} {p} (h : p ∈ A) (r) : phase r (A.erase p) = phase r A * usg p r := by
  rw [phase, phase, ← mul_prod_erase _ _ h, usg]; split_ifs <;> ring
theorem dot_bb {A B : Finset ℕ} (h : A ⊆ range uS) : dot uS (basis A) (basis B) = if A = B then 1 else 0 := by
  rw [dot_basis h, basis, Pi.single_apply]
theorem ite_sum {c : Prop} [Decidable c] {n} {f g : ℕ → ℝ} (a : c → ∀ i < n, f i = g i) (b : ¬c → ∀ i < n, f i = 0) :
    ∑ i ∈ range n, f i = if c then ∑ i ∈ range n, g i else 0 := by
  split_ifs with h
  --> h : c  ⊢ ∑ i ∈ range n, f i = ∑ i ∈ range n, g i
  · exact sum_congr rfl fun i hi => a h i (mem_range.1 hi)
  --> h : ¬c  ⊢ ∑ i ∈ range n, f i = 0
  · exact sum_eq_zero fun i hi => b h i (mem_range.1 hi)
theorem uov_eq (i j) : dot uS (basis (dA i)) (basis (dA j)) = uov i j := by
  rw [dot_bb (dA_sub i), uov]; refine if_congr ?_ rfl rfl
  --> ⊢ dA i = dA j ↔ ∑ t ∈ range uS, ((if occ i t = 1 ∧ occ j t ≠ 1 then 1 else 0) + if occ j t = 1 ∧ occ i t ≠ 1 then 1 else 0) = 0
  simp only [Finset.ext_iff, mem_dA, sum_eq_zero_iff, mem_range]; /-> ⊢ (∀ (a : ℕ), a < uS ∧ occ i a = 1 ↔ a < uS ∧ occ j a = 1) ↔ ∀ i_1 < uS, ((if occ i i_1 = 1 ∧ occ j i_1 ≠ 1 then 1 else 0) + if occ j i_1 = 1 ∧ occ i i_1 ≠ 1 then 1 else 0) = 0 -/ exact forall_congr' fun t => by grind
theorem uel_eq (i j) : element uS (· % 2) 0 (fun p q => uh (p / 2) (q / 2)) (fun p q r s => ueri (p / 2) (q / 2) (r / 2) (s / 2)) (basis (dA i)) (basis (dA j)) = uel i j := by
  classical
  rw [element, zero_mul, zero_add, uel]; congr 1
  --> ⊢ ∑ p ∈ range uS, ∑ q ∈ range uS, (if p % 2 = q % 2 then uh (p / 2) (q / 2) else 0) * ((dot uS) ((ann p) (basis (dA i)))) ((ann q) (basis (dA j))) = uel1 i j
  · have d : ∀ p q, dot uS (ann p (basis (dA i))) (ann q (basis (dA j))) = if p ∈ dA i ∧ q ∈ dA j ∧ (dA i).erase p = (dA j).erase q then uph i p * uph j q else 0 := fun p q => by
      --> p q : ℕ  ⊢ … = if p ∈ dA i ∧ q ∈ dA j ∧ (dA i).erase p = (dA j).erase q then uph i p * uph j q else 0
      by_cases a : p ∈ dA i <;> by_cases b : q ∈ dA j <;> simp [ann_basis, a, b, dot_bb ((erase_subset _ _).trans (dA_sub i)), uph_eq, mul_comm]
    simp only [d, mul_ite, mul_zero, Finset.ext_iff, mem_erase, mem_dA]
    --> ⊢ (∑ x ∈ range uS, ∑ x_1 ∈ range uS, if (x < uS ∧ occ i x = 1) ∧ (x_1 < uS ∧ occ j x_1 = 1) ∧ ∀ (a : ℕ), a ≠ x ∧ a < uS ∧ occ i a = 1 ↔ a ≠ x_1 ∧ a < uS ∧ occ j a = 1 then (if x % 2 = x_1 % 2 then uh (x / 2) (x_1 / 2) else 0) * (uph i x * uph j x_1) else 0) = uel1 i j
    refine sum_congr rfl fun p hp => ite_sum (fun c q hq => if_congr ?_ rfl rfl) fun c q hq => if_neg fun ⟨a, b, e⟩ => c ⟨a.2, sum_eq_zero fun t ht => by have := e t; grind⟩
    --> p : ℕ;  hp : p ∈ range uS
    --> c : occ i p = 1 ∧ (∑ t ∈ range uS, if occ i t = 1 ∧ occ j t ≠ 1 ∧ t ≠ p then 1 else 0) = 0;  q : ℕ
    --> hq : q < uS
    --> ⊢ ((p < uS ∧ occ i p = 1) ∧ (q < uS ∧ occ j q = 1) ∧ ∀ (a : ℕ), a ≠ p ∧ a < uS ∧ occ i a = 1 ↔ a ≠ q ∧ a < uS ∧ occ j a = 1) ↔ occ j q = 1 ∧ (occ i q ≠ 1 ∨ q = p) ∧ ∑ t ∈ range uS, ((if occ i t = 1 ∧ t ≠ p ∧ ¬(occ j t = 1 ∧ t ≠ q) then 1 else 0) + if occ j t = 1 ∧ t ≠ q ∧ ¬(occ i t = 1 ∧ t ≠ p) then 1 else 0) = 0
    rw [sum_eq_zero_iff]
    --> ⊢ … ↔ occ j q = 1 ∧ (occ i q ≠ 1 ∨ q = p) ∧ ∀ i_1 ∈ range uS, ((if occ i i_1 = 1 ∧ i_1 ≠ p ∧ ¬(occ j i_1 = 1 ∧ i_1 ≠ q) then 1 else 0) + if occ j i_1 = 1 ∧ i_1 ≠ q ∧ ¬(occ i i_1 = 1 ∧ i_1 ≠ p) then 1 else 0) = 0
    exact ⟨fun ⟨a, b, e⟩ => ⟨b.2, by have := e q; grind, fun t ht => by have := e t; grind⟩, fun ⟨a, _, e⟩ => ⟨⟨mem_range.1 hp, c.1⟩, ⟨hq, a⟩, fun t => by have := e t; grind⟩⟩
  --> ⊢ (∑ p ∈ range uS, ∑ q ∈ range uS, ∑ r ∈ range uS, ∑ s ∈ range uS, (if p % 2 = q % 2 ∧ r % 2 = s % 2 then … else 0) * ((dot uS) ((ann r) ((ann p) (basis (dA i))))) ((ann s) ((ann q) (basis (dA j))))) / 2 = uel2 i j / 2
  · have d : ∀ p r q s, dot uS (ann r (ann p (basis (dA i)))) (ann s (ann q (basis (dA j)))) =
        if p ∈ dA i ∧ r ∈ (dA i).erase p ∧ q ∈ dA j ∧ s ∈ (dA j).erase q ∧ ((dA i).erase p).erase r = ((dA j).erase q).erase s
        then uph i p * (uph i r * usg p r) * (uph j q * (uph j s * usg q s)) else 0 := fun p r q s => by
      --> p r q s : ℕ
      --> ⊢ … = if p ∈ dA i ∧ r ∈ (dA i).erase p ∧ q ∈ dA j ∧ s ∈ (dA j).erase q ∧ ((dA i).erase p).erase r = ((dA j).erase q).erase s then uph i p * (uph i r * usg p r) * (uph j q * (uph j s * usg q s)) else 0
      by_cases a : p ∈ dA i; swap; /-> a : p ∉ dA i -/ simp [ann_basis, a]
      --> a : p ∈ dA i
      by_cases b : q ∈ dA j; swap; /-> b : q ∉ dA j -/ simp [ann_basis, b]
      --> b : q ∈ dA j
      simp only [ann_basis, a, b, if_true, map_smul, true_and]
      --> ⊢ phase q (dA j) • (phase p (dA i) • (dot uS) (if r ∈ (dA i).erase p then phase r ((dA i).erase p) • basis (((dA i).erase p).erase r) else 0)) (if s ∈ (dA j).erase q then phase s ((dA j).erase q) • basis (((dA j).erase q).erase s) else 0) = if r ∈ (dA i).erase p ∧ … then … else 0
      by_cases c : r ∈ (dA i).erase p; swap; /-> c : r ∉ (dA i).erase p -/ simp [-mem_erase, c]
      --> c : r ∈ (dA i).erase p
      by_cases d : s ∈ (dA j).erase q; swap; /-> d : s ∉ (dA j).erase q -/ simp [-mem_erase, d]
      --> d : s ∈ (dA j).erase q
      simp only [c, d, if_true, true_and, map_smul, LinearMap.smul_apply, smul_eq_mul, ph_erase a, ph_erase b, uph_eq, dot_bb ((erase_subset _ _).trans ((erase_subset _ _).trans (dA_sub i)))]
      --> ⊢ uph j q * (uph j s * usg q s * (uph i p * (uph i r * usg p r * if … then 1 else 0))) = if ((dA i).erase p).erase r = ((dA j).erase q).erase s then … else 0
      split_ifs <;> ring
    simp only [d, mul_ite, mul_zero, Finset.ext_iff, mem_erase, mem_dA]
    clear d
    congr 1
    refine sum_congr rfl fun p hp => sum_comm.trans (ite_sum (fun c1 r hr => ite_sum (fun c2 q hq => ite_sum (fun c3 s hs => if_congr ?_ rfl rfl)
      fun c s _ => if_neg fun ⟨_, _, a, _, e⟩ => c ⟨a.2, by have := e q; omega⟩)
      fun c q _ => sum_eq_zero fun s _ => if_neg fun ⟨_, a, _, _, e⟩ => c ⟨a.2.2, a.1, sum_eq_zero fun t ht => if_neg (by have := e t; have := mem_range.1 ht; omega)⟩)
      fun c r _ => sum_eq_zero fun q _ => sum_eq_zero fun s _ => if_neg fun ⟨a, _, _, _, e⟩ => c ⟨a.2, ?_⟩)
    --> p : ℕ;  hp : p ∈ range uS
    --> c1 : occ i p = 1 ∧ (∑ t ∈ range uS, if occ i t = 1 ∧ occ j t ≠ 1 ∧ t ≠ p then 1 else 0) ≤ 1;  r : ℕ
    --> hr : r < uS
    --> c2 : occ i r = 1 ∧ r ≠ p ∧ (∑ t ∈ range uS, if occ i t = 1 ∧ occ j t ≠ 1 ∧ t ≠ p ∧ t ≠ r then 1 else 0) = 0
    --> q : ℕ;  hq : q < uS;  c3 : occ j q = 1 ∧ (occ i q ≠ 1 ∨ q = p ∨ q = r);  s : ℕ;  hs : s < uS
    --> ⊢ ((p < uS ∧ occ i p = 1) ∧ (r ≠ p ∧ r < uS ∧ occ i r = 1) ∧ (q < uS ∧ occ j q = 1) ∧ (s ≠ q ∧ s < uS ∧ occ j s = 1) ∧ ∀ (a : ℕ), a ≠ r ∧ a ≠ p ∧ a < uS ∧ occ i a = 1 ↔ a ≠ s ∧ a ≠ q ∧ a < uS ∧ occ j a = 1) ↔ occ j s = 1 ∧ s ≠ q ∧ ∑ t ∈ range uS, ((if occ i t = 1 ∧ t ≠ p ∧ t ≠ r ∧ ¬(occ j t = 1 ∧ t ≠ q ∧ t ≠ s) then 1 else 0) + if occ j t = 1 ∧ t ≠ q ∧ t ≠ s ∧ ¬(occ i t = 1 ∧ t ≠ p ∧ t ≠ r) then 1 else 0) = 0
    · rw [sum_eq_zero_iff]
      --> ⊢ … ↔ occ j s = 1 ∧ s ≠ q ∧ ∀ i_1 ∈ range uS, ((if occ i i_1 = 1 ∧ i_1 ≠ p ∧ i_1 ≠ r ∧ ¬(occ j i_1 = 1 ∧ i_1 ≠ q ∧ i_1 ≠ s) then 1 else 0) + if occ j i_1 = 1 ∧ i_1 ≠ q ∧ i_1 ≠ s ∧ ¬(occ i i_1 = 1 ∧ i_1 ≠ p ∧ i_1 ≠ r) then 1 else 0) = 0
      exact ⟨fun ⟨_, _, _, b, e⟩ => ⟨b.2.2, b.1, fun t ht => by have := e t; have := mem_range.1 ht; rw [if_neg (by omega), if_neg (by omega)]; rfl⟩,
        fun ⟨a, b, e⟩ => ⟨⟨mem_range.1 hp, c1.1⟩, ⟨c2.2.1, hr, c2.1⟩, ⟨hq, c3.1⟩, ⟨b, hs, a⟩, fun t => by have := e t; clear * - this; /-> t : ℕ;  this : t ∈ range uS → ((if occ i t = 1 ∧ t ≠ p ∧ t ≠ r ∧ ¬(occ j t = 1 ∧ t ≠ q ∧ t ≠ s) then 1 else 0) + if occ j t = 1 ∧ t ≠ q ∧ t ≠ s ∧ ¬(occ i t = 1 ∧ t ≠ p ∧ t ≠ r) then 1 else 0) = 0  ⊢ t ≠ r ∧ t ≠ p ∧ t < uS ∧ occ i t = 1 ↔ t ≠ s ∧ t ≠ q ∧ t < uS ∧ occ j t = 1 -/ grind⟩⟩
    --> p : ℕ;  hp : p ∈ range uS
    --> c : ¬(occ i p = 1 ∧ (∑ t ∈ range uS, if occ i t = 1 ∧ occ j t ≠ 1 ∧ t ≠ p then 1 else 0) ≤ 1);  r : ℕ
    --> x✝³ : r < uS;  q : ℕ;  x✝² : q ∈ range uS;  s : ℕ;  x✝¹ : s ∈ range uS
    --> x✝ : (p < uS ∧ occ i p = 1) ∧ (r ≠ p ∧ r < uS ∧ occ i r = 1) ∧ (q < uS ∧ occ j q = 1) ∧ (s ≠ q ∧ s < uS ∧ occ j s = 1) ∧ ∀ (a : ℕ), a ≠ r ∧ a ≠ p ∧ a < uS ∧ occ i a = 1 ↔ a ≠ s ∧ a ≠ q ∧ a < uS ∧ occ j a = 1
    --> a : p < uS ∧ occ i p = 1;  left✝² : r ≠ p ∧ r < uS ∧ occ i r = 1;  left✝¹ : q < uS ∧ occ j q = 1
    --> left✝ : s ≠ q ∧ s < uS ∧ occ j s = 1
    --> e : ∀ (a : ℕ), a ≠ r ∧ a ≠ p ∧ a < uS ∧ occ i a = 1 ↔ a ≠ s ∧ a ≠ q ∧ a < uS ∧ occ j a = 1
    --> ⊢ (∑ t ∈ range uS, if occ i t = 1 ∧ occ j t ≠ 1 ∧ t ≠ p then 1 else 0) ≤ 1
    · refine (sum_le_sum (g := fun t => if t = r then 1 else 0) fun t ht => by have := e t; have := mem_range.1 ht; split_ifs <;> omega).trans ?_
      --> ⊢ (∑ i ∈ range uS, if i = r then 1 else 0) ≤ 1
      rw [sum_ite_eq']; /-> ⊢ (if r ∈ range uS then 1 else 0) ≤ 1 -/ split_ifs <;> omega

def vUp (x : Space) : ℝ := ∑ a ∈ range 6, nZ a * gsum unn unc una ‖x - nR a‖
def kUp (x : Space) : ℝ := uk0 + gsum unk ukc uka ‖x‖
theorem Enn_eq : nuclearRepulsion nuclei = Enn := by rw [nuclei_eq, nuclearRepulsion_nucleiOf]; /-> ⊢ ∑ a ∈ range 6, ∑ b ∈ range a, nZ a * nZ b / √(∑ k ∈ range 3, (nX a k - nX b k) ^ 2) = Enn -/ rfl
theorem upper (G : Gs.Facts) (H : Up.Facts) : (molecule 14 7 nuclei).groundEnergy < Eup := by
  obtain ⟨⟨hM, hW, hk, hnn⟩, ⟨e0, e1, e2, e3, hn, c1, c2⟩, ho, fin, -⟩ := H
  --> hM : uM ≤ un2;  hW : ∀ i < uM, 0 < uW i i;  hk : ∀ m < unk, 0 < uka m
  --> hnn : un2 ≤ n2 ∧ unp ≤ npair ∧ ∀ c < un2, ∀ d < un2, pk c d < unp;  e0 : 0 < ueta;  e1 : 0 ≤ ueps
  --> e2 : ueta + 56 * ueps ≤ 1;  e3 : ueta ≤ ueps * rinv 7 0;  hn : ∀ m < unn, 0 < una m
  --> c1 : ∀ i < rn 7 + 1, cub ueta ueps 7 i ≤ uklo 7 i
  --> c2 : ∀ i < rn 8 + 1, -(ueta * rinv 8 i) ≤ unlo i + 1e-6
  --> ho : ∀ i < uD, (∑ p ∈ range uS, if occ i p = 1 then 1 else 0) = 14 ∧ ∀ s < 2, (∑ p ∈ range uS, if occ i p = 1 ∧ p % 2 = s then 1 else 0) = 7
  --> fin : ∑ i ∈ range uD, ∑ j ∈ range uD, cic i * uel i j * cic j < (ueta * (Eup - Enn) - 2e-4) * ∑ i ∈ range uD, ∑ j ∈ range uD, cic i * uov i j * cic j
  have n21 := hnn.1.trans G.1.1
  --> n21 : un2 ≤ n1
  have tp : ∀ a < un2, Trial (phi a) := fun a h => trial_phi G a (by omega)
  have orb : Orbitals uM (combine un2 phi uU) := orbitals_of_gramSchmidt tp pS uC uW (fun p _ q _ => pS_eq G (by omega) (by omega))
    (fun j _ i _ => by rw [uW]; rfl) (fun i p => by rw [uU]) hW
  have tv : Trial vUp := trial_comb _ fun a _ => trial_gsum hn _
  have tk : Weight kUp := (Weight.const _).add (by simpa using (trial_gsum (c := ukc) hk 0).weight)
  have w2 : ∀ n (i j : Fin n), Weight fun x : Config n => kUp (x i - x j) := fun n i j => tk.comp (by fun_prop)
  let S : Particles 14 := ⟨fun _ => 1, fun x => (ueta * Enn + 0.0002) + ∑ i, vUp (x i) + ∑ i, ∑ j ∈ Iio i, kUp (x i - x j), Pauli 7⟩
  have wS : Weight S.potential := ((Weight.const _).add (Weight.sum _ fun i _ => tv.weight.comp (by fun_prop))).add (Weight.sum _ fun i _ => Weight.sum _ fun j _ => w2 _ i j)
  have E := elements_form (S := S) (w := fun y z => kUp (y - z)) (fun _ => rfl) ⟨fun _ => rfl, fun y z => by simp only [kUp, norm_sub_rev y], tv.weight, w2⟩
  --> E : Elements (form S) (ueta * Enn + 2e-4) (form₁ vUp) fun ρ σ => ∫ (y : Space) (z : Space), ρ y * σ z * kUp (y - z)
  have reg := regular_molecule 14 7 nuclei
  --> reg : Regular (molecule 14 7 nuclei)
  by_contra! no
  --> no : Eup ≤ (molecule 14 7 nuclei).groundEnergy  ⊢ False
  have al : AtLeast S (ueta * Eup) := fun ψ t hP => by
    --> ψ : (Fin 14 → Space) → ℝ;  t : Test ψ;  hP : S.Allowed ψ
    --> ⊢ ueta * Eup * ∫ (x : Fin 14 → Space), ψ x ^ 2 ≤ S.energy ψ
    have a := mul_le_mul_of_nonneg_left (reg.le_groundEnergy_iff.1 no ψ t hP) e0.le
    --> a : ueta * (Eup * ∫ (x : Fin 14 → Space), ψ x ^ 2) ≤ ueta * (molecule 14 7 nuclei).energy ψ
    have r2 : Rapid fun x => ψ x ^ 2 := by simpa only [sq] using t.rapid.mul_slow t.slow
    have i0 : ∀ i j : Fin 14, Integrable fun x => 1 / ‖x i - x j‖ ^ 2 * ψ x ^ 2 := fun i j => (Weight.mul_rapid (by fun_prop) r2).integrable
    have i1 := fun i (_ : i ∈ univ) => integrable_finsetSum univ fun j _ => i0 i j
    --> i1 : ∀ i ∈ univ, Integrable (fun a => ∑ i_1, 1 / ‖a i - a i_1‖ ^ 2 * ψ a ^ 2) volume
    have b := integral_mono_ae ((reg.weight.mul_rapid r2).integrable.const_mul ueta) ((wS.mul_rapid r2).integrable.fun_add ((integrable_finsetSum _ i1).const_mul (ueps / 2))) (by
      --> ⊢ (fun x => ueta * ((molecule 14 7 nuclei).potential x * ψ x ^ 2)) ≤ᵐ[volume] fun i => S.potential i * ψ i ^ 2 + ueps / 2 * ∑ i_1, ∑ i_2, 1 / ‖i i_1 - i i_2‖ ^ 2 * ψ i ^ 2
      filter_upwards [ae_distinct (N := 14), ae_all_iff.2 fun i : Fin 14 => ae_particle (ae_all_iff.2 fun a => volume.ae_ne (nR a)) i] with x d1 d2
      --> x : Fin 14 → Space;  d1 : ∀ (i j : Fin 14), i ≠ j → x i ≠ x j
      --> d2 : ∀ (i : Fin 14) (i_1 : ℕ), x i ≠ nR i_1
      --> ⊢ … ≤ S.potential x * ψ x ^ 2 + ueps / 2 * ∑ i, ∑ i_1, 1 / ‖x i - x i_1‖ ^ 2 * ψ x ^ 2
      simp only [← sum_mul, ← mul_assoc, ← add_mul]
      --> ⊢ ueta * (molecule 14 7 nuclei).potential x * ψ x ^ 2 ≤ (S.potential x + ueps / 2 * ∑ i, ∑ i_1, 1 / ‖x i - x i_1‖ ^ 2) * ψ x ^ 2
      refine mul_le_mul_of_nonneg_right ?_ (sq_nonneg _)
      --> ⊢ ueta * (molecule 14 7 nuclei).potential x ≤ S.potential x + ueps / 2 * ∑ i, ∑ i_1, 1 / ‖x i - x i_1‖ ^ 2
      rw [div_mul_eq_mul_div, mul_div_assoc, ← sum_half (fun i j => 1 / ‖x i - x j‖ ^ 2) (fun i j => by rw [norm_sub_rev]) (by simp)]
      --> ⊢ ueta * (molecule 14 7 nuclei).potential x ≤ S.potential x + ueps * ∑ i, ∑ j < i, 1 / ‖x i - x j‖ ^ 2
      have p1 := sum_le_sum (s := univ) fun (i : Fin 14) _ => sum_le_sum (s := Iio i) fun j hj => show ueta * (1 / ‖x i - x j‖) ≤ kUp (x i - x j) + ueps * (1 / ‖x i - x j‖ ^ 2) by
        obtain ⟨k, h⟩ := ex_in 7 (norm_nonneg (x i - x j))
        --> k : ℕ;  h : In 7 k ‖x i - x j‖
        have := (h.cub (norm_sub_pos_iff.2 (d1 i j (mem_Iio.1 hj).ne')) e1 e3).trans (c1 k h.1)
        --> this : ueta / ‖x i - x j‖ - ueps * (1 / ‖x i - x j‖ ^ 2) ≤ uklo 7 k
        simp only [uklo] at this; rw [kUp]; /-> this : … ≤ uk0 + ∑ m ∈ range unk, gl (ukc m) (uka m) 7 k (rg 7 k) (rg 7 (k + 1))  ⊢ ueta * (1 / ‖x i - x j‖) ≤ uk0 + gsum unk ukc uka ‖x i - x j‖ + ueps * (1 / ‖x i - x j‖ ^ 2) -/ linear_combination this + h.sum ukc hk
      --> p1 : ∑ i, ∑ i_1 < i, ueta * (1 / ‖x i - x i_1‖) ≤ ∑ i, ∑ i_1 < i, (kUp (x i - x i_1) + ueps * (1 / ‖x i - x i_1‖ ^ 2))
      have p2 := sum_le_sum (s := univ) fun (i : Fin 14) _ => sum_le_sum (s := range 6) fun a _ => show -ueta * (nZ a / ‖x i - nR a‖) ≤ nZ a * gsum unn unc una ‖x i - nR a‖ + nZ a * 0.000001 by
        obtain ⟨k, h⟩ := ex_in 8 (norm_nonneg (x i - nR a))
        --> k : ℕ;  h : In 8 k ‖x i - nR a‖
        have := c2 k h.1; simp only [unlo] at this
        --> this : -(ueta * rinv 8 k) ≤ ∑ m ∈ range unn, gl (unc m) (una m) 8 k (rg 8 k) (rg 8 (k + 1)) + 1e-6
        have z : 0 ≤ nZ a := by unfold nZ; /-> ⊢ 0 ≤ if a = 0 then 6 else if a = 1 then 3 else 1 -/ split_ifs <;> norm_num
        linear_combination nZ a * (this + h.sum unc hn + ueta * h.inv (norm_sub_pos_iff.2 (d2 i a)))
      --> p2 : ∑ i, ∑ i_1 ∈ range 6, -ueta * (nZ i_1 / ‖x i - nR i_1‖) ≤ ∑ i, ∑ i_1 ∈ range 6, (nZ i_1 * gsum unn unc una ‖x i - nR i_1‖ + nZ i_1 * 1e-6)
      have z : ∑ _i : Fin 14, ∑ a ∈ range 6, nZ a * 0.000001 ≤ 0.0002 := by norm_num [sum_range_succ, nZ]
      simp only [sum_add_distrib, ← mul_sum] at p1 p2
      --> p1 : ueta * ∑ i, ∑ i_1 < i, 1 / ‖x i - x i_1‖ ≤ ∑ x_1, ∑ x_2 < x_1, kUp (x x_1 - x x_2) + ueps * ∑ i, ∑ i_1 < i, 1 / ‖x i - x i_1‖ ^ 2
      --> p2 : -ueta * ∑ i, ∑ i_1 ∈ range 6, nZ i_1 / ‖x i - nR i_1‖ ≤ ∑ x_1, ∑ x_2 ∈ range 6, nZ x_2 * gsum unn unc una ‖x x_1 - nR x_2‖ + ∑ x, ∑ x ∈ range 6, nZ x * 1e-6
      have v : ∀ y, (nuclei.map fun n => n.1 / ‖y - n.2‖).sum = ∑ a ∈ range 6, nZ a / ‖y - nR a‖ := fun y => by rw [nuclei_eq, sum_nucleiOf]; /-> y : Space  ⊢ ∑ a ∈ range 6, (nZ a, !₂[nX a 0, nX a 1, nX a 2]).1 / ‖y - (nZ a, !₂[nX a 0, nX a 1, nX a 2]).2‖ = ∑ a ∈ range 6, nZ a / ‖y - nR a‖ -/ rfl
      simp only [molecule, coulomb, S, Enn_eq, sum_sub_distrib, vUp, v]; /-> ⊢ ueta * (∑ x_1, ∑ j < x_1, 1 / ‖x x_1 - x j‖ - ∑ x_1, ∑ a ∈ range 6, nZ a / ‖x x_1 - nR a‖ + Enn) ≤ ueta * Enn + 2e-4 + ∑ i, ∑ a ∈ range 6, nZ a * gsum unn unc una ‖x i - nR a‖ + ∑ i, ∑ j < i, kUp (x i - x j) + … -/ linarith only [p1, p2, z])
    --> b : ∫ (x : Fin 14 → Space), ueta * ((molecule 14 7 nuclei).potential x * ψ x ^ 2) ≤ ∫ (x : Fin 14 → Space), S.potential x * ψ x ^ 2 + ueps / 2 * ∑ i, ∑ i_1, 1 / ‖x i - x i_1‖ ^ 2 * ψ x ^ 2
    rw [integral_add (wS.mul_rapid r2).integrable ((integrable_finsetSum _ i1).const_mul _), integral_const_mul, integral_const_mul, integral_finsetSum _ i1] at b
    --> b : ueta * ∫ (a : Fin 14 → Space), (molecule 14 7 nuclei).potential a * ψ a ^ 2 ≤ (∫ (a : Fin 14 → Space), S.potential a * ψ a ^ 2) + ueps / 2 * ∑ i, ∫ (a : Fin 14 → Space), ∑ i_1, 1 / ‖a i - a i_1‖ ^ 2 * ψ a ^ 2 ∂volume
    have g0 : ∀ i, 0 ≤ ∫ x, gradSqOf i ψ x := fun i => by unfold gradSqOf; /-> i : Fin 14  ⊢ 0 ≤ ∫ (x : Config 14), ∑ k, pd (unitOf i k) ψ x ^ 2 -/ positivity
    have c := sum_le_sum (s := univ) fun (i : Fin 14) _ => sum_le_sum (s := univ) fun j _ => show ∫ x, 1 / ‖x i - x j‖ ^ 2 * ψ x ^ 2 ≤ 4 * ∫ x, gradSqOf i ψ x by
      by_cases h : j = i
      --> h : j = i
      · simp [h, g0]
      --> h : ¬j = i
      rw [← integral_const_mul]
      --> ⊢ ∫ (x : Fin 14 → Space), 1 / ‖x i - x j‖ ^ 2 * ψ x ^ 2 ≤ ∫ (a : Config 14), 4 * gradSqOf i ψ a
      refine (Slice.one i).integral_le (i0 i j) ((t.gradSqOf i).integrable.const_mul 4) fun x => ?_
      --> x : Config 14
      --> ⊢ ∫ (y : Space), 1 / ‖(Slice.one i).put x y i - (Slice.one i).put x y j‖ ^ 2 * ψ ((Slice.one i).put x y) ^ 2 ≤ ∫ (y : Space), 4 * gradSqOf i ψ ((Slice.one i).put x y)
      have := hardy ((Slice.one i).test t x) (x j)
      --> this : ∫ (x_1 : Space), 1 / ‖x_1 - x j‖ ^ 2 * ψ ((Slice.one i).put x x_1) ^ 2 ≤ 4 * ∫ (x_1 : Space), gradSq (fun y => ψ ((Slice.one i).put x y)) x_1
      have d : ∀ k y, pd (unit k) (fun y => ψ (Function.update x i y)) y = pd (unitOf i k) ψ (Function.update x i y) := fun k y => by
        --> k : Fin 3;  y : Space
        --> ⊢ pd (unit k) (fun y => ψ (Function.update x i y)) y = pd (unitOf i k) ψ (Function.update x i y)
        have : HasFDerivAt (fun y => ψ (Function.update x i y)) _ y := (t.differentiable _).hasFDerivAt.comp y (hasFDerivAt_update (𝕜 := ℝ) x (i := i) y)
        --> this : HasFDerivAt (fun y => ψ (Function.update x i y)) (fderiv ℝ ψ (Function.update x i y) ∘SL ContinuousLinearMap.pi (Pi.single i (ContinuousLinearMap.id ℝ Space))) y
        rw [pd, this.fderiv, pd, ContinuousLinearMap.comp_apply]; congr 1; funext j
        --> x✝ : j✝ ∈ univ;  h : ¬j✝ = i
        --> this✝ : ∫ (x_1 : Space), 1 / ‖x_1 - x j✝‖ ^ 2 * ψ ((Slice.one i).put x x_1) ^ 2 ≤ 4 * ∫ (x_1 : Space), gradSq (fun y => ψ ((Slice.one i).put x y)) x_1
        --> ⊢ (ContinuousLinearMap.pi (Pi.single i (ContinuousLinearMap.id ℝ Space))) (unit k) j = unitOf i k j
        by_cases h : j = i
        --> h : j = i
        · subst h; simp [unitOf]
        --> h : ¬j = i
        · simp [unitOf, h]
      simpa only [Slice.one_put, gradSq, gradSqOf, d, integral_const_mul, Function.update_self, Function.update_of_ne h] using this
    --> c : ∑ i, ∑ i_1, ∫ (x : Fin 14 → Space), 1 / ‖x i - x i_1‖ ^ 2 * ψ x ^ 2 ≤ ∑ i, ∑ i_1, 4 * ∫ (x : Config 14), gradSqOf i ψ x
    simp only [integral_finsetSum _ fun j _ => i0 _ j] at b
    --> b : … ≤ … + ueps / 2 * ∑ x, ∑ i, ∫ (a : Fin 14 → Space), 1 / ‖a x - a i‖ ^ 2 * ψ a ^ 2 ∂volume
    simp only [sum_const, card_univ, Fintype.card_fin, nsmul_eq_mul, ← mul_sum, Nat.cast_ofNat] at c
    --> c : … ≤ 14 * (4 * ∑ i, ∫ (x : Config 14), gradSqOf i ψ x)
    rw [energy_eq reg.weight t.trial] at a; rw [energy_eq wS t.trial]
    --> a : … ≤ ueta * (∑ i, (∫ (x : Config 14), gradSqOf i ψ x) / (2 * (molecule 14 7 nuclei).mass i) + ∫ (x : Fin 14 → Space), (molecule 14 7 nuclei).potential x * ψ x ^ 2)
    --> ⊢ … ≤ ∑ i, (∫ (x : Config 14), gradSqOf i ψ x) / (2 * S.mass i) + ∫ (x : Fin 14 → Space), S.potential x * ψ x ^ 2
    simp only [show ∀ i, (molecule 14 7 nuclei).mass i = 1 from fun _ => rfl, show ∀ i, S.mass i = 1 from fun _ => rfl, ← sum_div] at a ⊢
    --> a : … ≤ ueta * ((∑ i, ∫ (x : Config 14), gradSqOf i ψ x) / (2 * 1) + …)
    --> ⊢ … ≤ (∑ i, ∫ (x : Config 14), gradSqOf i ψ x) / (2 * 1) + …
    linarith only [a, b, mul_le_mul_of_nonneg_left c e1, mul_le_mul_of_nonneg_right e2 (sum_nonneg (s := univ) fun i _ => g0 i)]
  have so : CI.SpinOrbitals uS (· % 2) fun p => combine un2 phi uU (p / 2) := CI.SpinOrbitals.interleave (φ := fun _ => combine un2 phi uU) fun _ _ => orb
  have sec : ∑ i ∈ range uD, cic i • basis (dA i) ∈ sector uS (· % 2) 7 7 := Submodule.sum_mem _ fun i hi => Submodule.smul_mem _ _ (by
    --> i : ℕ;  hi : i ∈ range uD  ⊢ basis (dA i) ∈ sector uS (fun x => x % 2) 7 7
    obtain ⟨a, b⟩ := ho i (mem_range.1 hi)
    --> a : (∑ p ∈ range uS, if occ i p = 1 then 1 else 0) = 14
    --> b : ∀ s < 2, (∑ p ∈ range uS, if occ i p = 1 ∧ p % 2 = s then 1 else 0) = 7
    refine basis_mem ⟨dA_sub i, ?_⟩
    --> ⊢ #(dA i) = 7 + 7 ∧ #({p ∈ dA i | p % 2 = 0}) = 7 ∧ #({p ∈ dA i | p % 2 = 1}) = 7
    simp only [dA, filter_filter]; simp only [card_filter]; /-> ⊢ (∑ i_1 ∈ range uS, if occ i i_1 = 1 then 1 else 0) = 7 + 7 ∧ (∑ i_1 ∈ range uS, if occ i i_1 = 1 ∧ i_1 % 2 = 0 then 1 else 0) = 7 ∧ (∑ i_1 ∈ range uS, if occ i i_1 = 1 ∧ i_1 % 2 = 1 then 1 else 0) = 7 -/ exact ⟨a, b 0 two_pos, b 1 one_lt_two⟩)
  have k := al.admits wS ((smoothable_pauli 7).admits (trial_wave (N := 14) (up := 7) (v := ∑ i ∈ range uD, cic i • basis (dA i)) so) pauli_wave)
  --> k : ueta * Eup * ∫ (x : Config 14), wave 14 7 uS (fun x => x % 2) (fun p => combine un2 phi uU (p / 2)) (∑ i ∈ range uD, cic i • basis (dA i)) x ^ 2 ≤ S.energy (wave 14 7 uS (fun x => x % 2) (fun p => combine un2 phi uU (p / 2)) (∑ i ∈ range uD, cic i • basis (dA i)))
  simp only [sq] at k
  --> k : ueta * Eup * ∫ (x : Config 14), … * wave 14 7 uS (fun x => x % 2) … … x ≤ S.energy (wave 14 7 uS (fun x => x % 2) (fun p => combine un2 phi uU (p / 2)) (∑ i ∈ range uD, cic i • basis (dA i)))
  rw [← form_self, element_wave E so rfl sec sec, overlap_wave so rfl sec sec] at k
  --> k : ueta * Eup * ((dot uS) …) … ≤ element uS (fun x => x % 2) (ueta * Enn + 2e-4) (fun p q => form₁ vUp (combine un2 phi uU (p / 2)) (combine un2 phi uU (q / 2))) (fun p q r s => ∫ (y : Space) (z : Space), (combine un2 phi uU (p / 2) * combine un2 phi uU (q / 2)) y * (combine un2 phi uU (r / 2) * combine un2 phi uU (s / 2)) z * kUp (y - z)) … (∑ i ∈ range uD, cic i • basis (dA i))
  have h1 : ∀ p q, form₁ vUp (combine un2 phi uU p) (combine un2 phi uU q) = uh p q := fun p q => by
    --> p q : ℕ  ⊢ form₁ vUp (combine un2 phi uU p) (combine un2 phi uU q) = uh p q
    rw [E.one_combine tp, uh]; refine sum_congr rfl fun i hi => sum_congr rfl fun j hj => ?_
    --> i : ℕ;  hi : i ∈ range un2;  j : ℕ;  hj : j ∈ range un2
    --> ⊢ uU p i * form₁ vUp (phi i) (phi j) * uU q j = uU p i * uh0 i j * uU q j
    have a := (mem_range.1 hi).trans_le n21; have b := (mem_range.1 hj).trans_le n21
    --> a : i < n1;  b : j < n1
    have ta := trial_phi G i a; have tb := trial_phi G j b
    --> ta : Trial (phi i);  tb : Trial (phi j)
    have r := ta.rapid.mul_slow tb.slow
    --> r : Rapid fun x => phi i x * phi j x
    have i1 := fun (k : Fin 3) (_ : k ∈ univ) => ((Rapid.pd ta (unit k)).mul_slow (Rapid.pd tb (unit k)).slow).integrable.div_const 2
    --> i1 : ∀ k ∈ univ, Integrable (fun x => pd (unit k) (phi i) x * pd (unit k) (phi j) x / 2) volume
    congr 2
    --> ⊢ form₁ vUp (phi i) (phi j) = uh0 i j
    rw [form₁, integral_add (integrable_finsetSum _ i1) (tv.weight.mul_rapid r).integrable, integral_finsetSum _ i1, uh0, ← pK_eq G a b, kin, sum_div]
    --> ⊢ (∑ i_1, ∫ (a : Space), pd (unit i_1) (phi i) a * pd (unit i_1) (phi j) a / 2) + ∫ (a : Space), vUp a * (phi i a * phi j a) = ∑ i_1, (∫ (x : Space), pd (unit i_1) (phi i) x * pd (unit i_1) (phi j) x) / 2 + ∑ a ∈ range 6, ∑ m ∈ range unn, nZ a * unc m * (utri (pl i 0) (pl j 0) (cI a 0) m * utri (pl i 1) (pl j 1) (cI a 1) m * utri (pl i 2) (pl j 2) (cI a 2) m)
    simp only [integral_div]; congr 1
    --> ⊢ ∫ (a : Space), vUp a * (phi i a * phi j a) = ∑ a ∈ range 6, ∑ m ∈ range unn, nZ a * unc m * (utri (pl i 0) (pl j 0) (cI a 0) m * utri (pl i 1) (pl j 1) (cI a 1) m * utri (pl i 2) (pl j 2) (cI a 2) m)
    have i2 : ∀ c, ∀ m ∈ range unn, Integrable fun x => nZ c * unc m * (exp (-una m * ‖x - nR c‖ ^ 2) * (phi i x * phi j x)) := fun c m hm =>
      ((Trial.weight (by have := hn m (mem_range.1 hm); fun_prop (disch := positivity))).mul_rapid r).integrable.const_mul _
    trans ∫ x, ∑ c ∈ range 6, ∑ m ∈ range unn, nZ c * unc m * (exp (-una m * ‖x - nR c‖ ^ 2) * (phi i x * phi j x))
    --> ⊢ … = ∫ (x : Space), ∑ c ∈ range 6, ∑ m ∈ range unn, nZ c * unc m * (rexp (-una m * ‖x - nR c‖ ^ 2) * (phi i x * phi j x))
    · simp only [vUp, gsum, mul_sum, sum_mul, mul_assoc]
    --> ⊢ ∫ (x : Space), ∑ c ∈ range 6, ∑ m ∈ range unn, nZ c * unc m * (rexp (-una m * ‖x - nR c‖ ^ 2) * (phi i x * phi j x)) = …
    rw [integral_finsetSum _ fun c _ => integrable_finsetSum _ (i2 c)]
    --> ⊢ ∑ i_1 ∈ range 6, ∫ (a : Space), ∑ i_2 ∈ range unn, nZ i_1 * unc i_2 * (rexp (-una i_2 * ‖a - nR i_1‖ ^ 2) * (phi i a * phi j a)) ∂volume = …
    refine sum_congr rfl fun c hc => (integral_finsetSum _ (i2 c)).trans (sum_congr rfl fun m hm => ?_)
    --> c : ℕ;  hc : c ∈ range 6;  m : ℕ;  hm : m ∈ range unn
    --> ⊢ ∫ (a : Space), nZ c * unc m * (rexp (-una m * ‖a - nR c‖ ^ 2) * (phi i a * phi j a)) ∂volume = nZ c * unc m * (utri (pl i 0) (pl j 0) (cI c 0) m * utri (pl i 1) (pl j 1) (cI c 1) m * utri (pl i 2) (pl j 2) (cI c 2) m)
    rw [integral_const_mul, pot_phi G a b (hn m (mem_range.1 hm)), ← cR_eq (mem_range.1 hc)]; /-> ⊢ nZ c * unc m * (tri (pl i 0) (pl j 0) (una m) ((cR c).ofLp 0) * tri (pl i 1) (pl j 1) (una m) ((cR c).ofLp 1) * tri (pl i 2) (pl j 2) (una m) ((cR c).ofLp 2)) = … -/ rfl
  have h2 : ∀ c v, element uS (· % 2) c (fun p q => uh (p / 2) (q / 2)) (fun p q r s => ∫ y, ∫ z, (combine un2 phi uU (p / 2) * combine un2 phi uU (q / 2)) y * (combine un2 phi uU (r / 2) * combine un2 phi uU (s / 2)) z * kUp (y - z)) v v =
      c * dot uS v v + element uS (· % 2) 0 (fun p q => uh (p / 2) (q / 2)) (fun p q r s => ueri (p / 2) (q / 2) (r / 2) (s / 2)) v v := fun c v => by
    --> c : ℝ;  v : Vec
    --> ⊢ element uS (fun x => x % 2) c (fun p q => uh (p / 2) (q / 2)) (fun p q r s => ∫ (y : Space) (z : Space), (combine un2 phi uU (p / 2) * combine un2 phi uU (q / 2)) y * (combine un2 phi uU (r / 2) * combine un2 phi uU (s / 2)) z * kUp (y - z)) v v = c * ((dot uS) v) v + element uS (fun x => x % 2) 0 (fun p q => uh (p / 2) (q / 2)) (fun p q r s => ueri (p / 2) (q / 2) (r / 2) (s / 2)) v v
    simp only [element, zero_mul, zero_add, add_assoc]
    refine congrArg _ (congrArg _ (congrArg (· / 2) (sum_congr rfl fun p hp => sum_congr rfl fun q hq => sum_congr rfl fun r hr => sum_congr rfl fun s hs => congrArg (· * _) (if_congr .rfl ?_ rfl))))
    --> p : ℕ;  hp : p ∈ range uS;  q : ℕ;  hq : q ∈ range uS;  r : ℕ;  hr : r ∈ range uS;  s : ℕ
    --> hs : s ∈ range uS
    --> ⊢ ∫ (y : Space) (z : Space), (combine un2 phi uU (p / 2) * combine un2 phi uU (q / 2)) y * (combine un2 phi uU (r / 2) * combine un2 phi uU (s / 2)) z * kUp (y - z) = ueri (p / 2) (q / 2) (r / 2) (s / 2)
    simp only [mem_range, uS] at hp hq hr hs
    --> hp : p < 2 * uM;  hq : q < 2 * uM;  hr : r < 2 * uM;  hs : s < 2 * uM
    exact eri_eq G (L := uL) (G0 := uG0) (GG := uG) (T1 := uT1) (T2 := uT2) (T3 := uT3) (T4 := uT4) (kc := ukc) (k0 := uk0) hnn hM hk orb (fun _ _ _ => rfl) (fun _ _ => rfl) (fun _ _ => rfl)
      (fun _ _ _ => rfl) (fun _ _ => rfl) (fun _ _ _ => rfl) (fun _ _ => rfl) (by omega) (by omega) (by omega) (by omega)
  simp only [h1] at k
  --> k : … ≤ element uS (fun x => x % 2) (ueta * Enn + 2e-4) (fun p q => uh (p / 2) (q / 2)) … … …
  rw [h2, element_sum] at k
  --> k : … ≤ (ueta * Enn + 2e-4) * ((dot uS) …) … + ∑ i ∈ range uD, ∑ j ∈ range uD, cic i * element uS (fun x => x % 2) 0 (fun p q => uh (p / 2) (q / 2)) (fun p q r s => ueri (p / 2) (q / 2) (r / 2) (s / 2)) (basis (dA i)) (basis (dA j)) * cic j
  have h3 : dot uS (∑ i ∈ range uD, cic i • basis (dA i)) (∑ i ∈ range uD, cic i • basis (dA i)) = ∑ i ∈ range uD, ∑ j ∈ range uD, cic i * uov i j * cic j := by
    rw [LinearMap.map_sum₂]; simp only [map_sum, map_smul, LinearMap.smul_apply, uov_eq, smul_eq_mul, mul_sum]
    --> ⊢ ∑ x ∈ range uD, ∑ x_1 ∈ range uD, cic x_1 * (cic x * uov x x_1) = …
    exact sum_congr rfl fun _ _ => sum_congr rfl fun _ _ => by ring
  rw [h3] at k; simp only [uel_eq] at k
  --> k : ueta * Eup * ∑ i ∈ range uD, ∑ j ∈ range uD, cic i * uov i j * cic j ≤ (ueta * Enn + 2e-4) * ∑ i ∈ range uD, ∑ j ∈ range uD, cic i * uov i j * cic j + ∑ x ∈ range uD, ∑ x_1 ∈ range uD, cic x * uel x x_1 * cic x_1
  linarith only [k, fin]
end W
end
end

-- Module Low
def Low.Facts : Prop :=
  ((Numerics.«gM» ≤ Numerics.«n2») ∧ ((∀ «i» : ℕ, «i» < Numerics.«gM» → ((0 : ℝ) < (Numerics.«gW» «i» «i»))) ∧ (∀ «m» : ℕ, «m» < Numerics.«gnk» → ((0 : ℝ) < (Numerics.«gka» «m»))))) ∧
  ((∀ «k» : ℕ, «k» < Numerics.«nvl» → (((0 : ℝ) ≤ (Numerics.«vlc» «k»)) ∧ ((0 : ℝ) < … (the rest restates the numerics in Lean)
section
noncomputable section
namespace W
open QM Finset Numerics Real
set_option maxHeartbeats 400000
set_option autoImplicit false
variable (C : Com.Facts) (G : Gs.Facts) (O : One.Facts) (H : Low.Facts) {sd : ℕ}

def orb : ℕ → Space → ℝ := combine n2 phi gU
def vk (k : ℕ) (x : Space) : ℝ := ∑ a ∈ range 7, gsum nqv (vmC a k) (vmA k) ‖x - cR a‖
def vmf (x : Space) : ℝ := ∑ k ∈ range nvl, vlc k * max (vk k x) (1 / 2)
def Om (x : Space) : ℝ := 1 / ‖x‖ + wc - gsum nvl vlc vla ‖x‖
theorem cdist_eq (a b) : ‖cR a - cR b‖ = cdist a b := by rw [EuclideanSpace.norm_eq, cdist]; /-> ⊢ √(∑ i, ‖(cR a - cR b).ofLp i‖ ^ 2) = √(∑ k ∈ range 3, (coord (cI a k) - coord (cI b k)) ^ 2) -/ simp [cR, Fin.sum_univ_three, sum_range_succ]
theorem sparse_mul {n N : ℕ} {ix : ℕ → ℕ} (h : ∀ t < n, ix t < N) (w f : ℕ → ℝ) :
    ∑ t ∈ range n, w t * f (ix t) = ∑ j ∈ range N, (∑ t ∈ range n, if ix t = j then w t else 0) * f j := by
  simp only [sum_mul]; rw [sum_comm]; exact sum_congr rfl fun t ht => by simp [h t (mem_range.1 ht)]
theorem sparse_quad {n N M : ℕ} {ix : ℕ → ℕ → ℕ} (h : ∀ i < M, ∀ t < n, ix i t < N) (w A : ℕ → ℕ → ℝ) (x) :
    quad M (fun i j => ∑ s ∈ range n, w i s * ∑ t ∈ range n, w j t * A (ix i s) (ix j t)) x =
      quad N A fun j => ∑ i ∈ range M, x i * ∑ t ∈ range n, if ix i t = j then w i t else 0 := by
  rw [quad_conj]; refine quad_congr (fun i hi j hj => ?_) x
  --> i : ℕ;  hi : i < M;  j : ℕ;  hj : j < M
  --> ⊢ … = ∑ i_1 ∈ range N, ∑ j_1 ∈ range N, (∑ t ∈ range n, if ix i t = i_1 then w i t else 0) * A i_1 j_1 * ∑ t ∈ range n, if ix j t = j_1 then w j t else 0
  rw [sparse_mul (h i hi) (w i) fun a => ∑ t ∈ range n, w j t * A a (ix j t)]
  --> ⊢ ∑ j_1 ∈ range N, (∑ t ∈ range n, if ix i t = j_1 then w i t else 0) * ∑ t ∈ range n, w j t * A j_1 (ix j t) = …
  refine sum_congr rfl fun a _ => ?_
  --> a : ℕ;  x✝ : a ∈ range N
  --> ⊢ (∑ t ∈ range n, if ix i t = a then w i t else 0) * ∑ t ∈ range n, w j t * A a (ix j t) = ∑ j_1 ∈ range N, (∑ t ∈ range n, if ix i t = a then w i t else 0) * A a j_1 * …
  rw [sparse_mul (h j hj) (w j) (A a), mul_sum]; /-> ⊢ ∑ i_1 ∈ range N, … * ((∑ t ∈ range n, if ix j t = i_1 then w j t else 0) * A a i_1) = … -/ exact sum_congr rfl (by intros; /-> a✝ : x✝ ∈ range N  ⊢ … * ((∑ t ∈ range n, if ix j t = x✝ then w j t else 0) * A a x✝) = … * A a x✝ * ∑ t ∈ range n, if ix j t = x✝ then w j t else 0 -/ ring)
theorem sum_blk (n m : ℕ) (f : ℕ → ℝ) : ∑ i ∈ range (n * m), f i = ∑ b ∈ range n, ∑ i ∈ range m, f (b * m + i) := by
  rw [← sum_range_div_mod n m fun b i => f (b * m + i)]; simp only [Nat.div_add_mod']
theorem quad_blk (n m : ℕ) (A : ℕ → ℕ → ℕ → ℝ) (x) : quad (n * m) (fun i j => if i / m = j / m then A (i / m) (i % m) (j % m) else 0) x =
    ∑ b ∈ range n, quad m (A b) fun i => x (b * m + i) := …  -- left out, as it's proved elsewhere

theorem quad_pad (n m : ℕ) (A : ℕ → ℕ → ℝ) (x) : quad (n + m) (fun a b => if a < n ∧ b < n then A a b else 0) x = quad n A x := by
  simp only [quad, sum_range_add, add_lt_iff_neg_left, not_lt_zero, and_false, false_and, if_false, mul_zero, zero_mul, sum_const_zero, add_zero]
  exact S2_congr fun i a j b => by rw [if_pos ⟨a, b⟩]
theorem quad_end (n m : ℕ) (A : ℕ → ℕ → ℝ) (x) : quad (n + m) (fun a b => if a < n ∨ b < n then 0 else A (a - n) (b - n)) x = quad m A fun j => x (n + j) := by
  rw [quad, sum_range_add, sum_eq_zero fun i h => by simp [mem_range.1 h], zero_add]
  --> ⊢ ∑ x_1 ∈ range m, ∑ j ∈ range (n + m), (x (n + x_1) * if n + x_1 < n ∨ j < n then 0 else A (n + x_1 - n) (j - n)) * x j = quad m A fun j => x (n + j)
  refine sum_congr rfl fun i _ => ?_
  --> i : ℕ;  x✝ : i ∈ range m
  --> ⊢ ∑ j ∈ range (n + m), (x (n + i) * if n + i < n ∨ j < n then 0 else A (n + i - n) (j - n)) * x j = ∑ j ∈ range m, (fun j => x (n + j)) i * A i j * (fun j => x (n + j)) j
  rw [sum_range_add, sum_eq_zero fun i h => by simp [mem_range.1 h]]; /-> ⊢ 0 + ∑ x_1 ∈ range m, (x (n + i) * if n + i < n ∨ n + x_1 < n then 0 else A (n + i - n) (n + x_1 - n)) * x (n + x_1) = … -/ simp
theorem lin_app (n m : ℕ) (f g x : ℕ → ℝ) : lin (n + m) (fun a => if a < n then f a else g a) x = lin n f x + lin m (fun j => g (n + j)) fun j => x (n + j) := by
  unfold lin; rw [sum_range_add]; exact congrArg₂ (· + ·) (sum_congr rfl fun i h => by simp [mem_range.1 h]) (by simp [lin])
theorem oM2_eq : oM2 sd = oM1 sd := by
  funext a b; rw [oM2]; split_ifs with h; swap; /-> a b : ℕ;  h : ¬(n1 ≤ a ∧ n1 ≤ b)  ⊢ oM1 sd a b = oM1 sd a b -/ rfl
  --> a b : ℕ;  h : n1 ≤ a ∧ n1 ≤ b  ⊢ oM0 a b = oM1 sd a b
  have e : ∀ i j, (i < n1 ∨ n1 + n1 ≤ i) → (j < n1 ∨ n1 + n1 ≤ j) → oG sd i j = oG 0 i j := fun i j a b => by
    --> h : n1 ≤ a✝ ∧ n1 ≤ b✝;  i j : ℕ;  a : i < n1 ∨ n1 + n1 ≤ i;  b : j < n1 ∨ n1 + n1 ≤ j
    --> ⊢ oG sd i j = oG 0 i j
    simp only [oG, if_pos (And.intro a b)]
  have n : ∀ a, n1 ≤ a → ∀ i, oN sd a i = oN 0 a i := fun a h i => by simp only [oN, if_neg h.not_gt]
  simp only [oM0, oM1, oB, oY, h.1.not_gt, false_and, if_false, n a h.1, n b h.2, e (n1 + a) (n1 + b) (by omega) (by omega)]
  --> ⊢ (0 + if a = b then osc a else 0) - (osc a * oG 0 (n1 + a) (n1 + b) * osc b + ∑ i ∈ range n1, oN 0 a i * (2 * (oG 0 i (n1 + b) * osc b) + ∑ j ∈ range n1, oG 0 i j * oN 0 b j)) = (0 + if a = b then osc a else 0) - (osc a * oG 0 (n1 + a) (n1 + b) * osc b + ∑ x ∈ range n1, oN 0 a x * (2 * (oG sd x (n1 + b) * osc b) + ∑ x_1 ∈ range n1, oG sd x x_1 * oN 0 b x_1))
  rw [sub_right_inj, add_right_inj]; refine sum_congr rfl fun i hi => ?_
  --> i : ℕ;  hi : i ∈ range n1
  --> ⊢ … = oN 0 a i * (2 * (oG sd i (n1 + b) * osc b) + ∑ x ∈ range n1, oG sd i x * oN 0 b x)
  rw [e i _ (.inl (mem_range.1 hi)) (by omega)]
  --> ⊢ … = oN 0 a i * (2 * (oG 0 i (n1 + b) * osc b) + …)
  rw [sum_congr (s₁ := range n1) (f := fun j => oG sd i j * oN 0 b j) rfl fun j hj => by rw [e i j (.inl (mem_range.1 hi)) (.inl (mem_range.1 hj))]]
theorem oM3_eq {v x : ℕ → ℝ} (x1 : ∀ i ∈ range n1, lin n1 (oP sd i) x = v i) (x3 : ∀ j, v (n1 + nF + j) = x j) : quad (n1 + nF + n1) (oM3 sd) v =
    2 * ∑ i ∈ range n1, (lin (n1 + nF) (fun a => oN sd a i) v + (oe1 + oe2) * v i) * (lin n1 (pS i) x - lin n1 (pS i) v) := by
  have c : ∀ a, n1 ≤ a ∧ a < n1 + nF → ∀ i ∈ range n1, oCon sd a i = 0 := fun a h i hi => by
    --> a : ℕ;  h : n1 ≤ a ∧ a < n1 + nF;  i : ℕ;  hi : i ∈ range n1  ⊢ oCon sd a i = 0
    rw [oCon, if_pos h.2, kd, if_neg (by have := mem_range.1 hi; omega), mul_zero]
  rw [quad_congr (B := fun a b => ∑ i ∈ range n1, oNu sd a i * oEta b i + gpar 7 * ∑ i ∈ range n1, oCon sd a i * oCon sd b i) fun a _ b _ => by
    --> a : ℕ;  x✝¹ : a < n1 + nF + n1;  b : ℕ;  x✝ : b < n1 + nF + n1
    --> ⊢ oM3 sd a b = ∑ i ∈ range n1, oNu sd a i * oEta b i + gpar 7 * ∑ i ∈ range n1, oCon sd a i * oCon sd b i
    rw [oM3]; split_ifs with h k
    --> h : n1 ≤ b ∧ b < n1 + nF
    --> ⊢ 0 = ∑ i ∈ range n1, oNu sd a i * oEta b i + gpar 7 * ∑ i ∈ range n1, oCon sd a i * oCon sd b i
    · rw [sum_eq_zero (f := fun i => oCon sd a i * oCon sd b i) fun i hi => by rw [c b h i hi, mul_zero]]; /-> ⊢ 0 = ∑ i ∈ range n1, oNu sd a i * oEta b i + gpar 7 * 0 -/ simp [oEta, h.2, h.1.not_gt]
    --> h : ¬(n1 ≤ b ∧ b < n1 + nF);  k : n1 ≤ a ∧ a < n1 + nF
    --> ⊢ … + 0 = ∑ i ∈ range n1, oNu sd a i * oEta b i + …
    · rw [sum_eq_zero (f := fun i => oCon sd a i * oCon sd b i) fun i hi => by rw [c a k i hi, zero_mul], mul_zero]
    --> h : ¬(n1 ≤ b ∧ b < n1 + nF);  k : ¬(n1 ≤ a ∧ a < n1 + nF)
    --> ⊢ … = ∑ i ∈ range n1, oNu sd a i * oEta b i + gpar 7 * ∑ i ∈ range n1, oCon sd a i * oCon sd b i
    · rfl]
  --> ⊢ quad (n1 + nF + n1) (fun a b => ∑ i ∈ range n1, oNu sd a i * oEta b i + gpar 7 * ∑ i ∈ range n1, oCon sd a i * oCon sd b i) v = …
  simp only [quad_add, quad_mul (gpar 7), quad_sum, quad_lin]
  --> ⊢ ∑ x ∈ range n1, lin (n1 + nF + n1) (fun i => oNu sd i x) v * lin (n1 + nF + n1) (fun j => oEta j x) v + gpar 7 * ∑ x ∈ range n1, lin (n1 + nF + n1) (fun i => oCon sd i x) v * lin (n1 + nF + n1) (fun i => oCon sd i x) v = …
  simp only [oNu, oEta, oCon, lin_app, lin_zero, x3, Nat.add_sub_cancel_left, lin_mul, lin_add, mul_sum, ← sum_add_distrib]
  --> ⊢ ∑ x_1 ∈ range n1, ((2 * (lin (n1 + nF) (fun i => oN sd i x_1) v + (oe1 + oe2) * lin (n1 + nF) (kd x_1) v) + 0) * (-1 * lin n1 (pS x_1) v + 0 + lin n1 (fun j => pS x_1 j) fun j => x j) + gpar 7 * ((-1 * lin (n1 + nF) (kd x_1) v + lin n1 (fun j => oP sd x_1 j) fun j => x j) * (-1 * lin (n1 + nF) (kd x_1) v + lin n1 (fun j => oP sd x_1 j) fun j => x j))) = ∑ i ∈ range n1, 2 * (… * (lin n1 (pS i) x - lin n1 (pS i) v))
  refine sum_congr rfl fun i hi => ?_
  --> i : ℕ;  hi : i ∈ range n1
  --> ⊢ (2 * (lin (n1 + nF) (fun i_1 => oN sd i_1 i) v + (oe1 + oe2) * lin (n1 + nF) (kd i) v) + 0) * (-1 * lin n1 (pS i) v + 0 + lin n1 (fun j => pS i j) fun j => x j) + gpar 7 * ((-1 * lin (n1 + nF) (kd i) v + lin n1 (fun j => oP sd i j) fun j => x j) * (-1 * lin (n1 + nF) (kd i) v + lin n1 (fun j => oP sd i j) fun j => x j)) = …
  rw [lin_kd (by have := mem_range.1 hi; omega), x1 i hi]; /-> ⊢ (2 * (… + (oe1 + oe2) * v i) + 0) * … + gpar 7 * ((-1 * v i + v i) * (-1 * v i + v i)) = … -/ ring
theorem gk2_le {i r} (h : In 10 i r) (p : ∀ m < gnk, 0 < gka m) : gk2 i ≤ gk0 + gsum gnk gkc gka r := by
  simp only [gk2]; split_ifs with k; swap; /-> k : ¬i < rn 10  ⊢ gklo 10 i ≤ gk0 + gsum gnk gkc gka r -/ exact add_le_add le_rfl (h.sum gkc p)
  --> k : i < rn 10
  --> ⊢ gk0 + ∑ x ∈ range gnk, gkc x * rexp (-gka x * rg 10 i ^ 2) - (rg 10 (i + 1) ^ 2 - rg 10 i ^ 2) * max 0 (∑ x ∈ range gnk, gkc x * rexp (-gka x * rg 10 i ^ 2) * gka x) + (rg 10 (i + 1) ^ 2 - rg 10 i ^ 2) ^ 2 * ∑ x ∈ range gnk, min (gkc x) 0 * rexp (-gka x * rg 10 i ^ 2) * gka x ^ 2 ≤ gk0 + gsum gnk gkc gka r
  have d0 := sub_nonneg.2 (pow_le_pow_left₀ (rg_nn _ _) h.2.1 2)
  --> d0 : 0 ≤ r ^ 2 - rg 10 i ^ 2
  have d1 := sub_le_sub_right (pow_le_pow_left₀ ((rg_nn _ _).trans h.2.1) (h.2.2 k) 2) (rg 10 i ^ 2)
  --> d1 : r ^ 2 - rg 10 i ^ 2 ≤ rg 10 (i + 1) ^ 2 - rg 10 i ^ 2
  generalize rg 10 i ^ 2 = x at *; generalize rg 10 (i + 1) ^ 2 - x = D at *
  --> x : ℝ;  d0 : 0 ≤ r ^ 2 - x;  D : ℝ;  d1 : r ^ 2 - x ≤ D
  --> ⊢ gk0 + ∑ x_1 ∈ range gnk, gkc x_1 * rexp (-gka x_1 * x) - D * max 0 (∑ x_1 ∈ range gnk, gkc x_1 * rexp (-gka x_1 * x) * gka x_1) + D ^ 2 * ∑ x_1 ∈ range gnk, min (gkc x_1) 0 * rexp (-gka x_1 * x) * gka x_1 ^ 2 ≤ gk0 + gsum gnk gkc gka r
  obtain ⟨d, hd⟩ : ∃ d, r ^ 2 = x + d := ⟨r ^ 2 - x, by ring⟩
  rw [hd, add_sub_cancel_left] at d0 d1
  --> d1 : d ≤ D;  d0 : 0 ≤ d
  have := sum_le_sum (s := range gnk) fun m hm => show gkc m * exp (-gka m * x) - d * (gkc m * exp (-gka m * x) * gka m) + D ^ 2 * (min (gkc m) 0 * exp (-gka m * x) * gka m ^ 2) ≤ gkc m * exp (-gka m * r ^ 2) by
    have p := p m (mem_range.1 hm)
    --> p : 0 < gka m
    rw [hd, mul_add, exp_add]
    --> ⊢ … ≤ gkc m * (rexp (-gka m * x) * rexp (-gka m * d))
    have E := exp_nonneg (-gka m * x)
    --> E : 0 ≤ rexp (-gka m * x)
    rcases le_total 0 (gkc m) with c | c
    --> c : 0 ≤ gkc m
    · rw [min_eq_right c]; /-> ⊢ … + D ^ 2 * (0 * rexp (-gka m * x) * gka m ^ 2) ≤ … -/ linarith only [mul_le_mul_of_nonneg_left (add_one_le_exp (-gka m * d)) (mul_nonneg c E)]
    --> c : gkc m ≤ 0
    have u : exp (-gka m * d) ≤ 1 - gka m * d + (gka m * D) ^ 2 := by
      refine le_trans (b := 1 - gka m * d + (gka m * d) ^ 2) ?_ (by gcongr)
      --> ⊢ rexp (-gka m * d) ≤ 1 - gka m * d + (gka m * d) ^ 2
      rw [neg_mul, exp_neg]
      --> ⊢ (rexp (gka m * d))⁻¹ ≤ 1 - gka m * d + (gka m * d) ^ 2
      refine (inv_anti₀ (by positivity) (add_one_le_exp _)).trans ((inv_le_iff_one_le_mul₀ (by positivity)).2 ?_)
      --> ⊢ 1 ≤ (1 - gka m * d + (gka m * d) ^ 2) * (gka m * d + 1)
      linarith only [pow_nonneg (mul_nonneg p.le d0) 3]
    rw [min_eq_left c]; /-> ⊢ … + D ^ 2 * (gkc m * rexp (-gka m * x) * gka m ^ 2) ≤ … -/ linarith only [mul_le_mul_of_nonpos_left u (mul_nonpos_of_nonpos_of_nonneg c E)]
  --> this : ∑ i ∈ range gnk, (gkc i * rexp (-gka i * x) - d * (gkc i * rexp (-gka i * x) * gka i) + D ^ 2 * (min (gkc i) 0 * rexp (-gka i * x) * gka i ^ 2)) ≤ ∑ i ∈ range gnk, gkc i * rexp (-gka i * r ^ 2)
  simp only [sum_add_distrib, sum_sub_distrib, ← mul_sum] at this
  --> this : ∑ x_1 ∈ range gnk, gkc x_1 * rexp (-gka x_1 * x) - d * ∑ i ∈ range gnk, gkc i * rexp (-gka i * x) * gka i + D ^ 2 * ∑ i ∈ range gnk, min (gkc i) 0 * rexp (-gka i * x) * gka i ^ 2 ≤ …
  rw [gsum]; generalize ∑ m ∈ range gnk, gkc m * exp (-gka m * x) * gka m = S at this ⊢
  --> S : ℝ;  this : … - d * S + … ≤ …
  --> ⊢ … - D * max 0 S + … ≤ gk0 + ∑ i ∈ range gnk, gkc i * rexp (-gka i * r ^ 2)
  linarith only [this, mul_le_mul_of_nonneg_left (le_max_right 0 S) d0, mul_le_mul_of_nonneg_right d1 (le_max_left 0 S)]

include H in
theorem onsager_k {k} (hk : k < nvl) (x : Config 14) : ∑ i, max (vk k (x i)) (1 / 2) - (vD k / 2 + 7) ≤ ∑ i, ∑ j ∈ Iio i, exp (-vla k * ‖x i - x j‖ ^ 2) := by
  have p := (H.2.1.1 k hk).2
  --> p : 0 < vla k
  have K0 := (posKernel_cloud_overlap (X := Space × ℝ × ℝ) (·.1) (s := fun z => 1 / vla k / 2 + |z.2.1|) fun _ => by positivity)
  --> K0 : PosKernel fun x y => rexp (-‖x.1 - y.1‖ ^ 2 / (1 / vla k / 2 + |x.2.1| + (1 / vla k / 2 + |y.2.1|))) / √(1 / vla k / 2 + |x.2.1| + (1 / vla k / 2 + |y.2.1|)) ^ 3
  have K : PosKernel fun y z : Space × ℝ × ℝ => y.2.2 * z.2.2 * (vmc k (|y.2.1| + |z.2.1|) * exp (-vma k (|y.2.1| + |z.2.1|) * ‖y.1 - z.1‖ ^ 2)) := by
    have := ((posKernel_rank_one fun z : Space × ℝ × ℝ => z.2.2).mul K0).const_mul (by positivity : 0 ≤ √(1 / vla k) ^ 3)
    --> this : PosKernel fun x y => √(1 / vla k) ^ 3 * (x.2.2 * y.2.2 * (rexp (-‖x.1 - y.1‖ ^ 2 / (1 / vla k / 2 + |x.2.1| + (1 / vla k / 2 + |y.2.1|))) / √(1 / vla k / 2 + |x.2.1| + (1 / vla k / 2 + |y.2.1|)) ^ 3))
    convert this using 3 with y z
    --> y z : Space × ℝ × ℝ
    --> ⊢ … = √(1 / vla k) ^ 3 * (y.2.2 * z.2.2 * (rexp (-‖y.1 - z.1‖ ^ 2 / (1 / vla k / 2 + |y.2.1| + (1 / vla k / 2 + |z.2.1|))) / √(1 / vla k / 2 + |y.2.1| + (1 / vla k / 2 + |z.2.1|)) ^ 3))
    rw [show 1 / vla k / 2 + |y.2.1| + (1 / vla k / 2 + |z.2.1|) = 1 / vla k + (|y.2.1| + |z.2.1|) by ring, vmc, vma]
    --> ⊢ y.2.2 * z.2.2 * (√(1 / vla k) ^ 3 / √(1 / vla k + (|y.2.1| + |z.2.1|)) ^ 3 * rexp (-(1 / (1 / vla k + (|y.2.1| + |z.2.1|))) * ‖y.1 - z.1‖ ^ 2)) = √(1 / vla k) ^ 3 * (y.2.2 * z.2.2 * (rexp (-‖y.1 - z.1‖ ^ 2 / (1 / vla k + (|y.2.1| + |z.2.1|))) / √(1 / vla k + (|y.2.1| + |z.2.1|)) ^ 3))
    generalize 1 / vla k + (|y.2.1| + |z.2.1|) = s
    --> s : ℝ
    --> ⊢ y.2.2 * z.2.2 * (√(1 / vla k) ^ 3 / √s ^ 3 * rexp (-(1 / s) * ‖y.1 - z.1‖ ^ 2)) = √(1 / vla k) ^ 3 * (y.2.2 * z.2.2 * (rexp (-‖y.1 - z.1‖ ^ 2 / s) / √s ^ 3))
    rw [show -(1 / s) * ‖y.1 - z.1‖ ^ 2 = -‖y.1 - z.1‖ ^ 2 / s by ring]; /-> ⊢ y.2.2 * z.2.2 * (√(1 / vla k) ^ 3 / √s ^ 3 * rexp (-‖y.1 - z.1‖ ^ 2 / s)) = … -/ ring
  have := K.onsager (fun i => (x i, 0, if 1 / 2 ≤ vk k (x i) then 1 else 0)) (range 7 ×ˢ range nqv) (fun a => qq a.1 a.2) fun a => (cR a.1, qv a.2, 1)
  have ab := fun m (h : m ∈ range nqv) => abs_of_nonneg (H.2.1.2 m (mem_range.1 h))
  --> ab : ∀ m ∈ range nqv, |qv m| = qv m
  have c0 : vmc k 0 = 1 := by rw [vmc, add_zero, div_self (by positivity)]
  have a0 : vma k 0 = vla k := by simp [vma]
  simp only [sum_product, abs_zero, zero_add, c0, a0, one_mul, mul_one] at this
  refine le_of_eq_of_le ?_ (this.trans (sum_le_sum fun i _ => sum_le_sum fun j _ => mul_le_of_le_one_left (exp_nonneg _) (by split_ifs <;> norm_num)))
  rw [add_comm, ← sub_sub, show (7 : ℝ) = ∑ _i : Fin 14, 1 / 2 by norm_num, ← sum_sub_distrib]
  refine congrArg₂ _ (sum_congr rfl fun i _ => ?_) (congrArg (· / 2) (sum_congr rfl fun a _ => sum_congr rfl fun m hm => sum_congr rfl fun b _ => sum_congr rfl fun n hn => by rw [ab m hm, ab n hn, cdist_eq]))
  --> i : Fin 14;  x✝ : i ∈ univ
  --> ⊢ max (vk k (x i)) (1 / 2) - 1 / 2 = ∑ x_1 ∈ range 7, ∑ x_2 ∈ range nqv, qq x_1 x_2 * ((if 1 / 2 ≤ vk k (x i) then 1 else 0) * (vmc k |qv x_2| * rexp (-vma k |qv x_2| * ‖x i - cR x_1‖ ^ 2))) - ((if 1 / 2 ≤ vk k (x i) then 1 else 0) * if 1 / 2 ≤ vk k (x i) then 1 else 0) * rexp (-vla k * ‖x i - x i‖ ^ 2) / 2
  trans (if 1 / 2 ≤ vk k (x i) then 1 else 0) * vk k (x i) - (if 1 / 2 ≤ vk k (x i) then 1 else 0) / 2
  --> ⊢ max (vk k (x i)) (1 / 2) - 1 / 2 = … * vk k (x i) - … / 2
  · split_ifs with h
    --> h : 1 / 2 ≤ vk k (x i)  ⊢ max (vk k (x i)) (1 / 2) - 1 / 2 = 1 * vk k (x i) - 1 / 2
    · rw [max_eq_left h]; /-> ⊢ vk k (x i) - 1 / 2 = 1 * vk k (x i) - 1 / 2 -/ ring
    --> h : ¬1 / 2 ≤ vk k (x i)  ⊢ max (vk k (x i)) (1 / 2) - 1 / 2 = 0 * vk k (x i) - 0 / 2
    · rw [max_eq_right (le_of_not_ge h)]; /-> ⊢ 1 / 2 - 1 / 2 = 0 * vk k (x i) - 0 / 2 -/ ring
  --> ⊢ … * vk k (x i) - … / 2 = ∑ x_1 ∈ range 7, ∑ x_2 ∈ range nqv, qq x_1 x_2 * ((if 1 / 2 ≤ vk k (x i) then 1 else 0) * (vmc k |qv x_2| * rexp (-vma k |qv x_2| * ‖x i - cR x_1‖ ^ 2))) - ((if 1 / 2 ≤ vk k (x i) then 1 else 0) * if 1 / 2 ≤ vk k (x i) then 1 else 0) * rexp (-vla k * ‖x i - x i‖ ^ 2) / 2
  refine congrArg₂ _ ?_ (by split_ifs <;> simp)
  --> ⊢ (if 1 / 2 ≤ vk k (x i) then 1 else 0) * vk k (x i) = ∑ x_1 ∈ range 7, ∑ x_2 ∈ range nqv, qq x_1 x_2 * ((if 1 / 2 ≤ vk k (x i) then 1 else 0) * (vmc k |qv x_2| * rexp (-vma k |qv x_2| * ‖x i - cR x_1‖ ^ 2)))
  generalize (if 1 / 2 ≤ vk k (x i) then (1 : ℝ) else 0) = c
  --> c : ℝ  ⊢ c * vk k (x i) = ∑ x_1 ∈ range 7, ∑ x_2 ∈ range nqv, qq x_1 x_2 * (c * …)
  simp only [vk, gsum, mul_sum]; /-> ⊢ ∑ x_1 ∈ range 7, ∑ i_1 ∈ range nqv, c * (vmC x_1 k i_1 * rexp (-vmA k i_1 * ‖x i - cR x_1‖ ^ 2)) = … -/ exact sum_congr rfl fun a _ => sum_congr rfl fun m hm => by rw [ab m hm, vmC, vmA]; /-> a : ℕ;  x✝ : a ∈ range 7;  m : ℕ;  hm : m ∈ range nqv  ⊢ c * (qq a m * vmc k (qv m) * rexp (-vma k (qv m) * ‖x i - cR a‖ ^ 2)) = qq a m * (c * (vmc k (qv m) * rexp (-vma k (qv m) * ‖x i - cR a‖ ^ 2))) -/ ring

include G H in
theorem orb_on : Orbitals gM orb := have := G.1.1
  orbitals_of_gramSchmidt (fun a h => trial_phi G a (by omega)) pS gC gW (fun p _ q _ => pS_eq G (by omega) (by omega))
    (fun j _ i _ => by rw [gW]; rfl) (fun i p => by rw [gU]) H.1.2.1
include G in
theorem trial_orb (p) : Trial (orb p) := trial_comb _ fun a h => trial_phi G a (h.trans_le G.1.1)
include H in
theorem weight_Om : Weight Om := (Weight.add (by simpa using (by fun_prop : Weight fun x : Space => 1 / ‖x - 0‖)) (.const _)).sub
  (by simpa using (trial_gsum (c := vlc) (fun k h => (H.2.1.1 k h).2) 0).weight)

include H in
theorem baz_alg (hs : sd < 2) (c : ℕ → ℝ) : ∃ ζ, 2 * quad (gM * gM) (fun i j => gxV sd (i / gM) (i % gM) (j / gM) (j % gM)) c ≤ 2 * lin (gM * gM) ζ c - quad (gM * gM) bK ζ := by
  obtain ⟨⟨s0, s1, se⟩, p1, -, p2, -⟩ := H.2.2.2.2
  --> s0 : ∀ i < nbl * bsz, ∀ t < nsp, sri 0 i t < gM * gM
  --> s1 : ∀ j < gM * gM, ∀ t < nsp, sri 1 j t < nbl * bsz
  --> se : ∀ i < nbl * bsz, ∀ j < gM * gM, (∑ t ∈ range nsp, if sri 0 i t = j then srw 0 i t else 0) = ∑ t ∈ range nsp, if sri 1 j t = i then srw 1 j t else 0
  --> p1 : psd (nbl * bsz) fun i j => (if i / bsz = j / bsz then bKb (i / bsz) (i % bsz) (j % bsz) else 0) - bKt i j
  --> p2 : ∀ sd < 2, psd (gM * gM) fun i j => bWf i j - 2 * gxV sd (i / gM) (i % gM) (j / gM) (j % gM)
  have k2 : 0 ≤ quad _ _ c := p2 sd hs c
  --> k2 : 0 ≤ quad (gM * gM) (fun i j => bWf i j - 2 * gxV sd (i / gM) (i % gM) (j / gM) (j % gM)) c
  rw [quad_sub, quad_mul] at k2; unfold bWf at k2
  --> k2 : 0 ≤ quad (gM * gM) (fun i j => ∑ s ∈ range nsp, srw 1 i s * ∑ t ∈ range nsp, srw 1 j t * bWt (sri 1 i s) (sri 1 j t)) c - 2 * quad (gM * gM) (fun i j => …) c
  rw [sparse_quad s1] at k2
  --> k2 : 0 ≤ (quad (nbl * bsz) bWt fun j => ∑ i ∈ range (gM * gM), c i * ∑ t ∈ range nsp, if sri 1 i t = j then srw 1 i t else 0) - …
  obtain ⟨d, hd⟩ : ∃ d : ℕ → ℝ, ∀ j, (∑ i ∈ range (gM * gM), c i * ∑ t ∈ range nsp, if sri 1 i t = j then srw 1 i t else 0) = d j := ⟨_, fun _ => rfl⟩
  simp only [hd] at k2; unfold bWt at k2; rw [quad_blk] at k2
  --> k2 : 0 ≤ (∑ b ∈ range nbl, quad bsz (bW b) fun i => d (b * bsz + i)) - …
  let η := fun i => lin bsz (fun m => bZ (i / bsz) m (i % bsz)) fun m => d (i / bsz * bsz + m)
  have k1 : 0 ≤ quad _ _ η := p1 η
  --> k1 : 0 ≤ quad (nbl * bsz) (fun i j => (if i / bsz = j / bsz then bKb (i / bsz) (i % bsz) (j % bsz) else 0) - bKt i j) η
  rw [quad_sub, quad_blk] at k1; unfold bKt at k1; rw [sparse_quad s0] at k1
  --> k1 : 0 ≤ (∑ b ∈ range nbl, quad bsz (bKb b) fun i => η (b * bsz + i)) - quad (gM * gM) bK fun j => ∑ i ∈ range (nbl * bsz), η i * ∑ t ∈ range nsp, if sri 0 i t = j then srw 0 i t else 0
  refine ⟨fun j => ∑ i ∈ range (nbl * bsz), η i * ∑ t ∈ range nsp, if sri 0 i t = j then srw 0 i t else 0, ?_⟩
  --> ⊢ … ≤ 2 * lin (gM * gM) (fun j => ∑ i ∈ range (nbl * bsz), η i * ∑ t ∈ range nsp, if sri 0 i t = j then srw 0 i t else 0) c - quad (gM * gM) bK fun j => ∑ i ∈ range (nbl * bsz), η i * ∑ t ∈ range nsp, if sri 0 i t = j then srw 0 i t else 0
  have e1 : lin (gM * gM) (fun j => ∑ i ∈ range (nbl * bsz), η i * ∑ t ∈ range nsp, if sri 0 i t = j then srw 0 i t else 0) c = ∑ i ∈ range (nbl * bsz), η i * d i := by
    simp only [lin, sum_mul (range (nbl * bsz))]; rw [sum_comm]
    --> ⊢ ∑ y ∈ range (nbl * bsz), ∑ x ∈ range (gM * gM), (η y * ∑ t ∈ range nsp, if sri 0 y t = x then srw 0 y t else 0) * c x = ∑ i ∈ range (nbl * bsz), η i * d i
    refine sum_congr rfl fun i hi => ?_
    --> i : ℕ;  hi : i ∈ range (nbl * bsz)
    --> ⊢ ∑ x ∈ range (gM * gM), (η i * ∑ t ∈ range nsp, if sri 0 i t = x then srw 0 i t else 0) * c x = η i * d i
    rw [← hd, mul_sum]; /-> ⊢ … = ∑ i_1 ∈ range (gM * gM), η i * (c i_1 * ∑ t ∈ range nsp, if sri 1 i_1 t = i then srw 1 i_1 t else 0) -/ exact sum_congr rfl fun j hj => by rw [se i (mem_range.1 hi) j (mem_range.1 hj)]; /-> j : ℕ;  hj : j ∈ range (gM * gM)  ⊢ (η i * ∑ t ∈ range nsp, if sri 1 j t = i then srw 1 j t else 0) * c j = η i * (c j * ∑ t ∈ range nsp, if sri 1 j t = i then srw 1 j t else 0) -/ ring
  have e2 : ∀ b, quad bsz (bW b) (fun i => d (b * bsz + i)) = 2 * ∑ i ∈ range bsz, η (b * bsz + i) * d (b * bsz + i) - quad bsz (bKb b) fun i => η (b * bsz + i) := fun b => by
    --> b : ℕ
    --> ⊢ (quad bsz (bW b) fun i => d (b * bsz + i)) = 2 * ∑ i ∈ range bsz, η (b * bsz + i) * d (b * bsz + i) - quad bsz (bKb b) fun i => η (b * bsz + i)
    have e : ∀ i ∈ range bsz, (lin bsz (fun m => bZ b m i) fun m => d (b * bsz + m)) = η (b * bsz + i) := fun i h => by
      --> i : ℕ;  h : i ∈ range bsz  ⊢ (lin bsz (fun m => bZ b m i) fun m => d (b * bsz + m)) = η (b * bsz + i)
      rw [mem_range] at h
      --> h : i < bsz
      have : (b * bsz + i) / bsz = b ∧ (b * bsz + i) % bsz = i := (Nat.div_mod_unique (by omega)).2 ⟨by ring, h⟩
      simp only [η, this]
    unfold bW bY; simp only [quad_sum, quad_lin, lin_sub, lin_mul, lin_sum]
    --> ⊢ ∑ x ∈ range bsz, (lin bsz (fun i => bZ b i x) fun i => d (b * bsz + i)) * ((2 * lin bsz (kd x) fun i => d (b * bsz + i)) - ∑ x_1 ∈ range bsz, bKb b x x_1 * lin bsz (fun i => bZ b i x_1) fun i => d (b * bsz + i)) = …
    rw [quad, mul_sum, ← sum_sub_distrib]; refine sum_congr rfl fun i hi => ?_
    --> i : ℕ;  hi : i ∈ range bsz
    --> ⊢ (lin bsz (fun i_1 => bZ b i_1 i) fun i => d (b * bsz + i)) * ((2 * lin bsz (kd i) fun i => d (b * bsz + i)) - ∑ x ∈ range bsz, bKb b i x * lin bsz (fun i => bZ b i x) fun i => d (b * bsz + i)) = 2 * (η (b * bsz + i) * d (b * bsz + i)) - ∑ j ∈ range bsz, η (b * bsz + i) * bKb b i j * η (b * bsz + j)
    rw [e i hi, lin_kd (mem_range.1 hi), mul_sub, mul_sum]
    --> ⊢ η (b * bsz + i) * (2 * d (b * bsz + i)) - ∑ i_1 ∈ range bsz, η (b * bsz + i) * (bKb b i i_1 * lin bsz (fun i => bZ b i i_1) fun i => d (b * bsz + i)) = …
    exact congrArg₂ _ (by ring) (sum_congr rfl fun j hj => by rw [e j hj]; /-> j : ℕ;  hj : j ∈ range bsz  ⊢ η (b * bsz + i) * (bKb b i j * η (b * bsz + j)) = η (b * bsz + i) * bKb b i j * η (b * bsz + j) -/ ring)
  simp only [e2, sum_sub_distrib, ← mul_sum] at k2
  --> k2 : 0 ≤ (2 * ∑ i ∈ range nbl, ∑ i_1 ∈ range bsz, η (i * bsz + i_1) * d (i * bsz + i_1) - ∑ x ∈ range nbl, quad bsz (bKb x) fun i => η (x * bsz + i)) - …
  rw [e1, sum_blk]; /-> ⊢ … ≤ 2 * ∑ b ∈ range nbl, ∑ i ∈ range bsz, η (b * bsz + i) * d (b * bsz + i) - … -/ linarith only [k1, k2]

include G H in
theorem bazley (hs : sd < 2) {ψ : Config 14 → ℝ} (t : Test ψ) {i j : Fin 14} (ne : i ≠ j) :
    2 * S4 gM (fun p q r s => gxV sd p q r s * rdm₂ ψ i j (fun y => orb p (y 0) * orb q (y 1)) fun y => orb r (y 0) * orb s (y 1)) ≤ ∫ x, Om (x i - x j) * ψ x ^ 2 := by
  let F : ℕ → Config 2 → ℝ := fun J y => orb (J / gM) (y 0) * orb (J % gM) (y 1)
  have rF : ∀ J, Rapid (F J) := fun J => by have a := (trial_orb G (J / gM)).rapid; have b := (trial_orb G (J % gM)).rapid; /-> J : ℕ;  a : Rapid (orb (J / gM));  b : Rapid (orb (J % gM))  ⊢ Rapid (F J) -/ exact a.pair b
  have wO : Weight fun y : Config 2 => Om (y 0 - y 1) := (weight_Om H).comp (by fun_prop)
  have wK : Weight fun y : Config 2 => gk0 + gsum gnk gkc gka ‖y 0 - y 1‖ :=
    (Weight.const _).add (by simpa using (trial_gsum (c := gkc) H.1.2.2 0).weight.comp (by fun_prop : Onto fun y : Config 2 => y 0 - y 1))
  have := lift₂ (t := range (gM * gM)) (f := F) (M := fun i j => -2 * gxV sd (i / gM) (i % gM) (j / gM) (j % gM)) (c := 0) (e := 0) t ne wO (fun J _ => (rF J).weight) fun u hu _ => by
    --> u : (Fin 2 → Space) → ℝ;  hu : Test u
    --> x✝ : (∀ (x : Fin 14 → Space), ψ (x ∘ ⇑(Equiv.swap i j)) = -ψ x) → Pauli 2 u
    --> ⊢ 0 * ∫ (y : Fin 2 → Space), u y ^ 2 ≤ (0 * ((∫ (y : Config 2), gradSqOf 0 u y) + ∫ (y : Config 2), gradSqOf 1 u y) + ∫ (y : Config 2), Om (y 0 - y 1) * u y ^ 2) + ∑ a ∈ range (gM * gM), ∑ b ∈ range (gM * gM), -2 * gxV sd (a / gM) (a % gM) (b / gM) (b % gM) * ((∫ (y : Config 2), F a y * u y) * ∫ (y : Config 2), F b y * u y)
    obtain ⟨ζ, k⟩ := baz_alg H hs fun J => ∫ y, F J y * u y
    --> ζ : ℕ → ℝ
    --> k : (2 * quad (gM * gM) (fun i j => gxV sd (i / gM) (i % gM) (j / gM) (j % gM)) fun J => ∫ (y : Config 2), F J y * u y) ≤ (2 * lin (gM * gM) ζ fun J => ∫ (y : Config 2), F J y * u y) - quad (gM * gM) bK ζ
    have i1 := fun J (_ : J ∈ range (gM * gM)) => (imul (rF J) hu.rapid).const_mul (ζ J)
    --> i1 : ∀ J ∈ range (gM * gM), Integrable (fun x => ζ J * (F J x * u x)) volume
    have i2 := int_S2 (n := gM * gM) fun I J => (wK.mul_rapid ((rF I).mul_slow (rF J).slow)).integrable.mul_const (ζ I * ζ J)
    --> i2 : Integrable (fun x => S2 (gM * gM) fun p q => (gk0 + gsum gnk gkc gka ‖x 0 - x 1‖) * (F p x * F q x) * (ζ p * ζ q)) volume ∧ (∫ (x : Config 2), S2 (gM * gM) fun p q => (gk0 + gsum gnk gkc gka ‖x 0 - x 1‖) * (F p x * F q x) * (ζ p * ζ q)) = S2 (gM * gM) fun p q => ∫ (x : Config 2), (gk0 + gsum gnk gkc gka ‖x 0 - x 1‖) * (F p x * F q x) * (ζ p * ζ q)
    have i3 := (integrable_finsetSum _ i1).const_mul 2
    --> i3 : Integrable (fun x => 2 * ∑ i ∈ range (gM * gM), ζ i * (F i x * u x)) volume
    have m := integral_mono_ae (i3.sub i2.1) (wO.mul_rapid (hu.rapid.mul_slow hu.slow)).integrable (by
      --> ⊢ ((fun x => 2 * ∑ i ∈ range (gM * gM), ζ i * (F i x * u x)) - fun x => S2 (gM * gM) fun p q => (gk0 + gsum gnk gkc gka ‖x 0 - x 1‖) * (F p x * F q x) * (ζ p * ζ q)) ≤ᵐ[volume] fun x => Om (x 0 - x 1) * (u x * u x)
      filter_upwards [ae_distinct (N := 2)] with y hy
      --> y : Config 2;  hy : ∀ (i j : Fin 2), i ≠ j → y i ≠ y j  ⊢ … y ≤ Om (y 0 - y 1) * (u y * u y)
      obtain ⟨n, h⟩ := ex_in 10 (norm_nonneg (y 0 - y 1))
      --> n : ℕ;  h : In 10 n ‖y 0 - y 1‖
      obtain ⟨c1, c2⟩ := H.2.2.2.1 n h.1
      --> c1 : 0 < omlo n;  c2 : 1 ≤ omlo n * gk2 n
      have a1 : omlo n ≤ Om (y 0 - y 1) := by
        have := h.sum (fun k => -vlc k) fun k h => (H.2.1.1 k h).2
        --> this : ∑ m ∈ range nvl, gl (-vlc m) (vla m) 10 n (rg 10 n) (rg 10 (n + 1)) ≤ gsum nvl (fun k => -vlc k) vla ‖y 0 - y 1‖
        rw [gsum_neg] at this; simp only [omlo, Om]; /-> this : ∑ m ∈ range nvl, gl (-vlc m) (vla m) 10 n (rg 10 n) (rg 10 (n + 1)) ≤ -gsum nvl vlc vla ‖y 0 - y 1‖  ⊢ rinv 10 n + wc + ∑ k ∈ range nvl, gl (-vlc k) (vla k) 10 n (rg 10 n) (rg 10 (n + 1)) ≤ 1 / ‖y 0 - y 1‖ + wc - gsum nvl vlc vla ‖y 0 - y 1‖ -/ linarith only [this, h.inv (norm_sub_pos_iff.2 (hy 0 1 (by decide)))]
      have a2 : gk2 n ≤ gk0 + gsum gnk gkc gka ‖y 0 - y 1‖ := gk2_le h H.1.2.2
      have a3 := c2.trans (mul_le_mul a1 a2 (pos_of_mul_pos_right (one_pos.trans_le c2) c1.le).le (c1.le.trans a1))
      --> a3 : 1 ≤ Om (y 0 - y 1) * (gk0 + gsum gnk gkc gka ‖y 0 - y 1‖)
      simp only [Pi.sub_apply, ← quad_S2, quad_mul, quad_lin]
      --> ⊢ 2 * ∑ i ∈ range (gM * gM), ζ i * (F i y * u y) - (gk0 + gsum gnk gkc gka ‖y 0 - y 1‖) * (lin (gM * gM) (fun i => F i y) ζ * lin (gM * gM) (fun i => F i y) ζ) ≤ Om (y 0 - y 1) * (u y * u y)
      rw [show ∑ J ∈ range (gM * gM), ζ J * (F J y * u y) = lin (gM * gM) (F · y) ζ * u y by rw [lin, sum_mul]; /-> ⊢ ∑ J ∈ range (gM * gM), ζ J * (F J y * u y) = ∑ i ∈ range (gM * gM), F i y * ζ i * u y -/ exact sum_congr rfl (by intros; /-> a✝ : x✝ ∈ range (gM * gM)  ⊢ ζ x✝ * (F x✝ y * u y) = F x✝ y * ζ x✝ * u y -/ ring)]
      --> ⊢ 2 * (lin (gM * gM) (fun x => F x y) ζ * u y) - … ≤ Om (y 0 - y 1) * (u y * u y)
      exact le_of_mul_le_mul_left (by linarith only [sq_nonneg (Om (y 0 - y 1) * u y - lin (gM * gM) (F · y) ζ), mul_le_mul_of_nonneg_right a3 (sq_nonneg (lin (gM * gM) (F · y) ζ))]) (c1.trans_le a1))
    --> m : ∫ (x : Config 2), ((fun x => 2 * ∑ i ∈ range (gM * gM), ζ i * (F i x * u x)) - fun x => S2 (gM * gM) fun p q => (gk0 + gsum gnk gkc gka ‖x 0 - x 1‖) * (F p x * F q x) * (ζ p * ζ q)) x ≤ ∫ (x : Config 2), Om (x 0 - x 1) * (u x * u x)
    rw [integral_sub' i3 i2.1, i2.2, integral_const_mul, integral_finsetSum _ i1] at m
    --> m : ((2 * ∑ i ∈ range (gM * gM), ∫ (a : Config 2), ζ i * (F i a * u a)) - S2 (gM * gM) fun p q => ∫ (x : Config 2), …) ≤ …
    simp only [integral_const_mul, integral_mul_const, ← quad_S2, ← sq (u _)] at m
    --> m : (2 * ∑ x ∈ range (gM * gM), ζ x * ∫ (a : Config 2), F x a * u a) - quad (gM * gM) (fun p q => ∫ (a : Config 2), (gk0 + gsum gnk gkc gka ‖a 0 - a 1‖) * (F p a * F q a)) ζ ≤ ∫ (x : Config 2), Om (x 0 - x 1) * u x ^ 2
    rw [quad_congr (B := bK) fun I hI J hJ => by
      --> I : ℕ;  hI : I < gM * gM;  J : ℕ;  hJ : J < gM * gM
      --> ⊢ ∫ (a : Config 2), (gk0 + gsum gnk gkc gka ‖a 0 - a 1‖) * (F I a * F J a) = bK I J
      have p : 0 < gM := Nat.pos_of_mul_pos_left (Nat.zero_lt_of_lt hI)
      rw [(integral_two_particles (wK.mul_rapid ((rF I).mul_slow (rF J).slow)).integrable).1]
      --> ⊢ ∫ (y : Space) (z : Space), (gk0 + gsum gnk gkc gka ‖![y, z] 0 - ![y, z] 1‖) * (F I ![y, z] * F J ![y, z]) = bK I J
      refine Eq.trans ?_ (eri_eq G (L := gL) (G0 := gG0) (GG := gG) (T1 := gT1) (T2 := gT2) (T3 := gT3) (T4 := gT4) (kc := gkc) (k0 := gk0) (U := gU) ⟨le_rfl, le_rfl, fun c a d b => (G.2.2.2.2.1 c a d b).1⟩ H.1.1 H.1.2.2 (orb_on G H) (fun _ _ _ => rfl) (fun _ _ => rfl) (fun _ _ => rfl)
        (fun _ _ _ => rfl) (fun _ _ => rfl) (fun _ _ _ => rfl) (fun _ _ => rfl) (Nat.div_lt_of_lt_mul hI) (Nat.div_lt_of_lt_mul hJ) (Nat.mod_lt I p) (Nat.mod_lt J p))
      --> ⊢ … = ∫ (y : Space) (z : Space), combine n2 phi gU (I / gM) y * combine n2 phi gU (J / gM) y * (combine n2 phi gU (I % gM) z * combine n2 phi gU (J % gM) z) * (gk0 + gsum gnk gkc gka ‖y - z‖)
      congr 1; funext y; congr 1; funext z; simp only [F, orb, Matrix.cons_val]; ring] at m
    --> m : … - quad (gM * gM) bK ζ ≤ …
    rw [← S2.eq_1, ← quad_S2, quad_mul]; rw [lin] at k; /-> k : … ≤ (2 * ∑ i ∈ range (gM * gM), ζ i * ∫ (y : Config 2), F i y * u y) - quad (gM * gM) bK ζ  ⊢ 0 * ∫ (y : Fin 2 → Space), u y ^ 2 ≤ … + -2 * quad (gM * gM) (fun a b => …) fun a => ∫ (y : Config 2), F a y * u y -/ linarith only [k, m]
  --> this : 0 * ∫ (x : Config 14), ψ x ^ 2 ≤ (0 * ((∫ (x : Config 14), gradSqOf i ψ x) + ∫ (x : Config 14), gradSqOf j ψ x) + ∫ (x : Config 14), Om (![x i, x j] 0 - ![x i, x j] 1) * ψ x ^ 2) + ∑ a ∈ range (gM * gM), ∑ b ∈ range (gM * gM), -2 * gxV sd (a / gM) (a % gM) (b / gM) (b % gM) * rdm₂ ψ i j (F a) (F b)
  simp only [zero_mul, zero_add, Matrix.cons_val, mul_assoc, ← mul_sum] at this
  --> this : 0 ≤ (∫ (x : Config 14), Om (x i - x j) * ψ x ^ 2) + -2 * ∑ i_1 ∈ range (gM * gM), ∑ i_2 ∈ range (gM * gM), gxV sd (i_1 / gM) (i_1 % gM) (i_2 / gM) (i_2 % gM) * rdm₂ ψ i j (F i_1) (F i_2)
  rw [S4_flat]; /-> ⊢ (2 * ∑ i_1 ∈ range (gM * gM), ∑ j_1 ∈ range (gM * gM), gxV sd (i_1 / gM) (i_1 % gM) (j_1 / gM) (j_1 % gM) * rdm₂ ψ i j (fun y => orb (i_1 / gM) (y 0) * orb (i_1 % gM) (y 1)) fun y => orb (j_1 / gM) (y 0) * orb (j_1 % gM) (y 1)) ≤ … -/ linarith only [this]

include H in
theorem slow_vmf : Slow vmf := Slow.sum _ fun k hk => ((Slow.sum _ fun a _ => (trial_gsum (fun m hm => by
  --> ⊢ 0 < vmA k m
  have := (H.2.1.1 k (mem_range.1 hk)).2; have := H.2.1.2 m hm; unfold vmA vma; positivity) _).slow).max (.const _)).const_mul _

include C O H in
theorem pot_low0 (x : Space) (hx : ∀ a, x ≠ cR a) : 0 ≤ vnuc nuclei x + vmf x - Ug 0 x + ∑ a ∈ range 7, wk a +
    ∑ a ∈ range 7, weps a * (1 / ‖x - cR a‖ ^ 2) + ∑ t ∈ range (nU1 + nU2), uc 0 t * fr (uf t) x := by
  obtain ⟨ua, -, c⟩ := H.2.2.1
  --> ua : ∀ t < nU1 + nU2, uA t < 7 ∧ ∀ k < 3, zi (fl (uf t) k) = cI (uA t) k
  --> c : ∀ a < 7, 0 ≤ weps a ∧ (if a < 6 then nZ a else 0) ≤ weps a * rinv a 0 ∧ ∀ i < rn a + 1, cub (if a < 6 then nZ a else 0) (weps a) a i ≤ wlo a i
  have pos : ∀ k ∈ range nvl, ∀ m < nqv, 0 < vmA k m := fun k hk m hm => by
    --> k : ℕ;  hk : k ∈ range nvl;  m : ℕ;  hm : m < nqv  ⊢ 0 < vmA k m
    have := (H.2.1.1 k (mem_range.1 hk)).2; have := H.2.1.2 m hm; unfold vmA vma; /-> this✝ : 0 < vla k;  this : 0 ≤ qv m  ⊢ 0 < 1 / (1 / vla k + qv m) -/ positivity
  have k := sum_le_sum (s := range 7) fun a ha => show (if a < 6 then nZ a else 0) / ‖x - cR a‖ - weps a * (1 / ‖x - cR a‖ ^ 2) ≤
      wk a + (∑ t ∈ range (nU1 + nU2), if uA t = a then uc 0 t * fr (uf t) x else 0) + (∑ k ∈ range nvl, vlc k * gsum nqv (vmC a k) (vmA k) ‖x - cR a‖) +
      (if a = 1 then -Ug 0 x else 0) + (if a = 6 then ∑ k ∈ range nvl, vlc k * (max (vk k x) (1 / 2) - vk k x) else 0) by
    obtain ⟨c1, c2, c3⟩ := c a (mem_range.1 ha)
    --> c1 : 0 ≤ weps a;  c2 : (if a < 6 then nZ a else 0) ≤ weps a * rinv a 0
    --> c3 : ∀ i < rn a + 1, cub (if a < 6 then nZ a else 0) (weps a) a i ≤ wlo a i
    obtain ⟨i, h⟩ := ex_in a (norm_nonneg (x - cR a))
    --> i : ℕ;  h : In a i ‖x - cR a‖
    refine ((h.cub (norm_sub_pos_iff.2 (hx a)) c1 c2).trans (c3 i h.1)).trans ?_
    --> ⊢ wlo a i ≤ …
    simp only [wlo]
    --> ⊢ (((wk a + ∑ t ∈ range (nU1 + nU2), if uA t = a then gl (uc 0 t) (fa (uf t)) a i (rg a i) (rg a (i + 1)) else 0) + ∑ k ∈ range nvl, vlc k * ∑ m ∈ range nqv, gl (vmC a k m) (vmA k m) a i (rg a i) (rg a (i + 1)) + if a = 1 then ∑ m ∈ range nug, gl (-ugc 0 m) (uga m) a i (rg a i) (rg a (i + 1)) else 0) + if a = 6 then ∑ k ∈ range nvl, vlc k * max 0 (1 / 2 - vhi k (rg a i)) else 0) ≤ …
    refine add_le_add (add_le_add (add_le_add (add_le_add le_rfl (sum_le_sum fun t ht => ?_)) (sum_le_sum fun k hk => mul_le_mul_of_nonneg_left (h.sum _ (pos k hk)) (H.2.1.1 k (mem_range.1 hk)).1)) ?_) ?_ <;> split_ifs with e <;> try exact le_rfl
    --> t : ℕ;  ht : t ∈ range (nU1 + nU2);  e : uA t = a
    --> ⊢ gl (uc 0 t) (fa (uf t)) a i (rg a i) (rg a (i + 1)) ≤ uc 0 t * fr (uf t) x
    · have z := (ua t (mem_range.1 ht)).2
      --> z : ∀ k < 3, zi (fl (uf t) k) = cI (uA t) k
      rw [fr, show fC (uf t) = cR a by simp only [fC, zc, z 0 l0, z 1 l1, z 2 l2, e, cR]]
      --> ⊢ gl (uc 0 t) (fa (uf t)) a i (rg a i) (rg a (i + 1)) ≤ uc 0 t * rexp (-fa (uf t) * ‖x - cR a‖ ^ 2)
      exact h.gl _ (O.1 _ (O.2.1.1 t (mem_range.1 ht))).2.1
    --> e : a = 1  ⊢ ∑ m ∈ range nug, gl (-ugc 0 m) (uga m) a i (rg a i) (rg a (i + 1)) ≤ -Ug 0 x
    · subst e; rw [Ug, ← gsum_neg, ← cR_eq (by omega)]; /-> ha : 1 ∈ range 7;  c1 : 0 ≤ weps 1;  c2 : (if 1 < 6 then nZ 1 else 0) ≤ weps 1 * rinv 1 0;  c3 : ∀ i < rn 1 + 1, cub (if 1 < 6 then nZ 1 else 0) (weps 1) 1 i ≤ wlo 1 i;  h : In 1 i ‖x - cR 1‖  ⊢ ∑ m ∈ range nug, gl (-ugc 0 m) (uga m) 1 i (rg 1 i) (rg 1 (i + 1)) ≤ gsum nug (fun m => -ugc 0 m) uga ‖x - cR 1‖ -/ exact h.sum _ C.1.1
    --> e : a = 6
    --> ⊢ ∑ k ∈ range nvl, vlc k * max 0 (1 / 2 - vhi k (rg a i)) ≤ ∑ k ∈ range nvl, vlc k * (max (vk k x) (1 / 2) - vk k x)
    · subst e
      --> ha : 6 ∈ range 7;  c1 : 0 ≤ weps 6;  c2 : (if 6 < 6 then nZ 6 else 0) ≤ weps 6 * rinv 6 0
      --> c3 : ∀ i < rn 6 + 1, cub (if 6 < 6 then nZ 6 else 0) (weps 6) 6 i ≤ wlo 6 i;  h : In 6 i ‖x - cR 6‖
      --> ⊢ ∑ k ∈ range nvl, vlc k * max 0 (1 / 2 - vhi k (rg 6 i)) ≤ …
      refine sum_le_sum fun k hk => mul_le_mul_of_nonneg_left ?_ (H.2.1.1 k (mem_range.1 hk)).1
      --> k : ℕ;  hk : k ∈ range nvl  ⊢ max 0 (1 / 2 - vhi k (rg 6 i)) ≤ max (vk k x) (1 / 2) - vk k x
      have : vk k x ≤ vhi k (rg 6 i) := sum_le_sum fun a _ => sum_le_sum fun m hm => mul_le_mul (le_max_left _ _)
        (exp_le_exp.2 (mul_le_mul_of_nonpos_left (pow_le_pow_left₀ (le_max_left _ _) (max_le (norm_nonneg _) (by
          --> m : ℕ;  hm : m ∈ range nqv  ⊢ rg 6 i - cdist a 6 ≤ ‖x - cR a‖
          rw [← cdist_eq]; linarith only [h.2.1, norm_sub_le_norm_sub_add_norm_sub x (cR a) (cR 6)])) 2) (neg_nonpos.2 (pos k hk m (mem_range.1 hm)).le))) (exp_nonneg _) (le_max_right _ _)
      exact max_le (sub_nonneg.2 (le_max_left _ _)) (sub_le_sub (le_max_right _ _) this)
  --> k : ∑ i ∈ range 7, ((if i < 6 then nZ i else 0) / ‖x - cR i‖ - weps i * (1 / ‖x - cR i‖ ^ 2)) ≤ ∑ i ∈ range 7, (((wk i + ∑ t ∈ range (nU1 + nU2), if uA t = i then uc 0 t * fr (uf t) x else 0) + ∑ k ∈ range nvl, vlc k * gsum nqv (vmC i k) (vmA k) ‖x - cR i‖ + if i = 1 then -Ug 0 x else 0) + if i = 6 then ∑ k ∈ range nvl, vlc k * (max (vk k x) (1 / 2) - vk k x) else 0)
  simp only [sum_add_distrib, sum_sub_distrib, mul_sub] at k
  rw [sum_comm (t := range (nU1 + nU2)), sum_comm (t := range nvl), sum_congr (s₁ := range (nU1 + nU2)) rfl fun t ht => by rw [sum_ite_eq, if_pos (mem_range.2 (ua t (mem_range.1 ht)).1)],
    sum_ite_eq', sum_ite_eq', if_pos (by decide), if_pos (by decide), sum_range_succ, if_neg (lt_irrefl _), zero_div,
    sum_congr (s₁ := range 6) rfl fun a ha => by rw [if_pos (mem_range.1 ha), cR_eq (mem_range.1 ha)]] at k
  --> k : ∑ a ∈ range 6, nZ a / ‖x - nR a‖ + 0 - ∑ x_1 ∈ range 7, weps x_1 * (1 / ‖x - cR x_1‖ ^ 2) ≤ ∑ x ∈ range 7, wk x + ∑ t ∈ range (nU1 + nU2), uc 0 t * fr (uf t) x + ∑ y ∈ range nvl, ∑ x_1 ∈ range 7, vlc y * gsum nqv (vmC x_1 y) (vmA y) ‖x - cR x_1‖ + -Ug 0 x + (∑ x_1 ∈ range nvl, vlc x_1 * max (vk x_1 x) (1 / 2) - ∑ x_1 ∈ range nvl, vlc x_1 * vk x_1 x)
  simp only [← mul_sum, ← vk.eq_1] at k
  --> k : … ≤ … + … + -Ug 0 x + (∑ x_1 ∈ range nvl, vlc x_1 * max (vk x_1 x) (1 / 2) - ∑ x_1 ∈ range nvl, vlc x_1 * vk x_1 x)
  rw [show vnuc nuclei x = -∑ a ∈ range 6, nZ a / ‖x - nR a‖ by rw [vnuc, nuclei_eq, sum_nucleiOf]; rfl, vmf]; /-> ⊢ 0 ≤ -∑ a ∈ range 6, nZ a / ‖x - nR a‖ + ∑ k ∈ range nvl, vlc k * max (vk k x) (1 / 2) - Ug 0 x + ∑ a ∈ range 7, wk a + … + … -/ linarith only [k]

include C O H in
theorem pot_low (x : Space) (hx : ∀ a, x ≠ cR a) : 0 ≤ vnuc nuclei x + vmf x - Ug sd x + ∑ a ∈ range 7, wk a +
    ∑ a ∈ range 7, weps a * (1 / ‖x - cR a‖ ^ 2) + ∑ t ∈ range (nU1 + nU2), uc sd t * fr (uf t) x := by
  obtain ⟨m, hm⟩ := Nat.exists_eq_add_of_le (O.2.1.2.2.1.trans (Nat.le_add_right _ nU2))
  --> m : ℕ;  hm : nU1 + nU2 = nug + m
  have e : ∀ sd, ∑ t ∈ range (nU1 + nU2), uc sd t * fr (uf t) x = Ug sd x + ∑ t ∈ range m, uc0 (nug + t) * fr (uf (nug + t)) x := fun sd => by
    --> ⊢ ∑ t ∈ range (nU1 + nU2), uc sd t * fr (uf t) x = Ug sd x + ∑ t ∈ range m, uc0 (nug + t) * fr (uf (nug + t)) x
    rw [hm, sum_range_add, Ug, gsum]
    --> ⊢ ∑ x_1 ∈ range nug, uc sd x_1 * fr (uf x_1) x + ∑ x_1 ∈ range m, uc sd (nug + x_1) * fr (uf (nug + x_1)) x = ∑ i ∈ range nug, ugc sd i * rexp (-uga i * ‖x - nR 1‖ ^ 2) + …
    refine congrArg₂ _ (sum_congr rfl fun t ht => ?_) (sum_congr rfl fun t _ => by rw [uc, if_neg (by omega)])
    --> t : ℕ;  ht : t ∈ range nug  ⊢ uc sd t * fr (uf t) x = ugc sd t * rexp (-uga t * ‖x - nR 1‖ ^ 2)
    rw [mem_range] at ht
    --> ht : t < nug
    obtain ⟨e, f⟩ := H.2.2.2.2.2.2.2.2.2.2.2.1 t ht
    --> e : uA t = 1;  f : fa (uf t) = uga t
    have z := (H.2.2.1.1 t (by omega)).2
    --> z : ∀ k < 3, zi (fl (uf t) k) = cI (uA t) k
    rw [uc, if_pos ht, fr, f, ← cR_eq (by omega), show fC (uf t) = cR 1 by simp only [fC, zc, z 0 l0, z 1 l1, z 2 l2, e, cR]]
  linarith only [pot_low0 C O H x hx, e 0, e sd]

include C G O H in
theorem one_glob (hs : sd < 2) {u} (hu : Test u) : Oform sd u + ∑ p ∈ range gM, ∑ q ∈ range gM, gxh sd p q * ((∫ y, orb p y * u y) * ∫ y, orb q y * u y) ≤
    (∫ y, 1 * gradSq u y) / 2 + (∫ y, (vnuc nuclei y + vmf y) * u y ^ 2) + (oe1 + oe2 + ∑ a ∈ range 7, wk a + |wex sd|) * ∫ y, u y ^ 2 := by
  obtain ⟨v, x, x1, x3, hx, k1⟩ := one_low G O hs hu.trial
  --> v x : ℕ → ℝ;  x1 : ∀ i ∈ range n1, lin n1 (oP sd i) x = v i;  x3 : ∀ (j : ℕ), v (n1 + nF + j) = x j
  --> hx : ∀ i < n1, ∫ (y : Space), phi i y * u y = lin n1 (pS i) x
  --> k1 : 2 * ∑ i ∈ range n1, (lin (n1 + nF) (fun a => oN sd a i) v + (oe1 + oe2) * v i) * (lin n1 (pS i) x - lin n1 (pS i) v) + quad n1 (oA sd) v + ∑ j ∈ range nF, osc (n1 + j) * v (n1 + j) ^ 2 - quad (n1 + nF) (oB sd) v ≤ (okap * kin u u + (oe1 + oe2) * ∫ (y : Space), u y * u y) - ∑ t ∈ range (nU1 + nU2), uc sd t * pot (uf t) u u
  obtain ⟨gp, p, -⟩ := H.2.2.2.2.2.2.2.2
  --> gp : ∀ i < ngp, gfp i < n1 ∧ ∀ k < 3, za (pl (gfp i) k) = gfa i ∧ zi (pl (gfp i) k) = 1 ∧ zl (pl (gfp i) k) = 0
  --> p : ∀ sd < 2, psd (n1 + nF + n1) fun a b => (if a < n1 + nF ∧ b < n1 + nF then oM2 sd a b else 0) + oM3 sd a b - if a < n1 + nF ∨ b < n1 + nF then 0 else gReq sd (a - (n1 + nF)) (b - (n1 + nF))
  have k2 : 0 ≤ quad _ _ v := p sd hs v
  --> k2 : 0 ≤ quad (n1 + nF + n1) (fun a b => (if a < n1 + nF ∧ b < n1 + nF then oM2 sd a b else 0) + oM3 sd a b - if a < n1 + nF ∨ b < n1 + nF then 0 else gReq sd (a - (n1 + nF)) (b - (n1 + nF))) v
  rw [quad_sub, quad_add, quad_pad, quad_end, oM2_eq, oM3_eq x1 x3] at k2
  --> k2 : 0 ≤ quad (n1 + nF) (oM1 sd) v + 2 * ∑ i ∈ range n1, (lin (n1 + nF) (fun a => oN sd a i) v + (oe1 + oe2) * v i) * (lin n1 (pS i) x - lin n1 (pS i) v) - quad n1 (gReq sd) fun j => v (n1 + nF + j)
  simp only [x3] at k2; unfold oM1 at k2
  --> k2 : 0 ≤ quad (n1 + nF) (fun a b => ((if a < n1 ∧ b < n1 then oA sd a b else 0) + if a = b then if a < n1 then 0 else osc a else 0) - oB sd a b) v + … - quad n1 (gReq sd) fun j => x j
  rw [quad_sub, quad_add, quad_diagonal, quad_pad, sum_range_add, sum_eq_zero fun i h => by rw [if_pos (mem_range.1 h), zero_mul]] at k2
  --> k2 : 0 ≤ quad n1 (oA sd) v + (0 + ∑ x ∈ range nF, (if n1 + x < n1 then 0 else osc (n1 + x)) * v (n1 + x) ^ 2) - quad (n1 + nF) (oB sd) v + … - quad n1 (gReq sd) fun j => x j
  simp only [add_lt_iff_neg_left, not_lt_zero, if_false] at k2
  --> k2 : 0 ≤ quad n1 (oA sd) v + (0 + ∑ x ∈ range nF, osc (n1 + x) * v (n1 + x) ^ 2) - quad (n1 + nF) (oB sd) v + … - quad n1 (gReq sd) fun j => x j
  have e1 : ∀ p, lin n1 (gPS p) x = ∫ y, orb p y * u y := fun p => by
    --> p : ℕ  ⊢ lin n1 (gPS p) x = ∫ (y : Space), orb p y * u y
    refine Eq.trans ?_ (bil_ov.left (n := n2) (gU p) hu.trial fun a h => trial_phi G a (h.trans_le G.1.1)).symm
    --> ⊢ lin n1 (gPS p) x = ∑ i ∈ range n2, gU p i * ∫ (x : Space), phi i x * u x
    unfold gPS; rw [lin_sum]; /-> ⊢ ∑ a ∈ range n2, lin n1 (fun a_1 => gU p a * pS a a_1) x = … -/ exact sum_congr rfl fun i h => by rw [lin_mul, hx i ((mem_range.1 h).trans_le G.1.1)]
  have e2 : ∀ p, lin n1 (gGS p) x = ∫ y, Gf p y * u y := fun p => by
    --> p : ℕ  ⊢ lin n1 (gGS p) x = ∫ (y : Space), Gf p y * u y
    have : ∀ y, Gf p y = ∑ i ∈ range ngp, gfc p i * phi (gfp i) y := fun y => by
      --> y : Space  ⊢ Gf p y = ∑ i ∈ range ngp, gfc p i * phi (gfp i) y
      rw [Gf, gsum]; refine sum_congr rfl fun i h => ?_
      --> i : ℕ;  h : i ∈ range ngp  ⊢ gfc p i * rexp (-gfa i * ‖y - nR 1‖ ^ 2) = gfc p i * phi (gfp i) y
      obtain ⟨a, b⟩ := gp i (mem_range.1 h)
      --> a : gfp i < n1
      --> b : ∀ k < 3, za (pl (gfp i) k) = gfa i ∧ zi (pl (gfp i) k) = 1 ∧ zl (pl (gfp i) k) = 0
      simp only [phi_eq G a, gauss_sp, lnf, Gaussian.line, zc, b 0 l0, b 1 l1, b 2 l2, pow_zero, one_mul]; /-> ⊢ gfc p i * (rexp (-gfa i * (y.ofLp 0 - (nR 1).ofLp 0) ^ 2) * rexp (-gfa i * (y.ofLp 1 - (nR 1).ofLp 1) ^ 2) * rexp (-gfa i * (y.ofLp 2 - (nR 1).ofLp 2) ^ 2)) = gfc p i * (rexp (-gfa i * (y.ofLp 0 - coord 1) ^ 2) * rexp (-gfa i * (y.ofLp 1 - coord 1) ^ 2) * rexp (-gfa i * (y.ofLp 2 - coord 1) ^ 2)) -/ rfl
    simp only [this]
    --> ⊢ lin n1 (gGS p) x = ∫ (y : Space), (∑ i ∈ range ngp, gfc p i * phi (gfp i) y) * u y
    refine Eq.trans ?_ (bil_ov.left (gfc p) hu.trial fun i h => trial_phi G _ (gp i h).1).symm
    --> ⊢ lin n1 (gGS p) x = ∑ i ∈ range ngp, gfc p i * ∫ (x : Space), phi (gfp i) x * u x
    unfold gGS; rw [lin_sum]; /-> ⊢ ∑ a ∈ range ngp, lin n1 (fun a_1 => gfc p a * pS (gfp a) a_1) x = … -/ exact sum_congr rfl fun i h => by rw [lin_mul, hx _ (gp i (mem_range.1 h)).1]
  have e3 : quad n1 (gReq sd) x = ∑ p ∈ range gM, ∑ q ∈ range gM, gxh sd p q * ((∫ y, orb p y * u y) * ∫ y, orb q y * u y) + ∑ a ∈ range ngf, ∑ b ∈ range ngf, gF sd a b * ((∫ y, Gf a y * u y) * ∫ y, Gf b y * u y) - |wex sd| * quad n1 (fun a b => pS a b) x := by
    unfold gReq gHS; /-> ⊢ quad n1 (fun a b => ∑ p ∈ range gM, gPS p a * ∑ q ∈ range gM, gxh sd p q * gPS q b + ∑ p ∈ range ngf, ∑ q ∈ range ngf, gF sd p q * (gGS p a * gGS q b) - |wex sd| * pS a b) x = … -/ simp only [quad_sub, quad_add, quad_sum, quad_mul, quad_lin, lin_sum, lin_mul, e1, e2, mul_sum, mul_left_comm _ (gxh sd _ _)]
  have r2 : Rapid fun y => u y ^ 2 := by simpa only [sq] using hu.rapid.mul_slow hu.slow
  have i1 := (((weight_vnuc (nuc := nuclei)).add (slow_vmf H).weight).mul_rapid r2).integrable
  --> i1 : Integrable (fun x => (vnuc nuclei x + vmf x) * u x ^ 2) volume
  have i2 : Integrable fun y => Ug sd y * u y ^ 2 := imul (trial_gsum C.1.1 _).rapid r2
  have i3 := r2.integrable.const_mul (∑ a ∈ range 7, wk a)
  --> i3 : Integrable (fun x => (∑ a ∈ range 7, wk a) * u x ^ 2) volume
  have i4 := fun a (_ : a ∈ range 7) => (Weight.mul_rapid (by fun_prop : Weight fun y => 1 / ‖y - cR a‖ ^ 2) r2).integrable.const_mul (weps a)
  --> i4 : ∀ a ∈ range 7, Integrable (fun x => weps a * (1 / ‖x - cR a‖ ^ 2 * u x ^ 2)) volume
  have i5 := fun t (h : t ∈ range (nU1 + nU2)) => (imul (trial_fr O _ (O.2.1.1 t (mem_range.1 h))).rapid r2).const_mul (uc sd t)
  --> i5 : ∀ t ∈ range (nU1 + nU2), Integrable (fun x => uc sd t * (fr (uf t) x * u x ^ 2)) volume
  have i6 := (i1.fun_add i3).fun_add (integrable_finsetSum _ i4)
  --> i6 : Integrable (fun i => (vnuc nuclei i + vmf i) * u i ^ 2 + (∑ a ∈ range 7, wk a) * u i ^ 2 + ∑ i_1 ∈ range 7, weps i_1 * (1 / ‖i - cR i_1‖ ^ 2 * u i ^ 2)) volume
  have k3 := integral_mono_ae i2 (i6.fun_add (integrable_finsetSum _ i5)) ((ae_all_iff.2 fun a => volume.ae_ne (cR a)).mono fun y h => by
    --> y : Space;  h : ∀ (i : ℕ), y ≠ cR i
    --> ⊢ (fun y => Ug sd y * u y ^ 2) y ≤ (fun i => (vnuc nuclei i + vmf i) * u i ^ 2 + (∑ a ∈ range 7, wk a) * u i ^ 2 + ∑ i_1 ∈ range 7, weps i_1 * (1 / ‖i - cR i_1‖ ^ 2 * u i ^ 2) + ∑ i_1 ∈ range (nU1 + nU2), uc sd i_1 * (fr (uf i_1) i * u i ^ 2)) y
    simp only [← mul_assoc, ← sum_mul]; /-> ⊢ Ug sd y * u y ^ 2 ≤ (vnuc nuclei y + vmf y) * u y ^ 2 + (∑ a ∈ range 7, wk a) * u y ^ 2 + (∑ i ∈ range 7, weps i * (1 / ‖y - cR i‖ ^ 2)) * u y ^ 2 + (∑ i ∈ range (nU1 + nU2), uc sd i * fr (uf i) y) * u y ^ 2 -/ linarith only [mul_nonneg (pot_low (sd := sd) C O H y h) (sq_nonneg (u y))])
  --> k3 : ∫ (x : Space), Ug sd x * u x ^ 2 ≤ ∫ (x : Space), (vnuc nuclei x + vmf x) * u x ^ 2 + (∑ a ∈ range 7, wk a) * u x ^ 2 + ∑ i ∈ range 7, weps i * (1 / ‖x - cR i‖ ^ 2 * u x ^ 2) + ∑ i ∈ range (nU1 + nU2), uc sd i * (fr (uf i) x * u x ^ 2)
  rw [integral_add i6 (integrable_finsetSum _ i5), integral_add (i1.fun_add i3) (integrable_finsetSum _ i4), integral_add i1 i3, integral_finsetSum _ i4, integral_finsetSum _ i5] at k3
  --> k3 : ∫ (x : Space), Ug sd x * u x ^ 2 ≤ (((∫ (a : Space), (vnuc nuclei a + vmf a) * u a ^ 2) + ∫ (a : Space), (∑ a ∈ range 7, wk a) * u a ^ 2) + ∑ i ∈ range 7, ∫ (a : Space), weps i * (1 / ‖a - cR i‖ ^ 2 * u a ^ 2)) + ∑ i ∈ range (nU1 + nU2), ∫ (a : Space), uc sd i * (fr (uf i) a * u a ^ 2)
  simp only [integral_const_mul] at k3
  --> k3 : ∫ (x : Space), Ug sd x * u x ^ 2 ≤ ((… + (∑ a ∈ range 7, wk a) * ∫ (a : Space), u a ^ 2) + ∑ x ∈ range 7, weps x * ∫ (a : Space), 1 / ‖a - cR x‖ ^ 2 * u a ^ 2) + ∑ x ∈ range (nU1 + nU2), uc sd x * ∫ (a : Space), fr (uf x) a * u a ^ 2
  have k4 := sum_le_sum (s := range 7) fun a h => mul_le_mul_of_nonneg_left (hardy hu (cR a)) (H.2.2.1.2.2 a (mem_range.1 h)).1
  --> k4 : ∑ i ∈ range 7, weps i * ∫ (x : Space), 1 / ‖x - cR i‖ ^ 2 * u x ^ 2 ≤ ∑ i ∈ range 7, weps i * (4 * ∫ (x : Space), gradSq u x)
  have k5 := mul_le_mul_of_nonneg_right H.2.2.1.2.1 (by unfold gradSq; positivity : 0 ≤ ∫ y, gradSq u y)
  --> k5 : (okap + 4 * ∑ a ∈ range 7, weps a) * ∫ (y : Space), gradSq u y ≤ 1 / 2 * ∫ (y : Space), gradSq u y
  rw [← sum_mul] at k4; rw [← kin_self hu.trial] at k1; simp only [pot, ← sq (u _)] at k1
  --> k4 : … ≤ (∑ i ∈ range 7, weps i) * (4 * ∫ (x : Space), gradSq u x)
  --> k1 : … ≤ ((okap * ∫ (x : Space), gradSq u x) + (oe1 + oe2) * ∫ (y : Space), u y ^ 2) - ∑ x ∈ range (nU1 + nU2), uc sd x * ∫ (x_1 : Space), fr (uf x) x_1 * u x_1 ^ 2
  have k6 : quad n1 (fun a b => pS a b) x ≤ ∫ y, u y ^ 2 := by
    have tp := trial_phi G
    --> tp : ∀ i < n1, Trial (phi i)
    have q := bil_ov.sq (trial_comb (fun i => -x i) tp) hu.trial
    --> q : ∫ (x_1 : Space), (fun x_2 => ∑ i ∈ range n1, -x i * phi i x_2 + u x_2) x_1 * (fun x_2 => ∑ i ∈ range n1, -x i * phi i x_2 + u x_2) x_1 = ((∫ (x_1 : Space), (∑ i ∈ range n1, -x i * phi i x_1) * ∑ i ∈ range n1, -x i * phi i x_1) + 2 * ∫ (x_1 : Space), (∑ i ∈ range n1, -x i * phi i x_1) * u x_1) + ∫ (x : Space), u x * u x
    have q1 := bil_ov.quad (fun i => -x i) tp
    --> q1 : ∫ (x_1 : Space), (fun x_2 => ∑ i ∈ range n1, -x i * phi i x_2) x_1 * (fun x_2 => ∑ i ∈ range n1, -x i * phi i x_2) x_1 = quad n1 (fun i j => ∫ (x : Space), phi i x * phi j x) fun i => -x i
    have q2 := bil_ov.left (fun i => -x i) hu.trial tp
    --> q2 : ∫ (x_1 : Space), (fun x_2 => ∑ i ∈ range n1, -x i * phi i x_2) x_1 * u x_1 = ∑ i ∈ range n1, -x i * ∫ (x : Space), phi i x * u x
    rw [quad_congr (B := fun a b => pS a b) fun i a j b => pS_eq G a b] at q1
    --> q1 : … = quad n1 (fun a b => pS a b) fun i => -x i
    rw [sum_congr (s₁ := range n1) (f := fun i => -x i * ∫ y, phi i y * u y) rfl fun i h => by rw [hx i (mem_range.1 h)]] at q2
    --> q2 : … = ∑ i ∈ range n1, -x i * lin n1 (pS i) x
    rw [q1, q2] at q
    --> q : … = (quad n1 (fun a b => pS a b) fun i => -x i) + 2 * ∑ i ∈ range n1, -x i * lin n1 (pS i) x + ∫ (x : Space), u x * u x
    have := (integral_nonneg fun _ => mul_self_nonneg _).trans_eq q
    --> this : 0 ≤ (quad n1 (fun a b => pS a b) fun i => -x i) + 2 * ∑ i ∈ range n1, -x i * lin n1 (pS i) x + ∫ (x : Space), u x * u x
    simp only [quad, lin, neg_mul, mul_neg, neg_neg, sum_neg_distrib, sq, mul_assoc, ← mul_sum] at this ⊢; /-> this : 0 ≤ ∑ x_1 ∈ range n1, x x_1 * ∑ i ∈ range n1, pS x_1 i * x i + -(2 * ∑ x_1 ∈ range n1, x x_1 * ∑ i ∈ range n1, pS x_1 i * x i) + ∫ (x : Space), u x * u x  ⊢ ∑ x_1 ∈ range n1, x x_1 * ∑ i ∈ range n1, pS x_1 i * x i ≤ ∫ (y : Space), u y * u y -/ linarith only [this]
  simp only [one_mul, Oform]; /-> ⊢ (∫ (y : Space), Ug sd y * u y ^ 2) + ∑ a ∈ range ngf, ∑ b ∈ range ngf, gF sd a b * ((∫ (y : Space), Gf a y * u y) * ∫ (y : Space), Gf b y * u y) + … ≤ ((∫ (y : Space), gradSq u y) / 2 + …) + … -/ linarith only [k1, k2, k3, k4, k5, e3, mul_le_mul_of_nonneg_left k6 (abs_nonneg (wex sd))]

include C G O H in
theorem lower (h0 : 0 < gM) (hs : sd < 2) {ψ} (st : (molecule 14 7 nuclei).IsState ψ) : Elow sd + ∑ i, Omean sd ψ i + 1.002 * g2l sd * Gam ψ orb 0 0 0 0 ≤ (molecule 14 7 nuclei).energy ψ := by
  have t : Test ψ := ⟨st.1, st.2.1⟩
  have n1 := st.2.2.2
  --> n1 : ∫ (x : Fin 14 → Space), ψ x ^ 2 = 1
  have r2 : Rapid fun y => ψ y ^ 2 := by simpa only [sq] using t.rapid.mul_slow t.slow
  have wv := (weight_vnuc (nuc := nuclei)).add (slow_vmf H).weight
  --> wv : Weight fun x => vnuc nuclei x + vmf x
  have k1 := sum_le_sum (s := univ) fun (i : Fin 14) _ => ((lifts_O (s := sd) C t i).add ((Slice.one i).lifts_matrix (t := range gM) t.rapid (fun p _ => (trial_orb G p).weight) (gxh sd))).le
    ((((lifts_gradSq t i (.const 1)).div_const 2).add ((Slice.one i).lifts_mean t.rapid wv)).add (((Slice.one i).lifts_sq t.rapid).const_mul (oe1 + oe2 + ∑ a ∈ range 7, wk a + |wex sd|)))
    fun x => one_glob C G O H hs ((Slice.one i).test t x)
  --> k1 : ∑ i, (Omean sd ψ i + ∑ a ∈ range gM, ∑ b ∈ range gM, gxh sd a b * (Slice.one i).rdm ψ (orb a) (orb b)) ≤ ∑ i, (((∫ (x : Config 14), 1 * gradSqOf i ψ x) / 2 + ∫ (x : Config 14), (vnuc nuclei ((Slice.one i).get x) + vmf ((Slice.one i).get x)) * ψ x ^ 2) + (oe1 + oe2 + ∑ a ∈ range 7, wk a + |wex sd|) * ∫ (x : Config 14), ψ x ^ 2)
  simp only [Slice.one_rdm, Slice.one_get, one_mul, n1, sum_add_distrib, sum_const, card_univ, Fintype.card_fin, nsmul_eq_mul, Nat.cast_ofNat] at k1
  --> k1 : ∑ x, Omean sd ψ x + ∑ x, ∑ x_1 ∈ range gM, ∑ x_2 ∈ range gM, gxh sd x_1 x_2 * rdm₁ ψ x (orb x_1) (orb x_2) ≤ (∑ x, (∫ (x_1 : Config 14), gradSqOf x ψ x_1) / 2 + ∑ x, ∫ (x_1 : Config 14), (vnuc nuclei (x_1 x) + vmf (x_1 x)) * ψ x_1 ^ 2) + 14 * (… * 1)
  obtain ⟨p1, p2, p3, p4, p5, p6⟩ := H.2.2.2.2.2.2.1 sd hs
  --> p1 : psd (gM * gM) fun i j => gxQ sd (i / gM) (i % gM) (j / gM) (j % gM)
  --> p2 : psd (gM * gM) fun i j => gx1 sd (i / gM) (i % gM) (j / gM) (j % gM)
  --> p3 : psd (gM * gM) fun i j => gx2 sd (i / gM) (i % gM) (j / gM) (j % gM)
  --> p4 : psd gM fun i j => gxD sd i j;  p5 : psd gM fun i j => gxM sd i j
  --> p6 : psd gM fun i j => gxH sd i j
  have k2 : 0 ≤ S4 gM (fun p q r t => gxW sd p q r t * Gam ψ orb p q r t) + S2 gM (fun p r => gxh sd p r * gam ψ orb p r) + gxc sd :=
    (conds st.2.2.1 t.rapid n1 (fun p _ => (trial_orb G p).rapid) (orb_on G H).overlap).cert (Z := gxZ sd) (XQ := gxQ sd) (X1 := gx1 sd) (X2 := gx2 sd) (gxT sd) p1 p2 p3 p4 p5 p6
  have k3 := sum_le_sum (s := univ) fun (i : Fin 14) _ => sum_le_sum (s := univ.filter (· ≠ i)) fun j hj => bazley G H hs t (Ne.symm (mem_filter.1 hj).2)
  --> k3 : (∑ i, ∑ i_1 with i_1 ≠ i, 2 * S4 gM fun p q r s => gxV sd p q r s * rdm₂ ψ i i_1 (fun y => orb p (y 0) * orb q (y 1)) fun y => orb r (y 0) * orb s (y 1)) ≤ ∑ i, ∑ i_1 with i_1 ≠ i, ∫ (x : Config 14), Om (x i - x i_1) * ψ x ^ 2
  have sw : ∀ (s : Finset (Fin 14)) (f : Fin 14 → ℕ → ℝ), ∑ a ∈ s, ∑ p ∈ range gM, f a p = ∑ p ∈ range gM, ∑ a ∈ s, f a p := fun _ _ => sum_comm
  simp only [S4, sw, ← mul_sum] at k1 k3
  --> k1 : ∑ x, Omean sd ψ x + ∑ x ∈ range gM, ∑ x_1 ∈ range gM, gxh sd x x_1 * ∑ i, rdm₁ ψ i (orb x) (orb x_1) ≤ …
  --> k3 : (2 * ∑ x ∈ range gM, ∑ x_1 ∈ range gM, ∑ x_2 ∈ range gM, ∑ x_3 ∈ range gM, gxV sd x x_1 x_2 x_3 * ∑ i, ∑ i_1 with i_1 ≠ i, rdm₂ ψ i i_1 (fun y => orb x (y 0) * orb x_1 (y 1)) fun y => orb x_2 (y 0) * orb x_3 (y 1)) ≤ …
  have e4 : S4 gM (fun p q r t => gxV sd p q r t * Gam ψ orb p q r t) = S4 gM (fun p q r t => gxW sd p q r t * Gam ψ orb p q r t) + 1.002 * g2l sd * Gam ψ orb 0 0 0 0 := by
    simp only [gxV, add_mul, S4_add, mul_assoc (1.002 * g2l sd), S4_mul, S4_kd h0]
  generalize Gam ψ orb 0 0 0 0 = z at e4 ⊢
  --> z : ℝ;  e4 : … = … + 1.002 * g2l sd * z
  --> ⊢ Elow sd + ∑ i, Omean sd ψ i + 1.002 * g2l sd * z ≤ (molecule 14 7 nuclei).energy ψ
  simp only [S4, S2, Gam, gam] at k2 e4
  --> k2 : 0 ≤ (∑ p ∈ range gM, ∑ q ∈ range gM, ∑ r ∈ range gM, ∑ s ∈ range gM, gxW sd p q r s * ∑ i, ∑ j with j ≠ i, rdm₂ ψ i j (fun y => orb p (y 0) * orb q (y 1)) fun y => orb r (y 0) * orb s (y 1)) + ∑ p ∈ range gM, ∑ q ∈ range gM, gxh sd p q * ∑ i, rdm₁ ψ i (orb p) (orb q) + gxc sd
  --> e4 : (∑ p ∈ range gM, ∑ q ∈ range gM, ∑ r ∈ range gM, ∑ s ∈ range gM, gxV sd p q r s * ∑ i, ∑ j with j ≠ i, rdm₂ ψ i j (fun y => orb p (y 0) * orb q (y 1)) fun y => orb r (y 0) * orb s (y 1)) = (∑ p ∈ range gM, ∑ q ∈ range gM, ∑ r ∈ range gM, ∑ s ∈ range gM, gxW sd p q r s * ∑ i, ∑ j with j ≠ i, rdm₂ ψ i j (fun y => orb p (y 0) * orb q (y 1)) fun y => orb r (y 0) * orb s (y 1)) + 1.002 * g2l sd * z
  have i1 := fun (i : Fin 14) (_ : i ∈ univ) => ((weight_at wv i).mul_rapid r2).integrable
  --> i1 : ∀ i ∈ univ, Integrable (fun x => (vnuc nuclei (x i) + vmf (x i)) * ψ x ^ 2) volume
  have i2 := fun (i : Fin 14) j (_ : j ∈ univ.filter (· ≠ i)) => (((weight_Om H).comp (by fun_prop : Onto fun x : Config 14 => x i - x j)).mul_rapid r2).integrable
  --> i2 : ∀ (i j : Fin 14), j ∈ {x | x ≠ i} → Integrable (fun x => Om (x i - x j) * ψ x ^ 2) volume
  have i3 := fun (i : Fin 14) (_ : i ∈ univ) => integrable_finsetSum _ (i2 i)
  --> i3 : ∀ i ∈ univ, Integrable (fun a => ∑ i_1 with i_1 ≠ i, Om (a i - a i_1) * ψ a ^ 2) volume
  have i4 := (integrable_finsetSum _ i3).div_const 2
  --> i4 : Integrable (fun x => (∑ i, ∑ i_1 with i_1 ≠ i, Om (x i - x i_1) * ψ x ^ 2) / 2) volume
  have i5 := r2.integrable.const_mul (Enn - 91 * wc - ∑ k ∈ range nvl, vlc k * (vD k / 2 + 7))
  --> i5 : Integrable (fun x => (Enn - 91 * wc - ∑ k ∈ range nvl, vlc k * (vD k / 2 + 7)) * ψ x ^ 2) volume
  have reg := regular_molecule 14 7 nuclei
  --> reg : Regular (molecule 14 7 nuclei)
  have k4 := integral_mono (((integrable_finsetSum _ i1).fun_add i4).fun_add i5) (reg.weight.mul_rapid r2).integrable fun x => by
    --> x : Config 14
    --> ⊢ ∑ i, (vnuc nuclei (x i) + vmf (x i)) * ψ x ^ 2 + (∑ i, ∑ i_1 with i_1 ≠ i, Om (x i - x i_1) * ψ x ^ 2) / 2 + (Enn - 91 * wc - ∑ k ∈ range nvl, vlc k * (vD k / 2 + 7)) * ψ x ^ 2 ≤ (molecule 14 7 nuclei).potential x * ψ x ^ 2
    have a := sum_le_sum (s := range nvl) fun k h => mul_le_mul_of_nonneg_left (onsager_k H (mem_range.1 h) x) (H.2.1.1 k (mem_range.1 h)).1
    --> a : ∑ i ∈ range nvl, vlc i * (∑ i_1, max (vk i (x i_1)) (1 / 2) - (vD i / 2 + 7)) ≤ ∑ i ∈ range nvl, vlc i * ∑ i_1, ∑ j < i_1, rexp (-vla i * ‖x i_1 - x j‖ ^ 2)
    simp only [mul_sub, sum_sub_distrib, mul_sum] at a
    --> a : ∑ x_1 ∈ range nvl, ∑ i, vlc x_1 * max (vk x_1 (x i)) (1 / 2) - ∑ x ∈ range nvl, vlc x * (vD x / 2 + 7) ≤ ∑ x_1 ∈ range nvl, ∑ x_2, ∑ i < x_2, vlc x_1 * rexp (-vla x_1 * ‖x x_2 - x i‖ ^ 2)
    have sw : ∀ (s : Finset (Fin 14)) (f : ℕ → Fin 14 → ℝ), ∑ p ∈ range nvl, ∑ a ∈ s, f p a = ∑ a ∈ s, ∑ p ∈ range nvl, f p a := fun _ _ => sum_comm
    simp only [sw] at a
    --> a : ∑ a, ∑ p ∈ range nvl, vlc p * max (vk p (x a)) (1 / 2) - … ≤ ∑ x_1, ∑ a < x_1, ∑ p ∈ range nvl, vlc p * rexp (-vla p * ‖x x_1 - x a‖ ^ 2)
    have b := sum_half (fun i j : Fin 14 => if j ≠ i then Om (x i - x j) else 0) (fun i j => by simp only [ne_comm (a := j), Om, norm_sub_rev (x i)]) (by simp)
    --> b : (∑ i, ∑ j < i, if j ≠ i then Om (x i - x j) else 0) = (∑ i, ∑ j, if j ≠ i then Om (x i - x j) else 0) / 2
    rw [sum_congr rfl fun i _ => sum_congr (s₁ := Iio i) rfl fun j h => if_pos (mem_Iio.1 h).ne] at b
    --> b : ∑ i, ∑ j < i, Om (x i - x j) = (∑ i, ∑ j, if j ≠ i then Om (x i - x j) else 0) / 2
    simp only [← sum_filter] at b
    --> b : ∑ i, ∑ j < i, Om (x i - x j) = (∑ x_1, ∑ a with a ≠ x_1, Om (x x_1 - x a)) / 2
    have c : ∑ i : Fin 14, ∑ _j ∈ Iio i, wc = 91 * wc := by
      simp only [sum_const, ← sum_smul]; rw [show ∑ i : Fin 14, #(Iio i) = 91 by decide]; /-> ⊢ 91 • wc = 91 * wc -/ simp
    simp only [← sum_mul]
    --> ⊢ (∑ i, (vnuc nuclei (x i) + vmf (x i))) * ψ x ^ 2 + (∑ i, ∑ i_1 with i_1 ≠ i, Om (x i - x i_1)) * ψ x ^ 2 / 2 + … ≤ …
    rw [← div_mul_eq_mul_div, ← b, ← add_mul, ← add_mul]
    --> ⊢ (∑ i, (vnuc nuclei (x i) + vmf (x i)) + ∑ i, ∑ j < i, Om (x i - x j) + …) * ψ x ^ 2 ≤ …
    refine mul_le_mul_of_nonneg_right ?_ (sq_nonneg _)
    --> ⊢ … + … ≤ (molecule 14 7 nuclei).potential x
    simp only [molecule, coulomb, Enn_eq, Om, gsum, vmf, vnuc, sum_add_distrib, sum_sub_distrib, sum_neg_distrib]; /-> ⊢ -∑ x_1, (List.map (fun n => n.1 / ‖x x_1 - n.2‖) nuclei).sum + ∑ x_1, ∑ k ∈ range nvl, vlc k * max (vk k (x x_1)) (1 / 2) + (∑ x_1, ∑ x_2 < x_1, 1 / ‖x x_1 - x x_2‖ + ∑ x, ∑ x < x, wc - ∑ x_1, ∑ x_2 < x_1, ∑ i ∈ range nvl, vlc i * rexp (-vla i * ‖x x_1 - x x_2‖ ^ 2)) + … ≤ ∑ x_1, ∑ j < x_1, 1 / ‖x x_1 - x j‖ - ∑ x_1, (List.map (fun n => n.1 / ‖x x_1 - n.2‖) nuclei).sum + Enn -/ linarith only [a, c]
  --> k4 : ∫ (x : Config 14), ∑ i, (vnuc nuclei (x i) + vmf (x i)) * ψ x ^ 2 + (∑ i, ∑ i_1 with i_1 ≠ i, Om (x i - x i_1) * ψ x ^ 2) / 2 + (Enn - 91 * wc - ∑ k ∈ range nvl, vlc k * (vD k / 2 + 7)) * ψ x ^ 2 ≤ ∫ (x : Config 14), (molecule 14 7 nuclei).potential x * ψ x ^ 2
  rw [integral_add ((integrable_finsetSum _ i1).fun_add i4) i5, integral_add (integrable_finsetSum _ i1) i4, integral_div, integral_finsetSum _ i1, integral_finsetSum _ i3, integral_const_mul, n1] at k4
  --> k4 : (∑ i, ∫ (a : Config 14), (vnuc nuclei (a i) + vmf (a i)) * ψ a ^ 2) + (∑ i, ∫ (a : Config 14), ∑ i_1 with i_1 ≠ i, Om (a i - a i_1) * ψ a ^ 2) / 2 + … * 1 ≤ …
  simp only [integral_finsetSum _ (i2 _)] at k4
  --> k4 : … + (∑ x, ∑ i with i ≠ x, ∫ (a : Config 14), Om (a x - a i) * ψ a ^ 2) / 2 + … ≤ …
  rw [energy_eq reg.weight t.trial, Elow]
  --> ⊢ Enn - 91 * wc - ∑ k ∈ range nvl, vlc k * (vD k / 2 + 7) - gxc sd - 14 * (oe1 + oe2 + ∑ a ∈ range 7, wk a + |wex sd|) + ∑ i, Omean sd ψ i + 1.002 * g2l sd * z ≤ ∑ i, (∫ (x : Config 14), gradSqOf i ψ x) / (2 * (molecule 14 7 nuclei).mass i) + ∫ (x : Fin 14 → Space), (molecule 14 7 nuclei).potential x * ψ x ^ 2
  simp only [show ∀ i, (molecule 14 7 nuclei).mass i = 1 from fun _ => rfl, mul_one]
  --> ⊢ … ≤ ∑ x, (∫ (x_1 : Config 14), gradSqOf x ψ x_1) / 2 + …
  linarith only [k1, k2, k3, k4, e4]
end W
end
end

-- Module Link
def Link.Facts : Prop :=
  (((0 : ℕ) < Numerics.«gM») ∧ (∀ «s» : ℕ, «s» < (2 : ℕ) → (((0 : ℝ) ≤ (Numerics.«g2l» «s»)) ∧ (((((Numerics.«Eup») - (Numerics.«Elow» «s»))) + (((Numerics.«g2l» «s») * ((Nat.cast (((182 : ℕ) * (501 : ℕ)) * (4 : ℕ)) : ℝ) * ((Numerics.«ldist» «s») + Numerics.«gdist»))))) ≤ ((Numerics.«Obound» «s»)))))) ∧
  True
section
noncomputable section
namespace W
open QM Finset Numerics Real
set_option maxHeartbeats 300000
set_option autoImplicit false
section
variable {E : Type} [NormedAddCommGroup E] [NormedSpace ℝ E] [MeasureSpace E] [BorelSpace E] [FiniteDimensional ℝ E] [(volume : Measure E).IsAddHaarMeasure]
theorem dist_sq {f g : E → ℝ} (a : Rapid f) (b : Rapid g) : ∫ x, (f x - g x) ^ 2 = (∫ x, f x * f x) + (∫ x, g x * g x) - 2 * ∫ x, f x * g x := by
  rw [← integral_const_mul, ← integral_add (imul a a) (imul b b), ← integral_sub ((imul a a).fun_add (imul b b)) ((imul a b).const_mul 2)]
  --> ⊢ ∫ (x : E), (f x - g x) ^ 2 = ∫ (a : E), f a * f a + g a * g a - 2 * (f a * g a)
  congr 1; funext x; /-> x : E  ⊢ (f x - g x) ^ 2 = f x * f x + g x * g x - 2 * (f x * g x) -/ ring
end
theorem near_pair {ψ : Config 14 → ℝ} (t : Test ψ) (n1 : ∫ x, ψ x ^ 2 = 1) {f g : ℕ → Space → ℝ} (a : Rapid (f 0)) (b : Rapid (g 0))
    (a1 : ∫ x, f 0 x * f 0 x = 1) (b1 : ∫ x, g 0 x * g 0 x = 1) : Gam ψ f 0 0 0 0 ≤ 1.002 * Gam ψ g 0 0 0 0 + 182 * (501 * 2 * ∫ x, (f 0 x - g 0 x) ^ 2) := by
  have ra : Rapid fun y : Config 2 => f 0 (y 0) * f 0 (y 1) := a.pair a
  have rb : Rapid fun y : Config 2 => g 0 (y 0) * g 0 (y 1) := b.pair b
  have e : ∀ {f g : Space → ℝ}, Rapid f → Rapid g → ∫ y : Config 2, f (y 0) * f (y 1) * (g (y 0) * g (y 1)) = (∫ x, f x * g x) * ∫ x, f x * g x := fun {f g} a b => by
    --> a✝ : Rapid (f✝ 0);  b✝ : Rapid (g✝ 0);  a1 : ∫ (x : Space), f✝ 0 x * f✝ 0 x = 1
    --> b1 : ∫ (x : Space), g✝ 0 x * g✝ 0 x = 1;  ra : Rapid fun y => f✝ 0 (y 0) * f✝ 0 (y 1)
    --> rb : Rapid fun y => g✝ 0 (y 0) * g✝ 0 (y 1);  f g : Space → ℝ;  a : Rapid f;  b : Rapid g
    --> ⊢ ∫ (y : Config 2), f (y 0) * f (y 1) * (g (y 0) * g (y 1)) = (∫ (x : Space), f x * g x) * ∫ (x : Space), f x * g x
    rw [(integral_two_particles (imul (a.pair a) (b.pair b))).1, ← integral_mul_const]; simp only [← integral_const_mul, Matrix.cons_val]
    --> ⊢ ∫ (y : Space) (z : Space), f y * f z * (g y * g z) = ∫ (a : Space) (a_1 : Space), f a * g a * (f a_1 * g a_1)
    congr 1; funext y; congr 1; funext z; /-> y z : Space  ⊢ f y * f z * (g y * g z) = f y * g y * (f z * g z) -/ ring
  have d : ∫ y : Config 2, (f 0 (y 0) * f 0 (y 1) - g 0 (y 0) * g 0 (y 1)) ^ 2 ≤ 2 * ∫ x, (f 0 x - g 0 x) ^ 2 := by
    rw [dist_sq ra rb, dist_sq a b, e a a, e a b, e b b, a1, b1]; /-> ⊢ 1 * 1 + 1 * 1 - 2 * ((∫ (x : Space), f 0 x * g 0 x) * ∫ (x : Space), f 0 x * g 0 x) ≤ 2 * (1 + 1 - 2 * ∫ (x : Space), f 0 x * g 0 x) -/ linarith only [sq_nonneg ((∫ x, f 0 x * g 0 x) - 1)]
  generalize ∫ x, (f 0 x - g 0 x) ^ 2 = δ at d ⊢
  --> δ : ℝ;  d : ∫ (y : Config 2), (f 0 (y 0) * f 0 (y 1) - g 0 (y 0) * g 0 (y 1)) ^ 2 ≤ 2 * δ
  --> ⊢ Gam ψ f 0 0 0 0 ≤ 1.002 * Gam ψ g 0 0 0 0 + 182 * (501 * 2 * δ)
  have k := sum_le_sum (s := univ) fun (i : Fin 14) _ => sum_le_sum (s := univ.filter (· ≠ i)) fun j hj =>
    show rdm₂ ψ i j (fun y => f 0 (y 0) * f 0 (y 1)) (fun y => f 0 (y 0) * f 0 (y 1)) ≤ 1.002 * rdm₂ ψ i j (fun y => g 0 (y 0) * g 0 (y 1)) (fun y => g 0 (y 0) * g 0 (y 1)) + 501 * 2 * δ by
      have inj := Slice.injective_pair (Ne.symm (mem_filter.1 hj).2)
      --> inj : Function.Injective ![i, j]
      have := ((Slice.several _ inj).lifts_overlaps t.rapid ra.weight ra.weight).le ((((Slice.several _ inj).lifts_overlaps t.rapid rb.weight rb.weight).const_mul 1.002).add
        (((Slice.several _ inj).lifts_sq t.rapid).const_mul (501 * 2 * δ))) fun x => by
          --> x : Config 14  ⊢ (long)
          have k : ∀ F G u : Config 2 → ℝ, Rapid F → Rapid G → Rapid u → ∫ y, (F y - G y) ^ 2 ≤ 2 * δ →
              (∫ y, F y * u y) * (∫ y, F y * u y) ≤ 1.002 * ((∫ y, G y * u y) * ∫ y, G y * u y) + 501 * 2 * δ * ∫ y, u y ^ 2 := fun F G u a b c d => by
            --> F G u : Config 2 → ℝ;  a : Rapid F;  b : Rapid G;  c : Rapid u
            --> d : ∫ (y : Config 2), (F y - G y) ^ 2 ≤ 2 * δ
            --> ⊢ (∫ (y : Config 2), F y * u y) * ∫ (y : Config 2), F y * u y ≤ 1.002 * ((∫ (y : Config 2), G y * u y) * ∫ (y : Config 2), G y * u y) + 501 * 2 * δ * ∫ (y : Config 2), u y ^ 2
            have cs := (cauchy_schwarz (a.sub b).memLp c.memLp).trans (mul_le_mul_of_nonneg_right d (integral_nonneg fun _ => sq_nonneg _))
            --> cs : (∫ (x : Config 2), (F x - G x) * u x) ^ 2 ≤ 2 * δ * ∫ (x : Config 2), u x ^ 2
            simp only [sub_mul] at cs; rw [integral_sub (imul a c) (imul b c)] at cs
            --> cs : ((∫ (a : Config 2), F a * u a) - ∫ (a : Config 2), G a * u a) ^ 2 ≤ 2 * δ * ∫ (x : Config 2), u x ^ 2
            linarith only [cs, sq_nonneg ((∫ y, F y * u y) - 1.002 * ∫ y, G y * u y)]
          exact k _ _ _ ra rb ((Slice.several _ inj).test t x).rapid d
      --> this : ((Slice.several ![i, j] inj).rdm ψ (fun y => f 0 (y 0) * f 0 (y 1)) fun y => f 0 (y 0) * f 0 (y 1)) ≤ (1.002 * (Slice.several ![i, j] inj).rdm ψ (fun y => g 0 (y 0) * g 0 (y 1)) fun y => g 0 (y 0) * g 0 (y 1)) + 501 * 2 * δ * ∫ (x : Config 14), ψ x ^ 2
      simpa only [Slice.pair_rdm, n1, mul_one] using this
  --> k : (∑ i, ∑ i_1 with i_1 ≠ i, rdm₂ ψ i i_1 (fun y => f 0 (y 0) * f 0 (y 1)) fun y => f 0 (y 0) * f 0 (y 1)) ≤ ∑ i, ∑ i_1 with i_1 ≠ i, ((1.002 * rdm₂ ψ i i_1 (fun y => g 0 (y 0) * g 0 (y 1)) fun y => g 0 (y 0) * g 0 (y 1)) + 501 * 2 * δ)
  have c : ∀ z : ℝ, ∑ i : Fin 14, ∑ _j ∈ univ.filter (· ≠ i), z = 182 * z := fun z => by simp [filter_ne']; /-> z : ℝ  ⊢ 14 * (13 * z) = 182 * z -/ ring
  simp only [sum_add_distrib, c] at k; simp only [← mul_sum] at k; /-> k : … ≤ (1.002 * ∑ i, ∑ i_1 with i_1 ≠ i, …) + 182 * (501 * 2 * δ) -/ exact k

variable (C : Com.Facts) (H : Grid.Facts) (G : Gs.Facts) (U : Up.Facts) (O : One.Facts) (L : Low.Facts) (K : Link.Facts)
include C H in
theorem ldist_le (s) : ∫ x, (ef s 0 x - Gf 0 x) ^ 2 ≤ ldist s := by
  have a0 : 0 < la0 := H.1.2.2.2.2.2.2.1
  have LLO := LL_le H
  --> LLO : LL ≤ LO
  have ig : Integrable fun x : Space => exp (-(2 * la0) * ‖x - Li‖ ^ 2) := Trial.integrable (by fun_prop (disch := positivity))
  have eg : ∫ x : Space, exp (-(2 * la0) * ‖x - Li‖ ^ 2) = √(π / (2 * la0)) ^ 3 := by
    rw [integral_sub_right_eq_self (fun x : Space => exp (-(2 * la0) * ‖x‖ ^ 2)), GaussianFourier.integral_rexp_neg_mul_sq_norm (by positivity), sqrt_eq_rpow, ← rpow_natCast, ← rpow_mul (by positivity)]; norm_num
  have i := (rapid_step H (cut_out fun l => max (fhi l 0 - ee s l 0) (ee s l 0 - flo l 0) ^ 2)).integrable
  --> i : Integrable (fun x => cut (fun l => max (fhi l 0 - ee s l 0) (ee s l 0 - flo l 0) ^ 2) (ix x)) volume
  have rg : Rapid (Gf 0) := (trial_gsum C.1.2 _).rapid
  refine (integral_mono (rapid_sq ((rapid_ef H s 0).sub rg)).integrable (i.fun_add (ig.const_mul (lCx ln ^ 2))) fun x => ?_).trans_eq ?_
  --> x : Space
  --> ⊢ (ef s 0 x - Gf 0 x) ^ 2 ≤ cut (fun l => max (fhi l 0 - ee s l 0) (ee s l 0 - flo l 0) ^ 2) (ix x) + lCx ln ^ 2 * rexp (-(2 * la0) * ‖x - Li‖ ^ 2)
  · beta_reduce; rw [cut, ef, Gf, nR1]; split_ifs with h
    --> h : ix x < LL
    --> ⊢ (ee s (ix x) 0 - gsum ngp (gfc 0) gfa ‖x - Li‖) ^ 2 ≤ max (fhi (ix x) 0 - ee s (ix x) 0) (ee s (ix x) 0 - flo (ix x) 0) ^ 2 + …
    · have m := (mem_cell H (h.trans_le LLO)).2 rfl
      --> m : x ∈ cell (ix x)
      have r0 := (rho_in H h).1
      --> r0 : 0 ≤ rho (ix x)
      have x1 : flo (ix x) 0 ≤ gsum ngp (gfc 0) gfa ‖x - Li‖ := sum_le_sum fun i hi => glo_le (C.1.2 i (mem_range.1 hi)).le r0 m.1 m.2.le
      have x2 : gsum ngp (gfc 0) gfa ‖x - Li‖ ≤ fhi (ix x) 0 := by
        rw [fhi, ← sum_neg_distrib]; /-> ⊢ gsum ngp (gfc 0) gfa ‖x - Li‖ ≤ ∑ x_1 ∈ range ngp, -glo (-gfc 0 x_1) (gfa x_1) (rho (ix x)) (rho (ix x + 1)) -/ exact sum_le_sum fun i hi => by linarith only [glo_le (c := -gfc 0 i) (C.1.2 i (mem_range.1 hi)).le r0 m.1 m.2.le]
      exact le_add_of_le_of_nonneg (sq_le_sq' (neg_le.1 (le_max_of_le_left (by linarith only [x2]))) (le_max_of_le_right (by linarith only [x1]))) (mul_nonneg (sq_nonneg _) (exp_nonneg _))
    --> h : ¬ix x < LL
    --> ⊢ (ee s (ix x) 0 - gsum ngp (gfc 0) gfa ‖x - Li‖) ^ 2 ≤ 0 + lCx ln ^ 2 * rexp (-(2 * la0) * ‖x - Li‖ ^ 2)
    have h := not_lt.1 h
    --> h : LL ≤ ix x
    have R2 := pow_le_pow_left₀ (rho_nn H (by omega)) ((le_ix H LLO).1 h) 2
    --> R2 : rho LL ^ 2 ≤ ‖x - Li‖ ^ 2
    generalize ‖x - Li‖ = r at R2 ⊢
    --> r : ℝ;  R2 : rho LL ^ 2 ≤ r ^ 2
    --> ⊢ (ee s (ix x) 0 - gsum ngp (gfc 0) gfa r) ^ 2 ≤ 0 + lCx ln ^ 2 * rexp (-(2 * la0) * r ^ 2)
    have : |gsum ngp (gfc 0) gfa r| ≤ lCx ln * exp (-la0 * r ^ 2) := by
      rw [lCx, if_neg (lt_irrefl _), Nat.sub_self, sum_mul, gsum]; refine (abs_sum_le_sum_abs _ _).trans (sum_le_sum fun i hi => ?_)
      --> i : ℕ;  hi : i ∈ range ngp
      --> ⊢ |gfc 0 i * rexp (-gfa i * r ^ 2)| ≤ |gfc 0 i| * rexp (-(gfa i - la0) * rho LL ^ 2) * rexp (-la0 * r ^ 2)
      rw [abs_mul, abs_exp, mul_assoc, ← exp_add]
      --> ⊢ |gfc 0 i| * rexp (-gfa i * r ^ 2) ≤ |gfc 0 i| * rexp (-(gfa i - la0) * rho LL ^ 2 + -la0 * r ^ 2)
      exact mul_le_mul_of_nonneg_left (exp_le_exp.2 (by linarith only [mul_le_mul_of_nonneg_left R2 (sub_nonneg.2 (H.1.2.2.2.2.2.2.2.2.2.2 i (mem_range.1 hi)))])) (abs_nonneg _)
    rw [show exp (-(2 * la0) * r ^ 2) = exp (-la0 * r ^ 2) ^ 2 by rw [← exp_nat_mul]; congr 1; push_cast; ring, ee_out h]
    --> ⊢ ((fun x => 0) 0 - gsum ngp (gfc 0) gfa r) ^ 2 ≤ 0 + lCx ln ^ 2 * rexp (-la0 * r ^ 2) ^ 2
    linarith only [sq_le_sq' (abs_le.1 this).1 (abs_le.1 this).2]
  --> ⊢ ∫ (x : Space), cut (fun l => max (fhi l 0 - ee s l 0) (ee s l 0 - flo l 0) ^ 2) (ix x) + lCx ln ^ 2 * rexp (-(2 * la0) * ‖x - Li‖ ^ 2) = ldist s
  · rw [integral_add i (ig.const_mul _), integral_const_mul, eg, integral_step1 H (cut_out _), ldist]
    --> ⊢ ∑ l ∈ range LL, vol l * cut … l + lCx ln ^ 2 * √(π / (2 * la0)) ^ 3 = ∑ l ∈ range LL, vol l * max (fhi l 0 - ee s l 0) (ee s l 0 - flo l 0) ^ 2 + lCx ln ^ 2 * √(π / (2 * la0)) ^ 3
    exact congrArg (· + _) (sum_congr rfl fun l h => by rw [cut, if_pos (mem_range.1 h)])

include C H G U O L K in
theorem final : quantity ∈ Set.Icc (-lbound 1) (lbound 0) := quantity_mem H C fun s hs => (nearGround_state (upper G U)).mono fun ψ h => by
  --> ⊢ ∑ i, Omean s ψ i + g2l s * Gam ψ (ef s) 0 0 0 0 ≤ Obound s
  obtain ⟨g0, k⟩ := K.1.2 s hs
  --> g0 : 0 ≤ g2l s;  k : Eup - Elow s + g2l s * (↑(182 * 501 * 4) * (ldist s + gdist)) ≤ Obound s
  have o1 : ∫ x, orb 0 x * orb 0 x = 1 := by simpa using (orb_on G L).overlap 0 K.1.1 0 K.1.1
  have ro := (trial_orb G 0).rapid; have re := rapid_ef H s 0
  --> ro : Rapid (orb 0);  re : Rapid (ef s 0)
  have rg : Rapid (Gf 0) := (trial_gsum C.1.2 _).rapid
  have n := near_pair (f := ef s) (g := orb) ⟨h.1.1, h.1.2.1⟩ h.1.2.2.2 re ro (by simpa using ef_on H hs 0 H.1.1 0 H.1.1) o1
  --> n : Gam ψ (ef s) 0 0 0 0 ≤ 1.002 * Gam ψ orb 0 0 0 0 + 182 * (501 * 2 * ∫ (x : Space), (ef s 0 x - orb 0 x) ^ 2)
  obtain ⟨gp, -⟩ := L.2.2.2.2.2.2.2.2
  --> gp : ∀ i < ngp, gfp i < n1 ∧ ∀ k < 3, za (pl (gfp i) k) = gfa i ∧ zi (pl (gfp i) k) = 1 ∧ zl (pl (gfp i) k) = 0
  have d2 : ∫ x, (Gf 0 x - orb 0 x) ^ 2 = gdist := by
    have : ∀ y, Gf 0 y = ∑ i ∈ range ngp, gfc 0 i * phi (gfp i) y := fun y => by
      --> y : Space  ⊢ Gf 0 y = ∑ i ∈ range ngp, gfc 0 i * phi (gfp i) y
      rw [Gf, gsum]; refine sum_congr rfl fun i h => ?_
      --> i : ℕ;  h : i ∈ range ngp  ⊢ gfc 0 i * rexp (-gfa i * ‖y - nR 1‖ ^ 2) = gfc 0 i * phi (gfp i) y
      obtain ⟨a, b⟩ := gp i (mem_range.1 h)
      --> a : gfp i < n1
      --> b : ∀ k < 3, za (pl (gfp i) k) = gfa i ∧ zi (pl (gfp i) k) = 1 ∧ zl (pl (gfp i) k) = 0
      simp only [phi_eq G a, gauss_sp, lnf, Gaussian.line, zc, b 0 l0, b 1 l1, b 2 l2, pow_zero, one_mul]; /-> ⊢ gfc 0 i * (rexp (-gfa i * (y.ofLp 0 - (nR 1).ofLp 0) ^ 2) * rexp (-gfa i * (y.ofLp 1 - (nR 1).ofLp 1) ^ 2) * rexp (-gfa i * (y.ofLp 2 - (nR 1).ofLp 2) ^ 2)) = gfc 0 i * (rexp (-gfa i * (y.ofLp 0 - coord 1) ^ 2) * rexp (-gfa i * (y.ofLp 1 - coord 1) ^ 2) * rexp (-gfa i * (y.ofLp 2 - coord 1) ^ 2)) -/ rfl
    have t := fun i h => trial_phi G _ (gp i h).1
    --> t : ∀ i < ngp, Trial (phi (gfp i))
    rw [dist_sq rg ro, o1, gdist]; simp only [this, orb, combine]
    --> ⊢ (∫ (x : Space), (∑ i ∈ range ngp, gfc 0 i * phi (gfp i) x) * ∑ i ∈ range ngp, gfc 0 i * phi (gfp i) x) + 1 - 2 * ∫ (x : Space), (∑ i ∈ range ngp, gfc 0 i * phi (gfp i) x) * ∑ p ∈ range n2, gU 0 p * phi p x = ∑ i ∈ range ngp, gfc 0 i * ∑ j ∈ range ngp, gfc 0 j * pS (gfp i) (gfp j) + 1 - 2 * ∑ i ∈ range ngp, gfc 0 i * ∑ j ∈ range n2, gU 0 j * pS (gfp i) j
    rw [bil_ov.two (gfc 0) (gfc 0) t t, bil_ov.two (m := n2) (gfc 0) (gU 0) t fun a h => trial_phi G a (h.trans_le G.1.1)]
    --> ⊢ (∑ i ∈ range ngp, gfc 0 i * ∑ j ∈ range ngp, gfc 0 j * ∫ (x : Space), phi (gfp i) x * phi (gfp j) x) + 1 - 2 * ∑ i ∈ range ngp, gfc 0 i * ∑ j ∈ range n2, gU 0 j * ∫ (x : Space), phi (gfp i) x * phi j x = …
    exact congrArg₂ (· + 1 - 2 * ·) (sum_congr rfl fun i a => congrArg _ (sum_congr rfl fun j b => by rw [pS_eq G (gp i (mem_range.1 a)).1 (gp j (mem_range.1 b)).1]))
      (sum_congr rfl fun i a => congrArg _ (sum_congr rfl fun j b => by rw [pS_eq G (gp i (mem_range.1 a)).1 ((mem_range.1 b).trans_le G.1.1)]))
  have i1 := (rapid_sq (re.sub rg)).integrable.const_mul 2
  --> i1 : Integrable (fun x => 2 * (ef s 0 x - Gf 0 x) ^ 2) volume
  have i2 := (rapid_sq (rg.sub ro)).integrable.const_mul 2
  --> i2 : Integrable (fun x => 2 * (Gf 0 x - orb 0 x) ^ 2) volume
  have d := integral_mono (rapid_sq (re.sub ro)).integrable (i1.fun_add i2) fun x => by beta_reduce; /-> x : Space  ⊢ (ef s 0 x - orb 0 x) ^ 2 ≤ 2 * (ef s 0 x - Gf 0 x) ^ 2 + 2 * (Gf 0 x - orb 0 x) ^ 2 -/ linarith only [sq_nonneg (ef s 0 x - 2 * Gf 0 x + orb 0 x)]
  --> d : ∫ (x : Space), (ef s 0 x - orb 0 x) ^ 2 ≤ ∫ (x : Space), 2 * (ef s 0 x - Gf 0 x) ^ 2 + 2 * (Gf 0 x - orb 0 x) ^ 2
  rw [integral_add i1 i2, integral_const_mul, integral_const_mul, d2] at d
  --> d : ∫ (x : Space), (ef s 0 x - orb 0 x) ^ 2 ≤ (2 * ∫ (a : Space), (ef s 0 a - Gf 0 a) ^ 2) + 2 * gdist
  linear_combination lower C G O L K.1.1 hs h.1 + h.2.le + k + g2l s * (n + (182 * 501 * 2) * (d + 2 * ldist_le C H s))
end W
end
end

-- Module Main
def Main.Facts : Prop :=
  ((((Numerics.«lbound» (0 : ℕ))) < (21.93361 : ℝ)) ∧ (((Numerics.«lbound» (1 : ℕ))) ≤ (-(5.41211 : ℝ)))) ∧
  True
theorem Facts.Com (h : _root_.Facts) : Com.Facts :=
  ⟨h.1, trivial⟩
theorem Facts.Grid (h : _root_.Facts) : Grid.Facts := …  -- left out, as it's much like another proof
theorem Facts.Gs (h : _root_.Facts) : Gs.Facts := …  -- left out, as it's much like another proof
theorem Facts.One (h : _root_.Facts) : One.Facts := …  -- left out, as it's much like another proof
theorem Facts.Up (h : _root_.Facts) : Up.Facts := …  -- left out, as it's much like another proof
theorem Facts.Low (h : _root_.Facts) : Low.Facts :=
  ⟨h.2.2.2.2.2.2.2.2.2.2.2.2.2.2.2.2.2.2.2.2.2.2.2.2.2.1, h.2.2.2.2.2.2.2.2.2.2.2.2.2.2.2.2.2.2.2.2.2.2.2.2.2.2.1, h.2.2.2.2.2.2.2.2.2.2.2.2.2.2.2.2.2.2.2.2.2.2.2.2.2.2.2.1, h.2.2.2.2.2.2.2.2.2.2.2.2.2.2.2.2.2.2.2.2.2.2.2.2.2.2.2.2.1, h.2.2.2.2.2.2.2.2.2.2.2.2.2.2.2.2.2.2.2.2.2.2.2.2.2.2.2.2.2.1, h.2.2.2.2.2.2.2.2.2.2.2.2.2.2.2.2.2.2.2.2.2.2.2.2.2.2.2.2.2.2.1, h.2.2.2.2.2.2.2.2.2.2.2.2.2.2.2.2.2.2.2.2.2.2.2.2.2.2.2.2.2.2.2.1, h.2.2.2.2.2.2.2.2.2.2.2.2.2.2.2.2.2.2.2.2.2.2.2.2.2.2.2.2.2.2.2.2.1, h.2.2.2.2.2.2.2.2.2.2.2.2.2.2.2.2.2.2.2.2.2.2.2.2.2.2.2.2.2.2.2.2.2.1, h.2.2.2.2.2.2.2.2.2.2.2.2.2.2.2.2.2.2.2.2.2.2.2.2.2.2.2.2.2.2.2.2.2.2.1, h.2.2.2.2.2.2.2.2.2.2.2.2.2.2.2.2.2.2.2.2.2.2.2.2.2.2.2.2.2.2.2.2.2.2.2.1, h.2.2.2.2.2.2.2.2.2.2.2.2.2.2.2.2.2.2.2.2.2.2.2.2.2.2.2.2.2.2.2.2.2.2.2.2.1, trivial⟩
theorem Facts.Link (h : _root_.Facts) : Link.Facts :=
  ⟨h.2.2.2.2.2.2.2.2.2.2.2.2.2.2.2.2.2.2.2.2.2.2.2.2.2.2.2.2.2.2.2.2.2.2.2.2.2.1, trivial⟩
theorem Facts.Main (h : _root_.Facts) : Main.Facts :=
  ⟨h.2.2.2.2.2.2.2.2.2.2.2.2.2.2.2.2.2.2.2.2.2.2.2.2.2.2.2.2.2.2.2.2.2.2.2.2.2.2.1, trivial⟩
section
theorem main : Facts → Claim (5.41211) ∧ ¬Claim (21.93361) := fun h => by
  --> ⊢ Claim 5.41211 ∧ ¬Claim 21.93361
  obtain ⟨a, b⟩ := W.final h.Com h.Grid h.Gs h.Up h.One h.Low h.Link
  --> a : -Numerics.lbound 1 ≤ quantity;  b : quantity ≤ Numerics.lbound 0
  obtain ⟨c, d⟩ := h.Main.1
  --> c : Numerics.lbound 0 < 21.93361;  d : Numerics.lbound 1 ≤ -5.41211
  unfold Claim
  --> ⊢ 5.41211 ≤ quantity ∧ ¬21.93361 ≤ quantity
  exact ⟨by linarith only [a, d], by linarith only [b, c]⟩
end
```
